# Entropy of an ice model with sources and sinks on the cubic lattice: bounds proved in Lean

## Problem

Each bond of the cubic lattice carries an arrow. At each site, either three arrows point out and three in, or all six point out, or all six point in. (These are the nowhere-zero flows modulo 3.) Take the 3L³ bonds that go in a positive direction from a site of an L by L by L cube, and let N(L) be the number of ways to put arrows on them so that the rule holds at each site whose six bonds are all among them. The number is the entropy per site: the limit of log N(L) / L³, with the natural logarithm.

## Result

The exact value is between 1.011825398098579767551174042536 and 1.011825398098579767551188572779. The gap is 1.4e-23 of its size. This result is probabilistic: some of the numerical facts use random numbers, and the proof shows that the chance of a false bound passing is at most 10⁻⁹.

## The claim in Lean 4

```lean
import Mathlib

namespace Problem

noncomputable section

abbrev Site := Fin 3 → ℤ

def cube (L : ℕ) : Finset Site := Fintype.piFinset fun _ => Finset.Ico (0 : ℤ) L

/-- The bond `(x, i)` joins `x` to `x + Pi.single i 1`. Its arrow leaves `x` if the bond is in `S`,
and enters `x` otherwise. -/
def arrowsOut (S : Finset (Site × Fin 3)) (x : Site) : ℕ :=
  ∑ i : Fin 3, ((if (x, i) ∈ S then 1 else 0) + (if (x - Pi.single i 1, i) ∈ S then 0 else 1))

/-- The rule holds at each site whose six bonds are all in `cube L ×ˢ Finset.univ`. -/
def count (L : ℕ) : ℕ :=
  Nat.card {S : Finset (Site × Fin 3) // S ⊆ cube L ×ˢ Finset.univ ∧
    ∀ x ∈ cube L, (∀ i, 0 < x i) → 3 ∣ arrowsOut S x}

end

end Problem

noncomputable def value : ℝ :=
  Filter.limsup (fun L : ℕ => Real.log (Problem.count L) / (L : ℝ) ^ 3) Filter.atTop

def Lower (b : ℝ) : Prop := b ≤ value

def Upper (b : ℝ) : Prop := value ≤ b
```

## Numerical facts for the lower bound

The proof assumes some finite numerical facts, as the proposition `Facts`, with their definitions in the namespace `Numerics`. They were checked in ball arithmetic by a generated program, which isn't shown.

Some assertions are random. `Passes d` says that those hold for a draw `d` of independent uniform numbers, whose law is `Chance.law`. Of them, `Facts` says only that they hold with probability above 10⁻⁹.

## Proof for the lower bound

Comments that start with `-->` or `/->` are Lean's own output: what is new in the first goal and its hypotheses before the next tactic, apart from very long entries. In them, … is a subterm that hasn't changed since that goal or hypothesis was last shown.

```lean
section -- T.Norm

/-! Euclidean, Frobenius, operator and Schatten-4 norms. -/
noncomputable section
namespace Ice
open Finset Matrix
variable {ι κ μ ν : Type} [Fintype ι] [Fintype κ] [Fintype μ] [Fintype ν]

def nrm (x : ι → ℝ) : ℝ := √(∑ i, x i ^ 2)

theorem nrm_nonneg (x : ι → ℝ) : 0 ≤ nrm x := Real.sqrt_nonneg _
theorem nrm_sq (x : ι → ℝ) : nrm x ^ 2 = ∑ i, x i ^ 2 := Real.sq_sqrt (by positivity)
theorem nrm_dot (x : ι → ℝ) : nrm x ^ 2 = x ⬝ᵥ x := by rw [nrm_sq]; simp [dotProduct, sq]
theorem nrm_le {x : ι → ℝ} {r : ℝ} (hr : 0 ≤ r) (h : ∑ i, x i ^ 2 ≤ r ^ 2) : nrm x ≤ r :=
  Real.sqrt_le_iff.2 ⟨hr, h⟩
theorem dot_le (x y : ι → ℝ) : ∑ i, x i * y i ≤ nrm x * nrm y := Real.sum_mul_le_sqrt_mul_sqrt _ _ _
@[simp] theorem nrm_zero : nrm (fun _ : ι => 0) = 0 := by simp [nrm]
theorem nrm_abs (x : ι → ℝ) : nrm (fun i => |x i|) = nrm x := by simp [nrm]
theorem nrm_neg (x : ι → ℝ) : nrm (fun i => -x i) = nrm x := by simp [nrm]
theorem abs_dot_le (x y : ι → ℝ) : |∑ i, x i * y i| ≤ nrm x * nrm y :=
  abs_le'.2 ⟨dot_le x y, by simpa [nrm_neg] using dot_le (fun i => -x i) y⟩
theorem nrm_mul (a : ℝ) (x : ι → ℝ) : nrm (fun i => a * x i) = |a| * nrm x := by
  simp [nrm, mul_pow, ← Finset.mul_sum, Real.sqrt_mul (sq_nonneg a), Real.sqrt_sq_eq_abs]
theorem nrm_mono {x y : ι → ℝ} (h : ∀ i, |x i| ≤ y i) : nrm x ≤ nrm y :=
  Real.sqrt_le_sqrt (sum_le_sum fun i _ => sq_le_sq.2 ((h i).trans (le_abs_self _)))
theorem nrm_mono' {x y : ι → ℝ} (h0 : ∀ i, 0 ≤ x i) (h : ∀ i, x i ≤ y i) : nrm x ≤ nrm y :=
  nrm_mono fun i => (abs_of_nonneg (h0 i)).trans_le (h i)
theorem nrm_add (x y : ι → ℝ) : nrm (fun i => x i + y i) ≤ nrm x + nrm y := by
  refine nrm_le (add_nonneg (nrm_nonneg _) (nrm_nonneg _)) ?_
  simp only [add_sq, sum_add_distrib, nrm_sq, mul_assoc, ← Finset.mul_sum]
  linarith [dot_le x y]
theorem nrm_le_add (x y : ι → ℝ) : nrm x ≤ nrm y + nrm fun i => x i - y i := by
  simpa using nrm_add y fun i => x i - y i
theorem nrm_sum {α : Type} (s : Finset α) (x : α → ι → ℝ) : nrm (fun i => ∑ a ∈ s, x a i) ≤ ∑ a ∈ s, nrm (x a) := by
  induction s using Finset.cons_induction with
  --> ⊢ (nrm fun i => ∑ a ∈ ∅, x a i) ≤ ∑ a ∈ ∅, nrm (x a)
  | empty => simp
  --> a : α;  h : a ∉ s;  ih : (nrm fun i => ∑ a ∈ s, x a i) ≤ ∑ a ∈ s, nrm (x a)
  --> ⊢ (nrm fun i => ∑ a ∈ cons a s h, x a i) ≤ ∑ a ∈ cons a s h, nrm (x a)
  | cons a s h ih => simp only [sum_cons]; /-> ⊢ (nrm fun i => x a i + ∑ a ∈ s, x a i) ≤ nrm (x a) + ∑ a ∈ s, nrm (x a) -/ grw [nrm_add, ih]
theorem nrm_prod (x : ι × κ → ℝ) : nrm x = nrm fun i => nrm fun j => x (i, j) := by
  rw [nrm, nrm]; /-> ⊢ √(∑ i, x i ^ 2) = √(∑ i, (nrm fun j => x (i, j)) ^ 2) -/ simp only [nrm_sq, Fintype.sum_prod_type]
theorem nrm_equiv (e : κ ≃ ι) (x : ι → ℝ) : nrm (fun i => x (e i)) = nrm x :=
  congrArg Real.sqrt (e.sum_comp fun i => x i ^ 2)
theorem abs_le_nrm (x : ι → ℝ) (i : ι) : |x i| ≤ nrm x :=
  Real.abs_le_sqrt (single_le_sum (fun i _ => sq_nonneg (x i)) (mem_univ i))

def ip (A B : Matrix ι κ ℝ) : ℝ := ∑ i, ∑ j, A i j * B i j
def fro (A : Matrix ι κ ℝ) : ℝ := nrm fun p : ι × κ => A p.1 p.2

section
variable (A B C : Matrix ι κ ℝ)
theorem fro_nonneg : 0 ≤ fro A := nrm_nonneg _
theorem fro_sq : fro A ^ 2 = ∑ i, ∑ j, A i j ^ 2 := by rw [fro, nrm_sq, Fintype.sum_prod_type]
theorem fro_ip : fro A ^ 2 = ip A A := by rw [fro_sq]; /-> ⊢ ∑ i, ∑ j, A i j ^ 2 = ip A A -/ simp [ip, sq]
theorem fro_rows : fro A = nrm fun i => nrm (A i) := nrm_prod _
@[simp] theorem fro_transpose : fro Aᵀ = fro A := nrm_equiv (.prodComm _ _) fun p => A p.1 p.2
theorem fro_add : fro (A + B) ≤ fro A + fro B := nrm_add _ _
@[simp] theorem fro_neg : fro (-A) = fro A := nrm_neg _
@[simp] theorem fro_zero : fro (0 : Matrix ι κ ℝ) = 0 := nrm_zero
theorem fro_sub : fro (A - B) ≤ fro A + fro B := by grw [sub_eq_add_neg, fro_add, fro_neg]
theorem fro_le_add : fro A ≤ fro B + fro (A - B) := nrm_le_add _ _
theorem fro_smul (a : ℝ) : fro (a • A) = |a| * fro A := nrm_mul _ _
theorem fro_sum {α : Type} (s : Finset α) (A : α → Matrix ι κ ℝ) : fro (∑ a ∈ s, A a) ≤ ∑ a ∈ s, fro (A a) := by
  simp only [fro, Matrix.sum_apply]; /-> ⊢ (nrm fun p => ∑ c ∈ s, A c p.1 p.2) ≤ ∑ a ∈ s, nrm fun p => A a p.1 p.2 -/ apply nrm_sum
theorem ip_le : ip A B ≤ fro A * fro B := by rw [ip, ← Fintype.sum_prod_type']; /-> ⊢ ∑ x, A x.1 x.2 * B x.1 x.2 ≤ fro A * fro B -/ apply dot_le
theorem ip_trace : ip A B = (A * Bᵀ).trace := rfl
theorem ip_comm : ip A B = ip B A := by simp [ip, mul_comm]
theorem ip_smul (a : ℝ) : ip A (a • B) = a * ip A B := by simp [ip_trace]
theorem fro_sub_sq : fro (A - B) ^ 2 = fro A ^ 2 - 2 * ip B A + fro B ^ 2 := by
  simp only [fro_sq, ip, Matrix.sub_apply, Finset.mul_sum, ← sum_add_distrib, ← sum_sub_distrib]
  --> ⊢ ∑ i, ∑ j, (A i j - B i j) ^ 2 = ∑ x, ∑ x_1, (A x x_1 ^ 2 - 2 * (B x x_1 * A x x_1) + B x x_1 ^ 2)
  congr! 2; /-> x✝¹ : ι;  a✝¹ : x✝¹ ∈ univ;  x✝ : κ;  a✝ : x✝ ∈ univ  ⊢ (A x✝¹ x✝ - B x✝¹ x✝) ^ 2 = A x✝¹ x✝ ^ 2 - 2 * (B x✝¹ x✝ * A x✝¹ x✝) + B x✝¹ x✝ ^ 2 -/ ring
theorem fro_gram : fro (Aᵀ * A) = fro (A * Aᵀ) := by
  rw [← sq_eq_sq₀ (fro_nonneg _) (fro_nonneg _)]
  --> ⊢ fro (Aᵀ * A) ^ 2 = fro (A * Aᵀ) ^ 2
  simp only [fro_ip, ip_trace, transpose_mul, transpose_transpose, Matrix.mul_assoc]
  --> ⊢ (Aᵀ * (A * (Aᵀ * A))).trace = (A * (Aᵀ * (A * Aᵀ))).trace
  rw [trace_mul_comm]; /-> ⊢ (A * (Aᵀ * A) * Aᵀ).trace = (A * (Aᵀ * (A * Aᵀ))).trace -/ simp only [Matrix.mul_assoc]
end

/-- A bound on the operator norm. -/
structure Op (A : Matrix ι κ ℝ) (r : ℝ) : Prop where
  nonneg : 0 ≤ r
  le : ∀ y, nrm (A *ᵥ y) ≤ r * nrm y

namespace Op
variable {A B : Matrix ι κ ℝ} {r s : ℝ}
theorem dot (h : Op A r) (x y) : x ⬝ᵥ A *ᵥ y ≤ r * nrm x * nrm y :=
  (dot_le _ _).trans (by nlinarith [h.le y, nrm_nonneg x])
theorem of_dot (hr : 0 ≤ r) (h : ∀ x y, x ⬝ᵥ A *ᵥ y ≤ r * nrm x * nrm y) : Op A r := ⟨hr, fun y => by
  --> ⊢ nrm (A *ᵥ y) ≤ r * nrm y
  have := h (A *ᵥ y) y
  --> this : A *ᵥ y ⬝ᵥ A *ᵥ y ≤ r * nrm (A *ᵥ y) * nrm y
  rw [← nrm_dot] at this
  --> this : nrm (A *ᵥ y) ^ 2 ≤ r * nrm (A *ᵥ y) * nrm y
  nlinarith [mul_nonneg hr (nrm_nonneg y), nrm_nonneg (A *ᵥ y)]⟩
theorem mono (h : Op A r) (hs : r ≤ s) : Op A s := ⟨h.1.trans hs, fun y => by nlinarith [h.le y, nrm_nonneg y]⟩
theorem T (h : Op A r) : Op Aᵀ r := of_dot h.1 fun x y => by
  --> ⊢ x ⬝ᵥ Aᵀ *ᵥ y ≤ r * nrm x * nrm y
  rw [dotProduct_mulVec, vecMul_transpose, dotProduct_comm]; /-> ⊢ y ⬝ᵥ A *ᵥ x ≤ r * nrm x * nrm y -/ linarith [h.dot y x]
theorem add (h : Op A r) (k : Op B s) : Op (A + B) (r + s) := of_dot (add_nonneg h.1 k.1) fun x y => by
  --> ⊢ x ⬝ᵥ (A + B) *ᵥ y ≤ (r + s) * nrm x * nrm y
  rw [add_mulVec, dotProduct_add]; /-> ⊢ x ⬝ᵥ A *ᵥ y + x ⬝ᵥ B *ᵥ y ≤ (r + s) * nrm x * nrm y -/ linarith [h.dot x y, k.dot x y]
theorem mul {B : Matrix κ μ ℝ} (h : Op A r) (k : Op B s) : Op (A * B) (r * s) := ⟨mul_nonneg h.1 k.1, fun y => by
  --> ⊢ nrm ((A * B) *ᵥ y) ≤ r * s * nrm y
  have := h.1
  --> this : 0 ≤ r
  grw [← mulVec_mulVec, h.le, k.le, mul_assoc]⟩
theorem of_fro (A : Matrix ι κ ℝ) : Op A (fro A) := ⟨fro_nonneg _, fun y => by
  --> ⊢ nrm (A *ᵥ y) ≤ fro A * nrm y
  rw [mul_comm, fro_rows, ← abs_of_nonneg (nrm_nonneg y), ← nrm_mul]
  --> ⊢ nrm (A *ᵥ y) ≤ nrm fun i => nrm y * nrm (A i)
  exact nrm_mono fun i => (abs_dot_le _ _).trans_eq (mul_comm _ _)⟩
theorem right (h : Op A r) (X : Matrix μ ι ℝ) : fro (X * A) ≤ r * fro X := by
  rw [fro_rows, fro_rows, ← abs_of_nonneg h.1, ← nrm_mul]
  --> ⊢ (nrm fun i => nrm ((X * A) i)) ≤ nrm fun i => r * nrm (X i)
  refine nrm_mono' (fun _ => nrm_nonneg _) fun i => le_of_eq_of_le ?_ (h.T.le (X i))
  --> i : μ  ⊢ nrm ((X * A) i) = nrm (Aᵀ *ᵥ X i)
  rw [mulVec_transpose]; /-> ⊢ nrm ((X * A) i) = nrm (X i ᵥ* A) -/ rfl
theorem left (h : Op A r) (X : Matrix κ μ ℝ) : fro (A * X) ≤ r * fro X := by
  grw [← fro_transpose, transpose_mul, h.T.right, fro_transpose]
theorem both {B : Matrix μ ν ℝ} (h : Op A r) (k : Op B s) (X : Matrix κ μ ℝ) : fro (A * X * B) ≤ r * s * fro X := by
  nlinarith [k.right (A * X), h.left X, k.1]
theorem of_gram (hr : 0 ≤ r) (h : Op (Aᵀ * A) (r ^ 2)) : Op A r := ⟨hr, fun y => by
  --> ⊢ nrm (A *ᵥ y) ≤ r * nrm y
  have := h.dot y y
  --> this : y ⬝ᵥ (Aᵀ * A) *ᵥ y ≤ r ^ 2 * nrm y * nrm y
  rw [← mulVec_mulVec, dotProduct_mulVec, vecMul_transpose, ← nrm_dot] at this
  --> this : nrm (A *ᵥ y) ^ 2 ≤ r ^ 2 * nrm y * nrm y
  exact le_of_sq_le_sq (by linarith) (mul_nonneg hr (nrm_nonneg y))⟩
theorem diag [DecidableEq ι] {d : ι → ℝ} (hr : 0 ≤ r) (h : ∀ i, |d i| ≤ r) : Op (diagonal d) r := ⟨hr, fun y => by
  --> ⊢ nrm (diagonal d *ᵥ y) ≤ r * nrm y
  rw [← abs_of_nonneg hr, ← nrm_abs y, ← nrm_mul]
  --> ⊢ nrm (diagonal d *ᵥ y) ≤ nrm fun i => r * |y i|
  exact nrm_mono fun i => by grw [mulVec_diagonal, abs_mul, h]⟩
theorem one [DecidableEq ι] : Op (1 : Matrix ι ι ℝ) 1 := diag zero_le_one (by simp)
end Op

open Kronecker in
theorem kron_vec (A : Matrix ι κ ℝ) (B : Matrix μ ν ℝ) (X : Matrix κ ν ℝ) :
    (A ⊗ₖ B) *ᵥ (fun p => X p.1 p.2) = fun p => (A * X * Bᵀ) p.1 p.2 := by
  ext p
  --> p : ι × μ  ⊢ (kroneckerMap (fun x1 x2 => x1 * x2) A B *ᵥ fun p => X p.1 p.2) p = (A * X * Bᵀ) p.1 p.2
  rw [Matrix.mul_assoc]
  --> ⊢ (kroneckerMap (fun x1 x2 => x1 * x2) A B *ᵥ fun p => X p.1 p.2) p = (A * (X * Bᵀ)) p.1 p.2
  simp only [mulVec, dotProduct, Fintype.sum_prod_type, mul_apply, Finset.mul_sum, kroneckerMap_apply, transpose_apply]
  --> ⊢ ∑ x, ∑ x_1, A p.1 x * B p.2 x_1 * X x x_1 = ∑ x, ∑ i, A p.1 x * (X x i * B p.2 i)
  congr! 2; /-> x✝¹ : κ;  a✝¹ : x✝¹ ∈ univ;  x✝ : ν;  a✝ : x✝ ∈ univ  ⊢ A p.1 x✝¹ * B p.2 x✝ * X x✝¹ x✝ = A p.1 x✝¹ * (X x✝¹ x✝ * B p.2 x✝) -/ ring

open Kronecker in
theorem Op.kron {A : Matrix ι κ ℝ} {B : Matrix μ ν ℝ} {r s : ℝ} (h : Op A r) (k : Op B s) : Op (A ⊗ₖ B) (r * s) :=
  ⟨mul_nonneg h.1 k.1, fun y => (congrArg nrm (kron_vec A B (of fun i j => y (i, j)))).trans_le (h.both k.T _)⟩

/-- The Schur test. -/
theorem Op.schur {A : Matrix ι ι ℝ} {r : ℝ} (w : ι → ℝ) (hr : 0 ≤ r) (hw : ∀ i, 0 < w i) (hA : ∀ i j, A i j = A j i)
    (h : ∀ i, ∑ j, |A i j| * w j ≤ r * w i) : Op A r := ⟨hr, fun y => by
  --> ⊢ nrm (A *ᵥ y) ≤ r * nrm y
  refine nrm_le (mul_nonneg hr (nrm_nonneg y)) ?_
  --> ⊢ ∑ i, (A *ᵥ y) i ^ 2 ≤ (r * nrm y) ^ 2
  have p (j) : 0 ≤ y j ^ 2 / w j := div_nonneg (sq_nonneg _) (hw j).le
  have k (i) : (A *ᵥ y) i ^ 2 ≤ r * w i * ∑ j, |A i j| * (y j ^ 2 / w j) := by
    have q (j) (_ : j ∈ univ) := mul_nonneg (abs_nonneg (A i j)) (p j)
    --> q : ∀ j ∈ univ, 0 ≤ |A i j| * (y j ^ 2 / w j)
    grw [← h i]
    --> ⊢ (A *ᵥ y) i ^ 2 ≤ (∑ j, |A i j| * w j) * ∑ j, |A i j| * (y j ^ 2 / w j)
    · refine sum_sq_le_sum_mul_sum_of_sq_le_mul _ (fun j _ => mul_nonneg (abs_nonneg _) (hw j).le) q fun j _ => ?_
      --> j : ι;  x✝ : j ∈ univ  ⊢ ((fun j => A i j) j * y j) ^ 2 ≤ |A i j| * w j * (|A i j| * (y j ^ 2 / w j))
      have := hw j
      --> this : 0 < w j
      field_simp; /-> ⊢ A i j ^ 2 * y j ^ 2 ≤ y j ^ 2 * |A i j| ^ 2 -/ simp [mul_comm]
    --> ⊢ 0 ≤ ∑ j, |A i j| * (y j ^ 2 / w j)
    · exact sum_nonneg q
  grw [sum_le_sum fun i _ => k i]
  --> ⊢ ∑ i, r * w i * ∑ j, |A i j| * (y j ^ 2 / w j) ≤ (r * nrm y) ^ 2
  simp only [Finset.mul_sum, mul_pow, nrm_sq]
  --> ⊢ ∑ x, ∑ i, r * w x * (|A x i| * (y i ^ 2 / w i)) ≤ ∑ i, r ^ 2 * y i ^ 2
  rw [sum_comm]
  --> ⊢ ∑ y_1, ∑ x, r * w x * (|A x y_1| * (y y_1 ^ 2 / w y_1)) ≤ ∑ i, r ^ 2 * y i ^ 2
  refine sum_le_sum fun j _ => ?_
  --> j : ι;  x✝ : j ∈ univ  ⊢ ∑ x, r * w x * (|A x j| * (y j ^ 2 / w j)) ≤ r ^ 2 * y j ^ 2
  have := hw j
  --> this : 0 < w j
  convert mul_le_mul_of_nonneg_left (h j) (mul_nonneg hr (p j)) using 1
  --> ⊢ ∑ x, r * w x * (|A x j| * (y j ^ 2 / w j)) = r * (y j ^ 2 / w j) * ∑ j_1, |A j j_1| * w j_1
  · rw [Finset.mul_sum]; congr! 1; rw [hA]; /-> a✝ : x✝ ∈ univ  ⊢ r * w x✝ * (|A j x✝| * (y j ^ 2 / w j)) = r * (y j ^ 2 / w j) * (|A j x✝| * w x✝) -/ ring
  --> ⊢ r ^ 2 * y j ^ 2 = r * (y j ^ 2 / w j) * (r * w j)
  · field_simp⟩

def n4 (A : Matrix ι κ ℝ) : ℝ := √(fro (A * Aᵀ))

theorem n4_nonneg (A : Matrix ι κ ℝ) : 0 ≤ n4 A := Real.sqrt_nonneg _
theorem n4_sq (A : Matrix ι κ ℝ) : n4 A ^ 2 = fro (A * Aᵀ) := Real.sq_sqrt (fro_nonneg _)
theorem n4_le_fro (A : Matrix ι κ ℝ) : n4 A ≤ fro A :=
  Real.sqrt_le_iff.2 ⟨fro_nonneg _, by grw [(Op.of_fro A).left, fro_transpose, sq]⟩
theorem fro_le_n4 (A : Matrix ι κ ℝ) (B : Matrix ι μ ℝ) : fro (Aᵀ * B) ≤ n4 A * n4 B := by
  refine le_of_sq_le_sq ?_ (mul_nonneg (n4_nonneg _) (n4_nonneg _))
  --> ⊢ fro (Aᵀ * B) ^ 2 ≤ (n4 A * n4 B) ^ 2
  grw [mul_pow, n4_sq, n4_sq, ← ip_le]
  --> ⊢ fro (Aᵀ * B) ^ 2 ≤ ip (A * Aᵀ) (B * Bᵀ)
  simp only [fro_ip, ip_trace, transpose_mul, transpose_transpose, Matrix.mul_assoc]
  --> ⊢ (Aᵀ * (B * (Bᵀ * A))).trace ≤ (A * (Aᵀ * (B * Bᵀ))).trace
  rw [trace_mul_comm A]; /-> ⊢ (Aᵀ * (B * (Bᵀ * A))).trace ≤ (Aᵀ * (B * Bᵀ) * A).trace -/ simp only [Matrix.mul_assoc, le_rfl]
theorem n4_add (A B : Matrix ι κ ℝ) : n4 (A + B) ≤ n4 A + n4 B := by
  refine Real.sqrt_le_iff.2 ⟨add_nonneg (n4_nonneg _) (n4_nonneg _), ?_⟩
  --> ⊢ fro ((A + B) * (A + B)ᵀ) ≤ (n4 A + n4 B) ^ 2
  have h (A B : Matrix ι κ ℝ) : fro (A * Bᵀ) ≤ n4 A * n4 B := by simpa [n4, fro_gram] using fro_le_n4 Aᵀ Bᵀ
  simp only [transpose_add, Matrix.mul_add, Matrix.add_mul]
  --> ⊢ fro (A * Aᵀ + B * Aᵀ + (A * Bᵀ + B * Bᵀ)) ≤ (n4 A + n4 B) ^ 2
  grw [fro_add, fro_add, fro_add, h, h, h, h]; /-> ⊢ n4 A * n4 A + n4 B * n4 A + (n4 A * n4 B + n4 B * n4 B) ≤ (n4 A + n4 B) ^ 2 -/ linarith
theorem n4_smul (A : Matrix ι κ ℝ) (a : ℝ) : n4 (a • A) = |a| * n4 A := by
  simp [n4, fro_smul, ← mul_assoc, Real.sqrt_mul' _ (fro_nonneg _), Real.sqrt_mul_self_eq_abs]

end Ice

end
end

section -- P.Le

/-! Bounds on the Euclidean norm of a function with any domain, and sums over ranges. -/
noncomputable section
namespace Ice
open Finset

@[simp] theorem flag {p : Prop} {i : Decidable p} : ite p 1 0 = 1 ↔ p := by simp

theorem flagA {p : Prop} {i} (h : @ite _ ((0 : ℝ) ≤ 0 ∧ p) i 1 0 = 1) : p := (flag.1 h).2

theorem dm {i n : ℕ} (h : i < n) : (∀ a, (a * n + i) / n = a) ∧ ∀ a, (a * n + i) % n = i :=
  ⟨fun a => by rw [add_comm, Nat.add_mul_div_right _ _ (by omega), Nat.div_eq_of_lt h, zero_add], fun _ => Nat.mul_add_mod_of_lt h⟩
theorem lt_mul {a m i n : ℕ} (h : a < m) (k : i < n) : a * n + i < m * n := by nlinarith
theorem div_lt {u m n : ℕ} (h : u < m * n) : u / n < m ∧ u % n < n :=
  ⟨Nat.div_lt_of_lt_mul (by linarith), Nat.mod_lt _ (Nat.pos_of_lt_mul_left h)⟩
theorem sum_mul_range {M : Type} [AddCommMonoid M] (m n) (f : ℕ → M) :
    ∑ u ∈ range (m * n), f u = ∑ a ∈ range m, ∑ i ∈ range n, f (a * n + i) := by
  induction m with
  | zero => simp
  | succ m ih => rw [add_one_mul, sum_range_add, ih, sum_range_succ]
theorem sum_cut {m n} {f : ℕ → ℝ} (h : m ≤ n) (k : ∀ i, m ≤ i → i < n → f i = 0) : ∑ i ∈ range n, f i = ∑ i ∈ range m, f i :=
  (sum_subset (range_mono h) (by grind)).symm

variable {α β : Type} {f g : α → ℝ} {r s : ℝ}

def Le (f : α → ℝ) (r : ℝ) : Prop := 0 ≤ r ∧ ∀ s : Finset α, ∑ i ∈ s, f i ^ 2 ≤ r ^ 2

namespace Le
theorem iff : Le f r ↔ ∀ s : Finset α, (nrm fun i : s => f i) ≤ r := by
  simp only [Le, nrm, Real.sqrt_le_iff, sum_coe_sort _ (f · ^ 2), forall_and, forall_const]
theorem fin [Fintype α] (h : Le f r) : nrm f ≤ r := nrm_le h.1 (h.2 _)
theorem supp (s : Finset α) (h : ∀ i, f i ≠ 0 → i ∈ s) : Le f √(∑ i ∈ s, f i ^ 2) := ⟨by positivity, fun t => by
  --> ⊢ ∑ i ∈ t, f i ^ 2 ≤ √(∑ i ∈ s, f i ^ 2) ^ 2
  rw [Real.sq_sqrt (by positivity), ← sum_filter_ne_zero]
  --> ⊢ ∑ x ∈ t with f x ^ 2 ≠ 0, f x ^ 2 ≤ ∑ i ∈ s, f i ^ 2
  exact sum_le_sum_of_subset_of_nonneg (fun i => by simp +contextual [h]) fun _ _ _ => sq_nonneg _⟩
theorem cast (h : Le f r) (e : ∀ i, g i = f i) (k : r ≤ s := by rfl) : Le g s := funext e ▸ iff.2 fun t => (iff.1 h t).trans k
theorem zero (h : ∀ i, f i = 0) : Le f 0 := by simp [Le, h]
theorem add (h : Le f r) (k : Le g s) : Le (fun i => f i + g i) (r + s) :=
  iff.2 fun t => (nrm_add _ _).trans (add_le_add (iff.1 h t) (iff.1 k t))
theorem dom (h : Le f r) (hs : 0 ≤ s) (k : ∀ i, |g i| ≤ s * |f i|) : Le g (s * r) := iff.2 fun t => by
  --> ⊢ (nrm fun i => g ↑i) ≤ s * r
  grw [nrm_mono fun i : t => k i, nrm_mul, nrm_abs, iff.1 h, abs_of_nonneg hs]
theorem mono (h : Le f r) (k : ∀ i, g i ≠ 0 → g i = f i) : Le g r := by
  simpa using h.dom (g := g) zero_le_one fun i => by by_cases e : g i = 0; simp [e]; /-> i : α;  e : ¬g i = 0  ⊢ |g i| ≤ 1 * |f i| -/ simp [k i e]
theorem mul (h : Le f r) (hs : 0 ≤ s) (k : ∀ i, f i ≠ 0 → |g i| ≤ s) : Le (fun i => g i * f i) (s * r) :=
  h.dom hs fun i => by by_cases e : f i = 0; simp [e]; /-> e : ¬f i = 0  ⊢ |g i * f i| ≤ s * |f i| -/ grw [abs_mul, k i e]
theorem smul (h : Le f r) (hs : 0 ≤ s) : Le (fun i => s * f i) (s * r) := h.mul hs fun _ _ => (abs_of_nonneg hs).le
theorem sub (h : Le f r) (k : Le g s) : Le (fun i => f i - g i) (r + s) := h.add (g := (-g ·)) (by simpa [Le] using k)
theorem sum (s : Finset β) {f : β → α → ℝ} {r : β → ℝ} (h : ∀ b ∈ s, Le (f b) (r b)) :
    Le (fun i => ∑ b ∈ s, f b i) (∑ b ∈ s, r b) := iff.2 fun t => (nrm_sum _ _).trans (sum_le_sum fun b k => iff.1 (h b k) t)
theorem sumR (n) {f : ℕ → α → ℝ} {r : ℕ → ℝ} (h : ∀ b < n, Le (f b) (r b)) :
    Le (fun i => ∑ b ∈ range n, f b i) (∑ b ∈ range n, r b) := sum _ (by simpa)
theorem inj (h : Le f r) {g : β → ℝ} (φ : β → α) (e : ∀ i, g i ≠ 0 → g i = f (φ i))
    (k : ∀ i j, g i ≠ 0 → g j ≠ 0 → φ i = φ j → i = j) : Le g r := ⟨h.1, fun t => by
  --> ⊢ ∑ i ∈ t, g i ^ 2 ≤ r ^ 2
  classical
  grw [← h.2 ({i ∈ t | g i ^ 2 ≠ 0}.image φ), sum_image fun i p j q => k i j (by grind) (by grind), ← sum_filter_ne_zero]
  --> ⊢ ∑ x ∈ t with g x ^ 2 ≠ 0, g x ^ 2 ≤ ∑ x ∈ t with g x ^ 2 ≠ 0, f (φ x) ^ 2
  exact sum_le_sum fun i p => by rw [e i (by grind)]⟩
theorem comp (h : Le f r) {g : β → ℝ} (φ : β → α) (ψ : α → β) (e : ∀ i, g i ≠ 0 → g i = f (φ i) ∧ ψ (φ i) = i) : Le g r :=
  h.inj φ (by grind) (by grind)
theorem prod (s : Finset β) {f : β × α → ℝ} {r : β → ℝ} (h : ∀ b ∈ s, Le (fun i => f (b, i)) (r b)) (k : ∀ p, f p ≠ 0 → p.1 ∈ s) :
    Le f √(∑ b ∈ s, r b ^ 2) := ⟨by positivity, fun t => by
  --> ⊢ ∑ i ∈ t, f i ^ 2 ≤ √(∑ b ∈ s, r b ^ 2) ^ 2
  classical
  grw [Real.sq_sqrt (by positivity), ← sum_le_sum fun b p => (h b p).2 (t.image (·.2)), ← sum_product', ← sum_filter_ne_zero]
  --> ⊢ ∑ x ∈ t with f x ^ 2 ≠ 0, f x ^ 2 ≤ ∑ x ∈ s ×ˢ image (fun x => x.2) t, (fun i => f (x.1, i)) x.2 ^ 2
  exact sum_le_sum_of_subset_of_nonneg (fun i => by grind) fun _ _ _ => sq_nonneg _⟩
theorem stack (n) {f : ℕ → α → ℝ} {r : ℕ → ℝ} (h : ∀ b < n, Le (f b) (r b)) :
    Le (fun p : ℕ × α => if p.1 < n then f p.1 p.2 else 0) √(∑ b ∈ range n, r b ^ 2) :=
  prod _ (by simpa +contextual) (by grind)
end Le

abbrev Tile := ℕ → ℕ → ℝ
abbrev Le2 (T : Tile) (r : ℝ) : Prop := Le (fun p : ℕ × ℕ => T p.1 p.2) r
def Sup (m n : ℕ) (T : Tile) : Prop := ∀ r k, T r k ≠ 0 → r < m ∧ k < n

theorem Sup.zero {m n T r k} (h : Sup m n T) (e : m ≤ r ∨ n ≤ k) : T r k = 0 := by have := h r k; /-> this : T r k ≠ 0 → r < m ∧ k < n -/ grind
theorem Sup.le {m n T} (h : Sup m n T) : Le2 T √(∑ r ∈ range m, ∑ k ∈ range n, T r k ^ 2) := by
  rw [← sum_product']; /-> ⊢ Le2 T √(∑ x ∈ range m ×ˢ range n, T x.1 x.2 ^ 2) -/ exact .supp _ fun p e => by simpa using h _ _ e
theorem Sup.const {m n T} (h : Sup m n T) (hs : 0 ≤ s) (k : ∀ r < m, ∀ k < n, |T r k| ≤ s) : Le2 T (√(m * n : ℕ) * s) := by
  refine h.le.cast (fun _ => rfl) ?_
  --> ⊢ √(∑ r ∈ range m, ∑ k ∈ range n, T r k ^ 2) ≤ √↑(m * n) * s
  trans √(∑ r ∈ range m, ∑ k ∈ range n, s ^ 2)
  --> ⊢ √(∑ r ∈ range m, ∑ k ∈ range n, T r k ^ 2) ≤ √(∑ r ∈ range m, ∑ k ∈ range n, s ^ 2)
  · gcongr 3 with i p j q; /-> i : ℕ;  p : i ∈ range m;  j : ℕ;  q : j ∈ range n  ⊢ T i j ^ 2 ≤ s ^ 2 -/ grw [← sq_abs, k i (mem_range.1 p) j (mem_range.1 q)]
  --> ⊢ √(∑ r ∈ range m, ∑ k ∈ range n, s ^ 2) ≤ √↑(m * n) * s
  · simp [hs, mul_assoc]

theorem Le.mm {A B : Tile} (h : Le2 A r) (k : Le2 B s) (n) : Le2 (fun r k => ∑ i ∈ range n, A r i * B k i) (r * s) :=
  ⟨mul_nonneg h.1 k.1, fun t => by
  --> ⊢ ∑ i ∈ t, (fun p => (fun r k => ∑ i ∈ range n, A r i * B k i) p.1 p.2) i ^ 2 ≤ (r * s) ^ 2
  grw [mul_pow, ← k.2 (t.image (·.2) ×ˢ range n), ← h.2 (t.image (·.1) ×ˢ range n), sum_product, sum_product, sum_mul_sum, ← sum_product',
    ← sum_le_sum_of_subset_of_nonneg subset_product (by intros; /-> i✝ : ℕ × ℕ;  a✝¹ : i✝ ∈ image Prod.fst t ×ˢ image Prod.snd t;  a✝ : i✝ ∉ t  ⊢ 0 ≤ (∑ y ∈ range n, (fun p => A p.1 p.2) (i✝.1, y) ^ 2) * ∑ y ∈ range n, (fun p => B p.1 p.2) (i✝.2, y) ^ 2 -/ positivity)]
  --> ⊢ … ≤ ∑ i ∈ t, (∑ y ∈ range n, (fun p => A p.1 p.2) (i.1, y) ^ 2) * ∑ y ∈ range n, (fun p => B p.1 p.2) (i.2, y) ^ 2
  exact sum_le_sum fun _ _ => sum_mul_sq_le_sq_mul_sq _ _ _⟩

end Ice

end
end

section -- T.Spec

/-! Power traces of a symmetric matrix, and Temple's inequality. -/
noncomputable section
namespace Ice
open Finset Matrix

def Ev (n : ℕ) : Prop := n % 2 = 0 ∧ 0 < n

theorem Ev.even {n} (h : Ev n) : Even n := Nat.even_iff.2 h.1
theorem Ev.ne {n} (h : Ev n) : NeZero n := ⟨h.2.ne'⟩

/-- Eigenvalues `l` with power sums `z`, and a spectral measure `w` with bounded moments. -/
structure Eig {ι : Type} [Fintype ι] (l w : ι → ℝ) (z : ℕ → ℝ) (u0 l1 u2 : ℝ) : Prop where
  pos : ∀ i, 0 ≤ w i
  tr : ∀ n, Ev n → z n = ∑ i, l i ^ n
  m0 : ∑ i, w i ≤ u0
  m1 : l1 ≤ ∑ i, w i * l i
  m2 : ∑ i, w i * l i ^ 2 ≤ u2

def Spec (z : ℕ → ℝ) (u0 l1 u2 : ℝ) : Prop := ∃ (ι : Type) (_ : Fintype ι) (l w : ι → ℝ), Eig l w z u0 l1 u2

theorem pow_le_gap {x r : ℝ} {c n : ℕ} (hc : Ev c) (hn : Ev n) (h : c ≤ n) (hx : |x| ≤ r) : x ^ n ≤ x ^ c * r ^ (n - c) := by
  grw [← hn.even.pow_abs, ← hc.even.pow_abs, ← hx, ← pow_add, Nat.add_sub_cancel' h]

namespace Eig
variable {ι : Type} [Fintype ι] {l w : ι → ℝ} {z : ℕ → ℝ} {u0 l1 u2 r L k : ℝ} (h : Eig l w z u0 l1 u2)
include h

theorem top (hk : 0 ≤ k) (h1 : 0 < l1) (hl : k * u0 ≤ l1) : ∃ i, 0 < w i ∧ k ≤ l i := by
  by_contra! hn
  --> hn : ∀ (i : ι), 0 < w i → l i < k  ⊢ False
  obtain ⟨i, -, hi⟩ := exists_ne_zero_of_sum_ne_zero (h1.trans_le h.m1).ne'
  --> i : ι;  hi : w i * l i ≠ 0
  have hw := (h.pos i).lt_of_ne' (left_ne_zero_of_mul hi)
  --> hw : 0 < w i
  have : ∑ i, w i * l i < ∑ i, w i * k := by
    refine sum_lt_sum (fun j _ => ?_) ⟨i, mem_univ _, by nlinarith [hn i hw]⟩
    --> j : ι;  x✝ : j ∈ univ  ⊢ w j * l j ≤ w j * k
    rcases (h.pos j).eq_or_lt with e | e
    --> e : 0 = w j
    · simp [← e]
    --> e : 0 < w j
    · nlinarith [hn j e]
  rw [← Finset.sum_mul] at this
  --> this : ∑ i, w i * l i < (∑ i, w i) * k
  nlinarith [h.m0, h.m1]

theorem temple {i} (hw : 0 < w i) (hr : 0 ≤ r) (hL : r ≤ L) (hg : ∀ j ≠ i, |l j| ≤ r)
    (ht : u2 - (L + r) * l1 + L * r * u0 ≤ 0) : l i ≤ L := by
  by_contra! hn
  --> hn : L < l i  ⊢ False
  have : 0 < ∑ j, w j * ((L - l j) * (r - l j)) := by
    have : 0 < w i * ((L - l i) * (r - l i)) := mul_pos hw (by nlinarith)
    refine sum_pos' (fun j _ => ?_) ⟨i, mem_univ _, this⟩
    --> j : ι;  x✝ : j ∈ univ  ⊢ 0 ≤ w j * ((L - l j) * (r - l j))
    by_cases e : j = i
    --> e : j = i
    · exact e ▸ this.le
    --> e : ¬j = i
    · have := le_of_abs_le (hg j e)
      --> this : l j ≤ r
      exact mul_nonneg (h.pos j) (by nlinarith)
  have e (j) : w j * ((L - l j) * (r - l j)) = w j * l j ^ 2 - (L + r) * (w j * l j) + L * r * w j := by ring
  simp only [e, sum_add_distrib, sum_sub_distrib, ← Finset.mul_sum] at this
  --> this : 0 < ∑ x, w x * l x ^ 2 - (L + r) * ∑ i, w i * l i + L * r * ∑ i, w i
  have h0 := hr.trans hL
  --> h0 : 0 ≤ L
  grw [h.m0, ← h.m1, h.m2] at this
  --> this : 0 < u2 - (L + r) * l1 + L * r * u0
  linarith

theorem tail {i c n} (hg : ∀ j ≠ i, |l j| ≤ r) (hc : Ev c) (hn : Ev n) (hcn : c ≤ n) :
    z n ≤ l i ^ n + (z c - l i ^ c) * r ^ (n - c) := by
  classical
  rw [h.tr n hn, h.tr c hc, ← sum_erase_eq_sub (mem_univ i), ← add_sum_erase _ _ (mem_univ i), Finset.sum_mul]
  --> ⊢ l i ^ n + ∑ x ∈ univ.erase i, l x ^ n ≤ l i ^ n + ∑ i ∈ univ.erase i, l i ^ c * r ^ (n - c)
  gcongr with j hj
  --> j : ι;  hj : j ∈ univ.erase i  ⊢ l j ^ n ≤ l j ^ c * r ^ (n - c)
  exact pow_le_gap hc hn hcn (hg j (ne_of_mem_erase hj))
end Eig

namespace Spec
variable {z z' : ℕ → ℝ} {u0 l1 u2 v0 k1 v2 r L t : ℝ} {c n : ℕ} (h : Spec z u0 l1 u2)
include h

theorem weak (e : ∀ n, Ev n → z' n = z n) (h0 : u0 ≤ v0) (h1 : k1 ≤ l1) (h2 : u2 ≤ v2) : Spec z' v0 k1 v2 :=
  have ⟨ι, _, l, w, h⟩ := h
  ⟨ι, _, l, w, h.pos, fun n hn => (e n hn).trans (h.tr n hn), h.m0.trans h0, h1.trans h.m1, h.m2.trans h2⟩

theorem zero : Spec z 0 0 0 :=
  have ⟨ι, _, l, _, h⟩ := h
  ⟨ι, _, l, 0, by simp, h.tr, by simp, by simp, by simp⟩

theorem add (k : Spec z' v0 k1 v2) : Spec (fun n => z n + z' n) (u0 + v0) (l1 + k1) (u2 + v2) := by
  obtain ⟨ι, _, l, w, h⟩ := h
  --> ι : Type;  w✝ : Fintype ι;  l w : ι → ℝ;  h : Eig l w z u0 l1 u2
  obtain ⟨κ, _, l', w', k⟩ := k
  --> κ : Type;  w✝ : Fintype κ;  l' w' : κ → ℝ;  k : Eig l' w' z' v0 k1 v2
  exact ⟨ι ⊕ κ, inferInstance, Sum.elim l l', Sum.elim w w', by simp [h.pos, k.pos], fun n hn => by simp [h.tr n hn, k.tr n hn],
    by simpa using add_le_add h.m0 k.m0, by simpa using add_le_add h.m1 k.m1, by simpa using add_le_add h.m2 k.m2⟩

theorem nonneg (hn : Ev n) : 0 ≤ z n := by
  obtain ⟨ι, _, l, w, h⟩ := h
  --> ι : Type;  w✝ : Fintype ι;  l w : ι → ℝ;  h : Eig l w z u0 l1 u2
  exact h.tr n hn ▸ sum_nonneg fun i _ => hn.even.pow_nonneg _

theorem mono (hc : Ev c) (hn : Ev n) (hcn : c ≤ n) (ht : 0 ≤ t) (hz : z c ≤ t ^ c) : z n ≤ t ^ n := by
  obtain ⟨ι, _, l, w, h⟩ := h
  --> ι : Type;  w✝ : Fintype ι;  l w : ι → ℝ;  h : Eig l w z u0 l1 u2
  rw [h.tr _ ‹_›] at hz ⊢
  --> hz : ∑ i, l i ^ c ≤ t ^ c  ⊢ ∑ i, l i ^ n ≤ t ^ n
  have this (i) : |l i| ≤ t := le_of_pow_le_pow_left₀ hc.2.ne' ht <| by
    --> i : ι  ⊢ |l i| ^ c ≤ t ^ c
    grw [hc.even.pow_abs, ← hz, ← single_le_sum (fun i _ => hc.even.pow_nonneg (l i)) (mem_univ i)]
  grw [sum_le_sum fun i _ => pow_le_gap hc hn hcn (this i), ← Finset.sum_mul, hz, ← pow_add, Nat.add_sub_cancel' hcn]

theorem lower (hn : Ev n) (ht : 0 ≤ t) (h1 : 0 < l1) (hl : t * u0 ≤ l1) : t ^ n ≤ z n := by
  obtain ⟨ι, _, l, w, h⟩ := h
  --> ι : Type;  w✝ : Fintype ι;  l w : ι → ℝ;  h : Eig l w z u0 l1 u2
  obtain ⟨i, -, hi⟩ := h.top ht h1 hl
  --> i : ι;  hi : t ≤ l i
  grw [h.tr n hn, hi, ← single_le_sum (fun i _ => hn.even.pow_nonneg (l i)) (mem_univ i)]

theorem temple (hc : Ev c) (hn : Ev n) (hcn : c ≤ n) (h0 : 0 < u0) (h1 : 0 < l1) (hr : 0 ≤ r) (hL : r ≤ L)
    (hz : z c ≤ (l1 / u0) ^ c + r ^ c) (ht : u2 - (L + r) * l1 + L * r * u0 ≤ 0) : z n ≤ L ^ n + r ^ n := by
  obtain ⟨ι, _, l, w, h⟩ := h
  --> ι : Type;  w✝ : Fintype ι;  l w : ι → ℝ;  h : Eig l w z u0 l1 u2
  have hk := (div_pos h1 h0).le
  --> hk : 0 ≤ l1 / u0
  obtain ⟨i, hw, hi⟩ := h.top hk h1 (div_mul_cancel₀ _ h0.ne').le
  --> i : ι;  hw : 0 < w i;  hi : l1 / u0 ≤ l i
  grw [hi] at hz
  --> hz : z c ≤ l i ^ c + r ^ c
  have hg (j) (hj : j ≠ i) : |l j| ≤ r := le_of_pow_le_pow_left₀ hc.2.ne' hr <| by
    --> j : ι;  hj : j ≠ i  ⊢ |l j| ^ c ≤ r ^ c
    linarith [hc.even.pow_abs (l j), h.tr c hc, add_le_sum (fun i _ => hc.even.pow_nonneg (l i)) (mem_univ j) (mem_univ i) hj]
  have := hk.trans hi
  --> this : 0 ≤ l i
  grw [h.tail hg hc hn hcn, hz, add_sub_cancel_left, ← pow_add, Nat.add_sub_cancel' hcn, h.temple hw hr hL hg ht]
end Spec

variable {ι : Type} [Fintype ι] [DecidableEq ι] {M : Matrix ι ι ℝ}

theorem exists_eig (h : Mᵀ = M) : ∃ (U : Matrix ι ι ℝ) (l : ι → ℝ), U * Uᵀ = 1 ∧ (∀ n, (M ^ n).trace = ∑ i, l i ^ n) ∧
    ∀ n v, v ⬝ᵥ (M ^ n) *ᵥ v = ∑ i, (U *ᵥ v) i ^ 2 * l i ^ n := by
  have H : M.IsHermitian := h
  obtain ⟨U, l, h1, h2⟩ : ∃ (U : Matrix ι ι ℝ) (l : ι → ℝ), U * Uᵀ = 1 ∧ M = Uᵀ * diagonal l * U :=
    ⟨H.eigenvectorUnitary.1ᵀ, H.eigenvalues, H.eigenvectorUnitary.2.1, H.spectral_theorem⟩
  have e (n : ℕ) : M ^ n = Uᵀ * diagonal l ^ n * U := by
    induction n with
    --> ⊢ M ^ 0 = Uᵀ * diagonal l ^ 0 * U
    | zero => simp [mul_eq_one_comm.1 h1]
    --> ih : M ^ n = Uᵀ * diagonal l ^ n * U  ⊢ M ^ (n + 1) = Uᵀ * diagonal l ^ (n + 1) * U
    | succ n ih => rw [pow_succ, ih, h2]; /-> ⊢ Uᵀ * diagonal l ^ n * U * (Uᵀ * diagonal l * U) = Uᵀ * diagonal l ^ (n + 1) * U -/ simp only [pow_succ, mul_assoc, ← mul_assoc U, h1, one_mul]
  refine ⟨U, l, h1, fun n => ?_, fun n v => ?_⟩
  --> n : ℕ  ⊢ (M ^ n).trace = ∑ i, l i ^ n
  · rw [e, trace_mul_cycle, h1]; /-> ⊢ (1 * diagonal l ^ n).trace = ∑ i, l i ^ n -/ simp [diagonal_pow]
  --> n : ℕ;  v : ι → ℝ
  · rw [e, ← mulVec_mulVec, ← mulVec_mulVec, dotProduct_mulVec, vecMul_transpose, diagonal_pow]
    --> ⊢ U *ᵥ v ⬝ᵥ diagonal (l ^ n) *ᵥ U *ᵥ v = ∑ i, (U *ᵥ v) i ^ 2 * l i ^ n
    exact sum_congr rfl fun i _ => by rw [mulVec_diagonal, Pi.pow_apply]; /-> i : ι;  x✝ : i ∈ univ  ⊢ (U *ᵥ v) i * (l i ^ n * (U *ᵥ v) i) = (U *ᵥ v) i ^ 2 * l i ^ n -/ ring

theorem dot_sq (h : Mᵀ = M) (v) : M *ᵥ v ⬝ᵥ M *ᵥ v = v ⬝ᵥ (M ^ 2) *ᵥ v := by
  rw [sq, ← mulVec_mulVec, dotProduct_mulVec v, ← mulVec_transpose, h]

theorem eig_matrix (h : Mᵀ = M) {v l w : ι → ℝ} (h1 : ∀ n, (M ^ n).trace = ∑ i, l i ^ n)
    (h2 : ∀ n, v ⬝ᵥ (M ^ n) *ᵥ v = ∑ i, w i ^ 2 * l i ^ n) :
    Eig l (fun i => w i ^ 2) (fun n => (M ^ n).trace) (v ⬝ᵥ v) (v ⬝ᵥ M *ᵥ v) (M *ᵥ v ⬝ᵥ M *ᵥ v) :=
  ⟨fun _ => sq_nonneg _, fun n _ => h1 n, by simpa using (h2 0).ge, by simpa using (h2 1).le, by rw [dot_sq h, h2]⟩

theorem spec_matrix (h : Mᵀ = M) (v) : Spec (fun n => (M ^ n).trace) (v ⬝ᵥ v) (v ⬝ᵥ M *ᵥ v) (M *ᵥ v ⬝ᵥ M *ᵥ v) :=
  have ⟨_, _, _, h1, h2⟩ := exists_eig h
  ⟨_, _, _, _, eig_matrix h h1 (h2 · v)⟩

theorem open_le (h : Mᵀ = M) (v) {n m : ℕ} (hm : Ev m) (hn : n ≤ m) : |v ⬝ᵥ (M ^ n) *ᵥ v| ≤ v ⬝ᵥ v * (1 + (M ^ m).trace) := by
  obtain ⟨U, l, -, h1, h2⟩ := exists_eig h
  --> U : Matrix ι ι ℝ;  l : ι → ℝ;  h1 : ∀ (n : ℕ), (M ^ n).trace = ∑ i, l i ^ n
  --> h2 : ∀ (n : ℕ) (v : ι → ℝ), v ⬝ᵥ M ^ n *ᵥ v = ∑ i, (U *ᵥ v) i ^ 2 * l i ^ n
  have h0 := h2 0 v
  --> h0 : v ⬝ᵥ M ^ 0 *ᵥ v = ∑ i, (U *ᵥ v) i ^ 2 * l i ^ 0
  simp only [pow_zero, one_mulVec, mul_one] at h0
  --> h0 : v ⬝ᵥ v = ∑ x, (U *ᵥ v) x ^ 2
  grw [h0, h1, h2, Finset.sum_mul, abs_sum_le_sum_abs]
  --> ⊢ ∑ i, |(U *ᵥ v) i ^ 2 * l i ^ n| ≤ ∑ i, (U *ᵥ v) i ^ 2 * (1 + ∑ i, l i ^ m)
  gcongr with i
  --> i : ι;  a✝ : i ∈ univ  ⊢ |(U *ᵥ v) i ^ 2 * l i ^ n| ≤ (U *ᵥ v) i ^ 2 * (1 + ∑ i, l i ^ m)
  grw [abs_mul, abs_sq, abs_pow, ← single_le_sum (fun i _ => hm.even.pow_nonneg (l i)) (mem_univ i), ← hm.even.pow_abs]
  --> ⊢ (U *ᵥ v) i ^ 2 * |l i| ^ n ≤ (U *ᵥ v) i ^ 2 * (1 + |l i| ^ m)
  gcongr
  --> ⊢ |l i| ^ n ≤ 1 + |l i| ^ m
  rcases le_total |l i| 1 with e | e
  --> e : |l i| ≤ 1
  · exact le_add_of_le_of_nonneg (pow_le_one₀ (abs_nonneg _) e) (by positivity)
  --> e : 1 ≤ |l i|
  · linarith [pow_le_pow_right₀ e hn]

def zap (M : Matrix ι ι ℝ) (o : ι) : Matrix ι ι ℝ := of fun i j => if i = o ∧ j = o then 0 else M i j

theorem temple_gap (h : Mᵀ = M) {o r T L} (hr : Op (zap M o) r) (hT : fro M ≤ T) (hr1 : r < 0.99) (hL : r ≤ L) (v)
    (hv : 0.99 * v ⬝ᵥ v < v ⬝ᵥ M *ᵥ v) (ht : M *ᵥ v ⬝ᵥ M *ᵥ v - (L + r) * v ⬝ᵥ M *ᵥ v + L * r * v ⬝ᵥ v ≤ 0)
    {n} (hn : Ev n) : (M ^ n).trace ≤ L ^ n + (T ^ 2 - 0.99 ^ 2) * r ^ (n - 2) := by
  obtain ⟨U, l, hU, h1, h2⟩ := exists_eig h
  --> U : Matrix ι ι ℝ;  l : ι → ℝ;  hU : U * Uᵀ = 1;  h1 : ∀ (n : ℕ), (M ^ n).trace = ∑ i, l i ^ n
  --> h2 : ∀ (n : ℕ) (v : ι → ℝ), v ⬝ᵥ M ^ n *ᵥ v = ∑ i, (U *ᵥ v) i ^ 2 * l i ^ n
  have E := eig_matrix h h1 (h2 · v)
  --> E : Eig l (fun i => (U *ᵥ v) i ^ 2) (fun n => (M ^ n).trace) (v ⬝ᵥ v) (v ⬝ᵥ M *ᵥ v) (M *ᵥ v ⬝ᵥ M *ᵥ v)
  have r0 := hr.1
  --> r0 : 0 ≤ r
  obtain ⟨i, hw, hi⟩ := E.top (by norm_num) (by nlinarith [nrm_dot v]) hv.le
  --> i : ι;  hw : 0 < (U *ᵥ v) i ^ 2;  hi : 0.99 ≤ l i
  have hg (j) (hj : j ≠ i) : |l j| ≤ r := by
    by_contra! hl
    --> hl : r < |l j|  ⊢ False
    obtain ⟨a, b, ab, e⟩ : ∃ a b : ℝ, (a ≠ 0 ∨ b ≠ 0) ∧ U i o * a + U j o * b = 0 := by
      by_cases e : U i o = 0
      --> e : U i o = 0
      exacts [⟨1, 0, by simp [e]⟩, ⟨-U j o, U i o, .inr e, by ring⟩]
    obtain ⟨x, x0, hx⟩ : ∃ x : ι → ℝ, x o = 0 ∧ U *ᵥ x = Pi.single i a + Pi.single j b :=
      ⟨Uᵀ *ᵥ (Pi.single i a + Pi.single j b), by simp [mulVec_add]; linarith, by rw [mulVec_mulVec, hU, one_mulVec]⟩
    have m (n) : x ⬝ᵥ (M ^ n) *ᵥ x = a ^ 2 * l i ^ n + b ^ 2 * l j ^ n := by
      rw [h2, hx, Fintype.sum_eq_add i j hj.symm] <;> simp +contextual [hj, hj.symm]
    have z : zap M o *ᵥ x = M *ᵥ x := funext fun p => sum_congr rfl fun q _ => by by_cases e : q = o <;> simp [zap, e, x0]
    have k := pow_le_pow_left₀ (nrm_nonneg _) (hr.le x) 2
    --> k : nrm (zap M o *ᵥ x) ^ 2 ≤ (r * nrm x) ^ 2
    have m0 := m 0
    --> m0 : x ⬝ᵥ M ^ 0 *ᵥ x = a ^ 2 * l i ^ 0 + b ^ 2 * l j ^ 0
    simp only [pow_zero, one_mulVec, mul_one] at m0
    --> m0 : x ⬝ᵥ x = a ^ 2 + b ^ 2
    rw [z, mul_pow, nrm_dot, nrm_dot, dot_sq h, m, m0] at k
    --> k : a ^ 2 * l i ^ 2 + b ^ 2 * l j ^ 2 ≤ r ^ 2 * (a ^ 2 + b ^ 2)
    have p : 0 < l i ^ 2 - r ^ 2 := by nlinarith only [hi, hr1, r0]
    have q : 0 < l j ^ 2 - r ^ 2 := by nlinarith only [hl, r0, sq_abs (l j)]
    generalize hp : l i ^ 2 - r ^ 2 = P at p
    --> P : ℝ;  hp : l i ^ 2 - r ^ 2 = P;  p : 0 < P
    generalize hq : l j ^ 2 - r ^ 2 = Q at q
    --> Q : ℝ;  hq : l j ^ 2 - r ^ 2 = Q;  q : 0 < Q
    have : 0 < a ^ 2 * P + b ^ 2 * Q := by rcases ab with e | e <;> positivity
    subst P Q; /-> p : 0 < l i ^ 2 - r ^ 2;  q : 0 < l j ^ 2 - r ^ 2;  this : 0 < a ^ 2 * (l i ^ 2 - r ^ 2) + b ^ 2 * (l j ^ 2 - r ^ 2) -/ linarith only [this, k]
  have t : (M ^ 2).trace ≤ T ^ 2 := by
    have := fro_nonneg M
    --> this : 0 ≤ fro M
    grw [← hT, fro_ip, ip_trace, h, sq]
  have : 0 ≤ l i := by linarith
  refine (E.tail hg (c := 2) ⟨rfl, two_pos⟩ hn (by have := hn.1; have := hn.2; omega)).trans ?_
  --> ⊢ l i ^ n + ((M ^ 2).trace - l i ^ 2) * r ^ (n - 2) ≤ L ^ n + (T ^ 2 - 0.99 ^ 2) * r ^ (n - 2)
  gcongr
  --> ⊢ l i ≤ L
  exact E.temple hw r0 hL hg ht

end Ice

end
end

section -- T.Net

/-! Spin models on rings and two-dimensional tori, and their transfer matrices. -/
noncomputable section
namespace Ice
open Finset Matrix Kronecker
variable {ι κ Q Q' S G : Type} [Fintype ι] [Fintype κ] [Fintype Q] [Fintype Q'] [Fintype S] [Fintype G]
  [DecidableEq ι] [DecidableEq κ] [DecidableEq Q] [DecidableEq Q'] [DecidableEq S] [DecidableEq G] {a b : ℕ}

def rot : Equiv.Perm (Fin a) := finRotate a

def cyc (m : Fin a → Matrix ι ι ℝ) : ℝ := ∑ i : Fin a → ι, ∏ x, m x (i x) (i (rot x))

def seam {α : Type} (J Γ : α) (x : Fin a) : α := if x.1 + 1 = a then Γ else J

@[simp] theorem seam_self {α : Type} (J : α) : seam J J = fun _ : Fin a => J := funext fun _ => ite_self _

theorem cyc_seam (M A : Matrix ι ι ℝ) (n : ℕ) : cyc (a := n + 1) (seam M A) = (A * M ^ n).trace := by
  have h (x : Fin n) : seam M A x.castSucc = M := by simp [seam, x.2.ne]
  have k (x : Fin n) : rot x.castSucc = x.succ := by simp [rot]
  have l : seam M A (Fin.last n) = A := if_pos rfl
  simp only [cyc, Fin.prod_univ_castSucc, h, k, l, show rot (Fin.last n) = 0 from finRotate_last]
  --> ⊢ ∑ x, (∏ x_1, M (x x_1.castSucc) (x x_1.succ)) * A (x (Fin.last n)) (x 0) = (A * M ^ n).trace
  clear h k l
  induction n generalizing A with
  --> ⊢ ∑ x, (∏ x_1, M (x x_1.castSucc) (x x_1.succ)) * A (x (Fin.last 0)) (x 0) = (A * M ^ 0).trace
  | zero => rw [← (Fin.consEquiv _).sum_comp]; /-> ⊢ ∑ i, (∏ x, M ((Fin.consEquiv fun i => ι) i x.castSucc) ((Fin.consEquiv fun i => ι) i x.succ)) * A ((Fin.consEquiv fun i => ι) i (Fin.last 0)) ((Fin.consEquiv fun i => ι) i 0) = (A * M ^ 0).trace -/ simp [trace, Fintype.sum_prod_type]
  | succ n ih =>
    --> ih : ∀ (A : Matrix ι ι ℝ), ∑ x, (∏ x_1, M (x x_1.castSucc) (x x_1.succ)) * A (x (Fin.last n)) (x 0) = (A * M ^ n).trace
    --> ⊢ ∑ x, (∏ x_1, M (x x_1.castSucc) (x x_1.succ)) * A (x (Fin.last (n + 1))) (x 0) = (A * M ^ (n + 1)).trace
    rw [pow_succ', ← mul_assoc, ← ih, ← (Fin.consEquiv _).sum_comp, Fintype.sum_prod_type_right]
    --> ⊢ ∑ y, ∑ x, (∏ x_1, M ((Fin.consEquiv fun i => ι) (x, y) x_1.castSucc) ((Fin.consEquiv fun i => ι) (x, y) x_1.succ)) * A ((Fin.consEquiv fun i => ι) (x, y) (Fin.last (n + 1))) ((Fin.consEquiv fun i => ι) (x, y) 0) = ∑ x, … * (A * M) (x (Fin.last n)) (x 0)
    simp only [mul_apply, Finset.mul_sum]
    --> ⊢ … = ∑ x, ∑ i, … * (A (x (Fin.last n)) i * M i (x 0))
    congr! 2
    --> x✝¹ : Fin (n + 1) → ι;  a✝¹ : x✝¹ ∈ univ;  x✝ : ι;  a✝ : x✝ ∈ univ
    --> ⊢ (∏ x, M ((Fin.consEquiv fun i => ι) (x✝, x✝¹) x.castSucc) ((Fin.consEquiv fun i => ι) (x✝, x✝¹) x.succ)) * A ((Fin.consEquiv fun i => ι) (x✝, x✝¹) (Fin.last (n + 1))) ((Fin.consEquiv fun i => ι) (x✝, x✝¹) 0) = (∏ x, M (x✝¹ x.castSucc) (x✝¹ x.succ)) * (A (x✝¹ (Fin.last n)) x✝ * M x✝ (x✝¹ 0))
    simp [Fin.prod_univ_succ]; /-> ⊢ (M x✝ (x✝¹ 0) * ∏ x, M (x✝¹ x.castSucc) (x✝¹ x.succ)) * A (x✝¹ (Fin.last n)) x✝ = … -/ ring

theorem cyc_const (M : Matrix ι ι ℝ) (h : 0 < a) : cyc (fun _ : Fin a => M) = (M ^ a).trace := by
  obtain ⟨n, rfl⟩ := Nat.exists_eq_add_one.2 h
  --> n : ℕ;  h : 0 < n + 1  ⊢ (cyc fun x => M) = (M ^ (n + 1)).trace
  rw [← seam_self, cyc_seam, pow_succ']

theorem cyc_mul (A : Fin a → Matrix ι ι ℝ) (B : Fin a → Matrix κ κ ℝ) : cyc (fun x => A x ⊗ₖ B x) = cyc A * cyc B := by
  rw [cyc, cyc, cyc, sum_mul_sum, ← Fintype.sum_prod_type']
  --> ⊢ ∑ i, ∏ x, kroneckerMap (fun x1 x2 => x1 * x2) (A x) (B x) (i x) (i (rot x)) = ∑ x, (∏ x_1, A x_1 (x.1 x_1) (x.1 (rot x_1))) * ∏ x_1, B x_1 (x.2 x_1) (x.2 (rot x_1))
  exact Fintype.sum_equiv (.arrowProdEquivProdArrow _ _ _) _ _ fun _ => prod_mul_distrib

theorem cyc_sum (A : Fin a → S → Matrix ι ι ℝ) : cyc (fun x => ∑ s, A x s) = ∑ s : Fin a → S, cyc fun x => A x (s x) := by
  simp only [cyc, Matrix.sum_apply, Fintype.prod_sum]; /-> ⊢ ∑ x, ∑ x_1, ∏ i, A i (x_1 i) (x i) (x (rot i)) = ∑ s, ∑ x, ∏ x_1, A x_1 (s x_1) (x x_1) (x (rot x_1)) -/ exact sum_comm

theorem cyc_smul (v : Fin a → ℝ) (A : Fin a → Matrix ι ι ℝ) : cyc (fun x => v x • A x) = (∏ x, v x) * cyc A := by
  simp [cyc, prod_mul_distrib, Finset.mul_sum]

theorem cyc_rank (K : Matrix Q S ℝ) (σ : Fin a → Q) :
    cyc (fun x => vecMulVec (K (σ x)) (K (σ x))) = ∏ x, (K * Kᵀ) (σ x) (σ (rot x)) := by
  simp only [cyc, mul_apply, Fintype.prod_sum, vecMulVec_apply, prod_mul_distrib]
  --> ⊢ ∑ i, (∏ x, K (σ x) (i x)) * ∏ x, K (σ x) (i (rot x)) = ∑ x, (∏ x_1, K (σ x_1) (x x_1)) * ∏ x_1, Kᵀ (x x_1) (σ (rot x_1))
  refine Fintype.sum_equiv (.arrowCongr rot.symm (.refl _)) _ _ fun i => ?_
  --> i : Fin a → S
  --> ⊢ … = (∏ x, K (σ x) (((Equiv.symm rot).arrowCongr (Equiv.refl S)) i x)) * ∏ x, Kᵀ (((Equiv.symm rot).arrowCongr (Equiv.refl S)) i x) (σ (rot x))
  rw [← Equiv.prod_comp rot, mul_comm]; /-> ⊢ (∏ x, K (σ x) (i (rot x))) * ∏ i_1, K (σ (rot i_1)) (i (rot i_1)) = … -/ rfl

def pw (a : ℕ) (K : Matrix Q S ℝ) : Matrix (Fin a → Q) (Fin a → S) ℝ := of fun q s => ∏ x, K (q x) (s x)

theorem pw_mul (A : Matrix Q S ℝ) (B : Matrix S G ℝ) : pw a (A * B) = pw a A * pw a B := by
  ext; /-> i✝ : Fin a → Q;  j✝ : Fin a → G  ⊢ pw a (A * B) i✝ j✝ = (pw a A * pw a B) i✝ j✝ -/ simp only [pw, mul_apply, of_apply, Fintype.prod_sum, prod_mul_distrib]

theorem pw_T (A : Matrix Q S ℝ) : pw a Aᵀ = (pw a A)ᵀ := rfl

theorem pw_one : pw a (1 : Matrix Q Q ℝ) = 1 := by ext; simp [pw, one_apply, Fintype.prod_boole, funext_iff]

def tm (F : Q → ℝ) (K : Matrix Q S ℝ) : Matrix S S ℝ := Kᵀ * diagonal F * K

theorem tm_T (F : Q → ℝ) (K : Matrix Q S ℝ) : (tm F K)ᵀ = tm F K := by simp [tm, Matrix.mul_assoc]

theorem tm_apply (F : Q → ℝ) (K : Matrix Q S ℝ) (s t) : tm F K s t = ∑ q, K q s * F q * K q t := by
  rw [tm, mul_apply]; /-> ⊢ ∑ j, (Kᵀ * diagonal F) s j * K j t = ∑ q, K q s * F q * K q t -/ simp

theorem tm_vec (F : Q → ℝ) (K : Matrix Q S ℝ) (v s) : (tm F K *ᵥ v) s = ∑ q, K q s * (F q * (K *ᵥ v) q) := by
  rw [tm, ← mulVec_mulVec, ← mulVec_mulVec, mulVec, dotProduct]; /-> ⊢ ∑ i, Kᵀ s i * (diagonal F *ᵥ K *ᵥ v) i = ∑ q, K q s * (F q * (K *ᵥ v) q) -/ simp only [mulVec_diagonal, transpose_apply]

theorem trace_dual (F : Q → ℝ) (K : Matrix Q S ℝ) (X : Matrix S Q ℝ) (n : ℕ) :
    (diagonal F * (K * X) * (diagonal F * (K * Kᵀ)) ^ n).trace = (X * diagonal F * K * tm F K ^ n).trace := by
  have : (diagonal F * (K * Kᵀ)) ^ n * (diagonal F * K) = diagonal F * K * tm F K ^ n := by
    induction n with
    --> ⊢ (diagonal F * (K * Kᵀ)) ^ 0 * (diagonal F * K) = diagonal F * K * tm F K ^ 0
    | zero => simp
    --> ih : (diagonal F * (K * Kᵀ)) ^ n * (diagonal F * K) = diagonal F * K * tm F K ^ n
    --> ⊢ (diagonal F * (K * Kᵀ)) ^ (n + 1) * (diagonal F * K) = diagonal F * K * tm F K ^ (n + 1)
    | succ n ih => rw [pow_succ', Matrix.mul_assoc, ih]; /-> ⊢ diagonal F * (K * Kᵀ) * (diagonal F * K * tm F K ^ n) = diagonal F * K * tm F K ^ (n + 1) -/ simp only [pow_succ', tm, Matrix.mul_assoc]
  rw [← Matrix.mul_assoc, trace_mul_cycle, this, trace_mul_comm]; /-> ⊢ (X * (diagonal F * K * tm F K ^ n)).trace = (X * diagonal F * K * tm F K ^ n).trace -/ simp only [Matrix.mul_assoc]

/-- The bonds of a torus, with `Γ` and `Δ` in place of `J` across its seams. -/
def lay (a b : ℕ) (J Γ Δ : Matrix Q Q ℝ) (σ : Fin b → Fin a → Q) : ℝ :=
  ∏ y, ∏ x, seam J Γ x (σ y x) (σ y (rot x)) * seam J Δ y (σ y x) (σ (rot y) x)

def Z2 (V : Q → ℝ) (J : Matrix Q Q ℝ) (a b : ℕ) : ℝ := ∑ σ, lay a b J J J σ * ∏ y, ∏ x, V (σ y x)

theorem lay_swap (J Γ Δ : Matrix Q Q ℝ) (σ) : lay a b J Γ Δ σ = lay b a J Δ Γ fun x y => σ y x := by
  rw [lay, prod_comm, lay]; /-> ⊢ ∏ y, ∏ x, seam J Γ y (σ x y) (σ x (rot y)) * seam J Δ x (σ x y) (σ (rot x) y) = ∏ y, ∏ x, seam J Δ x (σ x y) (σ (rot x) y) * seam J Γ y (σ x y) (σ x (rot y)) -/ simp only [mul_comm]

theorem Z2_swap (V : Q → ℝ) (J a b) : Z2 V J a b = Z2 V J b a :=
  Fintype.sum_equiv (.piComm _) _ _ fun σ => by rw [lay_swap, prod_comm]; /-> ⊢ (lay b a J J J fun x y => σ y x) * ∏ y, ∏ x, V (σ x y) = lay b a J J J ((Equiv.piComm fun a_1 b => Q) σ) * ∏ y, ∏ x, V ((Equiv.piComm fun a_1 b => Q) σ y x) -/ rfl

theorem Z2_smul (k : ℝ) (V : Q → ℝ) (J a b) : Z2 (k • V) J a b = k ^ (a * b) * Z2 V J a b := by
  simp [Z2, prod_mul_distrib, Finset.mul_sum, pow_mul, mul_left_comm]

def roww (V : Fin a → Q → ℝ) (J Γ : Matrix Q Q ℝ) (σ : Fin a → Q) : ℝ := ∏ x, V x (σ x) * seam J Γ x (σ x) (σ (rot x))

theorem lay_cyc (V : Fin b → Fin a → Q → ℝ) (J Γ Δ) :
    ∑ σ, lay a b J Γ Δ σ * ∏ y, ∏ x, V y x (σ y x) = cyc fun y => diagonal (roww (V y) J Γ) * pw a (seam J Δ y) := by
  refine sum_congr rfl fun σ _ => ?_
  --> σ : Fin b → Fin a → Q;  x✝ : σ ∈ univ  ⊢ … = ∏ x, (fun y => …) x (σ x) (σ (rot x))
  simp only [lay, diagonal_mul, roww, pw, of_apply, prod_mul_distrib]; /-> ⊢ ((∏ x, ∏ x_1, seam J Γ x_1 (σ x x_1) (σ x (rot x_1))) * ∏ x, ∏ x_1, seam J Δ x (σ x x_1) (σ (rot x) x_1)) * ∏ y, ∏ x, V y x (σ y x) = ((∏ y, ∏ x, V y x (σ y x)) * ∏ x, ∏ x_1, seam J Γ x_1 (σ x x_1) (σ x (rot x_1))) * ∏ x, ∏ x_1, seam J Δ x (σ x x_1) (σ (rot x) x_1) -/ ring

theorem Z2_trace (V : Q → ℝ) (K : Matrix Q S ℝ) (h : 0 < b) :
    Z2 V (K * Kᵀ) a b = (tm (roww (fun _ => V) (K * Kᵀ) (K * Kᵀ)) (pw a K) ^ b).trace := by
  rw [Z2, lay_cyc fun _ _ => V, seam_self, cyc_const _ h, pw_mul, pw_T]
  --> ⊢ ((diagonal … * (pw a K * (pw a K)ᵀ)) ^ b).trace = (tm (roww (fun x => V) (K * Kᵀ) (K * Kᵀ)) (pw a K) ^ b).trace
  obtain ⟨n, rfl⟩ := Nat.exists_eq_add_one.2 h
  --> n : ℕ;  h : 0 < n + 1  ⊢ (… ^ (n + 1)).trace = (… ^ (n + 1)).trace
  rw [pow_succ', trace_dual, pow_succ', tm]

def mps (B : S → Matrix ι ι ℝ) (s : Fin a → S) : ℝ := cyc fun x => B (s x)

def Bq (K : Matrix Q S ℝ) (B : S → Matrix ι κ ℝ) (q : Q) : Matrix ι κ ℝ := ∑ s, K q s • B s

/-- One more row of the network on top of a matrix product state. -/
def grow (V : Q → ℝ) (K : Matrix Q S ℝ) (B : S → Matrix ι ι ℝ) (s : S) : Matrix (S × ι) (S × ι) ℝ :=
  ∑ q, (V q * K q s) • vecMulVec (K q) (K q) ⊗ₖ Bq K B q

def EE (A : S → Matrix ι ι ℝ) (B : S → Matrix κ κ ℝ) : Matrix (ι × κ) (ι × κ) ℝ := ∑ s, A s ⊗ₖ B s

theorem mps_dot (A : S → Matrix ι ι ℝ) (B : S → Matrix κ κ ℝ) (h : 0 < a) : mps (a := a) A ⬝ᵥ mps B = (EE A B ^ a).trace := by
  rw [← cyc_const _ h, EE, cyc_sum]; simp only [cyc_mul]; /-> ⊢ mps A ⬝ᵥ mps B = ∑ x, (cyc fun x_1 => A (x x_1)) * cyc fun x_1 => B (x x_1) -/ rfl

theorem mps_grow (V : Q → ℝ) (K : Matrix Q S ℝ) (B : S → Matrix ι ι ℝ) :
    tm (roww (fun _ => V) (K * Kᵀ) (K * Kᵀ)) (pw a K) *ᵥ mps B = mps (grow V K B) := by
  ext s
  --> s : Fin a → S  ⊢ (tm (roww (fun x => V) (K * Kᵀ) (K * Kᵀ)) (pw a K) *ᵥ mps B) s = mps (grow V K B) s
  rw [tm_vec]
  --> ⊢ ∑ q, pw a K q s * (roww (fun x => V) (K * Kᵀ) (K * Kᵀ) q * (pw a K *ᵥ mps B) q) = mps (grow V K B) s
  simp only [mps, grow, cyc_sum, cyc_smul, cyc_mul, cyc_rank, Bq, roww, prod_mul_distrib, mulVec, dotProduct, pw, of_apply, seam_self]
  --> ⊢ ∑ q, (∏ x, K (q x) (s x)) * (((∏ x, V (q x)) * ∏ x, (K * Kᵀ) (q x) (q (rot x))) * ∑ i, (∏ x, K (q x) (i x)) * cyc fun x => B (i x)) = ∑ x, ((∏ x_1, V (x x_1)) * ∏ x_1, K (x x_1) (s x_1)) * ((∏ x_1, (K * Kᵀ) (x x_1) (x (rot x_1))) * ∑ x_1, (∏ x_2, K (x x_2) (x_1 x_2)) * cyc fun x => B (x_1 x))
  congr! 1; /-> x✝ : Fin a → Q;  a✝ : x✝ ∈ univ  ⊢ (∏ x, K (x✝ x) (s x)) * (((∏ x, V (x✝ x)) * ∏ x, (K * Kᵀ) (x✝ x) (x✝ (rot x))) * ∑ i, (∏ x, K (x✝ x) (i x)) * cyc fun x => B (i x)) = ((∏ x, V (x✝ x)) * ∏ x, K (x✝ x) (s x)) * ((∏ x, (K * Kᵀ) (x✝ x) (x✝ (rot x))) * ∑ x, (∏ x_1, K (x✝ x_1) (x x_1)) * cyc fun x_1 => B (x x_1)) -/ ring

theorem spec2 (V : Q → ℝ) (K : Matrix Q S ℝ) (B : S → Matrix ι ι ℝ) (h : 0 < a) :
    Spec (Z2 V (K * Kᵀ) a) (EE B B ^ a).trace (EE (grow V K B) B ^ a).trace (EE (grow V K B) (grow V K B) ^ a).trace := by
  refine (spec_matrix (tm_T _ _) (mps B)).weak (fun n hn => Z2_trace V K hn.2) ?_ ?_ ?_ <;>
    simp only [← mps_dot _ _ h, mps_grow, le_rfl, dotProduct_comm]

/-- Symmetric, and a power sum in each variable. -/
structure RP2 (Z : ℕ → ℕ → ℝ) : Prop where
  swap : ∀ a b, Z a b = Z b a
  spec : ∀ a, Spec (Z a) 0 0 0

theorem Z2_rp (V : Q → ℝ) (K : Matrix Q S ℝ) : RP2 (Z2 V (K * Kᵀ)) :=
  ⟨Z2_swap _ _, fun _ => (spec_matrix (tm_T _ _) 0).zero.weak (fun n hn => Z2_trace V K hn.2) le_rfl le_rfl le_rfl⟩

def peps (a b : ℕ) (V : Matrix Q S ℝ) (J : Matrix Q Q ℝ) : (Fin b → Fin a → S) → ℝ := lay a b J J J ᵥ* pw b (pw a V)

theorem lay_pair (J : Matrix Q Q ℝ) (J' : Matrix Q' Q' ℝ) (f : (Fin b → Fin a → Q × Q') → ℝ) :
    ∑ σ, lay a b (J ⊗ₖ J') (J ⊗ₖ J') (J ⊗ₖ J') σ * f σ =
      ∑ τ, lay a b J' J' J' τ * ∑ σ, lay a b J J J σ * f fun y x => (σ y x, τ y x) := by
  simp only [Finset.mul_sum]
  --> ⊢ … = ∑ x, ∑ i, lay a b J' J' J' x * (lay a b J J J i * f fun y x_1 => (i y x_1, x y x_1))
  rw [← Fintype.sum_prod_type']
  --> ⊢ … = ∑ x, lay a b J' J' J' x.1 * (lay a b J J J x.2 * f fun y x_1 => (x.2 y x_1, x.1 y x_1))
  refine Fintype.sum_equiv ⟨fun σ => (fun y x => (σ y x).2, fun y x => (σ y x).1), fun p y x => (p.2 y x, p.1 y x),
    fun _ => rfl, fun _ => rfl⟩ _ _ fun σ => ?_
  --> σ : Fin b → Fin a → Q × Q'  ⊢ (long)
  simp [lay, prod_mul_distrib]; /-> ⊢ ((∏ x, ∏ x_1, J (σ x x_1).1 (σ x (rot x_1)).1) * ∏ x, ∏ x_1, J' (σ x x_1).2 (σ x (rot x_1)).2) * ((∏ x, ∏ x_1, J (σ x x_1).1 (σ (rot x) x_1).1) * ∏ x, ∏ x_1, J' (σ x x_1).2 (σ (rot x) x_1).2) * f σ = ((∏ x, ∏ x_1, J' (σ x x_1).2 (σ x (rot x_1)).2) * ∏ x, ∏ x_1, J' (σ x x_1).2 (σ (rot x) x_1).2) * (((∏ x, ∏ x_1, J (σ x x_1).1 (σ x (rot x_1)).1) * ∏ x, ∏ x_1, J (σ x x_1).1 (σ (rot x) x_1).1) * f fun y x => σ y x) -/ ring

theorem peps_vec (V : Matrix Q S ℝ) (J) (K : Matrix G S ℝ) : pw b (pw a K) *ᵥ peps a b V J = peps a b (V * Kᵀ) J := by
  simp only [peps, pw_mul, pw_T, ← vecMul_vecMul, vecMul_transpose]

theorem peps_dot (V : Matrix Q S ℝ) (V' : Matrix Q' S ℝ) (J J') :
    peps a b V J ⬝ᵥ peps a b V' J' = Z2 (fun p : Q × Q' => (V * V'ᵀ) p.1 p.2) (J ⊗ₖ J') a b := by
  rw [dotProduct_comm, peps, ← dotProduct_mulVec, peps_vec, Z2, lay_pair]; /-> ⊢ lay a b J' J' J' ⬝ᵥ peps a b (V * V'ᵀ) J = ∑ τ, lay a b J' J' J' τ * ∑ σ, lay a b J J J σ * ∏ y, ∏ x, (V * V'ᵀ) ((fun y x => (σ y x, τ y x)) y x).1 ((fun y x => (σ y x, τ y x)) y x).2 -/ rfl

def stack (V : Matrix Q S ℝ) (K : Matrix Q' S ℝ) : Matrix (Q × Q') S ℝ := of fun p s => (V * Kᵀ) p.1 p.2 * K p.2 s

theorem peps_stack (V : Matrix Q S ℝ) (K : Matrix Q' S ℝ) (J J') :
    tm (lay a b J' J' J') (pw b (pw a K)) *ᵥ peps a b V J = peps a b (stack V K) (J ⊗ₖ J') := by
  ext s
  --> s : Fin b → Fin a → S  ⊢ (… *ᵥ peps a b V J) s = peps a b (stack V K) … s
  rw [tm_vec, peps_vec]
  --> ⊢ ∑ q, pw b (pw a K) q s * (lay a b J' J' J' q * peps a b (V * Kᵀ) J q) = …
  simp only [peps, vecMul, dotProduct, lay_pair, pw, stack, of_apply, prod_mul_distrib, Finset.mul_sum]
  --> ⊢ ∑ q, ∑ i, (∏ x, ∏ x_1, K (q x x_1) (s x x_1)) * (lay a b J' J' J' q * (lay a b J J J i * ∏ x, ∏ x_1, (V * Kᵀ) (i x x_1) (q x x_1))) = ∑ x, ∑ i, lay a b J' J' J' x * (lay a b J J J i * ((∏ x_1, ∏ x_2, (V * Kᵀ) (i x_1 x_2) (x x_1 x_2)) * ∏ x_1, ∏ x_2, K (x x_1 x_2) (s x_1 x_2)))
  congr! 2; /-> x✝¹ : Fin b → Fin a → Q';  a✝¹ : x✝¹ ∈ univ;  x✝ : Fin b → Fin a → Q;  a✝ : x✝ ∈ univ  ⊢ (∏ x, ∏ x_1, K (x✝¹ x x_1) (s x x_1)) * (lay a b J' J' J' x✝¹ * (lay a b J J J x✝ * ∏ x, ∏ x_1, (V * Kᵀ) (x✝ x x_1) (x✝¹ x x_1))) = lay a b J' J' J' x✝¹ * (lay a b J J J x✝ * ((∏ x, ∏ x_1, (V * Kᵀ) (x✝ x x_1) (x✝¹ x x_1)) * ∏ x, ∏ x_1, K (x✝¹ x x_1) (s x x_1))) -/ ring

end Ice

end
end

section -- M.Two

/-! Generated from src/two.dsl. -/
noncomputable section
namespace Ice
open Classical
set_option synthInstance.maxSize 10000
def sgn («s» : ℕ) : ℝ := (if («s» = (0:ℕ)) then (1:ℝ) else (-(1:ℝ)))
def ef («f» : ℕ) : ℝ := (if («f» = (0:ℕ)) then (0:ℝ) else (if («f» = (1:ℕ)) then (1:ℝ) else (-(1:ℝ))))
def lf («f» : ℕ) : ℝ := (if («f» = (0:ℕ)) then (1:ℝ) else (-(0.5:ℝ)))
def rt3  : ℝ := (Real.sqrt (3:ℝ))
def nvD («f» : ℕ) («s» : ℕ) : ℝ := ((Ice.lf «f») * ((Ice.rt3 * (Ice.ef «f»)) ^ «s»))
def unD («t» : ℕ) («s» : ℕ) («u» : ℕ) : ℝ := (if («s» = «u») then (Ice.nvD «t» (0:ℕ)) else (if («s» = (0:ℕ)) then (Ice.nvD «t» (1:ℕ)) else (-(Ice.nvD «t» (1:ℕ)))))
def twD («t» : ℕ) («p» : ℕ) («q» : ℕ) : ℝ := (if (((«p» + «t») % (3:ℕ)) = «q») then (1:ℝ) else (-(0.5:ℝ)))
def dig («u» : ℕ) («q» : ℕ) («x» : ℕ) : ℕ := ((«u» / («q» ^ «x»)) % «q»)
structure Two where
  («q» : ℕ) («D» : ℕ) («K» : (ℕ → ℕ → ℝ)) («V» : (ℕ → ℕ → ℝ))
def Two.side («me» : Two) («nf» : ℕ) («a» : ℕ) («f» : ℕ) («s» : ℕ) : ℝ := (if («nf» = (1:ℕ)) then ((Ice.Two.V «me») «a» «s») else (((((Ice.Two.V «me») «a» (0:ℕ)) + (((3:ℝ) * (Ice.ef «f»)) * ((Ice.Two.V «me») «a» (1:ℕ)))) * ((Ice.lf «f») ^ (2:ℕ))) * ((Ice.ef «f») ^ «s»)))
def Two.hV («me» : Two) («nf» : ℕ) («p» : ℕ) («s» : ℕ) : ℝ := (((Ice.Two.side «me») «nf» («p» / «nf») («p» % «nf») «s») * (Ice.rt3 ^ «s»))
def Two.hK («me» : Two) («nf» : ℕ) («p» : ℕ) («s» : ℕ) : ℝ := (((Ice.Two.K «me») («p» / «nf») («s» / (2:ℕ))) * (Ice.nvD («p» % «nf») («s» % (2:ℕ))))
def Two.a0 («me» : Two) («nf» : ℕ) : ℝ := (∑ «s» ∈ Finset.range (2:ℕ), ((∑ «p» ∈ Finset.range ((Ice.Two.q «me») * «nf»), (((Ice.Two.hV «me») «nf» «p» «s») * (((Ice.Two.hK «me») «nf» «p» (0:ℕ)) ^ (4:ℕ)))) ^ (2:ℕ)))
structure Amp where
  («a» : ℕ) («n» : ℕ) («q» : (ℕ → ℕ)) («D» : ℕ) («K» : (ℕ → ℕ → ℕ → ℝ)) («V» : (ℕ → ℕ → ℕ → ℝ))
def Amp.E («me» : Amp) : ℕ := ((Ice.Amp.D «me») ^ (Ice.Amp.a «me»))

-- Left out here: 27 repetitive declarations (Kp, F, W, …, Ten).
def Ten.q («me» : Ten) : ℕ := ((Ice.Two.q (Ice.Ten.tw «me»)) * (Ice.Ten.nf «me»))
def Ten.n («me» : Ten) : ℕ := ((Ice.Two.D (Ice.Ten.tw «me»)) * (2:ℕ))

-- Left out here: 6 repetitive declarations (J, Y, X, …, ok).
end Ice
namespace Ice
open Finset Matrix

class Enc (ι : Type) (n : outParam ℕ) where e : ι ≃ Fin n
variable {ι κ : Type} {n m a : ℕ} [Enc ι n] [Enc κ m]
def enc (i : ι) : ℕ := (Enc.e i).1
instance : Enc (Fin n) n := ⟨.refl _⟩
instance : Enc (ι × κ) (n * m) := ⟨(Enc.e.prodCongr Enc.e).trans finProdFinEquiv⟩
instance : Enc (Fin a → ι) (n ^ a) := ⟨(Equiv.piCongrRight fun _ => Enc.e).trans finFunctionFinEquiv⟩

theorem enc_lt (i : ι) : enc i < n := Fin.is_lt _
theorem enc_fin (i : Fin n) : enc i = i := rfl
theorem enc_prod (p : ι × κ) : enc p = enc p.1 * m + enc p.2 := (add_comm ..).trans (congrArg (· + _) (mul_comm ..))
theorem enc_dm (p : ι × κ) : enc p / m = enc p.1 ∧ enc p % m = enc p.2 := by simp only [enc_prod p, dm (enc_lt p.2), and_self]
theorem enc_dig (f : Fin a → ι) (x : Fin a) : dig (enc f) n x = enc (f x) :=
  congrArg Fin.val (congrFun (finFunctionFinEquiv.symm_apply_apply fun x => Enc.e (f x)) x)
theorem enc_sum (ι) [Fintype ι] [Enc ι n] (f : ℕ → ℝ) : ∑ u ∈ range n, f u = ∑ i : ι, f (enc i) := (sum_range f).trans (Enc.e.sum_comp _).symm
theorem rot_val (x : Fin a) : (x + 1) % a = (rot x).1 := by cases a; exact x.elim0; /-> x : Fin (n✝ + 1)  ⊢ (↑x + 1) % (n✝ + 1) = ↑(rot x) -/ simp [rot, Fin.val_add]

theorem schur.op {ι : Type} [Fintype ι] {key M w r} (h : schur n key M w r) {A : Matrix ι ι ℝ} (e : ι → ℕ) (i : e.Injective) (l : ∀ i, e i < n)
    (k : ∀ i j, A i j = M (e i) (e j) ∧ (key (e i) ≠ key (e j) → A i j = 0)) : Op A r := by
  classical
  have o : Op (of fun i j => if key (e i) = key (e j) then max |M (e i) (e j)| |M (e j) (e i)| else 0) r := by
    refine .schur (w ∘ e) h.1 (fun i => (h.2 _ (l i)).1) (fun _ _ => if_congr eq_comm (max_comm ..) rfl) fun x => ?_
    --> x : ι  ⊢ ∑ j, |of (fun i j => …) x j| * (w ∘ e) j ≤ r * (w ∘ e) x
    grw [Function.comp, ← (h.2 _ (l x)).2, ← sum_le_sum_of_subset_of_nonneg (s := univ.image e) (t := range n) (by simpa [image_subset_iff])
      fun j p _ => by have := (h.2 j (mem_range.1 p)).1; positivity, sum_image i.injOn]
    --> ⊢ … ≤ ∑ x_1, if key (e x) = key (e x_1) then max |M (e x) (e x_1)| |M (e x_1) (e x)| * w (e x_1) else 0
    gcongr 1; rw [of_apply]; /-> j : ι;  a✝ : j ∈ univ  ⊢ |if key (e x) = key (e j) then max |M (e x) (e j)| |M (e j) (e x)| else 0| * (w ∘ e) j ≤ if key (e x) = key (e j) then max |M (e x) (e j)| |M (e j) (e x)| * w (e j) else 0 -/ split_ifs <;> simp [abs_of_nonneg]
  refine ⟨h.1, fun y => ?_⟩
  --> y : ι → ℝ  ⊢ nrm (A *ᵥ y) ≤ r * nrm y
  grw [← nrm_abs y, ← o.le]
  --> ⊢ nrm (A *ᵥ y) ≤ nrm ((of fun i j => if key (e i) = key (e j) then max |M (e i) (e j)| |M (e j) (e i)| else 0) *ᵥ fun i => |y i|)
  refine nrm_mono fun i => (abs_sum_le_sum_abs ..).trans (sum_le_sum fun j _ => ?_)
  --> i j : ι;  x✝ : j ∈ univ
  --> ⊢ |(fun j => A i j) j * y j| ≤ (fun j => of (fun i j => …) i j) j * (fun i => |y i|) j
  dsimp; rw [abs_mul]; gcongr; split_ifs with q; simp [(k i j).1]; /-> q : ¬key (e i) = key (e j)  ⊢ |A i j| ≤ 0 -/ simp [(k i j).2 q]

theorem schur.enc [Fintype ι] {M w r} (h : schur n (fun _ => 0) M w r) {A : Matrix ι ι ℝ} (k : ∀ i j, A i j = M (enc i) (enc j)) : Op A r :=
  h.op Ice.enc (Fin.val_injective.comp Enc.e.injective) enc_lt (by simpa)

end Ice

end
end

section -- T.Gap

/-! The gap of `∑ s, A s ⊗ B s`, from Gram matrices of the blocks of `A` and `B`. -/
noncomputable section
namespace Ice
open Finset Matrix Kronecker
variable {ι κ Q S : Type} [Fintype ι] [Fintype κ] [Fintype Q] [Fintype S]
  [DecidableEq ι] [DecidableEq κ] [DecidableEq Q] [DecidableEq S]

def blk (u v : ι → ℝ) (M : Matrix ι ι ℝ) : Matrix ι ι ℝ := of fun i j => u i * v j * M i j

theorem Op.blocks (W : κ → ι → ℝ) (h1 : ∀ i, ∑ a, W a i ^ 2 = 1) {M H r} (h : ∀ a b, Op (blk (W a) (W b) M) (H a b))
    (k : Op H r) : Op M r := .of_dot k.1 fun x y => by
  --> ⊢ x ⬝ᵥ M *ᵥ y ≤ r * nrm x * nrm y
  let X (x : ι → ℝ) (a i) := W a i * x i
  have n (x) : nrm x = nrm fun a => nrm (X x a) := by
    rw [nrm, nrm]; simp only [nrm_sq]; rw [sum_comm]; /-> ⊢ √(∑ i, x i ^ 2) = √(∑ y, ∑ x_1, X x x_1 y ^ 2) -/ simp [X, mul_pow, ← Finset.sum_mul, h1]
  have s (x) : x = ∑ a, X (X x a) a := by ext; /-> x✝ : ι  ⊢ x x✝ = (∑ a, X (X x a) a) x✝ -/ simp [X, ← mul_assoc, ← sq, ← Finset.sum_mul, h1]
  grw [n x, n y, ← k.dot]
  --> ⊢ x ⬝ᵥ M *ᵥ y ≤ (fun a => nrm (X x a)) ⬝ᵥ H *ᵥ fun a => nrm (X y a)
  conv_lhs => rw [s x, s y, sum_dotProduct, mulVec_sum]
  --> ⊢ ∑ i, X (X x i) i ⬝ᵥ ∑ i, M *ᵥ X (X y i) i ≤ (fun a => nrm (X x a)) ⬝ᵥ H *ᵥ fun a => nrm (X y a)
  refine sum_le_sum fun a _ => ?_
  --> a : κ;  x✝ : a ∈ univ
  --> ⊢ X (X x a) a ⬝ᵥ ∑ i, M *ᵥ X (X y i) i ≤ (fun a => nrm (X x a)) a * (H *ᵥ fun a => nrm (X y a)) a
  rw [dotProduct_sum, mulVec, dotProduct, Finset.mul_sum]
  --> ⊢ ∑ i, X (X x a) a ⬝ᵥ M *ᵥ X (X y i) i ≤ ∑ i, (fun a => nrm (X x a)) a * (H a i * nrm (X y i))
  refine sum_le_sum fun b _ => le_of_eq_of_le ?_ (((h a b).dot (X x a) (X y b)).trans_eq (by ring))
  --> b : κ;  x✝ : b ∈ univ  ⊢ X (X x a) a ⬝ᵥ M *ᵥ X (X y b) b = X x a ⬝ᵥ blk (W a) (W b) M *ᵥ X y b
  simp only [dotProduct, mulVec, Finset.mul_sum, X, blk, of_apply]
  --> ⊢ ∑ x_1, ∑ i, W a x_1 * (W a x_1 * x x_1) * (M x_1 i * (W b i * (W b i * y i))) = ∑ i, ∑ i_1, W a i * x i * (W a i * W b i_1 * M i i_1 * (W b i_1 * y i_1))
  congr! 2; /-> x✝¹ : ι;  a✝¹ : x✝¹ ∈ univ;  x✝ : ι;  a✝ : x✝ ∈ univ  ⊢ W a x✝¹ * (W a x✝¹ * x x✝¹) * (M x✝¹ x✝ * (W b x✝ * (W b x✝ * y x✝))) = W a x✝¹ * x x✝¹ * (W a x✝¹ * W b x✝ * M x✝¹ x✝ * (W b x✝ * y x✝)) -/ ring

def ind (o : ι) (a : ℕ) (i : ι) : ℝ := if i = o ↔ a = 0 then 1 else 0

theorem ind_sq (o : ι) (a i) : ind o a i ^ 2 = ind o a i := by simp [ind]

def gram (u v : ι → ℝ) (B : S → Matrix ι ι ℝ) : Matrix S S ℝ := of fun s t => ∑ i, ∑ j, u i * v j * (B s i j * B t i j)

theorem fro_EE (A : S → Matrix ι ι ℝ) (B : S → Matrix κ κ ℝ) : fro (EE A B) ≤ √(fro (gram 1 1 A)) * √(fro (gram 1 1 B)) := by
  have h {ι : Type} [Fintype ι] [DecidableEq ι] (A : S → Matrix ι ι ℝ) : √(fro (gram 1 1 A)) = n4 (of fun s (p : ι × ι) => A s p.1 p.2) := by
    rw [n4]; congr; ext; /-> i✝ j✝ : S  ⊢ gram 1 1 A i✝ j✝ = ((of fun s p => A s p.1 p.2) * (of fun s p => A s p.1 p.2)ᵀ) i✝ j✝ -/ simp [gram, mul_apply, Fintype.sum_prod_type]
  grw [h, h, ← fro_le_n4, fro, ← nrm_equiv (.prodProdProdComm _ _ _ _)]
  --> ⊢ (nrm fun i => EE A B ((Equiv.prodProdProdComm ι ι κ κ) i).1 ((Equiv.prodProdProdComm ι ι κ κ) i).2) ≤ fro ((of fun s p => A s p.1 p.2)ᵀ * of fun s p => B s p.1 p.2)
  simp only [EE, Matrix.sum_apply]; /-> ⊢ (nrm fun i => ∑ c, kroneckerMap (fun x1 x2 => x1 * x2) (A c) (B c) … …) ≤ … -/ rfl

theorem fro_EE_self (B : S → Matrix κ κ ℝ) : fro (EE B B) ≤ fro (gram 1 1 B) :=
  (fro_EE B B).trans_eq (Real.mul_self_sqrt (fro_nonneg _))

theorem gram_blk (B : S → Matrix ι ι ℝ) (m : S → ℝ) {x y : ι → ℝ} (h : ∀ i, x i ^ 2 = x i ∧ y i ^ 2 = y i) :
    gram 1 1 (fun s => m s • blk x y (B s)) = blk m m (gram x y B) := by
  ext s t
  --> s t : S  ⊢ gram 1 1 (fun s => m s • blk x y (B s)) s t = blk m m (gram x y B) s t
  simp only [gram, blk, of_apply, Finset.mul_sum, Matrix.smul_apply, smul_eq_mul, Pi.one_apply]
  --> ⊢ ∑ i, ∑ j, 1 * 1 * (m s * (x i * y j * B s i j) * (m t * (x i * y j * B t i j))) = ∑ x_1, ∑ i, m s * m t * (x x_1 * y i * (B s x_1 i * B t x_1 i))
  congr! 2 with i _ j
  --> i : ι;  a✝¹ : i ∈ univ;  j : ι;  a✝ : j ∈ univ  ⊢ … = m s * m t * (x i * y j * (B s i j * B t i j))
  conv_rhs => rw [← (h i).1, ← (h j).2]
  --> ⊢ … = m s * m t * (x i ^ 2 * y j ^ 2 * (B s i j * B t i j))
  ring

section
variable {μ ν : Type} [Fintype μ] [Fintype ν] [DecidableEq μ] [DecidableEq ν] {r c : ℝ}

def stk (A : S → Matrix ι κ ℝ) : Matrix (S × ι) κ ℝ := of fun p => A p.1 p.2

theorem stk_gram (A : S → Matrix ι κ ℝ) : (stk A)ᵀ * stk A = ∑ t, (A t)ᵀ * A t := by
  ext; /-> i✝ j✝ : κ  ⊢ ((stk A)ᵀ * stk A) i✝ j✝ = (∑ t, (A t)ᵀ * A t) i✝ j✝ -/ simp [stk, mul_apply, Fintype.sum_prod_type, Matrix.sum_apply]

theorem Op.same {A : Matrix ι κ ℝ} {B : Matrix μ κ ℝ} (h : Op A r) (e : Bᵀ * B = Aᵀ * A) : Op B r :=
  .of_gram h.1 (by rw [e, sq]; /-> ⊢ Op (Aᵀ * A) (r * r) -/ exact h.T.mul h)

theorem Op.re {A : Matrix ι κ ℝ} (h : Op A r) (e : μ ≃ ι) : Op (of fun i => A (e i)) r :=
  ⟨h.1, fun x => (nrm_equiv e (A *ᵥ x)).trans_le (h.le x)⟩

theorem Op.mix {A : S → Matrix ι κ ℝ} {B : S → Matrix μ ν ℝ} (h : Op (stk fun t => (A t)ᵀ) r) (k : Op (stk B) c) : Op (∑ t, A t ⊗ₖ B t) (r * c) := by
  convert (h.T.kron .one).mul ((Op.one.kron k).re (((Equiv.prodComm S κ).prodCongr (.refl μ)).trans (.prodAssoc ..))) using 1
  --> ⊢ ∑ t, … = kroneckerMap (fun x1 x2 => x1 * x2) (stk fun t => (A t)ᵀ)ᵀ 1 * of fun i => kroneckerMap (fun x1 x2 => x1 * x2) 1 (stk B) ((((Equiv.prodComm S κ).prodCongr (Equiv.refl μ)).trans (Equiv.prodAssoc κ S μ)) i)
  · ext; /-> i✝ : ι × μ;  j✝ : κ × ν  ⊢ (∑ t, …) i✝ j✝ = (… * …) i✝ j✝ -/ simp [stk, mul_apply, Fintype.sum_prod_type, Matrix.sum_apply, Matrix.one_apply]
  --> ⊢ r * c = r * 1 * (1 * c)
  · simp

theorem Op.mixT {A : S → Matrix ι κ ℝ} {B : S → Matrix μ ν ℝ} (h : Op (stk A) r) (k : Op (stk fun t => (B t)ᵀ) c) : Op (∑ t, A t ⊗ₖ B t) (r * c) := by
  simpa [transpose_sum, ← kroneckerMap_transpose] using (Op.mix (A := fun t => (A t)ᵀ) h k).T
end

def cutF (A : S → Matrix ι ι ℝ) (m : S → ℝ) (x y : ι → ℝ) (t : S) := m t • blk x y (A t)

theorem EE_blk (A : S → Matrix ι ι ℝ) (B : S → Matrix κ κ ℝ) (s x y x' y') : blk (fun i => x i.1 * x' i.2) (fun i => y i.1 * y' i.2) (EE A B) =
    ∑ u : Fin 2, EE (cutF A (ind s u) x y) (cutF B (ind s u) x' y') := by
  ext; simp only [EE, cutF, blk, of_apply, Matrix.sum_apply, Finset.mul_sum]; rw [sum_comm]
  --> i✝ j✝ : ι × κ
  --> ⊢ ∑ i, x i✝.1 * x' i✝.2 * (y j✝.1 * y' j✝.2) * kroneckerMap (fun x1 x2 => x1 * x2) (A i) (B i) i✝ j✝ = ∑ y_1, ∑ x_1, kroneckerMap (fun x1 x2 => x1 * x2) (ind s (↑x_1) y_1 • of fun i j => x i * y j * A y_1 i j) (ind s (↑x_1) y_1 • of fun i j => x' i * y' j * B y_1 i j) i✝ j✝
  congr! 1 with t; /-> t : S;  a✝ : t ∈ univ  ⊢ … * kroneckerMap (fun x1 x2 => x1 * x2) (A t) (B t) i✝ j✝ = ∑ x_1, kroneckerMap (fun x1 x2 => x1 * x2) (ind s (↑x_1) t • of fun i j => x i * y j * A t i j) (ind s (↑x_1) t • of fun i j => x' i * y' j * B t i j) i✝ j✝ -/ by_cases e : t = s <;> simp [ind, e] <;> ring

theorem Op.cutF {A : S → Matrix ι ι ℝ} {s x y r} (h : Op (blk x y (A s)) r) : Op (stk (cutF A (ind s 0) x y)) r :=
  h.same (by simp [stk_gram, Ice.cutF, ind])

theorem Op.two {A : Fin 2 → Matrix ι κ ℝ} {r : ℕ → ℝ} (h : ∀ u : Fin 2, Op (A u) (r u)) : Op (∑ u, A u) (∑ u ∈ range 2, r u) := by
  simpa [sum_range] using (h 0).add (h 1)

theorem gram_Bq (u v : ι → ℝ) (K : Matrix Q S ℝ) (B) : gram u v (Bq K B) = K * gram u v B * Kᵀ := by
  have h {S : Type} [Fintype S] [DecidableEq S] (B : S → Matrix ι ι ℝ) :
      gram u v B = ∑ i, ∑ j, (u i * v j) • vecMulVec (B · i j) (B · i j) := by
    ext; /-> i✝ j✝ : S  ⊢ gram u v B i✝ j✝ = (∑ i, ∑ j, (u i * v j) • vecMulVec (fun x => B x i j) fun x => B x i j) i✝ j✝ -/ simp [gram, Matrix.sum_apply, vecMulVec_apply]
  have k (i j) : (Bq K B · i j) = K *ᵥ (B · i j) := by ext; /-> x✝ : Q  ⊢ Bq K B x✝ i j = (K *ᵥ fun x => B x i j) x✝ -/ simp [Bq, Matrix.sum_apply, mulVec, dotProduct]
  simp [h, k, Matrix.mul_sum, Matrix.sum_mul, mul_vecMulVec, vecMulVec_mul, vecMul_transpose]

/-- How `grow` acts on Gram matrices. -/
def TT (V : Q → ℝ) (K : Matrix Q S ℝ) (X Y G : Matrix S S ℝ) : Matrix S S ℝ :=
  Kᵀ * of (fun p q => V p * V q * (K * X * Kᵀ) p q * (K * Y * Kᵀ) p q * (K * G * Kᵀ) p q) * K

theorem gram_rank (V : Q → ℝ) (K : Matrix Q S ℝ) (u v p q) : gram u v (fun q => V q • vecMulVec (K q) (K q)) p q =
    V p * V q * (K * diagonal u * Kᵀ) p q * (K * diagonal v * Kᵀ) p q := by
  rw [mul_assoc, mul_apply, mul_apply, sum_mul_sum]
  --> ⊢ … = V p * V q * ∑ i, ∑ j, (K * diagonal u) p i * Kᵀ i q * ((K * diagonal v) p j * Kᵀ j q)
  simp [gram, Finset.mul_sum, vecMulVec_apply]
  --> ⊢ ∑ i, ∑ j, u i * v j * (V p * (K p i * K p j) * (V q * (K q i * K q j))) = ∑ x, ∑ i, V p * V q * (K p x * u x * K q x * (K p i * v i * K q i))
  congr! 2; /-> x✝¹ : S;  a✝¹ : x✝¹ ∈ univ;  x✝ : S;  a✝ : x✝ ∈ univ  ⊢ u x✝¹ * v x✝ * (V p * (K p x✝¹ * K p x✝) * (V q * (K q x✝¹ * K q x✝))) = V p * V q * (K p x✝¹ * u x✝¹ * K q x✝¹ * (K p x✝ * v x✝ * K q x✝)) -/ ring

theorem gram_kron (A : S → Matrix ι ι ℝ) (B : S → Matrix κ κ ℝ) (u v u' v' s t) :
    gram (fun i => u i.1 * u' i.2) (fun i => v i.1 * v' i.2) (fun s => A s ⊗ₖ B s) s t = gram u v A s t * gram u' v' B s t := by
  simp only [gram, of_apply, sum_mul_sum, Fintype.sum_prod_type, kroneckerMap_apply]
  --> ⊢ ∑ x, ∑ x_1, ∑ x_2, ∑ x_3, u x * u' x_1 * (v x_2 * v' x_3) * (A s x x_2 * B s x_1 x_3 * (A t x x_2 * B t x_1 x_3)) = ∑ x, ∑ x_1, ∑ i, ∑ j, u x * v i * (A s x i * A t x i) * (u' x_1 * v' j * (B s x_1 j * B t x_1 j))
  congr! 4; /-> x✝³ : ι;  a✝³ : x✝³ ∈ univ;  x✝² : κ;  a✝² : x✝² ∈ univ;  x✝¹ : ι;  a✝¹ : x✝¹ ∈ univ;  x✝ : κ;  a✝ : x✝ ∈ univ  ⊢ u x✝³ * u' x✝² * (v x✝¹ * v' x✝) * (A s x✝³ x✝¹ * B s x✝² x✝ * (A t x✝³ x✝¹ * B t x✝² x✝)) = u x✝³ * v x✝¹ * (A s x✝³ x✝¹ * A t x✝³ x✝¹) * (u' x✝² * v' x✝ * (B s x✝² x✝ * B t x✝² x✝)) -/ ring

theorem gram_grow (V : Q → ℝ) (K : Matrix Q S ℝ) (B : S → Matrix ι ι ℝ) (u v u' v') :
    gram (fun i => u i.1 * u' i.2) (fun i => v i.1 * v' i.2) (grow V K B) = TT V K (diagonal u) (diagonal v) (gram u' v' B) := by
  have e : grow V K B = Bq Kᵀ fun q => (V q • vecMulVec (K q) (K q)) ⊗ₖ Bq K B q := by
    ext s : 1; rw [Bq]; /-> s : S  ⊢ grow V K B s = ∑ s_1, Kᵀ s s_1 • kroneckerMap (fun x1 x2 => x1 * x2) (V s_1 • vecMulVec (K s_1) (K s_1)) (Bq K B s_1) -/ simp [grow, smul_kronecker, smul_smul, mul_comm]
  rw [e, gram_Bq, TT]; congr 2; ext; rw [gram_kron, gram_rank, gram_Bq]; /-> i✝ j✝ : Q  ⊢ V i✝ * V j✝ * (K * diagonal u * Kᵀ) i✝ j✝ * (K * diagonal v * Kᵀ) i✝ j✝ * (K * gram u' v' B * Kᵀ) i✝ j✝ = of (fun p q => V p * V q * (K * diagonal u * Kᵀ) p q * (K * diagonal v * Kᵀ) p q * (K * gram u' v' B * Kᵀ) p q) i✝ j✝ -/ rfl

def rim (V : Q → ℝ) (K : Matrix Q S ℝ) (s : S) : S → Matrix S S ℝ := Bq Kᵀ fun q => (V q * K q s) • vecMulVec (K q) (K q)

theorem gram_rim (V : Q → ℝ) (K : Matrix Q S ℝ) (s u v) :
    gram u v (rim V K s) = TT V K (diagonal u) (diagonal v) (diagonal (ind s 0)) := by
  have e (p q) : (K * diagonal (ind s 0) * Kᵀ) p q = K p s * K q s := by rw [mul_apply]; /-> ⊢ ∑ j, (K * diagonal (ind s 0)) p j * Kᵀ j q = K p s * K q s -/ simp [ind]
  rw [rim, gram_Bq, TT]; congr 2; ext; rw [gram_rank, of_apply, e]; /-> i✝ j✝ : Q  ⊢ V i✝ * K i✝ s * (V j✝ * K j✝ s) * (K * diagonal u * Kᵀ) i✝ j✝ * (K * diagonal v * Kᵀ) i✝ j✝ = V i✝ * V j✝ * (K * diagonal u * Kᵀ) i✝ j✝ * (K * diagonal v * Kᵀ) i✝ j✝ * (K i✝ s * K j✝ s) -/ ring

theorem grow_rim (V : Q → ℝ) (K : Matrix Q S ℝ) (B : S → Matrix ι ι ℝ) (s) : grow V K B s = EE (rim V K s) B := by
  ext i j
  --> i j : S × ι  ⊢ grow V K B s i j = EE (rim V K s) B i j
  simp only [grow, EE, rim, Bq, Matrix.sum_apply, Matrix.smul_apply, kroneckerMap_apply, smul_eq_mul, Finset.mul_sum, Finset.sum_mul, transpose_apply]
  --> ⊢ ∑ x, ∑ i_1, V x * K x s * (vecMulVec (K x) (K x) i.1 j.1 * (K x i_1 * B i_1 i.2 j.2)) = ∑ c, ∑ i_1, K i_1 c * (V i_1 * K i_1 s * vecMulVec (K i_1) (K i_1) i.1 j.1) * B c i.2 j.2
  rw [sum_comm]; congr! 2; /-> a✝¹ : x✝¹ ∈ univ;  x✝ : Q;  a✝ : x✝ ∈ univ  ⊢ V x✝ * K x✝ s * (vecMulVec (K x✝) (K x✝) i.1 j.1 * (K x✝ x✝¹ * B x✝¹ i.2 j.2)) = K x✝ x✝¹ * (V x✝ * K x✝ s * vecMulVec (K x✝) (K x✝) i.1 j.1) * B x✝¹ i.2 j.2 -/ ring

end Ice

end
end

section -- T.Ctm

/-! What an approximate fixed point of the corner transfer matrix says about the moments of a row. -/
noncomputable section
namespace Ice
open Finset Matrix Kronecker
variable {ι κ Q S : Type} [Fintype ι] [Fintype κ] [Fintype Q] [Fintype S]
  [DecidableEq ι] [DecidableEq κ] [DecidableEq Q] [DecidableEq S]

def SymF (B : S → Matrix ι ι ℝ) : Prop := ∀ s, (B s)ᵀ = B s

variable (V : Q → ℝ) (K : Matrix Q S ℝ) {A : S → Matrix κ κ ℝ} {B : S → Matrix ι ι ℝ} (c : ι → ℝ) (h : SymF B)

def ZZ (B : S → Matrix ι ι ℝ) (c : ι → ℝ) : Matrix (S × ι) ι ℝ := of fun p j => c p.2 * B p.1 p.2 j

def CC (B : S → Matrix ι ι ℝ) (c : ι → ℝ) : Matrix (S × ι) (S × ι) ℝ :=
  ∑ q, V q • vecMulVec (K q) (K q) ⊗ₖ (Bq K B q * diagonal c * Bq K B q)

theorem fro_dot (X : Matrix ι κ ℝ) : (fun p : ι × κ => X p.1 p.2) ⬝ᵥ (fun p => X p.1 p.2) = fro X ^ 2 := (nrm_dot _).symm
theorem ip_dot (X Y : Matrix ι κ ℝ) : (fun p : ι × κ => X p.1 p.2) ⬝ᵥ (fun p => Y p.1 p.2) = ip X Y := Fintype.sum_prod_type _

theorem ip_ZZ (Z : Matrix κ ι ℝ) : ip (diagonal c * diagonal c) (Zᵀ * Z) = fro (Z * diagonal c) ^ 2 := by
  simp only [fro_ip, ip_trace, transpose_mul, transpose_transpose, diagonal_transpose, Matrix.mul_assoc]
  --> ⊢ (diagonal c * (diagonal c * (Zᵀ * Z))).trace = (Z * (diagonal c * (diagonal c * Zᵀ))).trace
  rw [trace_mul_comm Z]; /-> ⊢ (diagonal c * (diagonal c * (Zᵀ * Z))).trace = (diagonal c * (diagonal c * Zᵀ) * Z).trace -/ simp only [Matrix.mul_assoc]

theorem fro_cc : fro (diagonal c * diagonal c) ^ 2 = ∑ i, c i ^ 4 := by
  simp [fro_sq, diagonal_apply]; congr! 1; /-> x✝ : ι;  a✝ : x✝ ∈ univ  ⊢ (c x✝ * c x✝) ^ 2 = c x✝ ^ 4 -/ ring

theorem residual_le {C : Matrix κ κ ℝ} {D : Matrix ι ι ℝ} {P Z : Matrix κ ι ℝ} {p} (hC : Cᵀ = C) (hD : Dᵀ = D)
    (hZ : Z = P * D) (hp : Op P p) :
    fro (C * Cᵀ - Z * Zᵀ) ≤ n4 (C - P * D * Pᵀ) ^ 2 + 2 * p * fro (C * Z - Z * D) + p ^ 2 * fro (Zᵀ * Z - D * D) := by
  have e : C * Cᵀ - Z * Zᵀ = (C - P * D * Pᵀ) * (C - P * D * Pᵀ)ᵀ + (C * Z - Z * D) * Pᵀ + P * (C * Z - Z * D)ᵀ -
      P * (Zᵀ * Z - D * D) * Pᵀ := by
    simp only [hZ, transpose_sub, transpose_mul, transpose_transpose, hC, hD, Matrix.mul_sub, Matrix.sub_mul, Matrix.mul_assoc]
    --> ⊢ C * C - P * (D * (D * Pᵀ)) = C * C - P * (D * (Pᵀ * C)) - (C * (P * (D * Pᵀ)) - P * (D * (Pᵀ * (P * (D * Pᵀ))))) + (C * (P * (D * Pᵀ)) - P * (D * (D * Pᵀ))) + (P * (D * (Pᵀ * C)) - P * (D * (D * Pᵀ))) - (P * (D * (Pᵀ * (P * (D * Pᵀ)))) - P * (D * (D * Pᵀ)))
    abel
  grw [e, fro_sub, fro_add, fro_add, hp.both hp.T (_ - _), hp.T.right, hp.left, fro_transpose, n4_sq]
  --> ⊢ fro ((C - P * D * Pᵀ) * (C - P * D * Pᵀ)ᵀ) + p * fro (C * Z - Z * D) + p * fro (C * Z - Z * D) + p * p * fro (Zᵀ * Z - D * D) ≤ fro ((C - P * D * Pᵀ) * (C - P * D * Pᵀ)ᵀ) + 2 * p * fro (C * Z - Z * D) + p ^ 2 * fro (Zᵀ * Z - D * D)
  linarith

include h

theorem SymF.Bq : SymF (Bq K B) := fun q => by simp [Ice.Bq, transpose_sum, h _]
theorem SymF.grow : SymF (grow V K B) := fun s => by simp [Ice.grow, transpose_sum, ← kroneckerMap_transpose, h.Bq K _]
theorem SymF.CC : (CC V K B c)ᵀ = CC V K B c := by
  simp [Ice.CC, transpose_sum, ← kroneckerMap_transpose, h.Bq K _, mul_assoc]
theorem SymF.EE (k : SymF A) : (EE A B)ᵀ = EE A B := by simp [Ice.EE, transpose_sum, ← kroneckerMap_transpose, h _, k _]

theorem SymF.vec (A : S → Matrix κ κ ℝ) (X : Matrix κ ι ℝ) :
    Ice.EE A B *ᵥ (fun p => X p.1 p.2) = fun p => (∑ s, A s * X * B s) p.1 p.2 := by
  ext; /-> x✝ : κ × ι  ⊢ (Ice.EE A B *ᵥ fun p => X p.1 p.2) x✝ = (∑ s, A s * X * B s) x✝.1 x✝.2 -/ simp [Ice.EE, sum_mulVec, kron_vec, h _, Matrix.sum_apply]

theorem SymF.at (s i j) : B s i j = B s j i := congrFun₂ (h s) j i

theorem grow_ZZ (s p k) : (grow V K B s * ZZ B c) p k = CC V K B c p (s, k) := by
  simp only [grow, CC, Matrix.sum_mul, Matrix.sum_apply]
  --> ⊢ ∑ c_1, ((V c_1 * K c_1 s) • kroneckerMap (fun x1 x2 => x1 * x2) (vecMulVec (K c_1) (K c_1)) (Bq K B c_1) * ZZ B c) p k = ∑ c_1, (V c_1 • kroneckerMap (fun x1 x2 => x1 * x2) (vecMulVec (K c_1) (K c_1)) (Bq K B c_1 * diagonal c * Bq K B c_1)) p (s, k)
  refine sum_congr rfl fun q _ => ?_
  --> q : Q;  x✝ : q ∈ univ
  --> ⊢ ((V q * K q s) • kroneckerMap (fun x1 x2 => x1 * x2) (vecMulVec (K q) (K q)) (Bq K B q) * ZZ B c) p k = (V q • kroneckerMap (fun x1 x2 => x1 * x2) (vecMulVec (K q) (K q)) (Bq K B q * diagonal c * Bq K B q)) p (s, k)
  have e (j) : Bq K B q j k = ∑ r, K q r * B r j k := by simp [Bq, Matrix.sum_apply]
  rw [mul_apply, Matrix.smul_apply, kroneckerMap_apply, mul_apply, Fintype.sum_prod_type_right]
  --> ⊢ ∑ y, ∑ x, ((V q * K q s) • …) p (x, y) * ZZ B c (x, y) k = V q • (vecMulVec (K q) (K q) p.1 (s, k).1 * ∑ j, (Bq K B q * diagonal c) p.2 j * Bq K B q j (s, k).2)
  simp only [e, mul_diagonal, Finset.mul_sum, Matrix.smul_apply, kroneckerMap_apply, vecMulVec_apply, ZZ, of_apply, smul_eq_mul]
  --> ⊢ ∑ y, ∑ x, V q * K q s * (K q p.1 * K q x * Bq K B q p.2 y) * (c y * B x y k) = ∑ x, ∑ i, V q * (K q p.1 * K q s * (Bq K B q p.2 x * c x * (K q i * B i x k)))
  congr! 2; /-> a✝¹ : x✝¹ ∈ univ;  a✝ : x✝ ∈ univ  ⊢ V q * K q s * (K q p.1 * K q x✝ * Bq K B q p.2 x✝¹) * (c x✝¹ * B x✝ x✝¹ k) = V q * (K q p.1 * K q s * (Bq K B q p.2 x✝¹ * c x✝¹ * (K q x✝ * B x✝ x✝¹ k))) -/ ring

theorem E0_vec : ∑ s, B s * (diagonal c * diagonal c) * B s = (ZZ B c)ᵀ * ZZ B c := by
  ext i j
  --> i j : ι  ⊢ (∑ s, B s * (diagonal c * diagonal c) * B s) i j = ((ZZ B c)ᵀ * ZZ B c) i j
  rw [Matrix.sum_apply, mul_apply, Fintype.sum_prod_type]
  --> ⊢ ∑ c_1, (B c_1 * (diagonal c * diagonal c) * B c_1) i j = ∑ x, ∑ y, (ZZ B c)ᵀ i (x, y) * ZZ B c (x, y) j
  refine sum_congr rfl fun s _ => sum_congr rfl fun k _ => ?_
  --> s : S;  x✝¹ : s ∈ univ;  k : ι;  x✝ : k ∈ univ
  --> ⊢ (fun j => (B s * (diagonal c * diagonal c)) i j) k * (fun j_1 => B s j_1 j) k = (ZZ B c)ᵀ i (s, k) * ZZ B c (s, k) j
  simp [ZZ, h.at s i]; /-> ⊢ B s k i * (c k * c k) * B s k j = c k * B s k i * (c k * B s k j) -/ ring

theorem E1_vec : ∑ s, grow V K B s * (ZZ B c * diagonal c) * B s = CC V K B c * ZZ B c := by
  ext i j
  --> i : S × ι;  j : ι
  --> ⊢ (∑ s, grow V K B s * (ZZ B c * diagonal c) * B s) i j = (CC V K B c * ZZ B c) i j
  rw [Matrix.sum_apply, mul_apply, Fintype.sum_prod_type]
  --> ⊢ ∑ c_1, (grow V K B c_1 * (ZZ B c * diagonal c) * B c_1) i j = ∑ x, ∑ y, CC V K B c i (x, y) * ZZ B c (x, y) j
  refine sum_congr rfl fun s _ => sum_congr rfl fun k _ => ?_
  --> s : S;  x✝¹ : s ∈ univ;  k : ι;  x✝ : k ∈ univ
  --> ⊢ (fun j => (grow V K B s * (ZZ B c * diagonal c)) i j) k * (fun j_1 => B s j_1 j) k = CC V K B c i (s, k) * ZZ B c (s, k) j
  simp only [← Matrix.mul_assoc, mul_diagonal, grow_ZZ V K c h, mul_assoc]; /-> ⊢ CC V K B c i (s, k) * (c k * B s k j) = CC V K B c i (s, k) * ZZ B c (s, k) j -/ rfl

theorem R_symm (s i j) : (CC V K B c * ZZ B c - ZZ B c * diagonal c) (s, i) j = (CC V K B c * ZZ B c - ZZ B c * diagonal c) (s, j) i := by
  have e (i j) : (CC V K B c * ZZ B c) (s, i) j = ∑ q, V q * K q s * (Bq K B q * diagonal c * Bq K B q * diagonal c * Bq K B q) i j := by
    simp only [CC, Matrix.sum_mul, Matrix.sum_apply]
    --> ⊢ ∑ c_1, (V c_1 • kroneckerMap (fun x1 x2 => x1 * x2) (vecMulVec (K c_1) (K c_1)) (Bq K B c_1 * diagonal c * Bq K B c_1) * ZZ B c) (s, i) j = …
    congr! 1 with q
    --> q : Q;  a✝ : q ∈ univ
    --> ⊢ (V q • kroneckerMap (fun x1 x2 => x1 * x2) (vecMulVec (K q) (K q)) (Bq K B q * diagonal c * Bq K B q) * ZZ B c) (s, i) j = …
    generalize Bq K B q * diagonal c * Bq K B q = N
    --> N : Matrix ι ι ℝ
    --> ⊢ (V q • kroneckerMap (fun x1 x2 => x1 * x2) (vecMulVec (K q) (K q)) N * ZZ B c) (s, i) j = V q * K q s * (N * diagonal c * Bq K B q) i j
    rw [mul_apply, mul_apply, Fintype.sum_prod_type_right]
    --> ⊢ ∑ y, ∑ x, (V q • …) (s, i) (x, y) * ZZ B c (x, y) j = V q * K q s * ∑ j_1, (N * diagonal c) i j_1 * Bq K B q j_1 j
    simp [Bq, Matrix.sum_apply, Finset.mul_sum, vecMulVec_apply, ZZ]; congr! 2; /-> a✝¹ : x✝¹ ∈ univ;  a✝ : x✝ ∈ univ  ⊢ V q * (K q s * K q x✝ * N i x✝¹) * (c x✝¹ * B x✝ x✝¹ j) = V q * K q s * (N i x✝¹ * c x✝¹ * (K q x✝ * B x✝ x✝¹ j)) -/ ring
  simp only [Matrix.sub_apply, e]; congr 1
  --> ⊢ ∑ q, V q * K q s * (Bq K B q * diagonal c * Bq K B q * diagonal c * Bq K B q) i j = ∑ q, V q * K q s * (Bq K B q * diagonal c * Bq K B q * diagonal c * Bq K B q) j i
  · congr! 2; rw [← transpose_apply (_ * _) i j]; /-> x✝ : Q;  a✝ : x✝ ∈ univ  ⊢ (Bq K B x✝ * diagonal c * Bq K B x✝ * diagonal c * Bq K B x✝) i j = (Bq K B x✝ * diagonal c * Bq K B x✝ * diagonal c * Bq K B x✝)ᵀ i j -/ simp only [transpose_mul, h.Bq K _, diagonal_transpose, mul_assoc]
  --> ⊢ (ZZ B c * diagonal c) (s, i) j = (ZZ B c * diagonal c) (s, j) i
  · simp [ZZ, h.at s i]; /-> ⊢ c i * B s j i * c j = c j * B s j i * c i -/ ring

theorem E2_vec : ∑ s, grow V K B s * (ZZ B c * (ZZ B c)ᵀ) * grow V K B s = CC V K B c * (CC V K B c)ᵀ := by
  ext i j
  --> i j : S × ι
  --> ⊢ (∑ s, grow V K B s * (ZZ B c * (ZZ B c)ᵀ) * grow V K B s) i j = (CC V K B c * (CC V K B c)ᵀ) i j
  rw [Matrix.sum_apply, mul_apply, Fintype.sum_prod_type]
  --> ⊢ ∑ c_1, (grow V K B c_1 * (ZZ B c * (ZZ B c)ᵀ) * grow V K B c_1) i j = ∑ x, ∑ y, CC V K B c i (x, y) * (CC V K B c)ᵀ (x, y) j
  refine sum_congr rfl fun s _ => ?_
  --> s : S;  x✝ : s ∈ univ
  --> ⊢ (grow V K B s * (ZZ B c * (ZZ B c)ᵀ) * grow V K B s) i j = ∑ y, CC V K B c i (s, y) * (CC V K B c)ᵀ (s, y) j
  nth_rw 2 [← h.grow V K s]
  --> ⊢ (grow V K B s * (ZZ B c * (ZZ B c)ᵀ) * (grow V K B s)ᵀ) i j = …
  rw [← Matrix.mul_assoc, Matrix.mul_assoc, ← transpose_mul, mul_apply]
  --> ⊢ ∑ j_1, (grow V K B s * ZZ B c) i j_1 * (grow V K B s * ZZ B c)ᵀ j_1 j = …
  simp only [transpose_apply, grow_ZZ V K c h]

theorem SymF.temple {o r T L e} {X Y : Matrix ι ι ℝ} (hY : ∑ s, B s * X * B s = Y) (hr : Op (zap (Ice.EE B B) o) r)
    (hT : fro (Ice.EE B B) ≤ T) (hr1 : r < 0.99) (hL : r ≤ L) (he : fro (Y - X) ≤ e) (hv : 0.99 * fro X ^ 2 < ip X Y)
    (ht : e ^ 2 + (2 - L - r) * ip X Y ≤ (1 - L * r) * fro X ^ 2) {n} (hn : Ev n) :
    (Ice.EE B B ^ n).trace ≤ L ^ n + (T ^ 2 - 0.99 ^ 2) * r ^ (n - 2) := by
  refine temple_gap (h.EE h) hr hT hr1 hL (fun p => X p.1 p.2) ?_ ?_ hn <;> simp only [h.vec, hY, fro_dot] <;> rw [ip_dot]
  --> ⊢ 0.99 * fro X ^ 2 < ip X Y
  · exact hv
  --> ⊢ fro Y ^ 2 - (L + r) * ip X Y + L * r * fro X ^ 2 ≤ 0
  · linarith [fro_sub_sq Y X, pow_le_pow_left₀ (fro_nonneg _) he 2]

theorem E1_ge (h0 : 0 < fro (ZZ B c * diagonal c) ^ 2)
    (h1 : ip (ZZ B c * diagonal c) (CC V K B c * ZZ B c) = fro (ZZ B c * diagonal c) ^ 2) {n} (hn : Ev n) :
    1 ≤ (EE (grow V K B) B ^ n).trace := by
  have := spec_matrix (h.EE (h.grow V K)) fun p => (ZZ B c * diagonal c) p.1 p.2
  --> this : Spec (fun n => (EE (grow V K B) B ^ n).trace) ((fun p => (ZZ B c * diagonal c) p.1 p.2) ⬝ᵥ fun p => (ZZ B c * diagonal c) p.1 p.2) ((fun p => (ZZ B c * diagonal c) p.1 p.2) ⬝ᵥ EE (grow V K B) B *ᵥ fun p => (ZZ B c * diagonal c) p.1 p.2) ((EE (grow V K B) B *ᵥ fun p => (ZZ B c * diagonal c) p.1 p.2) ⬝ᵥ EE (grow V K B) B *ᵥ fun p => (ZZ B c * diagonal c) p.1 p.2)
  rw [h.vec, E1_vec V K c h, fro_dot, ip_dot, h1] at this
  --> this : Spec … (fro (ZZ B c * diagonal c) ^ 2) (fro (ZZ B c * diagonal c) ^ 2) ((fun p => (CC V K B c * ZZ B c) p.1 p.2) ⬝ᵥ fun p => (CC V K B c * ZZ B c) p.1 p.2)
  simpa using this.lower hn zero_le_one h0 (one_mul _).le

theorem E2_le {o r T L p x R g z} {P : Matrix (S × ι) ι ℝ} (hZ : ZZ B c = P * diagonal c) (hp : Op P p)
    (hr : Op (zap (EE (grow V K B) (grow V K B)) o) r) (hT : fro (EE (grow V K B) (grow V K B)) ≤ T)
    (hr1 : r < 0.99) (hL : r ≤ L) (hL2 : L + r ≤ 2) (h0 : fro (ZZ B c * diagonal c) ^ 2 = z)
    (h1 : ip (ZZ B c * diagonal c) (CC V K B c * ZZ B c) = z) (hx : n4 (CC V K B c - P * diagonal c * Pᵀ) ≤ x)
    (hR : fro (CC V K B c * ZZ B c - ZZ B c * diagonal c) ≤ R) (hg : fro ((ZZ B c)ᵀ * ZZ B c - diagonal c * diagonal c) ≤ g)
    (hv : 0.99 * (2 * z - ∑ i, c i ^ 4 + g ^ 2) < z)
    (ht : (x ^ 2 + 2 * p * R + p ^ 2 * g) ^ 2 + (2 - L - r) * (z + R ^ 2) ≤ (1 - L * r) * (2 * z - ∑ i, c i ^ 4)) {n} (hn : Ev n) :
    (EE (grow V K B) (grow V K B) ^ n).trace ≤ L ^ n + (T ^ 2 - 0.99 ^ 2) * r ^ (n - 2) := by
  have E := E2_vec V K c h
  --> E : ∑ s, grow V K B s * (ZZ B c * (ZZ B c)ᵀ) * grow V K B s = CC V K B c * (CC V K B c)ᵀ
  have hC := h.CC V K c
  --> hC : (CC V K B c)ᵀ = CC V K B c
  generalize CC V K B c = C at *
  --> C : Matrix (S × ι) (S × ι) ℝ;  h1 : ip (ZZ B c * diagonal c) (C * ZZ B c) = z
  --> hx : n4 (C - P * diagonal c * Pᵀ) ≤ x;  hR : fro (C * ZZ B c - ZZ B c * diagonal c) ≤ R
  --> E : ∑ s, grow V K B s * (ZZ B c * (ZZ B c)ᵀ) * grow V K B s = C * Cᵀ;  hC : Cᵀ = C
  generalize ZZ B c = Z at *
  --> Z : Matrix (S × ι) ι ℝ;  hZ : Z = P * diagonal c;  h0 : fro (Z * diagonal c) ^ 2 = z
  --> hg : fro (Zᵀ * Z - diagonal c * diagonal c) ≤ g;  h1 : ip (Z * diagonal c) (C * Z) = z
  --> hR : fro (C * Z - Z * diagonal c) ≤ R;  E : ∑ s, grow V K B s * (Z * Zᵀ) * grow V K B s = C * Cᵀ
  have a := fro_sub_sq (Zᵀ * Z) (diagonal c * diagonal c)
  --> a : fro (Zᵀ * Z - diagonal c * diagonal c) ^ 2 = fro (Zᵀ * Z) ^ 2 - 2 * ip (diagonal c * diagonal c) (Zᵀ * Z) + fro (diagonal c * diagonal c) ^ 2
  have b := fro_sub_sq (C * Z) (Z * diagonal c)
  --> b : fro (C * Z - Z * diagonal c) ^ 2 = fro (C * Z) ^ 2 - 2 * ip (Z * diagonal c) (C * Z) + fro (Z * diagonal c) ^ 2
  have e : fro (C * Z) ^ 2 = ip (Z * Zᵀ) (C * Cᵀ) := by
    simp only [fro_ip, ip_trace, transpose_mul, hC, Matrix.mul_assoc]
    --> ⊢ (C * (Z * (Zᵀ * C))).trace = (Z * (Zᵀ * (C * C))).trace
    rw [trace_mul_comm C]; /-> ⊢ (Z * (Zᵀ * C) * C).trace = (Z * (Zᵀ * (C * C))).trace -/ simp only [Matrix.mul_assoc]
  rw [ip_ZZ, fro_cc, h0, fro_gram] at a
  --> a : fro (Zᵀ * Z - diagonal c * diagonal c) ^ 2 = fro (Z * Zᵀ) ^ 2 - 2 * z + ∑ i, c i ^ 4
  rw [h0, h1, e] at b
  --> b : fro (C * Z - Z * diagonal c) ^ 2 = ip (Z * Zᵀ) (C * Cᵀ) - 2 * z + z
  have g2 := pow_le_pow_left₀ (fro_nonneg _) hg 2
  --> g2 : fro (Zᵀ * Z - diagonal c * diagonal c) ^ 2 ≤ g ^ 2
  have R2 := pow_le_pow_left₀ (fro_nonneg _) hR 2
  --> R2 : fro (C * Z - Z * diagonal c) ^ 2 ≤ R ^ 2
  have := hp.1
  --> this : 0 ≤ p
  refine (h.grow V K).temple E hr hT hr1 hL (e := x ^ 2 + 2 * p * R + p ^ 2 * g) ?_ ?_ ?_ hn
  --> ⊢ fro (C * Cᵀ - Z * Zᵀ) ≤ x ^ 2 + 2 * p * R + p ^ 2 * g
  · have := n4_nonneg (C - P * diagonal c * Pᵀ)
    --> this : 0 ≤ n4 (C - P * diagonal c * Pᵀ)
    grw [residual_le hC (diagonal_transpose c) hZ hp, hx, hR, hg]
  --> ⊢ 0.99 * fro (Z * Zᵀ) ^ 2 < ip (Z * Zᵀ) (C * Cᵀ)
  · linarith [sq_nonneg (fro (C * Z - Z * diagonal c))]
  --> ⊢ (x ^ 2 + 2 * p * R + p ^ 2 * g) ^ 2 + (2 - L - r) * ip (Z * Zᵀ) (C * Cᵀ) ≤ (1 - L * r) * fro (Z * Zᵀ) ^ 2
  · have p : 0 ≤ 1 - L * r := by nlinarith only [hL2, hr.1, sq_nonneg (r - 1)]
    --> ⊢ (x ^ 2 + 2 * p✝ * R + p✝ ^ 2 * g) ^ 2 + (2 - L - r) * ip (Z * Zᵀ) (C * Cᵀ) ≤ (1 - L * r) * fro (Z * Zᵀ) ^ 2
    have q : 0 ≤ 2 - L - r := by linarith
    refine le_trans ?_ (ht.trans ?_)
    --> ⊢ … ≤ (x ^ 2 + 2 * p✝ * R + p✝ ^ 2 * g) ^ 2 + (2 - L - r) * (z + R ^ 2)
    · gcongr; /-> ⊢ ip (Z * Zᵀ) (C * Cᵀ) ≤ z + R ^ 2 -/ linarith
    --> ⊢ (1 - L * r) * (2 * z - ∑ i, c i ^ 4) ≤ (1 - L * r) * fro (Z * Zᵀ) ^ 2
    · gcongr; /-> ⊢ 2 * z - ∑ i, c i ^ 4 ≤ fro (Z * Zᵀ) ^ 2 -/ linarith [sq_nonneg (fro (Zᵀ * Z - diagonal c * diagonal c))]

end Ice

end
end

section -- M.Eng

/-! Generated from src/eng.dsl. -/
noncomputable section
namespace Ice
open Classical
set_option synthInstance.maxSize 10000
def p2 («i» : ℕ) : ℕ := ((2:ℕ) ^ «i»)
def un («e» : ℕ) : ℝ := ((4294967296:ℝ) / (((2:ℝ)) ^ «e»))
def lx («l» : ℕ) : ℕ := (if («l» < (2:ℕ)) then ((26:ℕ) * «l») else (((26:ℕ) * «l») - (10:ℕ)))
def off («d» : ℕ) : ℕ := («d» % (67108864:ℕ))
def nkOf («d» : ℕ) : ℕ := ((«d» / (67108864:ℕ)) % (512:ℕ))
def levOf («d» : ℕ) : ℕ := ((«d» / (34359738368:ℕ)) % (8:ℕ))
def exOf («d» : ℕ) : ℕ := ((«d» / (274877906944:ℕ)) % (128:ℕ))
def exE («d» : ℕ) : ℕ := ((«d» / (34359738368:ℕ)) % (256:ℕ))
def nrOf («d» : ℕ) : ℕ := ((«d» / (35184372088832:ℕ)) % (524288:ℕ))
def ncOf («d» : ℕ) : ℕ := (((Ice.nkOf «d») + (19:ℕ)) / (20:ℕ))
def bad («a» : ℕ) : ℕ := ((«a» + (18446744073709551615:ℕ)) * (18446744073709551615:ℕ))
def num («v» : ℕ) («e» : ℕ) : ℝ := ((((Nat.cast «v» : ℝ)) - (4611686018427387904:ℝ)) * (Ice.un «e»))
def rescC («v» : ℕ) («e» : ℕ) («f» : ℕ) : ℕ := (if («f» ≤ «e») then (if («v» = (0:ℕ)) then (0:ℕ) else (if ((«e» - «f») ≤ (62:ℕ)) then ((«v» / ((Ice.p2 («e» - «f»)))) + ((4611686018427387904:ℕ) - ((Ice.p2 ((62:ℕ) - («e» - «f»)))))) else (if («v» ≤ (18446744073709551615:ℕ)) then (4611686018427387904:ℕ) else (0:ℕ)))) else (if ((«f» - «e») ≤ (62:ℕ)) then ((«v» - ((4611686018427387904:ℕ) - ((Ice.p2 ((62:ℕ) - («f» - «e»)))))) * ((Ice.p2 («f» - «e»)))) else (if («v» = (4611686018427387904:ℕ)) then «v» else (0:ℕ))))
def resc («v» : ℕ) («e» : ℕ) («f» : ℕ) : ℕ := (let «s» : ℕ := (if («f» ≤ «e») then («e» - «f») else («f» - «e»)); (let «a» : ℕ := ((Ice.p2 («s» % (64:ℕ)))); (let «b» : ℕ := ((4611686018427387904:ℕ) - ((Ice.p2 ((62:ℕ) - «s»)))); (if ((«v» = (0:ℕ)) ∨ ((62:ℕ) < «s»)) then (Ice.rescC «v» «e» «f») else (if («f» ≤ «e») then ((«v» / «a») + «b») else ((«v» - «b») * «a»))))))
def mulw («v» : ℕ) («f» : ℕ) : ℕ := (if (((0:ℕ) < «v») ∧ ((«v» ≤ (9223372036854775808:ℕ)) ∧ ((0:ℕ) < «f»))) then (((((«v» / (2147483648:ℕ)) * («f» / (2147483648:ℕ))) + ((((«v» / (2147483648:ℕ)) * («f» % (2147483648:ℕ))) + ((«v» % (2147483648:ℕ)) * («f» / (2147483648:ℕ)))) / (2147483648:ℕ))) + ((9223372036854775808:ℕ) - «v»)) - «f») else (0:ℕ))
def subw («v» : ℕ) («w» : ℕ) : ℕ := (if (((0:ℕ) < «v») ∧ ((0:ℕ) < «w»)) then ((«v» + (4611686018427387904:ℕ)) - «w») else (0:ℕ))
def dither  : ℝ := ((0.5:ℝ) - ((1:ℝ) / (1073741824:ℝ)))
structure Seg where
  («n» : ℕ) («o» : (ℕ → ℕ)) («g» : (ℕ → ℕ))

-- Left out here: 18 repetitive declarations (ok, Plan, sw, …, subV).
structure Gat where
  («ns» : ℕ) («nk» : (ℕ → ℕ)) («src» : (ℕ → ℕ → Val))

-- Left out here: 19 repetitive declarations (c, v, Fac, …, rdC).
structure Rd where
  («o» : Opd) («par» : ℕ)

-- Left out here: 6 repetitive declarations (fld, val, rv, …, Gen).
def xw («w» : ℕ) : ℕ := (((«w» % (4294967296:ℕ)) + (134217728:ℕ)) * ((«w» / (4294967296:ℕ)) + (134217728:ℕ)))
def sqw («w» : ℕ) : ℕ := (((((((«w» % (4294967296:ℕ)) * («w» % (4294967296:ℕ))) + ((«w» / (4294967296:ℕ)) * («w» / (4294967296:ℕ)))) + (36028797018963968:ℕ)) - (((«w» % (4294967296:ℕ)) + («w» / (4294967296:ℕ))) * (268435456:ℕ))) / (16384:ℕ)) + (1:ℕ))
structure Store where
  («pl» : Plan) («b» : ℕ) («nt» : ℕ) («g» : Gen)
def Store.b0 («me» : Store) : ℕ := (Ice.Store.b «me»)
def Store.w0 («me» : Store) : ℕ := (Ice.off ((Ice.Plan.D (Ice.Store.pl «me»)) (Ice.Store.b0 «me»)))
def Store.x0 («me» : Store) : ℕ := ((Ice.Plan.XO (Ice.Store.pl «me»)) (Ice.Store.b0 «me»))
def Store.wa («me» : Store) («d» : ℕ) : ℕ := (((Ice.off «d») - (Ice.Store.w0 «me»)) * (256:ℕ))
def Store.xa («me» : Store) («t» : ℕ) : ℕ := ((((Ice.Plan.XO (Ice.Store.pl «me»)) ((Ice.Store.b0 «me») + «t»)) - (Ice.Store.x0 «me»)) * (32:ℕ))
def Store.W («me» : Store) («p» : ℕ) : ℕ := (let «u» : ℕ := (((Ice.Plan.gw (Ice.Store.pl «me»)) ((Ice.Store.w0 «me») + («p» / (256:ℕ))))); (let «d» : ℕ := (((Ice.Plan.D (Ice.Store.pl «me»)) «u»)); (let «t» : ℕ := («u» - (Ice.Store.b0 «me»)); (let «q» : ℕ := («p» - ((Ice.Store.wa «me») «d»)); (let «n» : ℕ := ((Ice.ncOf «d») * (10:ℕ)); (let «a» : ℕ := («q» / «n»); (let «w» : ℕ := («q» % «n»); (let «l» : ℕ := (if («a» < (Ice.nrOf «d»)) then (0:ℕ) else («a» / (Ice.nrOf «d»))); (let «r» : ℕ := («a» - («l» * (Ice.nrOf «d»))); (if («l» < (Ice.levOf «d»)) then ((Ice.Gen.word (Ice.Store.g «me»)) «t» «d» «l» «r» «w») else (0:ℕ)))))))))))
def Store.scan («me» : Store) («q» : ℕ) («n» : ℕ) («m» : ℕ) : ℕ := (∑ «w» ∈ Finset.range «n», (if («m» = (0:ℕ)) then (Ice.xw ((((Ice.Store.W «me») («q» + «w»))))) else (Ice.sqw (((Ice.Store.W «me») («q» + «w»))))))
def Store.nx («me» : Store) : ℕ := ((Ice.Store.xa «me») (Ice.Store.nt «me»))
def Store.X («me» : Store) («p» : ℕ) : ℕ := (let «u» : ℕ := ((Ice.Plan.gx (Ice.Store.pl «me»)) ((Ice.Store.x0 «me») + («p» / (32:ℕ)))); (let «d» : ℕ := ((Ice.Plan.D (Ice.Store.pl «me»)) «u»); (let «a» : ℕ := («p» - ((((Ice.Plan.XO (Ice.Store.pl «me»)) «u») - (Ice.Store.x0 «me»)) * (32:ℕ))); (let «n» : ℕ := ((Ice.ncOf «d») * (10:ℕ)); (if («a» < ((Ice.levOf «d») * (Ice.nrOf «d»))) then (((Ice.Store.scan «me») (((Ice.Store.wa «me») «d») + («a» * «n»)) «n» (0:ℕ)) - («n» * (36028797018963968:ℕ))) else (1:ℕ))))))
def Store.N2 («me» : Store) («p» : ℕ) : ℕ := (let «d» : ℕ := ((Ice.Plan.D (Ice.Store.pl «me»)) ((Ice.Store.b0 «me») + («p» / (4:ℕ)))); (let «n» : ℕ := ((Ice.nrOf «d») * ((Ice.ncOf «d») * (10:ℕ))); (if ((«p» % (4:ℕ)) < (Ice.levOf «d»)) then ((Ice.Store.scan «me») (((Ice.Store.wa «me») «d») + ((«p» % (4:ℕ)) * «n»)) «n» (1:ℕ)) else (0:ℕ))))
def Store.R («me» : Store) («p» : ℕ) : ℝ := (let «t» : ℕ := («p» / (2:ℕ)); (let «d» : ℕ := ((Ice.Plan.D (Ice.Store.pl «me»)) ((Ice.Store.b0 «me») + «t»)); (let «q» : ℕ := («t» * (4:ℕ)); (if ((«p» % (2:ℕ)) = (0:ℕ)) then (Ice.totOf «d» ((Ice.Gen.ex (Ice.Store.g «me»)) «t» «d») ((Ice.Store.N2 «me») «q») ((Ice.Store.N2 «me») («q» + (1:ℕ))) ((Ice.Store.N2 «me») («q» + (2:ℕ))) ((Ice.Store.N2 «me») («q» + (3:ℕ)))) else ((Ice.Gen.rad (Ice.Store.g «me»)) «t» «d»)))))
def Store.ok1 («me» : Store) («t» : ℕ) : ℕ := (let «d» : ℕ := ((Ice.Plan.D (Ice.Store.pl «me»)) ((Ice.Store.b0 «me») + «t»)); (if ((Ice.Gen.ok (Ice.Store.g «me»)) «t» «d») then (1:ℕ) else (0:ℕ)))
abbrev Store.chk («me» : Store) («n» : ℕ) : Prop := ((((Ice.Store.b0 «me») + (Ice.Store.nt «me»)) ≤ (Ice.Plan.nD (Ice.Store.pl «me»))) ∧ (∀ «p» : ℕ, «p» < (max «n» ((Ice.Store.nt «me») * (4:ℕ))) → ((((Ice.Store.nt «me») ≤ «p») ∨ (((Ice.Store.ok1 «me») «p») = (1:ℕ))) ∧ (((((Ice.Store.nt «me») * (4:ℕ)) ≤ «p») ∨ (((Ice.Store.N2 «me») «p») ≤ (18446744073709551615:ℕ))) ∧ ((«n» ≤ «p») ∨ ((0:ℕ) < ((Ice.Store.X «me») «p»)))))))
def Store.okx («me» : Store) : ℕ := (if ((Ice.Store.chk «me») (Ice.Store.nx «me»)) then (1:ℕ) else (0:ℕ))

-- Left out here: 17 repetitive declarations (ok, o, dgt, …, Phi).
def Phi.cc («me» : Phi) : ℕ := (Ice.Phi.c «me»)

-- Left out here: 15 repetitive declarations (cz, mix, one, …, jobF).
def lohi («w» : ℕ) : ℕ := ((«w» % (4294967296:ℕ)) * («w» / (4294967296:ℕ)))
def unDiv («e» : ℕ) («n» : ℕ) : ℝ := (if («n» = (0:ℕ)) then (0:ℝ) else (if («n» = (1:ℕ)) then (Ice.un «e») else ((Ice.un «e») / (Nat.cast «n» : ℝ))))
def jnum («x» : ℕ) («n» : ℕ) («v» : ℕ) : ℝ := ((Ice.unDiv «x» «n») * (((Nat.cast «v» : ℝ)) - (5764607523034234880:ℝ)))
def jerr («x» : ℕ) («n» : ℕ) («dv» : ℕ) («up» : ℕ) («e» : ℕ) : ℝ := ((Ice.un «e») + ((5764607523034234880:ℝ) * (|((if («dv» ≠ (0:ℕ)) then ((Ice.un «e») / (Nat.cast «dv» : ℝ)) else ((Ice.un «e») * (Nat.cast «up» : ℝ))) - (Ice.unDiv «x» «n»))|)))
def jnrm («x» : ℕ) («n» : ℕ) («a» : ℕ) («b» : ℕ) : ℝ := (-(((Ice.unDiv «x» «n») * (Real.sqrt (((Nat.cast «a» : ℝ)) * (Nat.cast «b» : ℝ)))) * (16384:ℝ)))
def jbnd («a» : ℝ) («b» : ℝ) («c» : ℝ) («d» : ℝ) («n» : ℕ) : ℝ := (let «x» : ℝ := ((«a» + «b») * («c» + «d»)); (if («n» = (1:ℕ)) then «x» else («x» / (Nat.cast «n» : ℝ))))
structure Mul where
  («pl» : Plan) («b» : ℕ) («nt» : ℕ) («A» : Opd) («B» : Opd) («nK» : (ℕ → ℕ)) («ta» : (ℕ → ℕ → ℕ)) («tb» : (ℕ → ℕ → ℕ)) («den» : (ℕ → ℕ → ℕ))
def Mul.b0 («me» : Mul) : ℕ := (Ice.Mul.b «me»)
def Mul.j0 («me» : Mul) : ℕ := (Ice.off ((Ice.Plan.E (Ice.Mul.pl «me»)) (Ice.Mul.b0 «me»)))

-- Left out here: 31 repetitive declarations (ja, J, Jf, …, s).
def Gram.rd («me» : Gram) : Rd := (Ice.Rd.mk (Ice.Store.o (Ice.Gram.s «me»)) (0:ℕ))

-- Left out here: 22 repetitive declarations (one, ip, G, …, sg).
def Net.q («me» : Net) : ℕ := (Ice.Pts.q (Ice.Net.p «me»))
def Net.sl («me» : Net) : ℕ := (Ice.Pts.sl (Ice.Net.p «me»))

-- Left out here: 8 repetitive declarations (live, V, fx, …, pack).
def Net.nX («me» : Net) : ℕ := (((Ice.Net.q «me») + (79:ℕ)) / (80:ℕ))

-- Left out here: 8 repetitive declarations (knr, knk, kx, …, ok).
structure Lay where
  («nr» : ℕ) («nk» : ℕ) («sec» : (ℕ → ℕ → ℕ))

-- Left out here: 6 repetitive declarations (ToX, m, v, …, ToS).
def ToS.rd («me» : ToS) : Rd := (Ice.Rd.mk (Ice.Opd.x (Ice.ToS.y «me»)) (0:ℕ))

-- Left out here: 8 repetitive declarations (g, p, s, …, upT).
structure Mas where
  («n» : Net) («mex» : (ℕ → ℕ)) («raw» : (ℕ → ℕ → ℕ → ℕ → ℕ → ℕ))

-- Left out here: 11 repetitive declarations (lay, ex, mw, …, G).
def Mas.rG («me» : Mas) : Rd := (Ice.Rd.mk (Ice.Store.o (Ice.Mas.G «me»)) (0:ℕ))
def Mas.sq («me» : Mas) : Ssq := (Ice.Ssq.mk (fun («t» : ℕ) => (((Ice.Lay.nr ((Ice.Mas.lay «me») «t»)) * (Ice.Lay.nk ((Ice.Mas.lay «me») «t»))) * (4:ℕ))) (fun («t» : ℕ) => (20:ℕ)) (fun («t» : ℕ) => ((Ice.Rd.v (Ice.Mas.rG «me»)) ((«t» * (2:ℕ)) + (1:ℕ)))) (fun («t» : ℕ) («p» : ℕ) («r» : ℕ) («k» : ℕ) => ((0:ℕ) ≤ «k»)) (fun («t» : ℕ) («r» : ℕ) => ((((Ice.Fac.f (Ice.Net.fac (Ice.Mas.n «me»))) ((((240:ℕ) + («t» / (24:ℕ))) * (2048:ℕ)) + ((«r» / (4:ℕ)) / (Ice.Lay.nk ((Ice.Mas.lay «me») «t»))))) * ((Ice.Fac.f (Ice.Net.fac (Ice.Mas.n «me»))) ((((72:ℕ) + («t» % (24:ℕ))) * (2048:ℕ)) + (((«r» % (4:ℕ)) * (320:ℕ)) + ((«r» / (4:ℕ)) % (Ice.Lay.nk ((Ice.Mas.lay «me») «t»))))))) ^ (2:ℕ))))
def Mas.z10t («me» : Mas) («t» : ℕ) («w» : ℝ) : ℝ := (let «d» : ℕ := ((Ice.Plan.D (Ice.Net.pl (Ice.Mas.n «me»))) (((Ice.Net.sb (Ice.Mas.n «me»)) (3:ℕ)) + «t»)); (Ice.ssqU «w» ((Ice.Ssq.tot (Ice.Mas.sq «me»)) «t» «d» (0:ℕ)) ((((Ice.Net.fmx (Ice.Mas.n «me»)) ((240:ℕ) + («t» / (24:ℕ)))) * ((Ice.Net.fmx (Ice.Mas.n «me»)) ((72:ℕ) + («t» % (24:ℕ))))) * ((Ice.Ssq.err (Ice.Mas.sq «me»)) «t» «d»))))
def Mas.z10 («me» : Mas) («w» : ℝ) : ℝ := (∑ «t» ∈ Finset.range (576:ℕ), ((Ice.Mas.z10t «me») «t» («w» * (Nat.cast (if ((«t» / (24:ℕ)) < («t» % (24:ℕ))) then (2:ℕ) else (if ((«t» / (24:ℕ)) = («t» % (24:ℕ))) then (1:ℕ) else (0:ℕ))) : ℝ))))
def Mas.ok («me» : Mas) : ℕ := (if (((Ice.Net.ok (Ice.Mas.n «me»)) = (1:ℕ)) ∧ (((Ice.Store.okx (Ice.Mas.M «me»)) = (1:ℕ)) ∧ ((Ice.Store.okx (Ice.Mas.G «me»)) = (1:ℕ)))) then (1:ℕ) else (0:ℕ))
structure Pair where
  («a» : Mas) («t» : ℕ)
def Pair.n («me» : Pair) : Net := (Ice.Mas.n (Ice.Pair.a «me»))
def Pair.m («me» : Pair) : Mul := (Ice.Mul.mk (Ice.Net.pl (Ice.Pair.n «me»)) (((Ice.Net.mb (Ice.Pair.n «me»)) (4:ℕ)) + ((Ice.Pair.t «me») * (576:ℕ))) (576:ℕ) (Ice.Store.o (Ice.Mas.G (Ice.Pair.a «me»))) (Ice.Store.o (Ice.Net.K (Ice.Pair.n «me»))) (fun («u» : ℕ) => (1:ℕ)) (fun («u» : ℕ) («K» : ℕ) => ((«u» * (2:ℕ)) + (1:ℕ))) (fun («u» : ℕ) («K» : ℕ) => (((Ice.Pair.t «me») * (3:ℕ)) + (1:ℕ))) (fun («u» : ℕ) («K» : ℕ) => (1:ℕ)))
def Pair.pack («me» : Pair) («v» : (ℕ → Val)) : Pack := (Ice.Pack.mk (Ice.Net.pl (Ice.Pair.n «me»)) (fun («u» : ℕ) => (1:ℕ)) (33554432:ℕ) (1:ℕ) (fun («u» : ℕ) => ((Ice.Lay.nr ((Ice.Mas.lay (Ice.Pair.a «me»)) «u»)) * (4:ℕ))) (fun («u» : ℕ) => (Ice.Lay.nk ((Ice.Mas.lay (Ice.Pair.a «me»)) «u»))) «v»)
def Pair.p1 («me» : Pair) : Pack := ((Ice.Pair.pack «me») (fun («u» : ℕ) => (Ice.reV ((Ice.Mul.v (Ice.Pair.m «me»)) «u») (fun («r» : ℕ) («k» : ℕ) => ((«k» < ((Ice.Lay.nk ((Ice.Mas.lay (Ice.Pair.a «me»)) «u»)))) ∧ (((«r» % (4:ℕ)) * (20:ℕ)) < (Ice.Net.sl (Ice.Pair.n «me»))))) (fun («r» : ℕ) («k» : ℕ) => ((((((«r» / (4:ℕ)) * (Ice.Lay.nk ((Ice.Mas.lay (Ice.Pair.a «me»)) «u»)))) + «k») * (4:ℕ)) + («r» % (4:ℕ)))) (fun («r» : ℕ) («k» : ℕ) => ((((Ice.Lay.sec ((Ice.Mas.lay (Ice.Pair.a «me»)) «u»)) («r» / (4:ℕ)) «k») * (4:ℕ)) + («r» % (4:ℕ)))))))
def Pair.s1 («me» : Pair) : Store := (Ice.Store.mk (Ice.Net.pl (Ice.Pair.n «me»)) (((Ice.Net.sb (Ice.Pair.n «me»)) (4:ℕ)) + ((Ice.Pair.t «me») * (576:ℕ))) (576:ℕ) (Ice.Pack.g (Ice.Pair.p1 «me»)))
def Pair.rd («me» : Pair) : Rd := (Ice.Rd.mk (Ice.Store.o (Ice.Pair.s1 «me»)) (1:ℕ))
def Pair.p2 («me» : Pair) : Pack := ((Ice.Pair.pack «me») (fun («u» : ℕ) => (Ice.reV ((Ice.Rd.v (Ice.Pair.rd «me»)) ((((«u» % (24:ℕ)) * (24:ℕ)) + («u» / (24:ℕ))))) (fun («r» : ℕ) («k» : ℕ) => (((«r» % (4:ℕ)) * (20:ℕ)) < (Ice.Net.sl (Ice.Pair.n «me»)))) (fun («r» : ℕ) («k» : ℕ) => ((«k» * (4:ℕ)) + («r» % (4:ℕ)))) (fun («r» : ℕ) («k» : ℕ) => («r» / (4:ℕ))))))
def Pair.s2 («me» : Pair) : Store := (Ice.Store.mk (Ice.Net.pl (Ice.Pair.n «me»)) (((Ice.Net.sb (Ice.Pair.n «me»)) (5:ℕ)) + ((Ice.Pair.t «me») * (576:ℕ))) (576:ℕ) (Ice.Pack.g (Ice.Pair.p2 «me»)))
structure Mc where
  («a» : Mas) («claim» : (ℕ → ℕ))

-- Left out here: 6 repetitive declarations (nu, x, dM, …, wI).
structure Tr4 where
  («c» : Mc) («pr» : Pair) («x» : ℕ)
def Tr4.n («me» : Tr4) : Net := (Ice.Mas.n (Ice.Mc.a (Ice.Tr4.c «me»)))
def Tr4.ph («me» : Tr4) : Phi := (Ice.Phi.mk (Ice.Store.o (Ice.Pair.s1 (Ice.Tr4.pr «me»))) (Ice.Store.o (Ice.Pair.s2 (Ice.Tr4.pr «me»))) (fun («t» : ℕ) => ((«t» / (24:ℕ)) ≤ («t» % (24:ℕ)))) ((Ice.Pts.kw (Ice.Net.p (Ice.Tr4.n «me»))) (Ice.Tr4.x «me»)) ((Ice.Pts.cn (Ice.Net.p (Ice.Tr4.n «me»))) (Ice.Tr4.x «me»)) (fun («t» : ℕ) => ((Ice.Mas.tri (Ice.Mc.a (Ice.Tr4.c «me»))) (((Ice.Tr4.x «me») * (576:ℕ)) + (Ice.upT «t»)))))
def Tr4.s («me» : Tr4) : Store := (Ice.Store.mk (Ice.Net.pl (Ice.Tr4.n «me»)) (((Ice.Net.sb (Ice.Tr4.n «me»)) (6:ℕ)) + ((Ice.Tr4.x «me») * (576:ℕ))) (576:ℕ) (Ice.Phi.g (Ice.Tr4.ph «me»)))
def Tr4.rd («me» : Tr4) : Rd := (Ice.Rd.mk (Ice.Store.o (Ice.Tr4.s «me»)) (1:ℕ))

-- Left out here: 7 repetitive declarations (pL, L, m, …, up).
structure TrT where
  («c» : Mc) («t» : ℕ) («w» : ℝ)
def TrT.pr («me» : TrT) : Pair := (Ice.Pair.mk (Ice.Mc.a (Ice.TrT.c «me»)) (Ice.TrT.t «me»))
def TrT.one («me» : TrT) («x» : ℕ) : ℝ := (let «tx» : Tr4 := (Ice.Tr4.mk (Ice.TrT.c «me») (Ice.TrT.pr «me») «x»); (if ((Ice.Tr4.ok «tx») = (1:ℕ)) then ((Ice.Tr4.up «tx») ((Ice.TrT.w «me») * ((Ice.Net.V (Ice.Mas.n (Ice.Mc.a (Ice.TrT.c «me»)))) «x»))) else (1000:ℝ)))
def TrT.Z («me» : TrT) («x» : ℕ) : ℝ := (if (((Ice.Pts.tx (Ice.Net.p (Ice.Mas.n (Ice.Mc.a (Ice.TrT.c «me»))))) «x») = (Ice.TrT.t «me»)) then ((Ice.TrT.one «me») «x») else (0:ℝ))
def TrT.up («me» : TrT) : ℝ := (if (((Ice.Store.ok (Ice.Pair.s1 (Ice.TrT.pr «me»))) = (1:ℕ)) ∧ (((Ice.Store.ok (Ice.Pair.s2 (Ice.TrT.pr «me»))) = (1:ℕ)) ∧ (∀ «x» : ℕ, «x» < (Ice.Net.q (Ice.Mas.n (Ice.Mc.a (Ice.TrT.c «me»)))) → (((Ice.TrT.Z «me») «x») < (1000:ℝ))))) then (∑ «x» ∈ Finset.range (Ice.Net.q (Ice.Mas.n (Ice.Mc.a (Ice.TrT.c «me»)))), ((Ice.TrT.Z «me») «x»)) else (1000:ℝ))
structure Z11 where
  («c» : Mc) («w» : ℝ)
def Z11.Z («me» : Z11) («t» : ℕ) : ℝ := (let «tt» : TrT := (Ice.TrT.mk (Ice.Z11.c «me») «t» (Ice.Z11.w «me»)); (Ice.TrT.up «tt»))
def Z11.ok («me» : Z11) : ℕ := (if ((0:ℝ) ≤ (0:ℝ) ∧ (∀ «t» : ℕ, «t» < (Ice.Pts.nT (Ice.Net.p (Ice.Mas.n (Ice.Mc.a (Ice.Z11.c «me»))))) → (((Ice.Z11.Z «me») «t») < (1000:ℝ)))) then (1:ℕ) else (0:ℕ))
def Z11.up («me» : Z11) : ℝ := (∑ «t» ∈ Finset.range (Ice.Pts.nT (Ice.Net.p (Ice.Mas.n (Ice.Mc.a (Ice.Z11.c «me»))))), ((Ice.Z11.Z «me») «t»))
structure OpZ where
  («a» : Mas) («b» : ℕ) («nc» : ℕ) («sec» : (ℕ → ℕ)) («m» : (ℕ → ℕ)) («wide» : ℕ) («w» : (ℕ → Val))
def OpZ.n («me» : OpZ) : Net := (Ice.Mas.n (Ice.OpZ.a «me»))
def OpZ.p («me» : OpZ) : Pack := ((Ice.Net.pack (Ice.OpZ.n «me»)) (0:ℕ) (Ice.OpZ.wide «me») (fun («t» : ℕ) => ((Ice.OpZ.m «me») («t» / (24:ℕ)))) (fun («t» : ℕ) => ((Ice.Net.cnt (Ice.OpZ.n «me»)) («t» % (24:ℕ)) ((Ice.OpZ.sec «me») («t» / (24:ℕ))))) (fun («t» : ℕ) => ((Ice.Net.cmp (Ice.OpZ.n «me»)) ((Ice.OpZ.w «me») «t») («t» % (24:ℕ)) ((Ice.OpZ.sec «me») («t» / (24:ℕ))))))
def OpZ.s («me» : OpZ) : Store := (Ice.Store.mk (Ice.Net.pl (Ice.OpZ.n «me»)) ((Ice.Net.sb (Ice.OpZ.n «me»)) (Ice.OpZ.b «me»)) ((Ice.OpZ.nc «me») * (24:ℕ)) (Ice.Pack.g (Ice.OpZ.p «me»)))
def OpZ.mul («me» : OpZ) : Mul := (Ice.Mul.mk (Ice.Net.pl (Ice.OpZ.n «me»)) ((Ice.Net.mb (Ice.OpZ.n «me»)) (Ice.OpZ.b «me»)) ((Ice.OpZ.nc «me») * (1920:ℕ)) (Ice.Store.o (Ice.OpZ.s «me»)) (Ice.Store.o (Ice.Mas.M (Ice.OpZ.a «me»))) (fun («t» : ℕ) => (24:ℕ)) (fun («t» : ℕ) («K» : ℕ) => ((((«t» / (80:ℕ)) / (24:ℕ)) * (24:ℕ)) + «K»)) (fun («t» : ℕ) («K» : ℕ) => ((((((Ice.OpZ.sec «me») ((«t» / (80:ℕ)) / (24:ℕ))) * (80:ℕ)) + («t» % (80:ℕ))) * (576:ℕ)) + ((((«t» / (80:ℕ)) % (24:ℕ)) * (24:ℕ)) + «K»))) (fun («t» : ℕ) («K» : ℕ) => (1:ℕ)))
def OpZ.v («me» : OpZ) («t» : ℕ) («c» : ℕ) : Val := ((Ice.Net.sc (Ice.OpZ.n «me»)) ((Ice.Mul.v (Ice.OpZ.mul «me»)) ((«t» * (80:ℕ)) + «c»)) (5:ℕ) («t» % (24:ℕ)) (0:ℕ))
structure OpZt where
  («a» : Mas) («b» : ℕ) («nc» : ℕ) («sec» : (ℕ → ℕ)) («m» : ℕ) («wide» : ℕ) («u» : (ℕ → ℕ → Val))
def OpZt.n («me» : OpZt) : Net := (Ice.Mas.n (Ice.OpZt.a «me»))

-- Left out here: 7 repetitive declarations (p, s, mul, …, s1).
def OpZt.rd («me» : OpZt) : Rd := (Ice.Rd.mk (Ice.Store.o (Ice.OpZt.s1 «me»)) (0:ℕ))
def OpZt.tot («me» : OpZt) («t» : ℕ) («r» : ℕ) («k» : ℕ) («j» : ℕ) : ℝ := (∑ «c» ∈ Finset.range (Ice.Net.sl (Ice.OpZt.n «me»)), (if («j» < (3:ℕ)) then ((Ice.Rd.c (Ice.OpZt.rd «me»)) ((«t» * (80:ℕ)) + «c») «j») else (if (((Ice.OpZt.lo «me») («t» * (80:ℕ))) ≤ «k») then ((Ice.Rd.rv (Ice.OpZt.rd «me»)) ((«t» * (80:ℕ)) + «c») («k» - ((Ice.OpZt.lo «me») («t» * (80:ℕ)))) «r») else (0:ℝ))))
def OpZt.v («me» : OpZt) («t» : ℕ) : Val := (Ice.realV (Ice.Net.pl (Ice.OpZt.n «me»)) (fun («r» : ℕ) («k» : ℕ) => ((Ice.OpZt.tot «me») «t» «r» «k» (3:ℕ))) (fun («j» : ℕ) => (if («j» = (0:ℕ)) then (0:ℝ) else ((Ice.OpZt.tot «me») «t» (0:ℕ) (0:ℕ) «j»))))
def OpZt.ok («me» : OpZt) : ℕ := (if (((Ice.Store.okx (Ice.OpZt.s «me»)) = (1:ℕ)) ∧ ((Ice.Store.ok (Ice.OpZt.s1 «me»)) = (1:ℕ))) then (1:ℕ) else (0:ℕ))
structure App where
  («c» : Mc) («b» : ℕ) («sec» : ℕ) («m» : ℕ) («u» : Opd)
def App.n («me» : App) : Net := (Ice.Mas.n (Ice.Mc.a (Ice.App.c «me»)))

-- Left out here: 9 repetitive declarations (lay, x, m1, …, ts).
def App.rd («me» : App) : Rd := (Ice.Rd.mk (Ice.App.u «me») (0:ℕ))

-- Left out here: 7 repetitive declarations (zt, z, g, …, TestX).
def TestX.n («me» : TestX) : Net := (Ice.Mas.n (Ice.Mc.a (Ice.TestX.c «me»)))
def TestX.p0 («me» : TestX) : Pack := ((Ice.Net.pack (Ice.TestX.n «me»)) (0:ℕ) (0:ℕ) (fun («I» : ℕ) => ((Ice.TestX.m «me») * ((Ice.Net.sz (Ice.TestX.n «me»)) «I»))) (fun («I» : ℕ) => (Ice.Net.sl (Ice.TestX.n «me»))) (fun («I» : ℕ) => ((Ice.Fac.v (Ice.Net.fac (Ice.TestX.n «me»))) (Ice.intV (32:ℕ) (((Ice.TestX.m «me») * ((Ice.Net.sz (Ice.TestX.n «me»)) «I»))) (Ice.Net.sl (Ice.TestX.n «me»)) (fun («r» : ℕ) («k» : ℕ) => (Ice.rnd (Chance.part (Ice.TestX.g «me») («r» / ((Ice.Net.sz (Ice.TestX.n «me»)) «I»))) (((((Ice.xr (Ice.TestX.sec «me») ((Ice.Net.sec (Ice.TestX.n «me»)) «I» («r» % ((Ice.Net.sz (Ice.TestX.n «me»)) «I»)))) * (80:ℕ)) + «k») * (7680:ℕ)) + ((«I» * (320:ℕ)) + («r» % ((Ice.Net.sz (Ice.TestX.n «me»)) «I»))))))) «I» (fun («r» : ℕ) («k» : ℕ) => ((((«k» / (20:ℕ)) % (4:ℕ)) * (320:ℕ)) + («r» % ((Ice.Net.sz (Ice.TestX.n «me»)) «I»)))))))
def TestX.s0 («me» : TestX) : Store := (Ice.Store.mk (Ice.Net.pl (Ice.TestX.n «me»)) ((Ice.Net.sb (Ice.TestX.n «me»)) ((40:ℕ) + ((Ice.TestX.sec «me») * (20:ℕ)))) (24:ℕ) (Ice.Pack.g (Ice.TestX.p0 «me»)))
def TestX.a1 («me» : TestX) : App := (Ice.App.mk (Ice.TestX.c «me») ((41:ℕ) + ((Ice.TestX.sec «me») * (20:ℕ))) (Ice.TestX.sec «me») (Ice.TestX.m «me») (Ice.Store.o (Ice.TestX.s0 «me»)))
def TestX.a2 («me» : TestX) : App := (Ice.App.mk (Ice.TestX.c «me») ((49:ℕ) + ((Ice.TestX.sec «me») * (20:ℕ))) (Ice.TestX.sec «me») (Ice.TestX.m «me») (Ice.Opd.x (Ice.Store.o (Ice.App.s (Ice.TestX.a1 «me»)))))
def TestX.rd («me» : TestX) : Rd := (Ice.Rd.mk (Ice.Opd.x (Ice.Store.o (Ice.App.s (Ice.TestX.a2 «me»)))) (0:ℕ))
def TestX.gr («me» : TestX) : Gram := (Ice.Gram.mk (Ice.Net.pl (Ice.TestX.n «me»)) ((Ice.Net.sb (Ice.TestX.n «me»)) ((57:ℕ) + ((Ice.TestX.sec «me») * (20:ℕ)))) (1:ℕ) (1920:ℕ) (Ice.TestX.m «me») (fun («t» : ℕ) => ((Ice.Net.sz (Ice.TestX.n «me»)) («t» / (80:ℕ)))) (fun («t» : ℕ) => ((Ice.Net.sc (Ice.TestX.n «me»)) ((Ice.Net.slice (Ice.TestX.n «me»)) ((Ice.Rd.v (Ice.TestX.rd «me»)) («t» / (80:ℕ))) ((Ice.Net.sz (Ice.TestX.n «me»)) («t» / (80:ℕ))) («t» % (80:ℕ))) (3:ℕ) («t» / (80:ℕ)) (((«t» % (80:ℕ)) / (20:ℕ)) % (4:ℕ)))))
def TestX.ok («me» : TestX) : ℕ := (if (((Ice.Store.okx (Ice.TestX.s0 «me»)) = (1:ℕ)) ∧ (((Ice.App.ok (Ice.TestX.a1 «me»)) = (1:ℕ)) ∧ (((Ice.App.ok (Ice.TestX.a2 «me»)) = (1:ℕ)) ∧ ((Ice.Gram.ok (Ice.TestX.gr «me»)) = (1:ℕ))))) then (1:ℕ) else (0:ℕ))
def TestX.e («me» : TestX) («j» : ℕ) : ℝ := (Real.sqrt (∑ «I» ∈ Finset.range (24:ℕ), ((((Ice.Net.fmx (Ice.TestX.n «me»)) ((72:ℕ) + «I»)) * (if («j» = (1:ℕ)) then ((Ice.Opd.rad (Ice.Store.o (Ice.App.s (Ice.TestX.a1 «me»)))) «I») else ((Ice.Opd.rad (Ice.Store.o (Ice.App.s (Ice.TestX.a2 «me»)))) «I»))) ^ (2:ℕ))))
structure TestR where
  («c» : Mc) («g» : Chance.Draw) («mU» : ℕ) («mW» : ℕ)
def TestR.n («me» : TestR) : Net := (Ice.Mas.n (Ice.Mc.a (Ice.TestR.c «me»)))

-- Left out here: 7 repetitive declarations (m, rt, rw, …, s1).
def TestR.rd («me» : TestR) : Rd := (Ice.Rd.mk (Ice.Store.o (Ice.TestR.s1 «me»)) (0:ℕ))

-- Left out here: 28 repetitive declarations (zt, vg, rg, …, root).
abbrev even («n» : ℕ) : Prop := (((«n» % (2:ℕ)) = (0:ℕ)) ∧ ((0:ℕ) < «n»))

-- Left out here: 28 repetitive declarations (Chain, r, L, …, Cl).
def Cl.g («me» : Cl) : ℝ := (Ice.Stat.y ((Ice.Cl.st «me») (0:ℕ)))
def Cl.p («me» : Cl) : ℝ := (Real.sqrt ((1:ℝ) + (Ice.Stat.y ((Ice.Cl.st «me») (1:ℕ)))))
def Cl.klo («me» : Cl) : ℝ := ((1:ℝ) - ((2:ℝ) * (Ice.Cl.rho «me»)))
def Cl.sv («me» : Cl) («h» : ℕ) («i» : ℕ) : Stat := (Ice.Stat.mk (Ice.Stat.m ((Ice.Cl.st «me») «h»)) (Ice.Stat.T ((Ice.Cl.st «me») «h»)) (Ice.Stat.F ((Ice.Cl.st «me») «h»)) ((Ice.Cl.r «me») (((«i» * (20:ℕ)) + («h» * (6:ℕ))) + (30:ℕ))) ((Ice.Cl.r «me») (((«i» * (20:ℕ)) + («h» * (6:ℕ))) + (31:ℕ))) ((Ice.Cl.r «me») (((«i» * (20:ℕ)) + («h» * (6:ℕ))) + (32:ℕ))) ((Ice.Cl.r «me») (((«i» * (20:ℕ)) + («h» * (6:ℕ))) + (33:ℕ))) ((Ice.Cl.r «me») (((«i» * (20:ℕ)) + («h» * (6:ℕ))) + (34:ℕ))) ((Ice.Cl.r «me») (((«i» * (20:ℕ)) + («h» * (6:ℕ))) + (35:ℕ))))
def Cl.e («me» : Cl) : ℝ := ((Ice.Cl.r «me») (40:ℕ))

-- Left out here: 6 repetitive declarations (eOf, L0, L2, …, ok2).
def Cl.l («me» : Cl) : ℝ := (((1:ℝ) / (Ice.Cl.L0 «me»)) - (Ice.un (130:ℕ)))

-- Left out here: 9 repetitive declarations (ok1, lo, Boot, …, ch0).
def Boot.c1 («me» : Boot) : Cl := ((Ice.Boot.cl «me») (1:ℕ))
def Boot.ch1 («me» : Boot) : Chain := (Ice.Chain.mk (3:ℕ) ((Ice.Boot.n «me») (1:ℕ)) ((Ice.Boot.a «me») (1:ℕ)) (fun («i» : ℕ) => ((Ice.Boot.mom «me») («i» + (2:ℕ)) (0:ℕ))) (fun («i» : ℕ) => (((Ice.Cl.lo (Ice.Boot.c1 «me»)) ^ ((Ice.Boot.area «me») «i»)) / (3:ℝ))) (fun («i» : ℕ) => ((Ice.Boot.mom «me») («i» + (2:ℕ)) (2:ℕ))) ((Ice.Boot.rho «me») (1:ℕ)) ((Ice.root ((Ice.Chain.z (Ice.Boot.ch0 «me»)) (1:ℕ)) (4:ℕ)) ^ ((Ice.Boot.a «me») (1:ℕ) (1:ℕ))))
def Boot.ok («me» : Boot) : ℕ := (if ((0:ℝ) ≤ (0:ℝ) ∧ (((Ice.Chain.ok (Ice.Boot.ch0 «me»)) = (1:ℕ)) ∧ (((Ice.Chain.ok (Ice.Boot.ch1 «me»)) = (1:ℕ)) ∧ ((((Ice.Boot.a «me») (1:ℕ) (0:ℕ)) = (4:ℕ)) ∧ (((4:ℕ) ≤ ((Ice.Boot.a «me») (1:ℕ) (1:ℕ))) ∧ ((((Ice.Boot.okv «me») (0:ℕ) (4:ℕ)) = (1:ℕ)) ∧ (∀ «h» : ℕ, «h» < (2:ℕ) → (∀ «i» : ℕ, «i» < ((Ice.Boot.n «me») (1:ℕ)) → (((Ice.Boot.ok2 «me») «i» «h») = (1:ℕ)))))))))) then (1:ℕ) else (0:ℕ))
def Boot.hi («me» : Boot) : ℝ := (Ice.root ((Ice.Chain.z (Ice.Boot.ch1 «me»)) ((Ice.Boot.n «me») (1:ℕ))) (((Ice.Boot.a «me») (1:ℕ) ((Ice.Boot.n «me») (1:ℕ))) * ((Ice.Boot.area «me») ((Ice.Boot.n «me») (1:ℕ)))))
def Boot.lo («me» : Boot) : ℝ := ((Ice.Cl.lo (Ice.Boot.c1 «me»)) / (Ice.root ((3:ℝ) * ((Ice.Boot.mom «me») (2:ℕ) (0:ℕ))) ((Ice.Boot.area «me») (0:ℕ))))
end Ice

end
end

section -- M.Cert


/-! Generated from src/cert.dsl. -/
noncomputable section
namespace Ice
open Classical
set_option synthInstance.maxSize 10000
structure Blk where
  («N» : (ℕ → ℕ → ℕ → ℝ)) («C» : (ℕ → ℕ → ℕ → ℝ))

-- Left out here: 16 repetitive declarations (ee1, eeB, gapB, …, Gap).
def Gap.n («me» : Gap) : Net := (Ice.Mas.n (Ice.Gap.a «me»))

-- Left out here: 12 repetitive declarations (iv, on, B0, …, fr).
structure Sel where
  («ga» : Gap) («h» : ℕ)

-- Left out here: 7 repetitive declarations (X, G0, D, …, Cert).
def Cert.eC («me» : Cert) : ℝ := (((Ice.Mc.eC (Ice.Cert.c «me»)) (0:ℕ)))

-- Left out here: 13 repetitive declarations (okS, hats, key, …, test).
end Ice
namespace Ice
open Finset Matrix Kronecker
variable {ι κ Q S : Type} [Fintype ι] [Fintype κ] [Fintype Q] [Fintype S] [DecidableEq ι] [DecidableEq κ] [DecidableEq Q] [DecidableEq S]

theorem fro_cp {A : κ → Matrix S S ℝ} {a b} (h : Op (∑ p, A p * (A p)ᵀ) a) (k : Op (∑ p, (A p)ᵀ * A p) b) (G) :
    fro (∑ p, A p * G * (A p)ᵀ) ≤ √a * √b * fro G := by
  have n {A : κ → Matrix S S ℝ} {a} (h : Op (∑ p, A p * (A p)ᵀ) a) (Y : Matrix S S ℝ) : (nrm fun p => fro (Y * A p)) ≤ √a * fro Y := by
    have := fro_nonneg Y
    --> this : 0 ≤ fro Y
    refine nrm_le (by positivity) ?_
    --> ⊢ ∑ i, fro (Y * A i) ^ 2 ≤ (√a * fro Y) ^ 2
    grw [mul_pow, Real.sq_sqrt h.1, sq, ← mul_assoc, ← h.right, ← ip_le]
    --> ⊢ ∑ i, fro (Y * A i) ^ 2 ≤ ip (Y * ∑ p, A p * (A p)ᵀ) Y
    simp [fro_ip, ip_trace, Finset.mul_sum, Finset.sum_mul, mul_assoc]
  generalize e : ∑ p, A p * G * (A p)ᵀ = Y
  --> Y : Matrix S S ℝ;  e : ∑ p, A p * G * (A p)ᵀ = Y  ⊢ fro Y ≤ √a * √b * fro G
  have y := fro_nonneg Y; have := fro_nonneg G
  --> y : 0 ≤ fro Y;  this : 0 ≤ fro G
  have : fro Y ^ 2 ≤ √b * fro G * (√a * fro Y) := by
    grw [← fro_transpose G, ← mul_le_mul (n k Gᵀ) (n h Y) (nrm_nonneg _) (by simp; positivity), ← dot_le]
    --> ⊢ fro Y ^ 2 ≤ ∑ i, fro (Gᵀ * (A i)ᵀ) * fro (Y * A i)
    simp only [← transpose_mul, fro_transpose]
    --> ⊢ fro Y ^ 2 ≤ ∑ x, fro (A x * G) * fro (Y * A x)
    grw [← ip_le, fro_ip]; nth_rw 1 [← e]; /-> ⊢ ip (∑ p, A p * G * (A p)ᵀ) Y ≤ ∑ x, ip (A x * G) (Y * A x) -/ simp [ip_trace, Finset.sum_mul, mul_assoc]
  nlinarith only [this, y, show 0 ≤ √a * √b * fro G by positivity]

def dI (o : S) (a : ℕ) := diagonal (ind o a)
theorem blk_eq (o : S) (a b M) : blk (ind o a) (ind o b) M = dI o a * M * dI o b := by ext; /-> ⊢ blk (ind o a) (ind o b) M i✝ j✝ = (dI o a * M * dI o b) i✝ j✝ -/ simp [blk, dI, mul_right_comm]
@[simp] theorem dI_T (o : S) (a) : (dI o a)ᵀ = dI o a := diagonal_transpose _
@[simp] theorem dI_dI (o : S) (a) : dI o a * dI o a = dI o a := by simp [dI, ← sq (ind ..), ind_sq]
@[simp] theorem dI_dI' (o : S) (a) (M : Matrix S ι ℝ) : dI o a * (dI o a * M) = dI o a * M := by simp [← Matrix.mul_assoc]
theorem ind_add (o i : S) : ind o 0 i + ind o 1 i = 1 := by by_cases e : i = o <;> simp [ind, e]
theorem ind_msk {ι} [DecidableEq ι] {o i : ι} {v} (e : v = 0 ↔ i = o) (a : Fin 2) : ind o a i = if msk a v then 1 else 0 :=
  if_congr (by rw [← e, msk]; omega) rfl rfl
theorem blk_zero (s : S) (G) : fro (blk (ind s 0) (ind s 0) G) = |G s s| := by
  simp [fro, nrm, Fintype.sum_prod_type, blk, ind, Real.sqrt_sq_eq_abs]

theorem gram_smul (w : S → ℝ) (u v) (B : S → Matrix ι ι ℝ) : gram u v (fun s => w s • B s) = blk w w (gram u v B) := by
  ext; simp [gram, blk, Finset.mul_sum]; congr! 2; /-> i✝ j✝ : S;  x✝¹ : ι;  a✝¹ : x✝¹ ∈ univ;  x✝ : ι;  a✝ : x✝ ∈ univ  ⊢ u x✝¹ * v x✝ * (w i✝ * B i✝ x✝¹ x✝ * (w j✝ * B j✝ x✝¹ x✝)) = w i✝ * w j✝ * (u x✝¹ * v x✝ * (B i✝ x✝¹ x✝ * B j✝ x✝¹ x✝)) -/ ring

theorem gram_add {u v : ι → ℝ} (h : ∀ i, u i ^ 2 = u i ∧ v i ^ 2 = v i) {A B C : S → Matrix ι ι ℝ} (e : ∀ s, C s = A s + B s) {a b}
    (p : √(fro (gram u v A)) ≤ a) (q : √(fro (gram u v B)) ≤ b) : fro (gram u v C) ≤ (a + b) ^ 2 := by
  have n (A : S → Matrix ι ι ℝ) : √(fro (gram u v A)) = n4 (of fun s (p : ι × ι) => u p.1 * v p.2 * A s p.1 p.2) := by
    rw [n4]; congr; ext; simp [gram, mul_apply, Fintype.sum_prod_type]
    --> i✝ j✝ : S
    --> ⊢ ∑ i, ∑ j, u i * v j * (A i✝ i j * A j✝ i j) = ∑ x, ∑ x_1, u x * v x_1 * A i✝ x x_1 * (u x * v x_1 * A j✝ x x_1)
    congr! 2 with i _ j; /-> i : ι;  a✝¹ : i ∈ univ;  j : ι;  a✝ : j ∈ univ  ⊢ u i * v j * (A i✝ i j * A j✝ i j) = u i * v j * A i✝ i j * (u i * v j * A j✝ i j) -/ rw [mul_mul_mul_comm (u i * v j), ← sq, mul_pow, (h i).1, (h j).2]
  refine (Real.sqrt_le_iff.1 ?_).2
  --> ⊢ √(fro (gram u v C)) ≤ a + b
  grw [← p, ← q, n, n, n, ← n4_add]; simp only [e, Matrix.add_apply, mul_add]; /-> ⊢ n4 (of fun s p => u p.1 * v p.2 * A s p.1 p.2 + u p.1 * v p.2 * B s p.1 p.2) ≤ n4 ((of fun s p => u p.1 * v p.2 * A s p.1 p.2) + of fun s p => u p.1 * v p.2 * B s p.1 p.2) -/ rfl

def Fam (A : S → Matrix ι ι ℝ) (s : S) (o : ι) (N : ℕ → ℕ → ℝ) : Prop :=
  ∀ u a b : Fin 2, √(fro (blk (ind s u) (ind s u) (gram (ind o a) (ind o b) A))) ≤ N u (a * 2 + b)

def Tens (V : Q → ℝ) (K : Matrix Q S ℝ) (s : S) (g : ℕ → ℝ) : Prop :=
  ∀ a b v u : Fin 2, Op (blk (ind s u) (ind s u) (TT V K (dI s a) (dI s b) (dI s v))) (g (((a * 2 + b) * 2 + v) * 2 + u))

def Gapped (B : S → Matrix ι ι ℝ) (o : ι) (r T : ℝ) : Prop := Op (zap (EE B B) (o, o)) r ∧ fro (EE B B) ≤ T

variable {B : S → Matrix ι ι ℝ} {s : S} {o : ι} {N : ℕ → ℕ → ℝ} {V : Q → ℝ} {K : Matrix Q S ℝ} {g : ℕ → ℝ} {H : Hats}

section
variable {α β : Type} [Fintype α] [Fintype β] [DecidableEq α] [DecidableEq β] {n m : ℕ} [Enc α n] [Enc β m]

def onC (f : ι → α) (a : α) (i : ι) : ℝ := if f i = a then 1 else 0
def exc (o i : ι) : Fin 2 := if i = o then 0 else 1
theorem on_exc (o : ι) (a) : onC (exc o) a = ind o a := by ext; /-> ⊢ onC (exc o) a x✝ = ind o (↑a) x✝ -/ fin_cases a <;> simp [onC, exc, ind]
theorem on_map (f : ι → α) (g : κ → β) (p) : onC (Prod.map f g) p = fun i => onC f p.1 i.1 * onC g p.2 i.2 := by
  ext; /-> x✝ : ι × κ  ⊢ onC (Prod.map f g) p x✝ = onC f p.1 x✝.1 * onC g p.2 x✝.2 -/ simp [onC, Prod.ext_iff, ← ite_and, and_comm]

structure Hat (A : S → Matrix ι ι ℝ) (s : S) (f : ι → α) (X : Blk) : Prop where
  sym : SymF A
  N : ∀ (u : Fin 2) a b, √(fro (blk (ind s u) (ind s u) (gram (onC f a) (onC f b) A))) ≤ X.N u (enc a) (enc b)
  C : ∀ (u : Fin 2) a b, Op (stk (cutF A (ind s u) (onC f a) (onC f b))) (X.C u (enc a) (enc b))

variable {f : ι → α} {X : Blk} (h : Hat B s f X)
include h

theorem Hat.R (u : Fin 2) (a b) : Op (stk fun t => (cutF B (ind s u) (onC f a) (onC f b) t)ᵀ) (X.C u (enc b) (enc a)) := by
  convert h.C u b a; ext i; /-> i j✝ : ι  ⊢ (cutF B (ind s ↑u) (onC f a) (onC f b) x✝)ᵀ i j✝ = cutF B (ind s ↑u) (onC f b) (onC f a) x✝ i j✝ -/ simp [cutF, blk, h.sym.at _ i, mul_comm]

theorem Hat.block {A Y} {g : κ → β} (k : Hat A s g Y) (p q) :
    Op (blk (onC (Prod.map f g) p) (onC (Prod.map f g) q) (EE B A)) (eeB X Y m (enc p) (enc q)) := by
  simp only [on_map, EE_blk _ _ s, eeB, enc_dm]
  --> ⊢ Op (∑ u, EE (cutF B (ind s ↑u) (onC f p.1) (onC f q.1)) (cutF A (ind s ↑u) (onC g p.2) (onC g q.2))) (∑ x ∈ range 2, ee1 (X.N x (enc p.1) (enc q.1)) (Y.N x (enc p.2) (enc q.2)) (X.C x (enc q.1) (enc p.1)) (Y.C x (enc p.2) (enc q.2)) (X.C x (enc p.1) (enc q.1)) (Y.C x (enc q.2) (enc p.2)))
  refine .two fun u => min_rec' _ ((Op.of_fro _).mono ((fro_EE ..).trans ?_)) (min_rec' _ (.mix (h.R ..) (k.C ..)) (.mixT (h.C ..) (k.R ..)))
  --> u : Fin 2
  --> ⊢ √(fro (gram 1 1 …)) * √(fro (gram 1 1 …)) ≤ X.N (↑u) (enc p.1) (enc q.1) * Y.N (↑u) (enc p.2) (enc q.2)
  unfold cutF; rw [gram_blk _ _ (by simp [onC]), gram_blk _ _ (by simp [onC])]
  --> ⊢ √(fro (blk (ind s ↑u) (ind s ↑u) (gram (onC f p.1) (onC f q.1) B))) * √(fro (blk (ind s ↑u) (ind s ↑u) (gram (onC g p.2) (onC g q.2) A))) ≤ …
  exact mul_le_mul (h.N ..) (k.N ..) (Real.sqrt_nonneg _) ((Real.sqrt_nonneg _).trans (h.N ..))

theorem Hat.gap {w r T} (z : ∀ i, enc (f i) = 0 ↔ i = o) (k : gapB X n w r T) : Gapped B o r T := by
  refine ⟨.blocks (onC (Prod.map f f)) (by simp [onC]) (fun a b => ?_) (schur.enc k.1 fun _ _ => rfl), ?_⟩
  --> a b : α × α
  --> ⊢ Op (blk (onC (Prod.map f f) a) (onC (Prod.map f f) b) (zap (EE B B) (o, o))) (if enc a = 0 ∧ enc b = 0 then 0 else eeB X X n (enc a) (enc b))
  · have e : blk (onC (Prod.map f f) a) (onC (Prod.map f f) b) (zap (EE B B) (o, o)) =
        if enc a = 0 ∧ enc b = 0 then 0 else blk (onC (Prod.map f f) a) (onC (Prod.map f f) b) (EE B B) := by
      have y (i) : enc (Prod.map f f i) = 0 ↔ i = (o, o) := by simp [enc_prod, (enc_lt (f o)).ne_bot, z, Prod.ext_iff, (Nat.zero_lt_of_lt (enc_lt (f o))).ne']
      ext i j; simp only [Matrix.ite_apply, blk, zap, onC, of_apply, ← y, Matrix.zero_apply]; clear * -; /-> i j : ι × ι  ⊢ (((if Prod.map f f i = a then 1 else 0) * if Prod.map f f j = b then 1 else 0) * if enc (Prod.map f f i) = 0 ∧ enc (Prod.map f f j) = 0 then 0 else EE B B i j) = if enc a = 0 ∧ enc b = 0 then 0 else ((if Prod.map f f i = a then 1 else 0) * if Prod.map f f j = b then 1 else 0) * EE B B i j -/ grind
    rw [e]; split_ifs
    --> h✝ : enc a = 0 ∧ enc b = 0  ⊢ Op 0 0
    exacts [(Op.of_fro _).mono fro_zero.le, h.block h a b]
  --> ⊢ fro (EE B B) ≤ T
  let M (u : Fin 2) (p : α × α) : Matrix (ι × ι) S ℝ := of fun q t => ind s u t * onC f p.1 q.1 * onC f p.2 q.2 * B t q.1 q.2
  have e (u p) : n4 (M u p) ≤ X.N u (enc p.1) (enc p.2) := by
    refine le_of_eq_of_le ?_ (h.N u p.1 p.2)
    --> ⊢ n4 (M u p) = √(fro (blk (ind s ↑u) (ind s ↑u) (gram (onC f p.1) (onC f p.2) B)))
    rw [n4, ← fro_gram]; congr 2; ext
    --> ⊢ ((M u p)ᵀ * M u p) i✝ j✝ = blk (ind s ↑u) (ind s ↑u) (gram (onC f p.1) (onC f p.2) B) i✝ j✝
    simp only [M, blk, gram, mul_apply, transpose_apply, of_apply, Finset.mul_sum, Fintype.sum_prod_type, onC]
    --> ⊢ ∑ x, ∑ x_1, ((ind s (↑u) i✝ * if f x = p.1 then 1 else 0) * if f x_1 = p.2 then 1 else 0) * B i✝ x x_1 * (((ind s (↑u) j✝ * if f x = p.1 then 1 else 0) * if f x_1 = p.2 then 1 else 0) * B j✝ x x_1) = ∑ x, ∑ i, ind s (↑u) i✝ * ind s (↑u) j✝ * (((if f x = p.1 then 1 else 0) * if f i = p.2 then 1 else 0) * (B i✝ x i * B j✝ x i))
    congr! 2; /-> a✝¹ : x✝¹ ∈ univ;  a✝ : x✝ ∈ univ  ⊢ ((ind s (↑u) i✝ * if f x✝¹ = p.1 then 1 else 0) * if f x✝ = p.2 then 1 else 0) * B i✝ x✝¹ x✝ * (((ind s (↑u) j✝ * if f x✝¹ = p.1 then 1 else 0) * if f x✝ = p.2 then 1 else 0) * B j✝ x✝¹ x✝) = ind s (↑u) i✝ * ind s (↑u) j✝ * (((if f x✝¹ = p.1 then 1 else 0) * if f x✝ = p.2 then 1 else 0) * (B i✝ x✝¹ x✝ * B j✝ x✝¹ x✝)) -/ split_ifs <;> ring
  have d (u v : Fin 2) : blk (ind s u) (ind s v) (gram 1 1 B) = ∑ p, (M u p)ᵀ * M v p := by
    ext; simp only [Matrix.sum_apply, mul_apply]; rw [sum_comm]
    --> ⊢ blk (ind s ↑u) (ind s ↑v) (gram 1 1 B) i✝ j✝ = ∑ y, ∑ x, (M u x)ᵀ i✝ y * M v x y j✝
    simp [M, blk, gram, Finset.mul_sum, Fintype.sum_prod_type, onC]; congr! 2; /-> a✝¹ : x✝¹ ∈ univ;  a✝ : x✝ ∈ univ  ⊢ ind s (↑u) i✝ * ind s (↑v) j✝ * (B i✝ x✝¹ x✝ * B j✝ x✝¹ x✝) = ind s (↑u) i✝ * B i✝ x✝¹ x✝ * (ind s (↑v) j✝ * B j✝ x✝¹ x✝) -/ ring
  have c (G : Matrix S S ℝ) : fro G ^ 2 = ∑ u : Fin 2, ∑ v : Fin 2, fro (blk (ind s u) (ind s v) G) ^ 2 := by
    simp only [fro_sq, Fin.sum_univ_two, ← sum_add_distrib]; congr! 2 with i _ j
    --> i : S;  a✝¹ : i ∈ univ;  j : S;  a✝ : j ∈ univ
    --> ⊢ G i j ^ 2 = blk (ind s ↑0) (ind s ↑0) G i j ^ 2 + blk (ind s ↑0) (ind s ↑1) G i j ^ 2 + (blk (ind s ↑1) (ind s ↑0) G i j ^ 2 + blk (ind s ↑1) (ind s ↑1) G i j ^ 2)
    by_cases a : i = s <;> by_cases b : j = s <;> simp [blk, ind, a, b]
  refine (fro_EE_self B).trans (le_trans (Real.le_sqrt_of_sq_le ?_) k.2)
  --> ⊢ fro (gram 1 1 B) ^ 2 ≤ ∑ u ∈ range 2, ∑ v ∈ range 2, (∑ p ∈ range (n * n), X.N u (p / n) (p % n) * X.N v (p / n) (p % n)) ^ 2
  rw [c]; simp only [enc_sum (α × α), sum_range (n := 2), enc_dm, d]
  --> ⊢ ∑ x, ∑ x_1, fro (∑ p, (M x p)ᵀ * M x_1 p) ^ 2 ≤ ∑ i, ∑ i_1, (∑ x, X.N (↑i) (enc x.1) (enc x.2) * X.N (↑i_1) (enc x.1) (enc x.2)) ^ 2
  refine sum_le_sum fun u _ => sum_le_sum fun v _ => pow_le_pow_left₀ (fro_nonneg _) ((fro_sum ..).trans (sum_le_sum fun p _ => ?_)) 2
  --> u : Fin 2;  x✝² : u ∈ univ;  v : Fin 2;  x✝¹ : v ∈ univ;  p : α × α;  x✝ : p ∈ univ
  --> ⊢ fro ((M u p)ᵀ * M v p) ≤ X.N (↑u) (enc p.1) (enc p.2) * X.N (↑v) (enc p.1) (enc p.2)
  exact (fro_le_n4 ..).trans (mul_le_mul (e ..) (e ..) (n4_nonneg _) ((n4_nonneg _).trans (e ..)))
end

theorem Tens.same {K' : Matrix Q κ ℝ} {z} (h : Tens V K' z g) (e : K * Kᵀ = K' * K'ᵀ) (k : ∀ p, K p s = K' p z) : Tens V K s g := fun a b v u => by
  --> ⊢ Op (blk (ind s ↑u) (ind s ↑u) (TT V K (dI s ↑a) (dI s ↑b) (dI s ↑v))) (g (((↑a * 2 + ↑b) * 2 + ↑v) * 2 + ↑u))
  have E (a : ℕ) : K * dI s a * Kᵀ = K' * dI z a * K'ᵀ := by
    have : K * dI s 0 * Kᵀ = K' * dI z 0 * K'ᵀ := by ext; rw [mul_apply, mul_apply]; /-> i✝ j✝ : Q  ⊢ ∑ j, (K * dI s 0) i✝ j * Kᵀ j j✝ = ∑ j, (K' * dI z 0) i✝ j * K'ᵀ j j✝ -/ simp [dI, ind, k]
    rcases a with _ | a; /-> a : Fin 2  ⊢ K * dI s 0 * Kᵀ = K' * dI z 0 * K'ᵀ -/ exact this
    --> ⊢ K * dI s (a + 1) * Kᵀ = K' * dI z (a + 1) * K'ᵀ
    have d {S} [DecidableEq S] (s : S) : dI s (a + 1) = 1 - dI s 0 := by simp [eq_sub_iff_add_eq', dI, show ind s (a + 1) = ind s 1 by ext; simp [ind], ind]; ext i; /-> i : S  ⊢ ((if i = s then 1 else 0) + if i = s then 0 else 1) = 1 i -/ by_cases i = s <;> simp [*]
    simp [d, Matrix.mul_sub, Matrix.sub_mul, e, this]
  have n (x) : nrm ((dI s u * Kᵀ) *ᵥ x) = nrm ((dI z u * K'ᵀ) *ᵥ x) := by
    rw [← sq_eq_sq₀ (nrm_nonneg _) (nrm_nonneg _)]
    --> ⊢ nrm ((dI s ↑u * Kᵀ) *ᵥ x) ^ 2 = nrm ((dI z ↑u * K'ᵀ) *ᵥ x) ^ 2
    simp only [Matrix.mul_assoc] at E
    --> E : ∀ (a : ℕ), K * (dI s a * Kᵀ) = K' * (dI z a * K'ᵀ)
    simp [nrm_dot, dotProduct_mulVec, vecMul_mulVec, Matrix.mul_assoc, E]
  have L {ι} [Fintype ι] {A : Matrix Q ι ℝ} {r} (h : Op (dI z u * K'ᵀ * A) r) : Op (dI s u * Kᵀ * A)ᵀ r :=
    .T ⟨h.1, fun y => by rw [← mulVec_mulVec, n, mulVec_mulVec]; /-> ι : Type;  A : Matrix Q ι ℝ;  r : ℝ;  h : Op (dI z ↑u * K'ᵀ * A) r;  y : ι → ℝ  ⊢ nrm ((dI z ↑u * K'ᵀ * A) *ᵥ y) ≤ r * nrm y -/ exact h.le y⟩
  specialize h a b v u
  --> h : Op (blk (ind z ↑u) (ind z ↑u) (TT V K' (dI z ↑a) (dI z ↑b) (dI z ↑v))) (g (((↑a * 2 + ↑b) * 2 + ↑v) * 2 + ↑u))
  simp only [blk_eq, TT, E] at h ⊢
  --> h : Op (dI z ↑u * ((K'ᵀ * of fun p q => V p * V q * (K' * dI z ↑a * K'ᵀ) p q * (K' * dI z ↑b * K'ᵀ) p q * (K' * dI z ↑v * K'ᵀ) p q) * K') * dI z ↑u) …
  --> ⊢ Op (dI s ↑u * ((Kᵀ * of fun p q => V p * V q * (K' * dI z ↑a * K'ᵀ) p q * (K' * dI z ↑b * K'ᵀ) p q * (K' * dI z ↑v * K'ᵀ) p q) * K) * dI s ↑u) …
  generalize of _ = M at h ⊢
  --> M : Matrix Q Q ℝ;  h : Op (dI z ↑u * (K'ᵀ * M * K') * dI z ↑u) (g (((↑a * 2 + ↑b) * 2 + ↑v) * 2 + ↑u))
  --> ⊢ Op (dI s ↑u * (Kᵀ * M * K) * dI s ↑u) (g (((↑a * 2 + ↑b) * 2 + ↑v) * 2 + ↑u))
  simpa [Matrix.mul_assoc] using L (A := Mᵀ * K * dI s u) (by simpa [Matrix.mul_assoc] using L (A := M * K' * dI z u) (by simpa [Matrix.mul_assoc] using h))

theorem Tens.smul {k t : ℝ} (h : Tens V K s fun i => g i * k ^ 2) (t0 : 0 ≤ t) (t1 : t ≤ k⁻¹ ∧ 0 < k) : Tens (t • V) K s g := fun a b v u => by
  --> ⊢ Op (blk (ind s ↑u) (ind s ↑u) (TT (t • V) K (dI s ↑a) (dI s ↑b) (dI s ↑v))) (g (((↑a * 2 + ↑b) * 2 + ↑v) * 2 + ↑u))
  have := t1.2
  --> this : 0 < k
  convert (Op.diag (d := fun _ => t ^ 2) (sq_nonneg k⁻¹) fun _ => by grw [abs_sq, t1.1]).mul (h a b v u) using 1
  --> ⊢ blk (ind s ↑u) (ind s ↑u) … = (diagonal fun x => t ^ 2) * blk (ind s ↑u) (ind s ↑u) (TT V K (dI s ↑a) (dI s ↑b) (dI s ↑v))
  · rw [← smul_eq_diagonal_mul, blk_eq, blk_eq, TT, TT, ← Matrix.smul_mul, ← Matrix.mul_smul, ← Matrix.smul_mul, ← Matrix.mul_smul]
    --> ⊢ dI s ↑u * ((Kᵀ * of fun p q => (t • V) p * (t • V) q * (K * dI s ↑a * Kᵀ) p q * (K * dI s ↑b * Kᵀ) p q * (K * dI s ↑v * Kᵀ) p q) * K) * dI s ↑u = dI s ↑u * ((Kᵀ * t ^ 2 • of fun p q => V p * V q * (K * dI s ↑a * Kᵀ) p q * (K * dI s ↑b * Kᵀ) p q * (K * dI s ↑v * Kᵀ) p q) * K) * dI s ↑u
    congr 4; ext; simp; /-> i✝ j✝ : Q  ⊢ t * V i✝ * (t * V j✝) * (K * dI s ↑a * Kᵀ) i✝ j✝ * (K * dI s ↑b * Kᵀ) i✝ j✝ * (K * dI s ↑v * Kᵀ) i✝ j✝ = t ^ 2 * (V i✝ * V j✝ * (K * dI s ↑a * Kᵀ) i✝ j✝ * (K * dI s ↑b * Kᵀ) i✝ j✝ * (K * dI s ↑v * Kᵀ) i✝ j✝) -/ ring
  --> ⊢ g (((↑a * 2 + ↑b) * 2 + ↑v) * 2 + ↑u) = k⁻¹ ^ 2 * (fun i => g i * k ^ 2) (((↑a * 2 + ↑b) * 2 + ↑v) * 2 + ↑u)
  · field_simp

def slc (V : Q → ℝ) (K : Matrix Q S ℝ) (s : S) (a b u v : ℕ) (p : S × S) := (ind s a p.1 * ind s b p.2) • (dI s u * tm (fun q => V q * K q p.1 * K q p.2) K * dI s v)

theorem TT_slc (a b u v G) : blk (ind s u) (ind s u) (TT V K (dI s a) (dI s b) (dI s v * G * dI s v)) = ∑ p, slc V K s a b u v p * G * (slc V K s a b u v p)ᵀ := by
  let D (p : S × S) := diagonal fun q => V q * K q p.1 * K q p.2
  have e (G : Matrix Q Q ℝ) : of (fun p q => V p * V q * (K * dI s a * Kᵀ) p q * (K * dI s b * Kᵀ) p q * G p q) = ∑ p, (ind s a p.1 * ind s b p.2) ^ 2 • (D p * G * D p) := by
    ext; simp only [of_apply, dI, ← gram_rank, mul_pow, ind_sq]
    --> i✝ j✝ : Q
    --> ⊢ gram (ind s a) (ind s b) (fun q => V q • vecMulVec (K q) (K q)) i✝ j✝ * G i✝ j✝ = (∑ x, (ind s a x.1 * ind s b x.2) • (D x * G * D x)) i✝ j✝
    simp [gram, Matrix.sum_apply, Fintype.sum_prod_type, D, Finset.sum_mul, vecMulVec_apply, -diagonal_mul_diagonal]; congr! 2; /-> a✝¹ : x✝¹ ∈ univ;  a✝ : x✝ ∈ univ  ⊢ ind s a x✝¹ * ind s b x✝ * (V i✝ * (K i✝ x✝¹ * K i✝ x✝) * (V j✝ * (K j✝ x✝¹ * K j✝ x✝))) * G i✝ j✝ = ind s a x✝¹ * ind s b x✝ * (V i✝ * K i✝ x✝¹ * K i✝ x✝ * G i✝ j✝ * (V j✝ * K j✝ x✝¹ * K j✝ x✝)) -/ ring
  rw [TT, e]
  --> ⊢ blk (ind s u) (ind s u) ((Kᵀ * ∑ p, (ind s a p.1 * ind s b p.2) ^ 2 • (D p * (K * (dI s v * G * dI s v) * Kᵀ) * D p)) * K) = …
  simp only [blk_eq, slc, tm, D, Matrix.mul_sum, Matrix.sum_mul, transpose_smul, transpose_mul, dI_T, diagonal_transpose, transpose_transpose,
    Matrix.smul_mul, Matrix.mul_smul, smul_smul, Matrix.mul_assoc, sq]

namespace Tens
variable (h : Tens V K s H.g)
include h

theorem op (a b v u : Fin 2) : Op (∑ p, slc V K s a b u v p * (slc V K s a b u v p)ᵀ) (H.g (((a * 2 + b) * 2 + v) * 2 + u)) := by
  convert h a b v u; /-> ⊢ ∑ p, … = blk (ind s ↑u) (ind s ↑u) (TT V K (dI s ↑a) (dI s ↑b) (dI s ↑v)) -/ simpa using (TT_slc (V := V) (K := K) (s := s) a b u v 1).symm

theorem ka (a b v u : Fin 2) {G r} (e : √(fro (blk (ind s v) (ind s v) G)) ≤ r) :
    √(fro (blk (ind s u) (ind s u) (TT V K (dI s a) (dI s b) (blk (ind s v) (ind s v) G)))) ≤ H.ka (a * 2 + b) v u * r := by
  have t (u v p) : (slc V K s a b u v p)ᵀ = slc V K s a b v u p := by simp [slc, tm_T, mul_assoc]
  grw [Hats.ka, ← e, ← Real.sqrt_mul (by positivity), ← fro_cp (h.op a b v u) (by simpa only [t] using h.op a b u v), ← TT_slc]
  --> ⊢ … ≤ √(fro (blk (ind s ↑u) (ind s ↑u) (TT V K (dI s ↑a) (dI s ↑b) (dI s ↑v * blk (ind s ↑v) (ind s ↑v) G * dI s ↑v))))
  simp [blk_eq, mul_assoc]

theorem col (a b v u : Fin 2) : Op (stk fun p : S × S => ind s a p.1 • cutF (rim V K p.1) (ind s b) (ind s v) (ind s u) p.2) (H.O (((a * 2 + b) * 2 + v) * 2 + u)) := by
  have o := h.op a b v u
  --> o : Op (∑ p, slc V K s (↑a) (↑b) (↑u) (↑v) p * (slc V K s (↑a) (↑b) (↑u) (↑v) p)ᵀ) (H.g (((↑a * 2 + ↑b) * 2 + ↑v) * 2 + ↑u))
  have e (p : S × S) : ind s a p.1 • cutF (rim V K p.1) (ind s b) (ind s v) (ind s u) p.2 = (slc V K s a b u v p)ᵀ := by
    ext; simp [cutF, blk, slc, dI, rim, Bq, tm_apply, Matrix.sum_apply, vecMulVec_apply, Finset.mul_sum, Finset.sum_mul]; congr! 1; /-> x✝ : Q;  a✝ : x✝ ∈ univ  ⊢ ind s (↑a) p.1 * (ind s (↑b) p.2 * (ind s (↑v) i✝ * ind s (↑u) j✝ * (K x✝ p.2 * (V x✝ * K x✝ p.1 * (K x✝ i✝ * K x✝ j✝))))) = ind s (↑a) p.1 * ind s (↑b) p.2 * (ind s (↑u) j✝ * (K x✝ j✝ * (V x✝ * K x✝ p.1 * K x✝ p.2) * K x✝ i✝) * ind s (↑v) i✝) -/ ring
  exact .of_gram (Real.sqrt_nonneg _) (by simpa only [e, stk_gram, Hats.O, Real.sq_sqrt o.1, transpose_transpose])

theorem op0 (a b : Fin 2) : Op (blk (ind s a) (ind s b) (rim V K s s)) (H.O (a * 2 + b)) :=
  ((h.col 0 0 a b).mono (by simp)).same (by simp [stk_gram, cutF, ind.eq_1 s 0, Fintype.sum_prod_type])

theorem fam : Fam (rim V K s) s s H.N := fun u a b => by
  --> ⊢ √(fro (blk (ind s ↑u) (ind s ↑u) (gram (ind s ↑a) (ind s ↑b) (rim V K s)))) ≤ H.N (↑u) (↑a * 2 + ↑b)
  simpa [gram_rim, blk_eq, ← dI.eq_1, Hats.N] using h.ka a b 0 u (G := 1) (r := 1) (by simp [blk_zero])

theorem rim : Hat (rim V K s) s (exc s) H.bT := by
  refine ⟨.Bq _ fun _ => by simp, ?_, fun u a b => ?_⟩ <;> simp only [on_exc]
  --> ⊢ ∀ (u a b : Fin 2), √(fro (blk (ind s ↑u) (ind s ↑u) (gram (ind s ↑a) (ind s ↑b) (Ice.rim V K s)))) ≤ H.bT.N (↑u) (enc a) (enc b)
  exacts [h.fam, ((h.col 0 u a b).mono (by simp [Hats.bT, enc_fin])).same (by simp [stk_gram, ind.eq_1 s 0, Fintype.sum_prod_type])]

theorem grow (k : Hat B s (exc o) H.bB) : Hat (grow V K B) s (Prod.map (exc s) (exc o)) ⟨H.nG, H.cG⟩ := by
  refine ⟨k.sym.grow V K, fun u p q => ?_, fun u p q => ?_⟩ <;> dsimp only [Hats.nG, Hats.cG]
  swap
  --> u : Fin 2;  p q : Fin 2 × Fin 2
  --> ⊢ Op (stk (cutF (Ice.grow V K B) (ind s ↑u) (onC (Prod.map (exc s) (exc o)) p) (onC (Prod.map (exc s) (exc o)) q))) (if ↑u = 0 then eeB H.bT H.bB 2 (enc p) (enc q) else ∑ v ∈ range 2, H.O (((↑u * 2 + v) * 2 + enc p / 2) * 2 + enc q / 2) * H.cB v (enc q % 2 * 2 + enc p % 2))
  · split_ifs with e
    --> e : ↑u = 0  ⊢ Op … (eeB H.bT H.bB 2 (enc p) (enc q))
    · rw [e]; /-> ⊢ Op (stk (cutF (Ice.grow V K B) (ind s 0) (onC (Prod.map (exc s) (exc o)) p) (onC (Prod.map (exc s) (exc o)) q))) (eeB H.bT H.bB 2 (enc p) (enc q)) -/ exact .cutF (by rw [grow_rim]; /-> ⊢ Op (blk (onC (Prod.map (exc s) (exc o)) p) (onC (Prod.map (exc s) (exc o)) q) (EE (Ice.rim V K s) B)) (eeB H.bT H.bB 2 (enc p) (enc q)) -/ exact h.rim.block k p q)
    --> e : ¬↑u = 0  ⊢ Op … (∑ v ∈ range 2, …)
    simp only [enc_dm, enc_fin]
    --> ⊢ Op … (∑ x ∈ range 2, H.O (((↑u * 2 + x) * 2 + ↑p.1) * 2 + ↑q.1) * H.cB x (↑q.2 * 2 + ↑p.2))
    convert (Op.two (r := fun v => H.O (((u * 2 + v) * 2 + p.1) * 2 + q.1) * H.cB v (q.2 * 2 + p.2)) fun v =>
      .mixT (A := fun t => stk fun x => ind s u x • cutF (Ice.rim V K x) (ind s v) (ind s p.1) (ind s q.1) t)
      ((h.col u v p.1 q.1).same (by simp only [stk_gram, Fintype.sum_prod_type_right])) (k.R v p.2 q.2)).re (Equiv.prodAssoc ..).symm
    --> ⊢ stk … = of fun i => (∑ u_1, ∑ t, kroneckerMap (fun x1 x2 => x1 * x2) (stk fun x => ind s (↑u) x • cutF (Ice.rim V K x) (ind s ↑u_1) (ind s ↑p.1) (ind s ↑q.1) t) (cutF B (ind s ↑u_1) (onC (exc o) p.2) (onC (exc o) q.2) t)) ((Equiv.prodAssoc S S ι).symm i)
    ext; simp only [stk, grow_rim, on_map, on_exc, EE, cutF, blk, of_apply, Matrix.sum_apply, Matrix.smul_apply, smul_eq_mul, Finset.mul_sum]; rw [sum_comm]
    --> i✝ : S × S × ι;  j✝ : S × ι  ⊢ (long)
    congr! 1 with t; /-> t : S;  a✝ : t ∈ univ  ⊢ (long) -/ by_cases e : t = s <;> simp [ind.eq_1 s 0, ind.eq_1 s 1, e] <;> ring
  --> u : Fin 2;  p q : Fin 2 × Fin 2
  --> ⊢ √(fro (blk (ind s ↑u) (ind s ↑u) (gram (onC (Prod.map (exc s) (exc o)) p) (onC (Prod.map (exc s) (exc o)) q) (Ice.grow V K B)))) ≤ ∑ v ∈ range 2, H.ka (enc p / 2 * 2 + enc q / 2) v ↑u * H.nB v (enc p % 2 * 2 + enc q % 2)
  simp only [enc_dm, enc_fin, on_map, on_exc, sum_range, Fin.sum_univ_two, ← gram_smul]
  --> ⊢ √(fro (gram (fun i => ind s (↑p.1) i.1 * ind o (↑p.2) i.2) (fun i => ind s (↑q.1) i.1 * ind o (↑q.2) i.2) fun s_1 => ind s (↑u) s_1 • Ice.grow V K B s_1)) ≤ H.ka (↑p.1 * 2 + ↑q.1) ↑0 ↑u * H.nB (↑0) (↑p.2 * 2 + ↑q.2) + H.ka (↑p.1 * 2 + ↑q.1) ↑1 ↑u * H.nB (↑1) (↑p.2 * 2 + ↑q.2)
  have G (v : Fin 2) := h.ka p.1 q.1 v u (k.N v p.2 q.2)
  --> G : ∀ (v : Fin 2), √(fro (blk (ind s ↑u) (ind s ↑u) (TT V K (dI s ↑p.1) (dI s ↑q.1) (blk (ind s ↑v) (ind s ↑v) (gram (onC (exc o) p.2) (onC (exc o) q.2) B))))) ≤ H.ka (↑p.1 * 2 + ↑q.1) ↑v ↑u * H.bB.N (↑v) (enc p.2) (enc q.2)
  simp only [on_exc, dI, ← gram_smul, ← gram_grow] at G
  --> G : ∀ (v : Fin 2), √(fro (gram (fun i => ind s (↑p.1) i.1 * ind o (↑p.2) i.2) (fun i => ind s (↑q.1) i.1 * ind o (↑q.2) i.2) fun s_1 => ind s (↑u) s_1 • Ice.grow V K (fun s_2 => ind s (↑v) s_2 • B s_2) s_1)) ≤ …
  refine Real.sqrt_le_iff.2 ⟨add_nonneg ((Real.sqrt_nonneg _).trans (G 0)) ((Real.sqrt_nonneg _).trans (G 1)), gram_add (by simp [mul_pow, ind_sq]) (fun t => ?_) (G 0) (G 1)⟩
  --> t : S
  --> ⊢ ind s (↑u) t • Ice.grow V K B t = ind s (↑u) t • Ice.grow V K (fun s_1 => ind s (↑0) s_1 • B s_1) t + ind s (↑u) t • Ice.grow V K (fun s_1 => ind s (↑1) s_1 • B s_1) t
  simp [grow_rim, EE, ← smul_add, ← sum_add_distrib, ← kronecker_add, ← add_smul, ind_add]
end Tens

theorem Hats.four_le (h : Fam B s o (H.N)) (k : ∀ a b : Fin 2, Op (blk (ind o a) (ind o b) (B s)) (H.O (a * 2 + b))) : (EE B B ^ 4).trace ≤ H.four := by
  let W (a : Fin 2 × Fin 2) (i : ι × ι) := ind o a.1 i.1 * ind o a.2 i.2
  have w (i) : ∑ a, W a i ^ 2 = 1 := by simp [W, Fintype.sum_prod_type, mul_pow, ind_sq, ← mul_add, ind_add]
  let F (u a b : Fin 2) (t) := ind s u t • blk (ind o a) (ind o b) (B t)
  have e (a b) : blk (W a) (W b) (EE B B) = ∑ u, EE (F u a.1 b.1) (F u a.2 b.2) := EE_blk ..
  have f (u a b c d) : fro (EE (F u a b) (F u c d)) ≤ H.N u (a * 2 + b) * H.N u (c * 2 + d) := by
    grw [fro_EE, gram_blk _ _ (by simp [ind_sq]), gram_blk _ _ (by simp [ind_sq])]; /-> ⊢ √(fro (blk (ind s ↑u) (ind s ↑u) (gram (ind o ↑a) (ind o ↑b) B))) * √(fro (blk (ind s ↑u) (ind s ↑u) (gram (ind o ↑c) (ind o ↑d) B))) ≤ … -/ exact mul_le_mul (h u a b) (h u c d) (Real.sqrt_nonneg _) ((Real.sqrt_nonneg _).trans (h u a b))
  have O (a b) : Op (blk (W a) (W b) (EE B B)) (H.E (a.1 * 2 + b.1) (a.2 * 2 + b.2)) := by
    rw [e, Fin.sum_univ_two, EE, Fintype.sum_eq_single s (by simp +contextual [F, ind.eq_1 s])]
    --> ⊢ Op (kroneckerMap (fun x1 x2 => x1 * x2) (F 0 a.1 b.1 s) (F 0 a.2 b.2 s) + EE (F 1 a.1 b.1) (F 1 a.2 b.2)) …
    exact .add (by simpa [F, ind.eq_1 s] using (k _ _).kron (k _ _)) ((Op.of_fro _).mono (f 1 ..))
  generalize EE B B = E at *
  --> E : Matrix (ι × ι) (ι × ι) ℝ
  --> e : ∀ (a b : Fin 2 × Fin 2), blk (W a) (W b) E = ∑ u, EE (F u a.1 b.1) (F u a.2 b.2)
  --> O : ∀ (a b : Fin 2 × Fin 2), Op (blk (W a) (W b) E) (H.E (↑a.1 * 2 + ↑b.1) (↑a.2 * 2 + ↑b.2))
  --> ⊢ (E ^ 4).trace ≤ H.four
  trans fro (E * E) * fro (E * E)ᵀ
  --> ⊢ (E ^ 4).trace ≤ fro (E * E) * fro (E * E)ᵀ
  · grw [← ip_le]; /-> ⊢ (E ^ 4).trace ≤ ip (E * E) (E * E)ᵀ -/ simp [ip_trace, pow_succ, mul_assoc]
  --> ⊢ fro (E * E) * fro (E * E)ᵀ ≤ H.four
  trans ∑ p, ∑ q, fro (blk (W p) (W q) (E * E)) ^ 2
  --> ⊢ fro (E * E) * fro (E * E)ᵀ ≤ ∑ p, ∑ q, fro (blk (W p) (W q) (E * E)) ^ 2
  · rw [fro_transpose, ← sq]
    --> ⊢ fro (E * E) ^ 2 ≤ ∑ p, ∑ q, fro (blk (W p) (W q) (E * E)) ^ 2
    simp only [fro_sq, sum_comm (γ := Fin 2 × Fin 2) (α := ι × ι), blk, of_apply, mul_pow, ← Finset.sum_mul, ← Finset.mul_sum, w, one_mul, le_rfl]
  --> ⊢ ∑ p, ∑ q, fro (blk (W p) (W q) (E * E)) ^ 2 ≤ H.four
  simp only [Hats.four, show range 4 = range (2 * 2) from rfl, enc_sum (Fin 2 × Fin 2), enc_dm, enc_fin, sum_range (n := 2)]
  --> ⊢ … ≤ ∑ x, ∑ x_1, (∑ x_2, H.E (↑x.1 * 2 + ↑x_2.1) (↑x.2 * 2 + ↑x_2.2) * ∑ x, H.N (↑x) (↑x_2.1 * 2 + ↑x_1.1) * H.N (↑x) (↑x_2.2 * 2 + ↑x_1.2)) ^ 2
  gcongr with p _ q; /-> p : Fin 2 × Fin 2;  a✝¹ : p ∈ univ;  q : Fin 2 × Fin 2;  a✝ : q ∈ univ  ⊢ 0 ≤ fro (blk (W p) (W q) (E * E)) -/ apply fro_nonneg
  --> p : Fin 2 × Fin 2;  a✝¹ : p ∈ univ;  q : Fin 2 × Fin 2;  a✝ : q ∈ univ
  --> ⊢ fro (blk (W p) (W q) (E * E)) ≤ ∑ x, H.E (↑p.1 * 2 + ↑x.1) (↑p.2 * 2 + ↑x.2) * ∑ x_1, H.N (↑x_1) (↑x.1 * 2 + ↑q.1) * H.N (↑x_1) (↑x.2 * 2 + ↑q.2)
  trans fro (∑ k, blk (W p) (W k) E * blk (W k) (W q) E)
  --> ⊢ fro (blk (W p) (W q) (E * E)) ≤ fro (∑ k, blk (W p) (W k) E * blk (W k) (W q) E)
  · apply le_of_eq; congr; ext; simp only [blk, of_apply, Matrix.sum_apply, mul_apply, Finset.mul_sum]
    --> i✝ j✝ : ι × ι
    --> ⊢ ∑ i, W p i✝ * W q j✝ * (E i✝ i * E i j✝) = ∑ c, ∑ j, W p i✝ * W c j * E i✝ j * (W c j * W q j✝ * E j j✝)
    rw [sum_comm]; congr! 1 with i; rw [← one_mul (_ * _), ← w i, Finset.sum_mul]; congr! 1; /-> i : ι × ι;  a✝¹ : i ∈ univ;  a✝ : x✝ ∈ univ  ⊢ W x✝ i ^ 2 * (W p i✝ * W q j✝ * (E i✝ i * E i j✝)) = W p i✝ * W x✝ i * E i✝ i * (W x✝ i * W q j✝ * E i j✝) -/ ring
  --> ⊢ fro (∑ k, blk (W p) (W k) E * blk (W k) (W q) E) ≤ …
  refine (fro_sum ..).trans (sum_le_sum fun k _ => ((O p k).left _).trans (mul_le_mul_of_nonneg_left ?_ (O p k).1))
  --> k : Fin 2 × Fin 2;  x✝ : k ∈ univ
  --> ⊢ fro (blk (W k) (W q) E) ≤ ∑ x, H.N (↑x) (↑k.1 * 2 + ↑q.1) * H.N (↑x) (↑k.2 * 2 + ↑q.2)
  grw [e, fro_sum, f]

theorem Hats.sound (ok : H.ok = 1) (k : Hat B s (exc o) H.bB) :
    Gapped B o (H.r 0) (H.T 0) ∧ (Tens V K s H.g → Gapped (grow V K B) (s, o) (H.r 2) (H.T 2)) :=
  ⟨k.gap (by simp [enc_fin, exc]) (flagA ok 0 two_pos), fun h => (h.grow k).gap (fun _ => by rw [enc_prod]; simp [enc_fin, exc, Prod.ext_iff]) (flagA ok 1 one_lt_two)⟩

end Ice

end
end

section -- T.Cubic

/-! The dual spin model on three-dimensional tori, with twisted or pinned seams. -/
noncomputable section
namespace Ice
open Finset Matrix Kronecker

def nv : Matrix (Fin 3) (Fin 2) ℝ := !![1, 0; -1 / 2, -√3 / 2; -1 / 2, √3 / 2]
def Jn : Matrix (Fin 3) (Fin 3) ℝ := of fun p q => if p = q then 1 else -1 / 2
def Un (t : Fin 3) : Matrix (Fin 2) (Fin 2) ℝ := !![nv t 0, nv t 1; -nv t 1, nv t 0]
def tw (t : Fin 3) : Matrix (Fin 3) (Fin 3) ℝ := of fun p q => Jn (p + t) q
def pinw (q : Fin 3) : ℝ := if q = 0 then 3 else 0
def pin : Matrix (Fin 3) (Fin 3) ℝ := Jn * diagonal pinw

theorem sqrt3 : √3 * √3 = (3 : ℝ) := by simp

theorem nv_nv : nv * nvᵀ = Jn := by
  ext p q; /-> p q : Fin 3  ⊢ (nv * nvᵀ) p q = Jn p q -/ fin_cases p <;> fin_cases q <;> simp [mul_apply, nv, Jn, -cons_mul] <;> linarith [sqrt3]
theorem nv_Un (t p s) : (nv * Un t) p s = nv (p + t) s := by
  fin_cases p <;> fin_cases t <;> fin_cases s <;> simp [nv, Un] <;> linarith [sqrt3]
theorem Un_mul (s t) : Un s * Un t = Un (s + t) := by
  rw [Un.eq_1 (s + t), ← nv_Un, ← nv_Un]
  --> ⊢ Un s * Un t = !![(nv * Un t) s 0, (nv * Un t) s 1; -(nv * Un t) s 1, (nv * Un t) s 0]
  ext p q; /-> p q : Fin 2  ⊢ (Un s * Un t) p q = !![(nv * Un t) s 0, (nv * Un t) s 1; -(nv * Un t) s 1, (nv * Un t) s 0] p q -/ fin_cases p <;> fin_cases q <;> simp [mul_apply, Un, add_comm]
theorem Un_T (t) : (Un t)ᵀ = Un (-t) := by
  ext p q; /-> p q : Fin 2  ⊢ (Un t)ᵀ p q = Un (-t) p q -/ fin_cases p <;> fin_cases q <;> fin_cases t <;> simp [nv, Un, neg_div, Fin.neg_def]
theorem Un_zero : Un 0 = 1 := by simp [Un, nv, one_fin_two]
theorem tw_eq (t) : tw t = nv * (Un t * nvᵀ) := by
  ext p q; rw [← Matrix.mul_assoc, mul_apply, tw, ← nv_nv]; simp only [nv_Un]; /-> p q : Fin 3  ⊢ of (fun p q => (nv * nvᵀ) (p + t) q) p q = ∑ x, nv (p + t) x * nvᵀ x q -/ rfl
theorem tw_zero : tw 0 = Jn := by ext; /-> i✝ j✝ : Fin 3  ⊢ tw 0 i✝ j✝ = Jn i✝ j✝ -/ simp [tw]

variable (a b c : ℕ) (Γ Δ Θ : Matrix (Fin 3) (Fin 3) ℝ)

def Z3 : ℝ := ∑ σ : Fin c → Fin b → Fin a → Fin 3, ∏ z, ∏ y, ∏ x,
  seam Jn Γ x (σ z y x) (σ z y (rot x)) * seam Jn Δ y (σ z y x) (σ z (rot y) x) * seam Jn Θ z (σ z y x) (σ (rot z) y x)

theorem Z3_swap1 : Z3 a b c Γ Δ Θ = Z3 b a c Δ Γ Θ := by
  refine Fintype.sum_equiv (.piCongrRight fun _ => .piComm _) _ _ fun σ => prod_congr rfl fun z _ => ?_
  --> σ : Fin c → Fin b → Fin a → Fin 3;  z : Fin c;  x✝ : z ∈ univ  ⊢ (long)
  rw [prod_comm]; congr! 3; /-> x✝¹ : Fin a;  a✝¹ : x✝¹ ∈ univ;  x✝ : Fin b;  a✝ : x✝ ∈ univ  ⊢ (long) -/ apply mul_comm

theorem Z3_swap2 : Z3 a b c Γ Δ Θ = Z3 a c b Γ Θ Δ := by
  refine Fintype.sum_equiv (.piComm _) _ _ fun σ => ?_
  --> σ : Fin c → Fin b → Fin a → Fin 3  ⊢ (long)
  rw [prod_comm]; congr! 3; /-> x✝² : Fin b;  a✝² : x✝² ∈ univ;  x✝¹ : Fin c;  a✝¹ : x✝¹ ∈ univ;  x✝ : Fin a;  a✝ : x✝ ∈ univ  ⊢ (long) -/ apply mul_right_comm

def T3 := tm (lay a b Jn Γ Δ) (pw b (pw a nv))

theorem Z3_trace (X : Matrix (Fin 2) (Fin 3) ℝ) : Z3 a b (c + 1) Γ Δ (nv * X) =
    (pw b (pw a X) * diagonal (lay a b Jn Γ Δ) * pw b (pw a nv) * T3 a b Γ Δ ^ c).trace := by
  rw [T3, ← trace_dual, ← cyc_seam]
  --> ⊢ Z3 a b (c + 1) Γ Δ (nv * X) = cyc (seam (diagonal (lay a b Jn Γ Δ) * (pw b (pw a nv) * (pw b (pw a nv))ᵀ)) (diagonal (lay a b Jn Γ Δ) * (pw b (pw a nv) * pw b (pw a X))))
  refine sum_congr rfl fun σ _ => prod_congr rfl fun z _ => ?_
  --> σ : Fin (c + 1) → Fin b → Fin a → Fin 3;  x✝¹ : σ ∈ univ;  z : Fin (c + 1);  x✝ : z ∈ univ
  --> ⊢ ∏ y, ∏ x, seam Jn Γ x (σ z y x) (σ z y (rot x)) * seam Jn Δ y (σ z y x) (σ z (rot y) x) * seam Jn (nv * X) z (σ z y x) (σ (rot z) y x) = seam … … z (σ z) (σ (rot z))
  simp only [← pw_T, ← pw_mul, nv_nv, seam.eq_1 _ _ z]
  --> ⊢ ∏ x, ∏ x_1, seam Jn Γ x_1 (σ z x x_1) (σ z x (rot x_1)) * seam Jn Δ x (σ z x x_1) (σ z (rot x) x_1) * (if ↑z + 1 = c + 1 then nv * X else Jn) (σ z x x_1) (σ (rot z) x x_1) = (if ↑z + 1 = c + 1 then diagonal (lay a b Jn Γ Δ) * pw b (pw a (nv * X)) else diagonal (lay a b Jn Γ Δ) * pw b (pw a Jn)) (σ z) (σ (rot z))
  split_ifs <;> simp only [diagonal_mul, lay, pw, of_apply, prod_mul_distrib]

theorem Z3_tw (t) (h : 0 < c) : Z3 a b c Γ Δ (tw t) = (pw b (pw a (Un t)) * T3 a b Γ Δ ^ c).trace := by
  obtain ⟨n, rfl⟩ := Nat.exists_eq_add_one.2 h
  --> n : ℕ;  h : 0 < n + 1
  --> ⊢ Z3 a b (n + 1) Γ Δ (tw t) = (pw b (pw a (Un t)) * T3 a b Γ Δ ^ (n + 1)).trace
  simp only [tw_eq, Z3_trace, pow_succ', T3, tm, pw_mul, pw_T, Matrix.mul_assoc]

theorem Z3_Jn (h : 0 < c) : Z3 a b c Γ Δ Jn = (T3 a b Γ Δ ^ c).trace := by
  rw [← tw_zero, Z3_tw _ _ _ _ _ _ h, Un_zero, pw_one, pw_one, one_mul]

theorem Z3_spec (v) : Spec (Z3 a b · Γ Δ Jn) (v ⬝ᵥ v) (v ⬝ᵥ T3 a b Γ Δ *ᵥ v) (T3 a b Γ Δ *ᵥ v ⬝ᵥ T3 a b Γ Δ *ᵥ v) :=
  (spec_matrix (tm_T _ _) v).weak (fun _ h => Z3_Jn _ _ _ _ _ h.2) le_rfl le_rfl le_rfl

theorem T3_comm (r s t) : Commute (pw b (pw a (Un t))) (T3 a b (tw r) (tw s)) := by
  have h : tm (lay a b Jn (tw r) (tw s)) (pw b (pw a (nv * Un t))) = T3 a b (tw r) (tw s) := by
    have k {a} (x : Fin a) (r p q) : seam Jn (tw r) x (p + t) (q + t) = seam Jn (tw r) x p q := by
      unfold seam; /-> ⊢ (if ↑x + 1 = a then tw r else Jn) (p + t) (q + t) = (if ↑x + 1 = a then tw r else Jn) p q -/ split_ifs <;> simp [tw, Jn, add_right_comm p t]
    ext u v
    --> u v : Fin b → Fin a → Fin 2
    --> ⊢ tm (lay a b Jn (tw r) (tw s)) (pw b (pw a (nv * Un t))) u v = T3 a b (tw r) (tw s) u v
    rw [T3, tm_apply, tm_apply]
    --> ⊢ ∑ q, pw b (pw a (nv * Un t)) q u * lay a b Jn (tw r) (tw s) q * pw b (pw a (nv * Un t)) q v = ∑ q, pw b (pw a nv) q u * lay a b Jn (tw r) (tw s) q * pw b (pw a nv) q v
    exact Fintype.sum_equiv (.addRight fun _ _ => t) _ _ fun σ => by simp [pw, nv_Un, lay, k]
  have k : pw b (pw a (Un t)) * (pw b (pw a (Un t)))ᵀ = 1 := by simp [← pw_T, ← pw_mul, Un_T, Un_mul, Un_zero, pw_one]
  change _ = _
  --> ⊢ pw b (pw a (Un t)) * T3 a b (tw r) (tw s) = T3 a b (tw r) (tw s) * pw b (pw a (Un t))
  nth_rw 1 [← h]
  --> ⊢ pw b (pw a (Un t)) * tm (lay a b Jn (tw r) (tw s)) (pw b (pw a (nv * Un t))) = …
  simp only [T3, tm, pw_mul, transpose_mul, ← Matrix.mul_assoc, k, Matrix.one_mul]

theorem spec_proj {ι : Type} [Fintype ι] [DecidableEq ι] {P T : Matrix ι ι ℝ} (hP : Pᵀ = P) (hT : Tᵀ = T)
    (h : P * P = P) (c : Commute P T) (v) :
    Spec (fun n => (P * T ^ n).trace) (P *ᵥ v ⬝ᵥ v) (P *ᵥ v ⬝ᵥ T *ᵥ v) (P *ᵥ T *ᵥ v ⬝ᵥ T *ᵥ v) := by
  have k (u v) : P *ᵥ u ⬝ᵥ P *ᵥ v = P *ᵥ u ⬝ᵥ v := by rw [dotProduct_mulVec, ← mulVec_transpose, hP, mulVec_mulVec, h]
  have e : (P * T) *ᵥ P *ᵥ v = P *ᵥ T *ᵥ v := by simp only [mulVec_mulVec, c.eq, mul_assoc, h]
  refine (spec_matrix (M := P * T) (by rw [transpose_mul, hP, hT, c.eq]) (P *ᵥ v)).weak (fun n hn => ?_)
    (by rw [k]) (by rw [e, k]) (by rw [e, k])
  --> n : ℕ;  hn : Ev n  ⊢ (P * T ^ n).trace = ((P * T) ^ n).trace
  rw [c.mul_pow, IsIdempotentElem.pow_eq h hn.2.ne']

/-- The partition function with the symmetry gauged. -/
def Zg : ℝ := 3⁻¹ * ∑ r, ∑ s, ∑ t, Z3 a b c (tw r) (tw s) (tw t)

def P0 := (3⁻¹ : ℝ) • ∑ t, pw b (pw a (Un t))

theorem spec_tw (r s v) : Spec (fun c => 3⁻¹ * ∑ t, Z3 a b c (tw r) (tw s) (tw t)) (P0 a b *ᵥ v ⬝ᵥ v)
    (P0 a b *ᵥ v ⬝ᵥ T3 a b (tw r) (tw s) *ᵥ v) (P0 a b *ᵥ T3 a b (tw r) (tw s) *ᵥ v ⬝ᵥ T3 a b (tw r) (tw s) *ᵥ v) := by
  refine (spec_proj (P := P0 a b) (T := T3 a b (tw r) (tw s)) ?_ (tm_T _ _) ?_ ?_ v).weak (fun n h => ?_) le_rfl le_rfl le_rfl
  --> ⊢ (P0 a b)ᵀ = P0 a b
  · simp only [P0, transpose_smul, transpose_sum, ← pw_T, Un_T]
    --> ⊢ 3⁻¹ • ∑ i, pw b (pw a (Un (-i))) = 3⁻¹ • ∑ t, pw b (pw a (Un t))
    rw [← Equiv.sum_comp (Equiv.neg _)]; /-> ⊢ 3⁻¹ • ∑ i, pw b (pw a (Un (-(Equiv.neg (Fin 3)) i))) = 3⁻¹ • ∑ t, pw b (pw a (Un t)) -/ simp
  --> ⊢ P0 a b * P0 a b = P0 a b
  · have e (s) : ∑ t, pw b (pw a (Un (s + t))) = ∑ t, pw b (pw a (Un t)) := Fintype.sum_equiv (.addLeft s) _ _ fun _ => rfl
    simp only [P0, smul_mul_smul, sum_mul_sum, ← pw_mul, Un_mul, e, sum_const, card_fin]; /-> ⊢ (3⁻¹ * 3⁻¹) • 3 • ∑ t, pw b (pw a (Un t)) = 3⁻¹ • ∑ t, pw b (pw a (Un t)) -/ module
  --> ⊢ Commute (P0 a b) (T3 a b (tw r) (tw s))
  · exact (Commute.sum_left _ _ _ fun t _ => T3_comm a b r s t).smul_left _
  --> n : ℕ;  h : Ev n
  --> ⊢ 3⁻¹ * ∑ t, Z3 a b n (tw r) (tw s) (tw t) = (P0 a b * T3 a b (tw r) (tw s) ^ n).trace
  · simp [Z3_tw _ _ _ _ _ _ h.2, P0, Finset.sum_mul]

theorem Zg_spec (v) : Spec (Zg a b) (P0 a b *ᵥ v ⬝ᵥ v) (P0 a b *ᵥ v ⬝ᵥ T3 a b Jn Jn *ᵥ v)
    (P0 a b *ᵥ T3 a b Jn Jn *ᵥ v ⬝ᵥ T3 a b Jn Jn *ᵥ v) := by
  have h (r s) := (spec_tw a b r s v).zero
  --> h : ∀ (r s : Fin 3), Spec (fun c => 3⁻¹ * ∑ t, Z3 a b c (tw r) (tw s) (tw t)) 0 0 0
  have k (r) := ((h r 0).add (h r 1)).add (h r 2)
  --> k : ∀ (r : Fin 3), Spec (fun n => 3⁻¹ * ∑ t, Z3 a b n (tw r) (tw 0) (tw t) + 3⁻¹ * ∑ t, Z3 a b n (tw r) (tw 1) (tw t) + 3⁻¹ * ∑ t, Z3 a b n (tw r) (tw 2) (tw t)) (0 + 0 + 0) (0 + 0 + 0) (0 + 0 + 0)
  refine (((((spec_tw a b 0 0 v).add (h 0 1)).add (h 0 2)).add (k 1)).add (k 2)).weak (fun n _ => ?_) ?_ ?_ ?_
  --> n : ℕ;  x✝ : Ev n
  --> ⊢ Zg a b n = 3⁻¹ * ∑ t, Z3 a b n (tw 0) (tw 0) (tw t) + 3⁻¹ * ∑ t, Z3 a b n (tw 0) (tw 1) (tw t) + 3⁻¹ * ∑ t, Z3 a b n (tw 0) (tw 2) (tw t) + (3⁻¹ * ∑ t, Z3 a b n (tw 1) (tw 0) (tw t) + 3⁻¹ * ∑ t, Z3 a b n (tw 1) (tw 1) (tw t) + 3⁻¹ * ∑ t, Z3 a b n (tw 1) (tw 2) (tw t)) + (3⁻¹ * ∑ t, Z3 a b n (tw 2) (tw 0) (tw t) + 3⁻¹ * ∑ t, Z3 a b n (tw 2) (tw 1) (tw t) + 3⁻¹ * ∑ t, Z3 a b n (tw 2) (tw 2) (tw t))
  · simp only [Zg, Fin.sum_univ_three]; ring
  --> ⊢ P0 a b *ᵥ v ⬝ᵥ v + 0 + 0 + (0 + 0 + 0) + (0 + 0 + 0) ≤ P0 a b *ᵥ v ⬝ᵥ v
  all_goals simp only [add_zero, tw_zero, le_rfl]

theorem Zg_swap1 : Zg a b c = Zg b a c := by rw [Zg, sum_comm, Zg]; /-> ⊢ 3⁻¹ * ∑ y, ∑ x, ∑ t, Z3 a b c (tw x) (tw y) (tw t) = 3⁻¹ * ∑ r, ∑ s, ∑ t, Z3 b a c (tw r) (tw s) (tw t) -/ simp only [Z3_swap1 a b]
theorem Zg_swap2 : Zg a b c = Zg a c b := by
  rw [Zg, Zg]; congr! 2; rw [sum_comm]; /-> x✝ : Fin 3;  a✝ : x✝ ∈ univ  ⊢ ∑ y, ∑ x, Z3 a b c (tw x✝) (tw x) (tw y) = ∑ s, ∑ t, Z3 a c b (tw x✝) (tw s) (tw t) -/ simp only [Z3_swap2 a b c]

theorem Z3_le_Zg (h : Ev a) : Z3 a a a Jn Jn Jn ≤ 3 * Zg a a a := by
  have k (r s) := (spec_tw a a r s 0).nonneg h
  --> k : ∀ (r s : Fin 3), 0 ≤ 3⁻¹ * ∑ t, Z3 a a a (tw r) (tw s) (tw t)
  have l (t) : 0 ≤ Z3 a a a (tw 0) (tw 0) (tw t) := by rw [Z3_swap2, tw_zero]; /-> ⊢ 0 ≤ Z3 a a a Jn (tw t) Jn -/ exact (Z3_spec _ _ _ _ 0).nonneg h
  simp only [Zg, Fin.sum_univ_three, ← tw_zero] at k ⊢
  --> k : ∀ (r s : Fin 3), 0 ≤ 3⁻¹ * (Z3 a a a (tw r) (tw s) (tw 0) + Z3 a a a (tw r) (tw s) (tw 1) + Z3 a a a (tw r) (tw s) (tw 2))
  --> ⊢ (long)
  linarith [l 1, l 2, k 0 1, k 0 2, k 1 0, k 1 1, k 1 2, k 2 0, k 2 1, k 2 2]

def Small (Γ : Matrix (Fin 3) (Fin 3) ℝ) : Prop := ∀ p q, |Γ p q| ≤ 3

theorem small_Jn : Small Jn := fun p q => by rw [Jn, of_apply]; /-> ⊢ |if p = q then 1 else -1 / 2| ≤ 3 -/ split_ifs <;> norm_num
theorem small_pin : Small pin := fun p q => by rw [pin, mul_diagonal, Jn, of_apply, pinw]; /-> ⊢ |(if p = q then 1 else -1 / 2) * if q = 0 then 3 else 0| ≤ 3 -/ split_ifs <;> norm_num

theorem Z3_pin {Γ Δ} (hΓ : Small Γ) (hΔ : Small Δ) {a b c m} (hm : Ev m) (ha : a ≤ m) (hb : b ≤ m) (hc : c ≤ m) :
    Z3 (c + 1) a b pin Γ Δ + 1 ≤ 2 * 81 ^ (m * m) * (Z3 a b m Γ Δ Jn + 1) := by
  have p := (Z3_spec a b Γ Δ 0).nonneg hm
  --> p : 0 ≤ Z3 a b m Γ Δ Jn
  suffices Z3 a b (c + 1) Γ Δ pin ≤ 81 ^ (a * b) * (1 + Z3 a b m Γ Δ Jn) by
    --> this : Z3 a b (c + 1) Γ Δ pin ≤ 81 ^ (a * b) * (1 + Z3 a b m Γ Δ Jn)
    have h : (81 : ℝ) ^ (a * b) ≤ 81 ^ (m * m) := by gcongr; /-> ⊢ 1 ≤ 81 -/ norm_num
    rw [Z3_swap1, Z3_swap2]
    --> ⊢ Z3 a b (c + 1) Γ Δ pin + 1 ≤ 2 * 81 ^ (m * m) * (Z3 a b m Γ Δ Jn + 1)
    nlinarith [one_le_pow₀ (a := (81 : ℝ)) (n := m * m) (by norm_num)]
  have s {a Γ} (h : Small Γ) (x : Fin a) : Small (seam Jn Γ x) := by unfold seam; split_ifs; /-> h✝ : ↑x + 1 = a  ⊢ Small Γ -/ exacts [h, small_Jn]
  rw [Z3_Jn _ _ _ _ _ hm.2, pin, ← nv_nv, Matrix.mul_assoc, Z3_trace, Matrix.mul_assoc, Matrix.mul_assoc, trace_mul_comm]
  --> ⊢ (diagonal (lay a b Jn Γ Δ) * (pw b (pw a nv) * T3 a b Γ Δ ^ c) * pw b (pw a (nvᵀ * diagonal pinw))).trace ≤ 81 ^ (a * b) * (1 + (T3 a b Γ Δ ^ m).trace)
  refine (sum_le_card_nsmul _ _ ((∏ _ : Fin b, ∏ _ : Fin a, 3 * 3 * 3) * (1 + (T3 a b Γ Δ ^ m).trace)) fun σ _ => ?_).trans_eq ?_
  --> σ : Fin b → Fin a → Fin 3;  x✝ : σ ∈ univ
  --> ⊢ ….diag σ ≤ (∏ x, ∏ x, 3 * 3 * 3) * (1 + (T3 a b Γ Δ ^ m).trace)
  · have h := open_le (M := T3 a b Γ Δ) (tm_T _ _) (pw b (pw a nv) σ) hm hc
    --> h : |pw b (pw a nv) σ ⬝ᵥ T3 a b Γ Δ ^ c *ᵥ pw b (pw a nv) σ| ≤ pw b (pw a nv) σ ⬝ᵥ pw b (pw a nv) σ * (1 + (T3 a b Γ Δ ^ m).trace)
    have e : pw b (pw a nv) σ ⬝ᵥ pw b (pw a nv) σ = 1 := by
      change (pw b (pw a nv) * pw b (pw a nvᵀ)) σ σ = 1
      simp only [← pw_mul, nv_nv]; /-> ⊢ pw b (pw a Jn) σ σ = 1 -/ simp [pw, Jn]
    rw [e, one_mul] at h
    --> h : |pw b (pw a nv) σ ⬝ᵥ T3 a b Γ Δ ^ c *ᵥ pw b (pw a nv) σ| ≤ 1 + (T3 a b Γ Δ ^ m).trace
    have k : |lay a b Jn Γ Δ σ * ∏ y, ∏ x, pinw (σ y x)| ≤ ∏ _ : Fin b, ∏ _ : Fin a, 3 * 3 * 3 := by
      simp only [lay, ← prod_mul_distrib, abs_prod, abs_mul]
      --> ⊢ ∏ x, ∏ x_1, |seam Jn Γ x_1 (σ x x_1) (σ x (rot x_1))| * |seam Jn Δ x (σ x x_1) (σ (rot x) x_1)| * |pinw (σ x x_1)| ≤ ∏ x, ∏ x, 3 * 3 * 3
      gcongr
      --> x✝ : Fin b;  a✝¹ : x✝ ∈ univ;  x : Fin a;  a✝ : x ∈ univ  ⊢ |seam Jn Γ x (σ x✝ x) (σ x✝ (rot x))| ≤ 3
      exacts [s hΓ _ _ _, s hΔ _ _ _, by unfold pinw; /-> ⊢ |if σ x✝ x = 0 then 3 else 0| ≤ 3 -/ split_ifs <;> norm_num]
    --> k : |lay a b Jn Γ Δ σ * ∏ y, ∏ x, pinw (σ y x)| ≤ ∏ x, ∏ x, 3 * 3 * 3
    grw [← h, ← k, ← abs_mul, ← le_abs_self, dotProduct_mulVec, Matrix.diag, Matrix.mul_assoc, diagonal_mul, mul_assoc, mul_apply]
    --> ⊢ lay a b Jn Γ Δ σ * ∑ j, (pw b (pw a nv) * T3 a b Γ Δ ^ c) σ j * pw b (pw a (nvᵀ * diagonal pinw)) j σ ≤ lay a b Jn Γ Δ σ * ((∏ y, ∏ x, pinw (σ y x)) * pw b (pw a nv) σ ᵥ* T3 a b Γ Δ ^ c ⬝ᵥ pw b (pw a nv) σ)
    simp only [dotProduct, Finset.mul_sum, mul_apply_eq_vecMul]
    --> ⊢ ∑ i, lay a b Jn Γ Δ σ * ((pw b (pw a nv) σ ᵥ* T3 a b Γ Δ ^ c) i * pw b (pw a (nvᵀ * diagonal pinw)) i σ) ≤ ∑ i, lay a b Jn Γ Δ σ * ((∏ y, ∏ x, pinw (σ y x)) * ((pw b (pw a nv) σ ᵥ* T3 a b Γ Δ ^ c) i * pw b (pw a nv) σ i))
    refine sum_le_sum fun u _ => le_of_eq ?_
    --> u : Fin b → Fin a → Fin 2;  x✝ : u ∈ univ
    --> ⊢ lay a b Jn Γ Δ σ * (… u * pw b (pw a (nvᵀ * diagonal pinw)) u σ) = lay a b Jn Γ Δ σ * ((∏ y, ∏ x, pinw (σ y x)) * (… u * pw b (pw a nv) σ u))
    simp only [pw, of_apply, mul_diagonal, prod_mul_distrib, transpose_apply]; /-> ⊢ lay a b Jn Γ Δ σ * ((of (fun q s => ∏ x, ∏ x_1, nv (q x x_1) (s x x_1)) σ ᵥ* T3 a b Γ Δ ^ c) u * ((∏ x, ∏ x_1, nv (σ x x_1) (u x x_1)) * ∏ x, ∏ x_1, pinw (σ x x_1))) = lay a b Jn Γ Δ σ * ((∏ x, ∏ x_1, pinw (σ x x_1)) * ((of (fun q s => ∏ x, ∏ x_1, nv (q x x_1) (s x x_1)) σ ᵥ* T3 a b Γ Δ ^ c) u * ∏ x, ∏ x_1, nv (σ x x_1) (u x x_1))) -/ ring
  --> ⊢ #univ • ((∏ x, ∏ x, 3 * 3 * 3) * (1 + (T3 a b Γ Δ ^ m).trace)) = 81 ^ (a * b) * (1 + (T3 a b Γ Δ ^ m).trace)
  · simp [← mul_assoc, ← mul_pow, pow_mul]; /-> ⊢ ((3 * 3 * 3 * 3) ^ a) ^ b = (81 ^ a) ^ b ∨ 1 + (T3 a b Γ Δ ^ m).trace = 0 -/ norm_num

theorem pin_le_Zg {n m} (hm : Ev m) (h : n + 1 ≤ m) :
    Z3 (n + 1) (n + 1) (n + 1) pin pin pin + 1 ≤ (2 * 81 ^ (m * m)) ^ 3 * (3 * Zg m m m + 1) := by
  have k : n ≤ m := by omega
  grw [Z3_pin small_pin small_pin hm h h k, Z3_pin small_pin small_Jn hm h le_rfl k,
    Z3_pin small_Jn small_Jn hm le_rfl le_rfl k, Z3_le_Zg m hm]
  --> ⊢ 2 * 81 ^ (m * m) * (2 * 81 ^ (m * m) * (2 * 81 ^ (m * m) * (3 * Zg m m m + 1))) ≤ …
  apply le_of_eq; /-> ⊢ 2 * 81 ^ (m * m) * (2 * 81 ^ (m * m) * (2 * 81 ^ (m * m) * (3 * Zg m m m + 1))) = (2 * 81 ^ (m * m)) ^ 3 * (3 * Zg m m m + 1) -/ ring

end Ice

end
end

section -- P.Two



/-! The trial state, its overlaps, and small tori. -/
noncomputable section
namespace Ice
open Finset Matrix Kronecker
set_option maxHeartbeats 400000

theorem nvD_eq (f : Fin 3) (s : Fin 2) : nvD f s = nv f s := by fin_cases f <;> fin_cases s <;> simp [nvD, nv, lf, ef, rt3] <;> ring
theorem unD_eq (t : Fin 3) (s u : Fin 2) : unD t s u = Un t s u := by fin_cases s <;> fin_cases u <;> simp [unD, Un, ← nvD_eq]
theorem twD_eq (t p q : Fin 3) : twD t p q = tw t p q := if_congr (Fin.val_inj (a := p + t)) rfl (by norm_num)

theorem cyc_four {ι} [Fintype ι] [DecidableEq ι] (m : Fin 4 → Matrix ι ι ℝ) : cyc m = (m 0 * (m 1 * (m 2 * m 3))).trace := by
  have e {n} (f : (Fin (n + 1) → ι) → ℝ) : ∑ i, f i = ∑ a, ∑ i, f (vecCons a i) := ((Fin.consEquiv _).sum_comp _).symm.trans (Fintype.sum_prod_type _)
  simp [cyc, e, Fin.prod_univ_four, trace, mul_apply, Finset.mul_sum, mul_assoc, rot]

theorem Amp.sound (A : Amp) (m) {P S} [Fintype P] [DecidableEq P] [Fintype S] [DecidableEq S] (_ : Enc P (A.q m)) (_ : Enc S A.D) {V : Matrix P (Fin 2) ℝ} {K : Matrix P S ℝ}
    (hV : ∀ p s, A.V m (enc p) (enc s) = V p s) (hK : ∀ p s, A.K m (enc p) (enc s) = K p s) (s) : A.amp m (enc s) = peps A.a 4 V (K * Kᵀ) s := by
  let M (s : Fin A.a → Fin 2) := tm (roww (fun x p => V p (s x)) (K * Kᵀ) (K * Kᵀ)) (pw A.a K)
  have w (s l r) : A.W m (enc s) (enc l) (enc r) = M s l r := by
    simp only [M, tm_apply, W, enc_sum (Fin A.a → P), Kp, F, prod_range, enc_sum S, rot_val, enc_dig, hV, hK, roww, seam_self]; /-> ⊢ ∑ x, ((∏ x_1, K (x x_1) (l x_1)) * ∏ x_1, V (x x_1) (s x_1) * ∑ x_2, K (x x_1) x_2 * K (x (rot x_1)) x_2) * ∏ x_1, K (x x_1) (r x_1) = ∑ x, (pw A.a K x l * ∏ x_1, V (x x_1) (s x_1) * (K * Kᵀ) (x x_1) (x (rot x_1))) * pw A.a K x r -/ rfl
  trans (M (s 0) * M (s 1) * (M (s 2) * M (s 3))).trace
  --> ⊢ A.amp m (enc s) = (M (s 0) * M (s 1) * (M (s 2) * M (s 3))).trace
  · have d := enc_dig s
    --> d : ∀ (x : Fin 4), dig (enc s) (2 ^ A.a) ↑x = enc (s x)
    rw [amp, E, enc_sum ((Fin A.a → S) × (Fin A.a → S))]
    --> ⊢ ∑ i, A.W2 m (dig (enc s) (2 ^ A.a) 0) (dig (enc s) (2 ^ A.a) 1) (enc i / A.D ^ A.a) (enc i % A.D ^ A.a) * A.W2 m (dig (enc s) (2 ^ A.a) 2) (dig (enc s) (2 ^ A.a) 3) (enc i % A.D ^ A.a) (enc i / A.D ^ A.a) = …
    erw [d 0, d 1, d 2, d 3]
    --> ⊢ ∑ i, A.W2 m (enc (s 0)) (enc (s 1)) (enc i / A.D ^ A.a) (enc i % A.D ^ A.a) * A.W2 m (enc (s 2)) (enc (s 3)) (enc i % A.D ^ A.a) (enc i / A.D ^ A.a) = …
    simp only [enc_dm, W2, E, enc_sum (Fin A.a → S), w, Fintype.sum_prod_type]; /-> ⊢ ∑ x, ∑ x_1, (∑ x_2, M (s 0) x x_2 * M (s 1) x_2 x_1) * ∑ x_2, M (s 2) x_1 x_2 * M (s 3) x_2 x = … -/ rfl
  --> ⊢ (M (s 0) * M (s 1) * (M (s 2) * M (s 3))).trace = peps A.a 4 V (K * Kᵀ) s
  refine .trans ?_ (lay_cyc (fun y x p => V p (s y x)) _ _ _).symm
  --> ⊢ … = cyc fun y => diagonal (roww (fun x p => V p (s y x)) (K * Kᵀ) (K * Kᵀ)) * pw A.a (seam (K * Kᵀ) (K * Kᵀ) y)
  simp only [cyc_four, M, tm, seam_self, pw_mul, pw_T, Matrix.mul_assoc]
  rw [trace_mul_comm]; simp only [Matrix.mul_assoc]

section
variable {b q : ℕ}
theorem site_eq (u : Fin b → Fin 2 → Fin q) (y : Fin b) (x : Fin 2) : site (enc u) q y x = u y x := by rw [site, enc_dig, enc_dig]; /-> ⊢ enc (u y x) = ↑(u y x) -/ rfl
theorem layD_eq (r s : Fin 3) (u) : layD b r s (enc u) = lay 2 b Jn (tw r) (tw s) u := by
  simp only [layD, prod_range, rot_val, site_eq, lay, seam]
  --> ⊢ ∏ x, ∏ x_1, twD (if ↑x_1 + 1 = 2 then ↑r else 0) ↑(u x x_1) ↑(u x (rot x_1)) * twD (if ↑x + 1 = b then ↑s else 0) ↑(u x x_1) ↑(u (rot x) x_1) = ∏ y, ∏ x, (if ↑x + 1 = 2 then tw r else Jn) (u y x) (u y (rot x)) * (if ↑y + 1 = b then tw s else Jn) (u y x) (u (rot y) x)
  congr! 3 <;> split_ifs <;> simp [← tw_zero, ← twD_eq]
theorem pwN_eq (u s) : pwN b (enc u) (enc s) = pw b (pw 2 nv) u s := by simp only [pwN, prod_range, site_eq, nvD_eq]; /-> ⊢ ∏ x, ∏ x_1, nv (u x x_1) (s x x_1) = pw b (pw 2 nv) u s -/ rfl
theorem pwU_eq (t : Fin 3) (u s) : pwU b t (enc u) (enc s) = pw b (pw 2 (Un t)) u s := by simp only [pwU, prod_range, site_eq, unD_eq]; /-> ⊢ ∏ x, ∏ x_1, Un t (u x x_1) (s x x_1) = pw b (pw 2 (Un t)) u s -/ rfl
theorem sumE (ι) {n} [Fintype ι] [Enc ι n] (m) (e : m = n) (f : ℕ → ℝ) : ∑ u ∈ range m, f u = ∑ i : ι, f (enc i) := e ▸ enc_sum ι f
end

theorem z244_eq : z244 = Zg 2 4 4 := by
  have E := sumE (Fin 4 → Fin 2 → Fin 2) 256 rfl
  --> E : ∀ (f : ℕ → ℝ), ∑ u ∈ range 256, f u = ∑ i, f (enc i)
  have t (r s : Fin 3) (u v) : t24 r s (enc u) (enc v) = T3 2 4 (tw r) (tw s) u v := by
    simp only [T3, tm_apply, ← pwN_eq, ← layD_eq]
    --> ⊢ t24 (↑r) (↑s) (enc u) (enc v) = ∑ x, pwN 4 (enc x) (enc u) * layD 4 (↑r) (↑s) (enc x) * pwN 4 (enc x) (enc v)
    generalize enc u = u, enc v = v
    --> u v : ℕ  ⊢ t24 (↑r) (↑s) u v = ∑ x, pwN 4 (enc x) u * layD 4 (↑r) (↑s) (enc x) * pwN 4 (enc x) v
    rw [← sumE _ (81 * 81) rfl fun k => pwN 4 k u * layD 4 r s k * pwN 4 k v, sum_mul_range]
    --> ⊢ t24 (↑r) (↑s) u v = ∑ a ∈ range 81, ∑ i ∈ range 81, pwN 4 (a * 81 + i) u * layD 4 (↑r) (↑s) (a * 81 + i) * pwN 4 (a * 81 + i) v
    refine sum_congr rfl fun k _ => (Finset.mul_sum ..).trans (sum_congr rfl fun l p => ?_)
    --> k : ℕ;  x✝ : k ∈ range 81;  l : ℕ;  p : l ∈ range 81
    --> ⊢ pw2 k (u / 16) * pw2 k (v / 16) * (pw2 l (u % 16) * lay4 (↑r) (↑s) (k * 81 + l) * pw2 l (v % 16)) = pwN 4 (k * 81 + l) u * layD 4 (↑r) (↑s) (k * 81 + l) * pwN 4 (k * 81 + l) v
    have this (u) : pwN 4 (k * 81 + l) u = pw2 l (u % 16) * pw2 k (u / 16) := by
      rw [mem_range] at p; unfold pw2 pwN
      --> p : l < 81
      --> ⊢ ∏ y ∈ range 4, ∏ x ∈ range 2, nvD (site (k * 81 + l) 3 y x) (site u 2 y x) = (∏ y ∈ range 2, ∏ x ∈ range 2, nvD (site l 3 y x) (site (u % 16) 2 y x)) * ∏ y ∈ range 2, ∏ x ∈ range 2, nvD (site k 3 y x) (site (u / 16) 2 y x)
      refine (prod_range_add _ 2 2).trans (congrArg₂ (· * ·) ?_ ?_) <;> refine prod_congr rfl fun y p => ?_ <;> congr! 1 <;>
        unfold site <;> congr 2 <;> fin_cases p <;> simp [dig] <;> omega
    rw [this, this, lay4]; /-> ⊢ pw2 k (u / 16) * pw2 k (v / 16) * (pw2 l (u % 16) * layD 4 (↑r) (↑s) (k * 81 + l) * pw2 l (v % 16)) = pw2 l (u % 16) * pw2 k (u / 16) * layD 4 (↑r) (↑s) (k * 81 + l) * (pw2 l (v % 16) * pw2 k (v / 16)) -/ ring
  have S {M : Matrix (Fin 4 → Fin 2 → Fin 2) _ ℝ} {f : ℕ → ℕ → ℝ} (h : ∀ u v, f (enc u) (enc v) = M u v) (t : Mᵀ = M) (u v) :
      ∑ k ∈ range (if min (enc u) (enc v) ≤ max (enc u) (enc v) then 256 else 0), f (min (enc u) (enc v)) k * f (max (enc u) (enc v)) k = (M ^ 2) u v := by
    rw [if_pos min_le_max, E, sq M, mul_apply]
    --> ⊢ ∑ i, f (min (enc u) (enc v)) (enc i) * f (max (enc u) (enc v)) (enc i) = ∑ j, M u j * M j v
    exact sum_congr rfl fun k _ => by rw [fn_min_mul_fn_max (f · _), h, h, ← transpose_apply M k v, t]
  have s (r s : Fin 3) (u v) : t24v r s (min (enc u) (enc v)) (max (enc u) (enc v)) = _ := S (f := t24s r s) (S (t r s) (tm_T ..)) (by rw [transpose_pow, T3, tm_T]) u v
  --> s : ∀ (r s : Fin 3) (u v : Fin 4 → Fin 2 → Fin 2), t24v (↑r) (↑s) (min (enc u) (enc v)) (max (enc u) (enc v)) = ((T3 2 4 (tw r) (tw s) ^ 2) ^ 2) u v
  simp only [z244, Zg, inv_mul_eq_div, E, sum_range (n := 3), pwU_eq, s, Z3_tw _ _ _ _ _ _ four_pos, ← pow_mul, ← trace_sum, ← Finset.sum_mul, ← Finset.mul_sum]
  --> ⊢ (∑ x, ∑ x_1, (∑ x_2, pw 4 (pw 2 (Un x_2)) x x_1) * ∑ x_2, ∑ x_3, (T3 2 4 (tw x_2) (tw x_3) ^ (2 * 2)) x_1 x) / 3 = ((∑ i, pw 4 (pw 2 (Un i))) * ∑ i, ∑ i_1, T3 2 4 (tw i) (tw i_1) ^ 4).trace / 3
  simp only [trace, Matrix.diag, mul_apply, Matrix.sum_apply, Nat.reduceMul]

theorem Tens.vac {Q S} [Fintype Q] [Fintype S] [DecidableEq Q] [DecidableEq S] {V : Q → ℝ} {K} {s : S} {H : Hats} (h : Tens V K s H.g) {a} (a0 : 0 < a)
    (a1 : a ≤ ∑ q, V q * K q s ^ 4) : Spec (Z2 V (K * Kᵀ) 4) 1 (a ^ 4) H.four := by
  let B (t) : Matrix Unit Unit ℝ := of fun _ _ => if t = s then 1 else 0
  have b : SymF B := fun _ => rfl
  have g (t i j) : Ice.grow V K B t i j = Ice.rim V K s t i.1 j.1 := by simp [grow_rim, EE, Matrix.sum_apply, B, Ice.rim, Bq, vecMulVec_apply]; congr! 1; /-> x✝ : Q;  a✝ : x✝ ∈ univ  ⊢ K x✝ s * (V x✝ * K x✝ t * (K x✝ i.1 * K x✝ j.1)) = K x✝ t * (V x✝ * K x✝ s * (K x✝ i.1 * K x✝ j.1)) -/ ring
  refine (spec2 V K B four_pos).weak (fun _ _ => rfl) (by simp [show EE B B = 1 by ext ⟨⟨⟩, ⟨⟩⟩ ⟨⟨⟩, ⟨⟩⟩; simp [EE, Matrix.sum_apply, B]]) ?_ ?_
  --> ⊢ a ^ 4 ≤ (EE (Ice.grow V K B) B ^ 4).trace
  · refine ((spec_matrix (b.EE (b.grow V K)) (Pi.single ((s, ()), ()) 1)).weak (v0 := 1) (fun _ _ => rfl) (by simp) (a1.trans_eq ?_) le_rfl).lower ⟨rfl, four_pos⟩ a0.le a0 (by simp)
    --> ⊢ ∑ q, V q * K q s ^ 4 = Pi.single ((s, ()), ()) 1 ⬝ᵥ EE (Ice.grow V K B) B *ᵥ Pi.single ((s, ()), ()) 1
    simp [EE, Matrix.sum_apply, g]; simp [B, Ice.rim, Bq, Matrix.sum_apply, vecMulVec_apply]; congr! 1; /-> x✝ : Q;  a✝ : x✝ ∈ univ  ⊢ V x✝ * K x✝ s ^ 4 = K x✝ s * (V x✝ * K x✝ s * (K x✝ s * K x✝ s)) -/ ring
  --> ⊢ (EE (Ice.grow V K B) (Ice.grow V K B) ^ 4).trace ≤ H.four
  grw [← Hats.four_le h.fam h.op0, ← mps_dot _ _ four_pos, ← mps_dot _ _ four_pos,
    show mps (Ice.grow V K B) = mps (Ice.rim V K s) from funext fun _ => Fintype.sum_equiv (.piCongrRight fun _ => .prodUnique _ _) _ _ (by simp [g])]

namespace Two
variable (t : Two) (n m : ℕ)
def hv : Matrix (Fin t.q × Fin n) (Fin 2) ℝ := of fun p s => t.hV n (enc p) s
def hk : Matrix (Fin t.q × Fin n) (Fin t.D × Fin 2) ℝ := of fun p s => t.hK n (enc p) (enc s)
def hj := t.hk n * (t.hk n)ᵀ
def ψ (a b) := peps a b (t.hv n) (t.hj n)
def ov (u a b) := pw b (pw a (Un u)) *ᵥ t.ψ n a b ⬝ᵥ t.ψ m a b
def VV (p : _ × _) := (t.hv n * (t.hv m)ᵀ) p.1 p.2

theorem hj_eq {n} (h : n ≤ 3) (p q) : t.hj n p q = (∑ u : Fin t.D, t.K p.1 u * t.K q.1 u) * twD 0 p.2 q.2 := by
  have e : twD 0 p.2 q.2 = _ := twD_eq 0 (p.2.castLE h) (q.2.castLE h)
  --> e : twD 0 ↑p.2 ↑q.2 = tw 0 (Fin.castLE h p.2) (Fin.castLE h q.2)
  simp only [e, tw_zero, ← nv_nv, hj, mul_apply, transpose_apply, sum_mul_sum, hk, of_apply, hK, enc_dm, enc_fin, Fintype.sum_prod_type, ← nvD_eq]
  --> ⊢ ∑ x, ∑ x_1, t.K ↑p.1 ↑x * nvD ↑p.2 ↑x_1 * (t.K ↑q.1 ↑x * nvD ↑q.2 ↑x_1) = ∑ i, ∑ j, t.K ↑p.1 ↑i * t.K ↑q.1 ↑i * (nvD ↑(Fin.castLE h p.2) ↑j * nvD ↑(Fin.castLE h q.2) ↑j)
  congr! 2; /-> x✝¹ : Fin t.D;  a✝¹ : x✝¹ ∈ univ;  x✝ : Fin 2;  a✝ : x✝ ∈ univ  ⊢ t.K ↑p.1 ↑x✝¹ * nvD ↑p.2 ↑x✝ * (t.K ↑q.1 ↑x✝¹ * nvD ↑q.2 ↑x✝) = t.K ↑p.1 ↑x✝¹ * t.K ↑q.1 ↑x✝¹ * (nvD ↑(Fin.castLE h p.2) ↑x✝ * nvD ↑(Fin.castLE h q.2) ↑x✝) -/ apply mul_mul_mul_comm

theorem T3_ψ (a b) : T3 a b Jn Jn *ᵥ t.ψ 1 a b = t.ψ 3 a b := by
  let e : (Fin t.q × Fin 1) × Fin 3 ≃ Fin t.q × Fin 3 := .prodCongr (.prodUnique _ _) (.refl _)
  have j (p q) : t.hj 3 (e p) (e q) = (t.hj 1 ⊗ₖ Jn) p q := by simp [hj_eq, e, ← tw_zero, ← twD_eq, show twD 0 0 0 = 1 from rfl]
  have v (p s) : t.hv 3 (e p) s = stack (t.hv 1) nv p s := by
    simp only [hv, stack, mul_apply, of_apply, hV, enc_dm, enc_fin, transpose_apply, ← nvD_eq]
    --> ⊢ t.side 3 ↑(e p).1 ↑(e p).2 ↑s * rt3 ^ ↑s = (∑ j, t.side 1 ↑p.1.1 ↑p.1.2 ↑j * rt3 ^ ↑j * nvD ↑p.2 ↑j) * nvD ↑p.2 ↑s
    have : rt3 * rt3 = 3 := sqrt3
    simp [side, nvD, e, ← this]; /-> ⊢ (t.V (↑p.1.1) 0 + rt3 * rt3 * ef ↑p.2 * t.V (↑p.1.1) 1) * lf ↑p.2 ^ 2 * ef ↑p.2 ^ ↑s * rt3 ^ ↑s = (t.V (↑p.1.1) 0 * lf ↑p.2 + t.V (↑p.1.1) 1 * rt3 * (lf ↑p.2 * (rt3 * ef ↑p.2))) * (lf ↑p.2 * (rt3 * ef ↑p.2) ^ ↑s) -/ ring
  rw [T3, ψ, peps_stack]
  --> ⊢ peps a b (stack (t.hv 1) nv) (kroneckerMap (fun x1 x2 => x1 * x2) (t.hj 1) Jn) = t.ψ 3 a b
  exact funext fun s => Fintype.sum_equiv (.piCongrRight fun _ => .piCongrRight fun _ => e) _ _ fun _ => by simp [lay, pw, j, v]

theorem ov_rp (u) : RP2 (t.ov n m u) := by
  unfold ov; simp only [ψ, peps_vec, peps_dot, hj, mul_kronecker_mul, kroneckerMap_transpose]; /-> ⊢ RP2 fun a b => Z2 (fun p => (t.hv n * (Un u)ᵀ * (t.hv m)ᵀ) p.1 p.2) (kroneckerMap (fun x1 x2 => x1 * x2) (t.hk n) (t.hk m) * (kroneckerMap (fun x1 x2 => x1 * x2) (t.hk n) (t.hk m))ᵀ) a b -/ apply Z2_rp
theorem ov_dot (a b) : t.ov n m 0 a b = t.ψ n a b ⬝ᵥ t.ψ m a b := by rw [ov, Un_zero, pw_one, pw_one, one_mulVec]
theorem ov_zero : t.ov n m 0 = Z2 (t.VV n m) (t.hj n ⊗ₖ t.hj m) := funext₂ fun _ _ => (ov_dot ..).trans (peps_dot ..)

theorem a0_eq (s) : ∑ q, t.VV n n q * (t.hk n ⊗ₖ t.hk n) q ((⟨0, s⟩, 0), (⟨0, s⟩, 0)) ^ 4 = t.a0 n := by
  simp only [a0, enc_sum (Fin t.q × Fin n), sq, sum_mul_sum, ← Fintype.sum_prod_type']
  --> ⊢ … = ∑ x ∈ range 2, ∑ x_1, t.hV n (enc x_1.1) x * t.hK n (enc x_1.1) 0 ^ 4 * (t.hV n (enc x_1.2) x * t.hK n (enc x_1.2) 0 ^ 4)
  rw [sum_range, sum_comm]; simp only [VV, mul_apply, Finset.sum_mul]; congr! 2; simp [hv, hk, enc_prod, enc_fin]; /-> x✝¹ : (Fin t.q × Fin n) × Fin t.q × Fin n;  a✝¹ : x✝¹ ∈ univ;  x✝ : Fin 2;  a✝ : x✝ ∈ univ  ⊢ t.hV n (↑x✝¹.1.1 * n + ↑x✝¹.1.2) ↑x✝ * t.hV n (↑x✝¹.2.1 * n + ↑x✝¹.2.2) ↑x✝ * (t.hK n (↑x✝¹.1.1 * n + ↑x✝¹.1.2) 0 * t.hK n (↑x✝¹.2.1 * n + ↑x✝¹.2.2) 0) ^ 4 = t.hV n (↑x✝¹.1.1 * n + ↑x✝¹.1.2) ↑x✝ * t.hK n (↑x✝¹.1.1 * n + ↑x✝¹.1.2) 0 ^ 4 * (t.hV n (↑x✝¹.2.1 * n + ↑x✝¹.2.2) ↑x✝ * t.hK n (↑x✝¹.2.1 * n + ↑x✝¹.2.2) 0 ^ 4) -/ ring

theorem spec (a b) : Spec (Zg a b) ((∑ u, t.ov 1 1 u a b) / 3) ((∑ u, t.ov 1 3 u a b) / 3) ((∑ u, t.ov 3 3 u a b) / 3) := by
  simpa only [T3_ψ, P0, smul_mulVec, sum_mulVec, smul_dotProduct, sum_dotProduct, smul_eq_mul, inv_mul_eq_div, ov] using Zg_spec a b (t.ψ 1 a b)

theorem z24_eq {h} (l : h < 2) (u : Fin 3) : t.z24 h u = t.ov (3 ^ h) (3 ^ h) u 2 4 := by
  have a (s) : t.am.amp 0 (enc s) = t.ψ 1 2 4 s := by
    refine (t.am.sound 0 ⟨.prodUnique (Fin t.q) (Fin 1)⟩ ⟨.refl (Fin t.D)⟩ (V := t.hv 1) (K := of fun p s => t.K p.1 s) (fun _ _ => ?_) (fun _ _ => rfl) s).trans
      (congrArg (peps 2 4 _ · s) (Matrix.ext fun _ _ => ?_))
    --> x✝¹ : Fin t.q × Fin 1;  x✝ : Fin 2  ⊢ t.am.V 0 (enc x✝¹) (enc x✝) = t.hv 1 x✝¹ x✝
    · simp only [hv, hV, enc_dm]; /-> ⊢ t.am.V 0 (enc x✝¹) (enc x✝) = of (fun p s => t.side 1 (enc p.1) (enc p.2) ↑s * rt3 ^ ↑s) x✝¹ x✝ -/ rfl
    --> x✝¹ x✝ : Fin t.q × Fin 1
    --> ⊢ ((of fun p s => t.K ↑p.1 ↑s) * (of fun p s => t.K ↑p.1 ↑s)ᵀ) x✝¹ x✝ = t.hj 1 x✝¹ x✝
    · simp [hj_eq, twD, mul_apply]
  have p (s) : t.psi h (enc s) = t.ψ (3 ^ h) 2 4 s := by
    interval_cases h
    --> l : 0 < 2  ⊢ t.psi 0 (enc s) = t.ψ (3 ^ 0) 2 4 s
    · rw [psi, if_pos rfl, a, pow_zero]
    --> l : 1 < 2  ⊢ t.psi 1 (enc s) = t.ψ (3 ^ 1) 2 4 s
    have := layD_eq (b := 4) 0 0
    --> this : ∀ (u : Fin 4 → Fin 2 → Fin 3), layD 4 (↑0) (↑0) (enc u) = lay 2 4 Jn (tw 0) (tw 0) u
    simp only [Fin.val_zero, tw_zero] at this
    --> this : ∀ (u : Fin 4 → Fin 2 → Fin 3), layD 4 0 0 (enc u) = lay 2 4 Jn Jn Jn u
    rw [psi, if_neg one_ne_zero, pow_one, ← T3_ψ, T3, tm_vec]
    --> ⊢ ∑ k ∈ range 6561, pwN 4 k (enc s) * t.mid k = ∑ q, pw 4 (pw 2 nv) q s * (lay 2 4 Jn Jn Jn q * (pw 4 (pw 2 nv) *ᵥ t.ψ 1 2 4) q)
    simp only [mid, sumE (Fin 4 → Fin 2 → Fin 3) 6561 rfl, sumE (Fin 4 → Fin 2 → Fin 2) 256 rfl, pwN_eq, this, a, mulVec, dotProduct]
  rw [z24, sumE ((Fin 4 → Fin 2 → Fin 2) × (Fin 4 → Fin 2 → Fin 2)) 65536 rfl, show 256 = (2 ^ 2) ^ 4 from rfl]
  --> ⊢ ∑ i, pwU 4 (↑u) (enc i / (2 ^ 2) ^ 4) (enc i % (2 ^ 2) ^ 4) * t.psi h (enc i % (2 ^ 2) ^ 4) * t.psi h (enc i / (2 ^ 2) ^ 4) = t.ov (3 ^ h) (3 ^ h) u 2 4
  simp only [ov, mulVec, dotProduct, Fintype.sum_prod_type, Finset.sum_mul]
  --> ⊢ ∑ x, ∑ y, pwU 4 (↑u) (enc (x, y) / (2 ^ 2) ^ 4) (enc (x, y) % (2 ^ 2) ^ 4) * t.psi h (enc (x, y) % (2 ^ 2) ^ 4) * t.psi h (enc (x, y) / (2 ^ 2) ^ 4) = ∑ x, ∑ i, pw 4 (pw 2 (Un u)) x i * t.ψ (3 ^ h) 2 4 i * t.ψ (3 ^ h) 2 4 x
  refine sum_congr rfl fun x _ => sum_congr rfl fun y _ => ?_
  --> x : Fin 4 → Fin 2 → Fin 2;  x✝¹ : x ∈ univ;  y : Fin 4 → Fin 2 → Fin 2;  x✝ : y ∈ univ
  --> ⊢ … = pw 4 (pw 2 (Un u)) x y * t.ψ (3 ^ h) 2 4 y * t.ψ (3 ^ h) 2 4 x
  rw [(enc_dm (x, y)).1, (enc_dm (x, y)).2, p, p, pwU_eq]
end Two

theorem vacA_eq (b h k) (u : Fin 3) : ∑ s ∈ range ((2 ^ b) ^ 4), (vacA b).amp (h * 3 + u) s * (vacA b).amp (k * 3) s = vac.ov (3 ^ h) (3 ^ k) u b 4 := by
  have a (m h : ℕ) (u : Fin 3) (e : m / 3 = h) (f : m % 3 = u) (s) : (vacA b).amp m (enc s) = (pw 4 (pw b (Un u)) *ᵥ vac.ψ (3 ^ h) b 4) s := by
    subst e
    --> ⊢ (vacA b).amp m (enc s) = (pw 4 (pw b (Un u)) *ᵥ vac.ψ (3 ^ (m / 3)) b 4) s
    rw [Two.ψ, peps_vec]
    --> ⊢ (vacA b).amp m (enc s) = peps b 4 (vac.hv (3 ^ (m / 3)) * (Un u)ᵀ) (vac.hj (3 ^ (m / 3))) s
    refine (vacA b).sound m (P := Fin vac.q × Fin (3 ^ (m / 3))) ⟨Enc.e.trans (finCongr (one_mul _))⟩ (inferInstance : Enc (Fin vac.D × Fin 2) (vac.D * 2)) (fun p s => ?_) (fun _ _ => rfl) s
    --> p : Fin vac.q × Fin (3 ^ (m / 3));  s : Fin 2
    --> ⊢ (vacA b).V m (enc p) (enc s) = (vac.hv (3 ^ (m / 3)) * (Un u)ᵀ) p s
    simp only [mul_apply, Fin.sum_univ_two, transpose_apply, ← unD_eq, ← f]; /-> ⊢ (vacA b).V m (enc p) (enc s) = vac.hv (3 ^ (m / 3)) p 0 * unD (m % 3) ↑s ↑0 + vac.hv (3 ^ (m / 3)) p 1 * unD (m % 3) ↑s ↑1 -/ rfl
  simp only [enc_sum (Fin 4 → Fin b → Fin 2), a _ h u ((dm u.2).1 h) ((dm u.2).2 h), a (k * 3) k 0 (by simp) (by simp), Un_zero, pw_one, one_mulVec]; /-> ⊢ ∑ x, (pw 4 (pw b (Un u)) *ᵥ vac.ψ (3 ^ h) b 4) x * vac.ψ (3 ^ k) b 4 x = vac.ov (3 ^ h) (3 ^ k) u b 4 -/ rfl

theorem Ten.sound {T : Ten} (ok : T.ok = 1) (D : 0 < T.tw.D) : Tens (T.tw.VV T.nf T.nf) (T.tw.hk T.nf ⊗ₖ T.tw.hk T.nf) ((⟨0, D⟩, 0), (⟨0, D⟩, 0)) T.g := fun a b v u => by
  --> ⊢ Op (blk (ind ((⟨0, D⟩, 0), ⟨0, D⟩, 0) ↑u) (ind ((⟨0, D⟩, 0), ⟨0, D⟩, 0) ↑u) (TT (T.tw.VV T.nf T.nf) (kroneckerMap (fun x1 x2 => x1 * x2) (T.tw.hk T.nf) (T.tw.hk T.nf)) (dI ((⟨0, D⟩, 0), ⟨0, D⟩, 0) ↑a) (dI ((⟨0, D⟩, 0), ⟨0, D⟩, 0) ↑b) (dI ((⟨0, D⟩, 0), ⟨0, D⟩, 0) ↑v))) (T.g (((↑a * 2 + ↑b) * 2 + ↑v) * 2 + ↑u))
  have Z (s : Fin T.tw.D × Fin 2) : enc s = 0 ↔ s = (⟨0, D⟩, 0) := by rw [enc_prod]; /-> ⊢ enc s.1 * 2 + enc s.2 = 0 ↔ s = (⟨0, D⟩, 0) -/ simp [enc_fin, Prod.ext_iff, Fin.ext_iff, -Fin.val_eq_zero_iff]
  generalize ((⟨0, D⟩, 0) : Fin _ × Fin 2) = z at *
  --> z : Fin T.tw.D × Fin 2;  Z : ∀ (s : Fin T.tw.D × Fin 2), enc s = 0 ↔ s = z
  --> ⊢ Op (blk (ind (z, z) ↑u) (ind (z, z) ↑u) (TT (T.tw.VV T.nf T.nf) … (dI (z, z) ↑a) (dI (z, z) ↑b) (dI (z, z) ↑v))) …
  have Y (s) : enc s = 0 ↔ s = (z, z) := by rw [enc_prod, Prod.ext_iff]; /-> ⊢ enc s.1 * (T.tw.D * 2) + enc s.2 = 0 ↔ s.1 = (z, z).1 ∧ s.2 = (z, z).2 -/ simp [Z, D.ne']
  have j (a : Fin 2) (p q) : (T.tw.hk T.nf ⊗ₖ T.tw.hk T.nf * dI (z, z) a * (T.tw.hk T.nf ⊗ₖ T.tw.hk T.nf)ᵀ) p q =
      ∑ m : Fin 2, cf a m * (T.J m (enc p.1) (enc q.1) * T.J m (enc p.2) (enc q.2)) := by
    simp only [J, n, enc_sum (Fin T.tw.D × Fin 2), sum_mul_sum, ← Fintype.sum_prod_type']
    --> ⊢ … = ∑ x, cf ↑a ↑x * ∑ x_1, T.tw.hK T.nf (enc p.1) (enc x_1.1) * ↑(if ↑x = 1 ∨ enc x_1.1 = 0 then 1 else 0) * T.tw.hK T.nf (enc q.1) (enc x_1.1) * (T.tw.hK T.nf (enc p.2) (enc x_1.2) * ↑(if ↑x = 1 ∨ enc x_1.2 = 0 then 1 else 0) * T.tw.hK T.nf (enc q.2) (enc x_1.2))
    rw [mul_apply, Fin.sum_univ_two, Finset.mul_sum, Finset.mul_sum, ← sum_add_distrib]
    refine sum_congr rfl fun (s, t) _ => ?_
    --> x✝¹ : (Fin T.tw.D × Fin 2) × Fin T.tw.D × Fin 2;  s t : Fin T.tw.D × Fin 2;  x✝ : (s, t) ∈ univ
    --> ⊢ (long)
    by_cases e : s = z <;> by_cases f : t = z <;> fin_cases a <;> simp [dI, ind, Z, e, f, cf, sgn, Two.hk] <;> ring
  refine schur.enc (n := T.tw.D * 2 * (T.tw.D * 2)) (flagA ok _ (by omega)) fun s t => ?_
  --> s t : (Fin T.tw.D × Fin 2) × Fin T.tw.D × Fin 2
  --> ⊢ blk (ind (z, z) ↑u) (ind (z, z) ↑u) … s t = T.M (((↑a * 2 + ↑b) * 2 + ↑v) * 2 + ↑u) (enc s) (enc t)
  simp only [blk, of_apply, ind_msk (Y _), ite_zero_mul_ite_zero, M, dm u.2, dm v.2, dm b.2]
  --> ⊢ (if msk (↑u) (enc s) ∧ msk (↑u) (enc t) then 1 * 1 else 0) * TT (T.tw.VV T.nf T.nf) … (dI (z, z) ↑a) (dI (z, z) ↑b) (dI (z, z) ↑v) s t = if msk (↑u) (enc s) ∧ msk (↑u) (enc t) then ∑ x ∈ range 8, cf (↑a) (x / 2 / 2) * cf (↑b) (x / 2 % 2) * cf (↑v) (x % 2) * T.G x (enc s) (enc t) else 0
  rw [one_mul, boole_mul]
  --> ⊢ (if msk (↑u) (enc s) ∧ msk (↑u) (enc t) then … else 0) = …
  refine if_congr .rfl ?_ rfl
  --> ⊢ TT (T.tw.VV T.nf T.nf) (kroneckerMap (fun x1 x2 => x1 * x2) (T.tw.hk T.nf) (T.tw.hk T.nf)) (dI (z, z) ↑a) (dI (z, z) ↑b) (dI (z, z) ↑v) s t = ∑ x ∈ range 8, cf (↑a) (x / 2 / 2) * cf (↑b) (x / 2 % 2) * cf (↑v) (x % 2) * T.G x (enc s) (enc t)
  rw [TT, Matrix.mul_assoc, mul_apply]; simp only [j]
  --> ⊢ ∑ x, …ᵀ s x * ((of fun p q => ((T.tw.VV T.nf T.nf p * T.tw.VV T.nf T.nf q * ∑ m, cf ↑a ↑m * (T.J (↑m) (enc p.1) (enc q.1) * T.J (↑m) (enc p.2) (enc q.2))) * ∑ m, cf ↑b ↑m * (T.J (↑m) (enc p.1) (enc q.1) * T.J (↑m) (enc p.2) (enc q.2))) * ∑ m, cf ↑v ↑m * (T.J (↑m) (enc p.1) (enc q.1) * T.J (↑m) (enc p.2) (enc q.2))) * kroneckerMap (fun x1 x2 => x1 * x2) (T.tw.hk T.nf) (T.tw.hk T.nf)) x t = …
  simp only [G, X, Ten.Y, n, q, enc_dm s, enc_dm t, enc_sum (Fin T.tw.q × Fin T.nf), Finset.mul_sum _ _ (_ * Two.hV ..)]
  simp only [sum_mul_sum, mul_apply, Fintype.sum_prod_type (α₁ := Fin T.tw.q × Fin T.nf)]
  simp only [Finset.mul_sum, sum_comm (s := range _) (t := univ)]
  iterate 4 refine sum_congr rfl fun _ _ => ?_
  --> x✝⁷ : Fin T.tw.q × Fin T.nf;  x✝⁶ : x✝⁷ ∈ univ;  x✝⁵ : Fin T.tw.q × Fin T.nf;  x✝⁴ : x✝⁵ ∈ univ
  --> x✝³ : Fin T.tw.q × Fin T.nf;  x✝² : x✝³ ∈ univ;  x✝¹ : Fin T.tw.q × Fin T.nf;  x✝ : x✝¹ ∈ univ
  --> ⊢ (long)
  simp [sum_range_succ, Two.VV, mul_apply, Two.hv, Two.hk]; ring

end Ice

end
end

section -- P.Claim


/-! What the claims about a boundary state say about tori. -/
noncomputable section
namespace Ice
open Finset Matrix
set_option maxHeartbeats 400000
variable {ι Q S : Type} [Fintype ι] [Fintype Q] [Fintype S] [DecidableEq ι] [DecidableEq Q] [DecidableEq S]

theorem Spec.pow {z a b d c n} (h : Spec z a b d) (hc : Ev c) (hn : 0 < n) : z (c * n) ≤ z c ^ n := by
  have e := Real.rpow_inv_natCast_pow (h.nonneg hc) hc.2.ne'
  --> e : (z c ^ (↑c)⁻¹) ^ c = z c
  grw [h.mono hc ⟨by simp [Nat.mul_mod, hc.1], Nat.mul_pos hc.2 hn⟩ (by nlinarith) (Real.rpow_nonneg (h.nonneg hc) _) e.ge, pow_mul, e]

namespace Cl
variable (cl : Cl)
def Up (Z : ℕ → ℕ → ℝ) : Prop := ∃ k, 0 < cl.kap * cl.klo ∧ cl.kap * cl.klo ≤ k ∧ k ≤ cl.kap * (cl.z11 / cl.zlo) ∧
  ∀ a, Ev a → Spec (fun b => k⁻¹ ^ (a * b) * Z a b) (cl.u 0 cl.L0 a) 1 (cl.u 2 cl.L2 a)
def Lo (Z : ℕ → ℕ → ℝ) : Prop := 0 < cl.lo ∧ ∀ a b, Ev a → Ev b → cl.lo ^ (a * b) ≤ Z a b

structure Ok (V : Q → ℝ) (K : Matrix Q S ℝ) (B : S → Matrix ι ι ℝ) (c : ι → ℝ) (o : ι) (C : Matrix (S × ι) (S × ι) ℝ) (z y : ℝ) : Prop where
  sym : SymF B
  ok : cl.ok0
  CC : ∀ κ : ℝ, CC ((κ / cl.kap) • V) K B c = κ • C
  z00 : ∑ i, c i ^ 4 = cl.z00
  z10 : fro (ZZ B c * diagonal c) ^ 2 = z
  z11 : ip (ZZ B c * diagonal c) (C * ZZ B c) = y
  lo : cl.zlo ≤ z
  hi : z ≤ cl.zhi
  gap : Gapped B o (cl.r 0) (cl.T 0)
  g : fro ((ZZ B c)ᵀ * ZZ B c - diagonal c * diagonal c) ≤ cl.g

namespace Ok
variable {cl} {V : Q → ℝ} {K : Matrix Q S ℝ} {B : S → Matrix ι ι ℝ} {c o C z y} (h : cl.Ok V K B c o C z y)
include h

theorem pos : 0 < cl.kap ∧ 0 < cl.z11 ∧ 0 < cl.zlo ∧ 0 < z ∧ 0.25 ≤ z := by
  obtain ⟨-, -, -, -, a, -, -, b, d⟩ := h.ok
  --> a : 0.25 ≤ cl.zlo;  b : 0 < cl.kap;  d : 0 < cl.z11
  exact ⟨b, d, by linarith, by linarith [h.lo], a.trans h.lo⟩

theorem spec {k a} (k0 : 0 < k) (e : y = k * z) (ha : Ev a) : Spec (fun b => (cl.kap * k)⁻¹ ^ (a * b) * Z2 V (K * Kᵀ) a b) (cl.u 0 cl.L0 a) 1
    (EE (grow ((k⁻¹ / cl.kap) • V) K B) (grow ((k⁻¹ / cl.kap) • V) K B) ^ a).trace := by
  obtain ⟨a1, a2, a3, a4, -, -, a5, -⟩ := h.ok
  --> a1 : cl.r 0 < 0.99;  a2 : cl.r 0 ≤ cl.L0;  a3 : cl.L0 + cl.r 0 ≤ 2;  a4 : 0.99 * cl.z00 < cl.zlo
  --> a5 : cl.g ^ 2 + (2 - cl.L0 - cl.r 0) * cl.zhi ≤ (1 - cl.L0 * cl.r 0) * cl.z00
  refine (spec2 _ K B ha.2).weak (fun _ _ => by rw [Z2_smul]; ring) (h.sym.temple (E0_vec c h.sym) h.gap.1 h.gap.2 a1 a2 h.g ?_ ?_ ha)
    (E1_ge _ K c h.sym (h.z10 ▸ h.pos.2.2.2.1) (by rw [h.CC, Matrix.smul_mul, ip_smul, h.z11, h.z10, e]; field_simp) ha) le_rfl <;>
    rw [ip_ZZ, fro_cc, h.z00, h.z10]
  --> ⊢ 0.99 * cl.z00 < z
  exacts [a4.trans_le h.lo, by nlinarith only [a5, a3, h.hi]]

theorem low (ok : cl.ok1) (hy : cl.z11 ≤ y) : cl.Lo (Z2 V (K * Kᵀ)) := by
  obtain ⟨p0, p1, -, p2, -⟩ := h.pos
  --> p0 : 0 < cl.kap;  p1 : 0 < cl.z11;  p2 : 0 < z
  have l := ok.1; have p3 := p2.trans_le h.hi; have p4 := p1.trans_le hy
  --> l : 0 < cl.l;  p3 : 0 < cl.zhi;  p4 : 0 < y
  refine ⟨by unfold Cl.lo; positivity, fun a b ha hb => ?_⟩
  --> a b : ℕ;  ha : Ev a;  hb : Ev b  ⊢ cl.lo ^ (a * b) ≤ Z2 V (K * Kᵀ) a b
  have R := Z2_rp V K
  --> R : RP2 (Z2 V (K * Kᵀ))
  refine le_of_pow_le_pow_left₀ (n := 200) (by simp) ((R.spec a).nonneg hb) ?_
  --> ⊢ (cl.lo ^ (a * b)) ^ 200 ≤ Z2 V (K * Kᵀ) a b ^ 200
  have r0 := h.gap.1.1; have r1 := h.ok.2.1; have L0 := r0.trans r1
  --> r0 : 0 ≤ cl.r 0;  r1 : cl.r 0 ≤ cl.L0;  L0 : 0 ≤ cl.L0
  have L1 : cl.l * cl.L0 ≤ 1 := by grw [Cl.l, sub_le_self _ (by unfold un; positivity), one_div, inv_mul_le_one]
  have U (n) : cl.l ^ (200 + n) * cl.u 0 cl.L0 (200 + n) ≤ 1 := by
    have o := ok.2
    --> h : cl.Ok V K B c o✝ C z y;  o : cl.l ^ 200 * cl.u 0 cl.L0 200 ≤ 1
    rw [u] at o ⊢; generalize cl.T 0 ^ 2 - _ = t at o ⊢
    --> t : ℝ;  o : cl.l ^ 200 * (cl.L0 ^ 200 + t * cl.r 0 ^ (200 - 2)) ≤ 1
    --> ⊢ cl.l ^ (200 + n) * (cl.L0 ^ (200 + n) + t * cl.r 0 ^ (200 + n - 2)) ≤ 1
    rcases le_total t 0 with e | e
    --> e : t ≤ 0
    · grw [e, zero_mul, add_zero, ← mul_pow, L1, one_pow]
    --> e : 0 ≤ t
    trans (cl.l * cl.L0) ^ n * (cl.l ^ 200 * (cl.L0 ^ 200 + t * cl.r 0 ^ (200 - 2)))
    --> ⊢ … ≤ (cl.l * cl.L0) ^ n * (cl.l ^ 200 * (cl.L0 ^ 200 + t * cl.r 0 ^ (200 - 2)))
    · grw [Nat.sub_add_comm (by simp), pow_add (cl.r 0), pow_le_pow_left₀ r0 r1 n]; apply le_of_eq; /-> ⊢ cl.l ^ (200 + n) * (cl.L0 ^ (200 + n) + t * (cl.r 0 ^ (200 - 2) * cl.L0 ^ n)) = … -/ ring
    --> ⊢ (cl.l * cl.L0) ^ n * (cl.l ^ 200 * (cl.L0 ^ 200 + t * cl.r 0 ^ (200 - 2))) ≤ 1
    · grw [o, L1]; /-> ⊢ 1 ^ n * 1 ≤ 1 -/ simp
  have := (h.spec (a := a * 200) (div_pos p4 p2) (by field_simp) ⟨by omega, by have := ha.2; omega⟩).lower hb (pow_pos l (a * 200)).le one_pos
    (by simpa only [Nat.add_sub_cancel' (Nat.le_mul_of_pos_left 200 ha.2)] using U (a * 200 - 200))
  --> this : (cl.l ^ (a * 200)) ^ b ≤ (cl.kap * (y / z))⁻¹ ^ (a * 200 * b) * Z2 V (K * Kᵀ) (a * 200) b
  rw [inv_pow, le_inv_mul_iff₀ (by positivity), ← pow_mul, ← mul_pow] at this
  --> this : (cl.kap * (y / z) * cl.l) ^ (a * 200 * b) ≤ Z2 V (K * Kᵀ) (a * 200) b
  grw [R.swap, ← (R.spec b).pow ha (by simp), R.swap, ← this, ← pow_mul, mul_right_comm, Cl.lo, ← h.hi, hy]

theorem up {P : Matrix (S × ι) ι ℝ} (ok : cl.ok2) (hy : y ≤ cl.z11) (hZ : ZZ B c = P * diagonal c) (hp : Op P cl.p) (hc : fro (diagonal c) = cl.c2)
    {x ρ} (hρ : ρ ≤ cl.rho) (he : cl.eOf x ρ ≤ cl.e) (hx : n4 (C - P * diagonal c * Pᵀ) ≤ x) (hR : fro (C * ZZ B c - ZZ B c * diagonal c) ≤ ρ) {s}
    (hg : ∀ t : ℝ, 0 ≤ t → t ≤ (cl.kap * cl.klo)⁻¹ ∧ 0 < cl.kap * cl.klo → Gapped (grow (t • V) K B) s (cl.r 2) (cl.T 2)) : cl.Up (Z2 V (K * Kᵀ)) := by
  obtain ⟨p0, p1, p2, p3, p4⟩ := h.pos
  --> p0 : 0 < cl.kap;  p1 : 0 < cl.z11;  p2 : 0 < cl.zlo;  p3 : 0 < z;  p4 : 0.25 ≤ z
  obtain ⟨a1, a2, a3, a4, a5, a6, a7⟩ := ok
  --> a1 : cl.r 2 < 0.99;  a2 : cl.r 2 ≤ cl.L2;  a3 : cl.L2 + cl.r 2 ≤ 2
  --> a4 : 2 * cl.L2 * cl.r 2 ≤ cl.L2 + cl.r 2;  a5 : 0.99 * (2 * cl.zhi - cl.z00 + cl.g ^ 2) < cl.zlo
  --> a6 : 0 < cl.klo
  --> a7 : cl.e ^ 2 + (2 - cl.L2 - cl.r 2) * (cl.zlo + (cl.rho / cl.klo) ^ 2) ≤ (1 - cl.L2 * cl.r 2) * (2 * cl.zlo - cl.z00)
  obtain ⟨k, e⟩ : ∃ k, y = k * z := ⟨y / z, by field_simp⟩
  have r0 := (fro_nonneg _).trans hR
  --> r0 : 0 ≤ ρ
  have R := pow_le_pow_left₀ (fro_nonneg _) hR 2
  --> R : fro (C * ZZ B c - ZZ B c * diagonal c) ^ 2 ≤ ρ ^ 2
  have F := fro_sub_sq (C * ZZ B c) (k • (ZZ B c * diagonal c))
  --> F : fro (C * ZZ B c - k • (ZZ B c * diagonal c)) ^ 2 = fro (C * ZZ B c) ^ 2 - 2 * ip (k • (ZZ B c * diagonal c)) (C * ZZ B c) + fro (k • (ZZ B c * diagonal c)) ^ 2
  rw [fro_sub_sq, h.z10, h.z11, e] at R
  --> R : fro (C * ZZ B c) ^ 2 - 2 * (k * z) + z ≤ ρ ^ 2
  rw [ip_comm, ip_smul, ip_comm, fro_smul, mul_pow, sq_abs, h.z10, h.z11, e] at F
  --> F : fro (C * ZZ B c - k • (ZZ B c * diagonal c)) ^ 2 = fro (C * ZZ B c) ^ 2 - 2 * (k * (k * z)) + k ^ 2 * z
  generalize hf : fro (C * ZZ B c - k • _) = f at F
  --> f : ℝ;  hf : fro (C * ZZ B c - k • (ZZ B c * diagonal c)) = f
  --> F : f ^ 2 = fro (C * ZZ B c) ^ 2 - 2 * (k * (k * z)) + k ^ 2 * z
  have f1 : f ≤ ρ := le_of_sq_le_sq (by nlinarith only [R, F, p3, sq_nonneg (1 - k)]) r0
  have k1 : |1 - k| ≤ 2 * ρ := abs_le_of_sq_le_sq (by nlinarith only [R, F, p4, sq_nonneg (1 - k), sq_nonneg f]) (by positivity)
  grw [hρ] at k1
  --> k1 : |1 - k| ≤ 2 * cl.rho
  have r1 := r0.trans hρ
  --> r1 : 0 ≤ cl.rho
  have k2 : cl.klo ≤ k := by rw [klo]; /-> ⊢ 1 - 2 * cl.rho ≤ k -/ linarith only [(abs_le.1 k1).2]
  have k0 := a6.trans_le k2
  --> k0 : 0 < k
  have x0 := (n4_nonneg _).trans hx; have := hp.1; have g0 := (fro_nonneg _).trans h.g; have c0 := hc ▸ fro_nonneg (diagonal c)
  --> x0 : 0 ≤ x;  this : 0 ≤ cl.p;  g0 : 0 ≤ cl.g;  c0 : 0 ≤ cl.c2
  have N {u v} (u0 : 0 ≤ u) (l : u ≤ v) : |k⁻¹| * u ≤ v / cl.klo := by grw [abs_inv, abs_of_pos k0, ← l, ← k2, inv_mul_eq_div]
  refine ⟨cl.kap * k, by positivity, by gcongr, by grw [← hy, e, ← h.lo]; field_simp; rfl, fun a ha => (h.spec k0 e ha).weak (fun _ _ => rfl) le_rfl le_rfl ?_⟩
  --> a : ℕ;  ha : Ev a
  --> ⊢ (EE (grow ((k⁻¹ / cl.kap) • V) K B) (grow ((k⁻¹ / cl.kap) • V) K B) ^ a).trace ≤ cl.u 2 cl.L2 a
  obtain ⟨g1, g2⟩ := hg (k⁻¹ / cl.kap) (by positivity) ⟨by grw [← k2]; apply le_of_eq; ring, by positivity⟩
  --> g1 : Op (zap (EE (grow ((k⁻¹ / cl.kap) • V) K B) (grow ((k⁻¹ / cl.kap) • V) K B)) (s, s)) (cl.r 2)
  --> g2 : fro (EE (grow ((k⁻¹ / cl.kap) • V) K B) (grow ((k⁻¹ / cl.kap) • V) K B)) ≤ cl.T 2
  have e0 : 0 ≤ cl.eOf x ρ := by unfold eOf; /-> ⊢ 0 ≤ ((x + 2 * cl.rho * (cl.p * cl.p * cl.c2)) / cl.klo) ^ 2 + 2 * cl.p * (ρ / cl.klo) + cl.p ^ 2 * cl.g -/ positivity
  have : 0 ≤ 2 - cl.L2 - cl.r 2 := by linarith only [a3]
  refine E2_le _ K c h.sym hZ hp g1 g2 a1 a2 a3 h.z10 ?_ (x := (x + 2 * cl.rho * (cl.p * cl.p * cl.c2)) / cl.klo) (R := ρ / cl.klo) ?_ ?_ h.g
    (by linarith only [a5, h.z00, h.lo, h.hi]) (by grw [h.z00, ← Cl.eOf, he, hρ]; nlinarith only [a7, a4, h.lo]) ha <;> rw [h.CC]
  --> ⊢ ip (ZZ B c * diagonal c) (k⁻¹ • C * ZZ B c) = z
  · rw [Matrix.smul_mul, ip_smul, h.z11, e]; /-> ⊢ k⁻¹ * (k * z) = z -/ field_simp
  --> ⊢ n4 (k⁻¹ • C - P * diagonal c * Pᵀ) ≤ (x + 2 * cl.rho * (cl.p * cl.p * cl.c2)) / cl.klo
  · rw [show k⁻¹ • C - P * diagonal c * Pᵀ = k⁻¹ • (C - P * diagonal c * Pᵀ + (1 - k) • (P * diagonal c * Pᵀ)) by match_scalars <;> field_simp; ring, n4_smul]
    --> ⊢ |k⁻¹| * n4 (C - P * diagonal c * Pᵀ + (1 - k) • (P * diagonal c * Pᵀ)) ≤ …
    exact N (n4_nonneg _) (by grw [n4_add, hx, n4_smul, n4_le_fro, hp.both hp.T, hc, k1])
  --> ⊢ fro (k⁻¹ • C * ZZ B c - ZZ B c * diagonal c) ≤ ρ / cl.klo
  · refine le_of_eq_of_le ?_ (N (hf ▸ fro_nonneg _) f1)
    --> ⊢ fro (k⁻¹ • C * ZZ B c - ZZ B c * diagonal c) = |k⁻¹| * f
    rw [← hf, ← fro_smul, smul_sub, inv_smul_smul₀ k0.ne', Matrix.smul_mul]

end Ok
end Cl
end Ice

end
end

section -- T.Count


/-! The arrow model is dual to the spin model, so bounds on tori bound the entropy. -/
noncomputable section
namespace Ice
open Finset Matrix Filter Topology Problem

def outs {G : Type} [AddCommGroup G] (d : Fin 3 → G) (e : G × Fin 3 → Bool) (x : G) : ℕ :=
  ∑ i, ((if e (x, i) then 1 else 0) + if e (x - d i, i) then 0 else 1)

theorem duality {G : Type} [AddCommGroup G] [Fintype G] [DecidableEq G] (d : Fin 3 → G) (C : G → Prop) [DecidablePred C]
    (w : G → Fin 3 → ℝ) (h1 : ∀ x q, C x → w x q = 1) (h2 : ∀ x q, ¬C x → q ≠ 0 → w x q = 0) :
    ∑ e, ∏ x, (if C x then if 3 ∣ outs d e x then 3 else 0 else w x 0) =
      8 ^ Fintype.card G * ∑ σ : G → Fin 3, ∏ x, w x (σ x) * ∏ i, Jn (σ x) (σ (x + d i)) := by
  obtain ⟨u, hu⟩ : ∃ u : ℂ, 1 + u + u ^ 2 = 0 :=
    ⟨_, by simpa only [sum_range_succ, sum_range_zero, pow_zero, pow_one, zero_add] using
      (Complex.isPrimitiveRoot_exp 3 (by simp)).geom_sum_eq_zero (by simp)⟩
  have u3 : u ^ 3 = 1 := by grind
  let f (q : Fin 3) (b : Bool) := (u ^ q.1) ^ (if b then 2 else 1)
  have k (e x) : ((if C x then if 3 ∣ outs d e x then 3 else 0 else w x 0 : ℝ) : ℂ) =
      ∑ q, w x q * ∏ i, f q (e (x, i)) * f q !e (x - d i, i) := by
    have k (q) : ∏ i, f q (e (x, i)) * f q (!e (x - d i, i)) = (u ^ (outs d e x % 3)) ^ q.1 := by
      simp only [f, ← pow_add, prod_pow_eq_pow_sum]
      --> ⊢ (u ^ ↑q) ^ ∑ i, ((if e (x, i) = true then 2 else 1) + if (!e (x - d i, i)) = true then 2 else 1) = (u ^ (outs d e x % 3)) ^ ↑q
      rw [pow_right_comm, pow_eq_pow_mod _ u3]
      --> ⊢ (u ^ ((∑ i, …) % 3)) ^ ↑q = (u ^ (outs d e x % 3)) ^ ↑q
      congr 2
      --> ⊢ (∑ i, ((if e (x, i) = true then 2 else 1) + if (!e (x - d i, i)) = true then 2 else 1)) % 3 = outs d e x % 3
      rw [← Nat.add_mul_mod_self_left (outs _ _ _) 3 2, show 3 * 2 = ∑ _ : Fin 3, 2 from rfl, outs, ← sum_add_distrib]
      --> ⊢ … = (∑ x_1, (((if e (x, x_1) = true then 1 else 0) + if e (x - d x_1, x_1) = true then 0 else 1) + 2)) % 3
      congr! 2; /-> a✝ : x✝ ∈ univ  ⊢ ((if e (x, x✝) = true then 2 else 1) + if (!e (x - d x✝, x✝)) = true then 2 else 1) = ((if e (x, x✝) = true then 1 else 0) + if e (x - d x✝, x✝) = true then 0 else 1) + 2 -/ grind
    simp only [k, Fin.sum_univ_three, Nat.dvd_iff_mod_eq_zero]
    --> ⊢ ↑(if C x then if outs d e x % 3 = 0 then 3 else 0 else w x 0) = ↑(w x 0) * (u ^ (outs d e x % 3)) ^ ↑0 + ↑(w x 1) * (u ^ (outs d e x % 3)) ^ ↑1 + ↑(w x 2) * (u ^ (outs d e x % 3)) ^ ↑2
    by_cases c : C x
    --> c : C x
    · have := Nat.mod_lt (outs d e x) three_pos
      --> this : outs d e x % 3 < 3
      interval_cases outs d e x % 3 <;> simp [c, h1] <;> grind
    --> c : ¬C x
    · simp [c, h2]
  have l (p q) : 2 * (Jn p q : ℂ) = ∑ b, f p b * f q !b := by
    clear k h1 h2
    fin_cases p <;> fin_cases q <;> simp [f, Jn] <;> grind
  apply Complex.ofReal_injective
  --> ⊢ ↑… = ↑(8 ^ Fintype.card G * …)
  push_cast
  --> ⊢ ∑ x, ∏ i, ↑(if C i then if 3 ∣ outs d x i then 3 else 0 else w i 0) = 8 ^ Fintype.card G * ∑ x, ∏ x_1, ↑(w x_1 (x x_1)) * ∏ i, ↑(Jn (x x_1) (x (x_1 + d i)))
  simp only [k, Fintype.prod_sum]
  --> ⊢ (∑ x, ∑ x_1, ∏ i, ↑(w i (x_1 i)) * ∏ i_1, f (x_1 i) (x (i, i_1)) * f (x_1 i) !x (i - d i_1, i_1)) = …
  rw [sum_comm, Finset.mul_sum]
  --> ⊢ (∑ y, ∑ x, ∏ i, ↑(w i (y i)) * ∏ i_1, f (y i) (x (i, i_1)) * f (y i) !x (i - d i_1, i_1)) = ∑ i, 8 ^ Fintype.card G * ∏ x, ↑(w x (i x)) * ∏ i_1, ↑(Jn (i x) (i (x + d i_1)))
  refine sum_congr rfl fun σ _ => ?_
  --> σ : G → Fin 3;  x✝ : σ ∈ univ
  --> ⊢ (∑ x, ∏ i, ↑(w i (σ i)) * ∏ i_1, f (σ i) (x (i, i_1)) * f (σ i) !x (i - d i_1, i_1)) = 8 ^ Fintype.card G * ∏ x, ↑(w x (σ x)) * ∏ i, ↑(Jn (σ x) (σ (x + d i)))
  have m (e : G × Fin 3 → Bool) : ∏ x, ∏ i, f (σ x) (!e (x - d i, i)) = ∏ x, ∏ i, f (σ (x + d i)) (!e (x, i)) := by
    rw [Finset.prod_comm, eq_comm, Finset.prod_comm]
    --> ⊢ (∏ y, ∏ x, f (σ (x + d y)) !e (x, y)) = ∏ y, ∏ x, f (σ x) !e (x - d y, y)
    exact prod_congr rfl fun i _ => Fintype.prod_equiv (.addRight (d i)) _ _ (by simp)
  have n := Fintype.prod_sum fun (p : G × Fin 3) b => f (σ p.1) b * f (σ (p.1 + d p.2)) !b
  --> n : (∏ i, ∑ j, f (σ i.1) j * f (σ (i.1 + d i.2)) !j) = ∑ x, ∏ i, f (σ i.1) (x i) * f (σ (i.1 + d i.2)) !x i
  simp only [← l, prod_mul_distrib, Fintype.prod_prod_type] at n
  --> n : (∏ x, ∏ y, 2) * ∏ x, ∏ x_1, ↑(Jn (σ x) (σ (x + d x_1))) = ∑ x, (∏ x_1, ∏ x_2, f (σ x_1) (x (x_1, x_2))) * ∏ x_1, ∏ x_2, f (σ (x_1 + d x_2)) !x (x_1, x_2)
  simp only [prod_mul_distrib, ← Finset.mul_sum, m, ← n]
  --> ⊢ (∏ x, ↑(w x (σ x))) * ((∏ x, ∏ y, 2) * ∏ x, ∏ x_1, ↑(Jn (σ x) (σ (x + d x_1)))) = 8 ^ Fintype.card G * ((∏ x, ↑(w x (σ x))) * ∏ x, ∏ i, ↑(Jn (σ x) (σ (x + d i))))
  norm_num; /-> ⊢ (∏ x, ↑(w x (σ x))) * (8 ^ Fintype.card G * …) = … -/ ring

variable {n : ℕ}

abbrev Tor (n : ℕ) := Fin 3 → Fin (n + 1)

theorem count_eq (n) : count (n + 1) =
    #{e : Tor n × Fin 3 → Bool | ∀ x : Tor n, (∀ i, x i ≠ 0) → 3 ∣ outs (Pi.single · 1) e x} := by
  let m (x : Tor n) : Site := fun i => x i
  have inj (x y) : m x = m y ↔ x = y := by simp [m, funext_iff, Fin.val_inj]
  have sur (y) : y ∈ cube (n + 1) ↔ ∃ x, m x = y := by
    simp only [cube, Fintype.mem_piFinset, mem_Ico, funext_iff, m]
    --> ⊢ (∀ (a : Fin 3), 0 ≤ y a ∧ y a < ↑(n + 1)) ↔ ∃ x, ∀ (x_1 : Fin 3), ↑↑(x x_1) = y x_1
    exact ⟨fun h => ⟨fun i => ⟨(y i).toNat, by grind⟩, by grind⟩, by grind⟩
  let F (e : Tor n × Fin 3 → Bool) := image (fun p => (m p.1, p.2)) {p | e p}
  have mem (e x i) : (m x, i) ∈ F e ↔ e (x, i) := by simp [F, inj]
  have sub (e) : F e ⊆ cube (n + 1) ×ˢ univ := image_subset_iff.2 (by simp [sur])
  have ok (e) : (∀ x ∈ cube (n + 1), (∀ i, 0 < x i) → 3 ∣ arrowsOut (F e) x) ↔
      ∀ x : Tor n, (∀ i, x i ≠ 0) → 3 ∣ outs (Pi.single · 1) e x := by
    simp only [sur, forall_exists_index, forall_apply_eq_imp_iff]
    --> ⊢ (∀ (a : Tor n), (∀ (i : Fin 3), 0 < m a i) → 3 ∣ arrowsOut (F e) (m a)) ↔ …
    refine forall_congr' fun x => imp_congr_ctx (by simp [m, Fin.pos_iff_ne_zero]) fun h => ?_
    --> x : Tor n;  h : ∀ (i : Fin 3), x i ≠ 0
    --> ⊢ 3 ∣ arrowsOut (F e) (m x) ↔ 3 ∣ outs (fun x => Pi.single x 1) e x
    have k (i) : m x - Pi.single i 1 = m (x - Pi.single i 1) := by
      ext j
      --> j : Fin 3  ⊢ (m x - Pi.single i 1) j = m (x - Pi.single i 1) j
      by_cases e : j = i
      --> e : j = i
      · have := Fin.val_ne_zero_iff.2 (h i)
        --> this : ↑(x i) ≠ 0
        simp [m, e, Fin.val_sub_one_of_ne_zero (h i)]; /-> ⊢ ↑↑(x i) - 1 = ↑(↑(x i) - 1) -/ omega
      --> e : ¬j = i
      · simp [m, e]
    simp only [arrowsOut, outs, k, mem]
  rw [count, ← Fintype.card_subtype, ← Nat.card_eq_fintype_card, eq_comm]
  --> ⊢ Nat.card { x // ∀ (x_1 : Tor n), (∀ (i : Fin 3), x_1 i ≠ 0) → 3 ∣ outs (fun x => Pi.single x 1) x x_1 } = Nat.card { S // S ⊆ cube (n + 1) ×ˢ univ ∧ ∀ x ∈ cube (n + 1), (∀ (i : Fin 3), 0 < x i) → 3 ∣ arrowsOut S x }
  refine Nat.card_eq_of_bijective (fun e => ⟨F e, sub e, (ok e).2 e.2⟩) ⟨fun e f h => ?_, fun ⟨S, h, k⟩ => ?_⟩
  --> e f : { x // ∀ (x_1 : Tor n), (∀ (i : Fin 3), x_1 i ≠ 0) → 3 ∣ outs (fun x => Pi.single x 1) x x_1 }
  --> h : (fun e => ⟨F ↑e, ⋯⟩) e = (fun e => ⟨F ↑e, ⋯⟩) f  ⊢ e = f
  · ext ⟨x, i⟩
    --> x : Tor n;  i : Fin 3  ⊢ ↑e (x, i) = ↑f (x, i)
    rw [Bool.eq_iff_iff, ← mem, ← mem, Subtype.mk.inj h]
  --> x✝ : { S // S ⊆ cube (n + 1) ×ˢ univ ∧ ∀ x ∈ cube (n + 1), (∀ (i : Fin 3), 0 < x i) → 3 ∣ arrowsOut S x }
  --> S : Finset (Site × Fin 3);  h : S ⊆ cube (n + 1) ×ˢ univ
  --> k : ∀ x ∈ cube (n + 1), (∀ (i : Fin 3), 0 < x i) → 3 ∣ arrowsOut S x
  --> ⊢ ∃ a, (fun e => ⟨F ↑e, ⋯⟩) a = ⟨S, ⋯⟩
  · have e : F (fun p => (m p.1, p.2) ∈ S) = S := by
      ext ⟨y, i⟩
      --> y : Site;  i : Fin 3  ⊢ ((y, i) ∈ F fun p => decide ((m p.1, p.2) ∈ S)) ↔ (y, i) ∈ S
      by_cases c : y ∈ cube (n + 1)
      --> c : y ∈ cube (n + 1)
      · obtain ⟨x, rfl⟩ := (sur y).1 c
        --> x : Tor n;  c : m x ∈ cube (n + 1)
        --> ⊢ ((m x, i) ∈ F fun p => decide ((m p.1, p.2) ∈ S)) ↔ (m x, i) ∈ S
        simp [mem]
      --> c : y ∉ cube (n + 1)
      · exact iff_of_false (fun k => c (mem_product.1 (sub _ k)).1) fun k => c (mem_product.1 (h k)).1
    exact ⟨⟨_, (ok _).1 (e.symm ▸ k)⟩, Subtype.ext e⟩

theorem Z3_tor (w : Fin 3 → ℝ) : Z3 (n + 1) (n + 1) (n + 1) (Jn * diagonal w) (Jn * diagonal w) (Jn * diagonal w) =
    ∑ σ : Tor n → Fin 3, ∏ x : Tor n, (∏ i, if x i = 0 then w (σ x) else 1) * ∏ i, Jn (σ x) (σ (x + Pi.single i 1)) := by
  let e : Fin (n + 1) × Fin (n + 1) × Fin (n + 1) ≃ Tor n :=
    ⟨fun p => ![p.2.2, p.2.1, p.1], fun x => (x 2, x 1, x 0), fun _ => rfl, fun x => by ext i; /-> x : Tor n;  i : Fin (Nat.succ 2)  ⊢ ↑((fun p => ![p.2.2, p.2.1, p.1]) ((fun x => (x 2, x 1, x 0)) x) i) = ↑(x i) -/ fin_cases i <;> rfl⟩
  symm
  --> ⊢ … = Z3 (n + 1) (n + 1) (n + 1) (Jn * diagonal w) (Jn * diagonal w) (Jn * diagonal w)
  refine Fintype.sum_equiv ⟨fun σ z y x => σ (e (z, y, x)), fun σ x => σ (x 2) (x 1) (x 0),
    fun σ => funext fun x => congrArg σ (e.apply_symm_apply x), fun _ => rfl⟩ _ _ fun σ => ?_
  --> σ : Tor n → Fin 3  ⊢ (long)
  trans ∏ x : Tor n, ∏ i, seam Jn (Jn * diagonal w) (x i) (σ x) (σ (x + Pi.single i 1))
  --> ⊢ … = ∏ x, ∏ i, seam Jn (Jn * diagonal w) (x i) (σ x) (σ (x + Pi.single i 1))
  · simp only [← prod_mul_distrib]
    --> ⊢ ∏ x, ∏ x_1, (if x x_1 = 0 then w (σ x) else 1) * Jn (σ x) (σ (x + Pi.single x_1 1)) = …
    rw [Finset.prod_comm, eq_comm, Finset.prod_comm]
    --> ⊢ ∏ y, ∏ x, seam Jn (Jn * diagonal w) (x y) (σ x) (σ (x + Pi.single y 1)) = ∏ y, ∏ x, (if x y = 0 then w (σ x) else 1) * Jn (σ x) (σ (x + Pi.single y 1))
    refine prod_congr rfl fun i _ => .symm ?_
    --> i : Fin 3;  x✝ : i ∈ univ
    --> ⊢ ∏ x, (if x i = 0 then w (σ x) else 1) * Jn (σ x) (σ (x + Pi.single i 1)) = ∏ x, seam Jn (Jn * diagonal w) (x i) (σ x) (σ (x + Pi.single i 1))
    rw [prod_mul_distrib, ← Equiv.prod_comp (.addRight (Pi.single i 1 : Tor n)), ← prod_mul_distrib]
    --> ⊢ ∏ x, (if (Equiv.addRight (Pi.single i 1)) x i = 0 then w (σ ((Equiv.addRight (Pi.single i 1)) x)) else 1) * Jn (σ x) (σ (x + Pi.single i 1)) = …
    have k (x : Fin (n + 1)) : x + 1 = 0 ↔ x.1 = n := by simp [Fin.ext_iff, Fin.val_add_one, -Fin.val_eq_zero_iff]
    refine prod_congr rfl fun x _ => ?_
    --> x : Fin 3 → Fin (n + 1);  x✝ : x ∈ univ
    --> ⊢ (if (Equiv.addRight (Pi.single i 1)) x i = 0 then w (σ ((Equiv.addRight (Pi.single i 1)) x)) else 1) * Jn (σ x) (σ (x + Pi.single i 1)) = seam Jn (Jn * diagonal w) (x i) (σ x) (σ (x + Pi.single i 1))
    by_cases c : (x i).1 = n <;> simp [seam, k, c, mul_comm]
  · simp only [← e.prod_comp, Fintype.prod_prod_type, Fin.prod_univ_three, Equiv.coe_fn_mk]
    have k (x y z) : e (z, y, x) + Pi.single 0 1 = e (z, y, x + 1) ∧ e (z, y, x) + Pi.single 1 1 = e (z, y + 1, x) ∧
        e (z, y, x) + Pi.single 2 1 = e (z + 1, y, x) := by
      refine ⟨?_, ?_, ?_⟩ <;> ext i : 1 <;> fin_cases i <;> simp <;> rfl
    simp [k, rot]; rfl

theorem le_count (n) : 8 ^ (n + 1) ^ 3 * Z3 (n + 1) (n + 1) (n + 1) Jn Jn Jn ≤ 3 ^ (n + 1) ^ 3 * count (n + 1) := by
  have h := Z3_tor (n := n) fun _ => 1
  --> h : Z3 (n + 1) (n + 1) (n + 1) (Jn * diagonal fun x => 1) (Jn * diagonal fun x => 1) (Jn * diagonal fun x => 1) = ∑ σ, ∏ x, (∏ i, if x i = 0 then 1 else 1) * ∏ i, Jn (σ x) (σ (x + Pi.single i 1))
  have k := duality (G := Tor n) (Pi.single · 1) (fun _ => True) (fun _ _ => 1) (by simp) (by simp)
  --> k : (∑ e, ∏ x, if True then if 3 ∣ outs (fun x => Pi.single x 1) e x then 3 else 0 else 1) = 8 ^ Fintype.card (Tor n) * ∑ σ, ∏ x, 1 * ∏ i, Jn (σ x) (σ (x + Pi.single i 1))
  simp only [diagonal_one, mul_one, ite_self, prod_const_one, if_true, Fintype.card_fun, Fintype.card_fin] at h k
  --> h : Z3 (n + 1) (n + 1) (n + 1) Jn Jn Jn = ∑ x, ∏ x_1, 1 * ∏ i, Jn (x x_1) (x (x_1 + Pi.single i 1))
  --> k : (∑ x, ∏ x_1, if 3 ∣ outs (fun x => Pi.single x 1) x x_1 then 3 else 0) = 8 ^ (n + 1) ^ 3 * …
  rw [h, ← k, count_eq, ← sum_boole, Finset.mul_sum]
  --> ⊢ (∑ x, ∏ x_1, if 3 ∣ outs (fun x => Pi.single x 1) x x_1 then 3 else 0) ≤ ∑ i, 3 ^ (n + 1) ^ 3 * if ∀ (x : Tor n), (∀ (i : Fin 3), x i ≠ 0) → 3 ∣ outs (fun x => Pi.single x 1) i x then 1 else 0
  gcongr
  --> x : Tor n × Fin 3 → Bool;  a✝ : x ∈ univ
  --> ⊢ (∏ x_1, …) ≤ 3 ^ (n + 1) ^ 3 * if ∀ (x_1 : Tor n), (∀ (i : Fin 3), x_1 i ≠ 0) → 3 ∣ outs (fun x => Pi.single x 1) x x_1 then 1 else 0
  rw [Fintype.prod_ite_zero]
  --> ⊢ (if ∀ (i : Tor n), 3 ∣ outs (fun x => Pi.single x 1) x i then ∏ i, 3 else 0) ≤ …
  split_ifs with p q
  --> p : ∀ (i : Tor n), 3 ∣ outs (fun x => Pi.single x 1) x i
  --> q : ∀ (x_1 : Tor n), (∀ (i : Fin 3), x_1 i ≠ 0) → 3 ∣ outs (fun x => Pi.single x 1) x x_1
  --> ⊢ ∏ i, 3 ≤ 3 ^ (n + 1) ^ 3 * 1
  exacts [by simp, (q fun x _ => p x).elim, by positivity, by positivity]

theorem count_le (n) : 3 ^ (n + 1) ^ 3 * count (n + 1) ≤ 8 ^ (n + 1) ^ 3 * Z3 (n + 1) (n + 1) (n + 1) pin pin pin := by
  have k := duality (G := Tor n) (Pi.single · 1) (fun x => ∀ i, x i ≠ 0) (fun x q => ∏ i, if x i = 0 then pinw q else 1)
    (by simp +contextual) (by simp +contextual [prod_eq_zero_iff, pinw, -forall_exists_index])
  --> k : (∑ e, ∏ x, if ∀ (i : Fin 3), x i ≠ 0 then if 3 ∣ outs (fun x => Pi.single x 1) e x then 3 else 0 else ∏ i, if x i = 0 then pinw 0 else 1) = 8 ^ Fintype.card (Tor n) * ∑ σ, ∏ x, (∏ i, if x i = 0 then pinw (σ x) else 1) * ∏ i, Jn (σ x) (σ (x + Pi.single i 1))
  have c : Fintype.card (Tor n) = (n + 1) ^ 3 := by simp
  rw [pin, Z3_tor, ← c, ← k, count_eq, ← sum_boole, Finset.mul_sum]
  --> ⊢ (∑ i, 3 ^ Fintype.card (Tor n) * if ∀ (x : Tor n), (∀ (i : Fin 3), x i ≠ 0) → 3 ∣ outs (fun x => Pi.single x 1) i x then 1 else 0) ≤ ∑ e, ∏ x, if ∀ (i : Fin 3), x i ≠ 0 then if 3 ∣ outs (fun x => Pi.single x 1) e x then 3 else 0 else ∏ i, if x i = 0 then pinw 0 else 1
  clear k
  gcongr
  --> i : Tor n × Fin 3 → Bool;  a✝ : i ∈ univ
  --> ⊢ (3 ^ Fintype.card (Tor n) * …) ≤ ∏ x, if ∀ (i : Fin 3), x i ≠ 0 then if 3 ∣ outs (fun x => Pi.single x 1) i x then 3 else 0 else ∏ i, if x i = 0 then pinw 0 else 1
  split_ifs with p
  --> p : ∀ (x : Tor n), (∀ (i : Fin 3), x i ≠ 0) → 3 ∣ outs (fun x => Pi.single x 1) i x
  --> ⊢ 3 ^ Fintype.card (Tor n) * 1 ≤ …
  · rw [mul_one, ← card_univ, ← prod_const]
    --> ⊢ ∏ _x, 3 ≤ …
    gcongr with x
    --> x : Tor n;  a✝ : x ∈ univ
    --> ⊢ 3 ≤ if ∀ (i : Fin 3), x i ≠ 0 then if 3 ∣ outs (fun x => Pi.single x 1) i x then 3 else 0 else ∏ i, if x i = 0 then pinw 0 else 1
    by_cases q : ∀ i, x i ≠ 0
    --> q : ∀ (i : Fin 3), x i ≠ 0
    · rw [if_pos q, if_pos (p x q)]
    --> q : ¬∀ (i : Fin 3), x i ≠ 0
    · simp only [q, pinw, if_true, if_false, Fin.prod_univ_three]
      --> ⊢ 3 ≤ ((if x 0 = 0 then 3 else 1) * if x 1 = 0 then 3 else 1) * if x 2 = 0 then 3 else 1
      split_ifs <;> norm_num
      --> h✝² : ¬x 0 = 0;  h✝¹ : ¬x 1 = 0;  h✝ : ¬x 2 = 0  ⊢ False
      exact q fun i => by fin_cases i <;> assumption
  --> p : ¬∀ (x : Tor n), (∀ (i : Fin 3), x i ≠ 0) → 3 ∣ outs (fun x => Pi.single x 1) i x
  --> ⊢ 3 ^ Fintype.card (Tor n) * 0 ≤ …
  · rw [mul_zero]; unfold pinw; /-> ⊢ 0 ≤ ∏ x, if ∀ (i : Fin 3), x i ≠ 0 then … else ∏ i, if x i = 0 then if 0 = 0 then 3 else 0 else 1 -/ positivity

theorem log_count_le {t : ℝ} (ht : 1 ≤ t) {m0} (h : ∀ m, Ev m → m0 ≤ m → Zg m m m ≤ t ^ (m * m * m)) {U : ℝ}
    (hU : Real.log (8 / 3 * t) < U) : ∀ᶠ L in atTop, Real.log (count L) / (L : ℝ) ^ 3 ≤ U := by
  let f (x : ℝ) := Real.log (8 / 3) + 3 * (Real.log 2 * x ^ 3 + Real.log 81 * (1 + x) ^ 2 * x) + Real.log 4 * x ^ 3 + Real.log t * (1 + x) ^ 3
  have c : Continuous f := by fun_prop
  rw [Real.log_mul (by simp) (by positivity)] at hU
  --> hU : Real.log (8 / 3) + Real.log t < U
  filter_upwards [((c.tendsto 0).comp tendsto_inv_atTop_nhds_zero_nat).eventually_le_const (u := U) (by simpa [f] using hU),
    eventually_gt_atTop m0] with L k l
  --> L : ℕ;  k : (f ∘ fun n => (↑n)⁻¹) L ≤ U;  l : m0 < L
  obtain ⟨n, rfl⟩ := Nat.exists_eq_add_one.2 l.pos
  --> n : ℕ;  k : (f ∘ fun n => (↑n)⁻¹) (n + 1) ≤ U;  l : m0 < n + 1
  --> ⊢ Real.log ↑(count (n + 1)) / ↑(n + 1) ^ 3 ≤ U
  obtain ⟨m, hm, m1, m2⟩ : ∃ m, Ev m ∧ n + 1 ≤ m ∧ m ≤ n + 2 := ⟨n + 2 - n % 2, by unfold Ev; /-> ⊢ ((n + 2 - n % 2) % 2 = 0 ∧ 0 < n + 2 - n % 2) ∧ n + 1 ≤ n + 2 - n % 2 ∧ n + 2 - n % 2 ≤ n + 2 -/ omega⟩
  have e : (count (n + 1) : ℝ) + 1 ≤ (8 / 3) ^ (n + 1) ^ 3 * ((2 * 81 ^ ((n + 2) * (n + 2))) ^ 3 * (4 * t ^ ((n + 2) * (n + 2) * (n + 2)))) := by
    trans (8 / 3) ^ (n + 1) ^ 3 * (Z3 (n + 1) (n + 1) (n + 1) pin pin pin + 1)
    --> ⊢ ↑(count (n + 1)) + 1 ≤ (8 / 3) ^ (n + 1) ^ 3 * (Z3 (n + 1) (n + 1) (n + 1) pin pin pin + 1)
    · rw [mul_add, mul_one]
      --> ⊢ ↑(count (n + 1)) + 1 ≤ (8 / 3) ^ (n + 1) ^ 3 * Z3 (n + 1) (n + 1) (n + 1) pin pin pin + (8 / 3) ^ (n + 1) ^ 3
      refine add_le_add ?_ (one_le_pow₀ (by norm_num))
      --> ⊢ ↑(count (n + 1)) ≤ (8 / 3) ^ (n + 1) ^ 3 * Z3 (n + 1) (n + 1) (n + 1) pin pin pin
      rw [div_pow, div_mul_eq_mul_div, le_div_iff₀' (by positivity)]; /-> ⊢ 3 ^ (n + 1) ^ 3 * ↑(count (n + 1)) ≤ 8 ^ (n + 1) ^ 3 * Z3 (n + 1) (n + 1) (n + 1) pin pin pin -/ exact count_le n
    --> ⊢ (8 / 3) ^ (n + 1) ^ 3 * (Z3 (n + 1) (n + 1) (n + 1) pin pin pin + 1) ≤ …
    · grw [pin_le_Zg hm m1, h m hm (by omega)]
      --> ⊢ (8 / 3) ^ (n + 1) ^ 3 * ((2 * 81 ^ (m * m)) ^ 3 * (3 * t ^ (m * m * m) + 1)) ≤ …
      gcongr _ * ((2 * _ ^ (?_ * ?_)) ^ 3 * ?_)
      --> ⊢ 1 ≤ 81
      · norm_num
      --> ⊢ 3 * t ^ (m * m * m) + 1 ≤ 4 * t ^ ((n + 2) * (n + 2) * (n + 2))
      · grw [← m2]; /-> ⊢ 3 * t ^ (m * m * m) + 1 ≤ 4 * t ^ (m * m * m) -/ linarith [one_le_pow₀ (n := m * m * m) ht]
  refine le_trans ?_ k
  --> ⊢ Real.log ↑(count (n + 1)) / ↑(n + 1) ^ 3 ≤ (f ∘ fun n => (↑n)⁻¹) (n + 1)
  have this (x : ℕ) : Real.log x ≤ Real.log (x + 1) := by
    rcases x.eq_zero_or_pos with rfl | p
    --> ⊢ Real.log ↑0 ≤ Real.log (↑0 + 1)
    exacts [by simp, Real.log_le_log (by positivity) (by simp)]
  grw [this, e]
  --> ⊢ Real.log ((8 / 3) ^ (n + 1) ^ 3 * ((2 * 81 ^ ((n + 2) * (n + 2))) ^ 3 * (4 * t ^ ((n + 2) * (n + 2) * (n + 2))))) / ↑(n + 1) ^ 3 ≤ (f ∘ fun n => (↑n)⁻¹) (n + 1)
  simp (disch := positivity) only [Real.log_mul, Real.log_pow, f, Function.comp]
  --> ⊢ (↑((n + 1) ^ 3) * Real.log (8 / 3) + (↑3 * (Real.log 2 + ↑((n + 2) * (n + 2)) * Real.log 81) + (Real.log 4 + ↑((n + 2) * (n + 2) * (n + 2)) * Real.log t))) / ↑(n + 1) ^ 3 ≤ Real.log (8 / 3) + 3 * (Real.log 2 * (↑(n + 1))⁻¹ ^ 3 + Real.log 81 * (1 + (↑(n + 1))⁻¹) ^ 2 * (↑(n + 1))⁻¹) + Real.log 4 * (↑(n + 1))⁻¹ ^ 3 + Real.log t * (1 + (↑(n + 1))⁻¹) ^ 3
  apply le_of_eq; push_cast; field_simp; /-> ⊢ (↑n + 1) ^ 3 * Real.log (8 / 3) + (3 * (Real.log 2 + (↑n + 2) ^ 2 * Real.log 81) + (Real.log 4 + (↑n + 2) ^ 3 * Real.log t)) = (↑n + 1) ^ 3 * Real.log (8 / 3) + 3 * (Real.log 2 + Real.log 81 * (↑n + 1 + 1) ^ 2) + Real.log 4 + Real.log t * (↑n + 1 + 1) ^ 3 -/ ring

theorem upper_of {t : ℝ} (ht : 1 ≤ t) {m0} (h : ∀ m, Ev m → m0 ≤ m → Zg m m m ≤ t ^ (m * m * m)) {U : ℝ}
    (hU : Real.log (8 / 3 * t) < U) : Upper U :=
  limsup_le_of_le (isCoboundedUnder_le_of_le _ (x := 0) fun _ => by positivity) (log_count_le ht h hU)

theorem lower_of {t : ℝ} (ht : 0 < t) {m0} (h : ∀ m, Ev m → m0 ≤ m → t ^ m ^ 3 ≤ Z3 m m m Jn Jn Jn) {L : ℝ}
    (hL : L ≤ Real.log (8 / 3 * t)) : Lower L := by
  refine hL.trans (le_limsup_of_frequently_le (frequently_atTop.2 fun n => ⟨2 * (n + m0) + 1 + 1, by omega, ?_⟩)
    (isBoundedUnder_of ⟨3 * Real.log 2, fun n => div_le_of_le_mul₀ (by positivity) (by positivity) ?_⟩))
  --> n : ℕ
  --> ⊢ Real.log (8 / 3 * t) ≤ Real.log ↑(count (2 * (n + m0) + 1 + 1)) / ↑(2 * (n + m0) + 1 + 1) ^ 3
  · have k := le_count (2 * (n + m0) + 1)
    --> k : 8 ^ (2 * (n + m0) + 1 + 1) ^ 3 * Z3 (2 * (n + m0) + 1 + 1) (2 * (n + m0) + 1 + 1) (2 * (n + m0) + 1 + 1) Jn Jn Jn ≤ 3 ^ (2 * (n + m0) + 1 + 1) ^ 3 * ↑(count (2 * (n + m0) + 1 + 1))
    grw [← h _ (by unfold Ev; omega) (by omega)] at k
    --> k : 8 ^ (2 * (n + m0) + 1 + 1) ^ 3 * t ^ (2 * (n + m0) + 1 + 1) ^ 3 ≤ …
    rw [le_div_iff₀' (by positivity), ← Nat.cast_pow, ← Real.log_pow]
    --> ⊢ Real.log ((8 / 3 * t) ^ (2 * (n + m0) + 1 + 1) ^ 3) ≤ Real.log ↑(count (2 * (n + m0) + 1 + 1))
    gcongr
    --> ⊢ (8 / 3 * t) ^ (2 * (n + m0) + 1 + 1) ^ 3 ≤ ↑(count (2 * (n + m0) + 1 + 1))
    rwa [mul_pow, div_pow, div_mul_eq_mul_div, div_le_iff₀' (by positivity)]
  --> n : ℕ  ⊢ Real.log ↑(count n) ≤ 3 * Real.log 2 * ↑n ^ 3
  · have k : count n ≤ 2 ^ (n ^ 3 * 3) := by
      refine (Nat.card_mono (cube n ×ˢ (univ : Finset (Fin 3))).powerset.finite_toSet fun S h => mem_powerset.2 h.1).trans ?_
      --> ⊢ Nat.card ↑↑(cube n ×ˢ univ).powerset ≤ 2 ^ (n ^ 3 * 3)
      rw [Nat.card_coe_set_eq, Set.ncard_coe_finset]; /-> ⊢ #(cube n ×ˢ univ).powerset ≤ 2 ^ (n ^ 3 * 3) -/ simp [cube]
    rcases (count n).eq_zero_or_pos with p | p
    --> p : count n = 0
    · simp [p]; /-> ⊢ 0 ≤ 3 * Real.log 2 * ↑n ^ 3 -/ positivity
    --> p : count n > 0
    · grw [k]; /-> ⊢ Real.log ↑(2 ^ (n ^ 3 * 3)) ≤ 3 * Real.log 2 * ↑n ^ 3 -/ simp [mul_comm, mul_assoc]

end Ice

end
end

section -- P.Boot



/-! From small tori to large ones, and to the entropy. -/
noncomputable section
namespace Ice
open Finset Matrix
set_option maxHeartbeats 400000

theorem root_pos (w c) : 0 < root w c := Real.exp_pos _
theorem le_root (w) {c} (h : 0 < c) : w ≤ root w c ^ c := by
  rw [root, ← Real.exp_nat_mul, mul_div_cancel₀ _ (by positivity)]; /-> ⊢ w ≤ Real.exp (Real.log w) -/ apply Real.le_exp_log

theorem RP2.le {Z a b c d} {t : ℝ} (h : RP2 Z) (ha : Ev a) (hb : Ev b) (hc : Ev c) (hd : Ev d) (p : a ≤ c) (q : b ≤ d) (t0 : 0 < t) (e : Z a b ≤ t ^ (a * b)) :
    Z c d ≤ t ^ (c * d) := by
  have k {a b d} (hb : Ev b) (hd : Ev d) (q : b ≤ d) (e : Z a b ≤ t ^ (a * b)) : Z d a ≤ t ^ (d * a) := by
    rw [h.swap, pow_mul']; /-> ⊢ Z a d ≤ (t ^ a) ^ d -/ exact (h.spec a).mono hb hd q (by positivity) (pow_mul t a b ▸ e)
  exact k ha hc p (k hb hd q e)

theorem Zg_le {a b c d} {t : ℝ} (hc : Ev c) (hd : Ev d) (q : c ≤ d) (t0 : 0 < t) (e : Zg a b c ≤ t ^ (c * (a * b))) : Zg d a b ≤ t ^ (b * (d * a)) := by
  grw [Zg_swap1, Zg_swap2, (Zg_spec a b 0).mono hc hd q (by positivity) (pow_mul' t c _ ▸ e)]; apply le_of_eq; /-> ⊢ (t ^ (a * b)) ^ d = t ^ (b * (d * a)) -/ ring

theorem Chain.ev {c : Chain} (ok : c.ok = 1) {i} (h : i < c.n + c.d) : Ev (c.a i) := (flagA ok i h).1

theorem Chain.sound {c : Chain} (ok : c.ok = 1) (Z : ℕ → ℕ → ℝ) (e : ∀ i, Z (i + 1) (c.a (i + 1)) = Z i (c.a (i + c.d)))
    (h : ∀ i < c.n, Spec (Z i) (c.u0 i) (c.l1 i) (c.u2 i)) (z : Z 0 (c.a 0) ≤ c.z0) : Z c.n (c.a c.n) ≤ c.z c.n := by
  suffices ∀ i ≤ c.n, Z i (c.a i) ≤ c.z i from this _ le_rfl
  --> ⊢ ∀ i ≤ c.n, Z i (c.a i) ≤ c.z i
  intro i p
  --> i : ℕ;  p : i ≤ c.n
  induction i with
  --> p : 0 ≤ c.n  ⊢ Z 0 (c.a 0) ≤ c.z 0
  | zero => exact z
  | succ i ih =>
    --> ih : i ≤ c.n → Z i (c.a i) ≤ c.z i;  p : i + 1 ≤ c.n  ⊢ Z (i + 1) (c.a (i + 1)) ≤ c.z (i + 1)
    obtain ⟨a, b, d, f, g, k, l⟩ := flag.1 ((flagA ok i (by omega)).2.resolve_left (by omega))
    --> a : c.a i ≤ c.a (i + c.d);  b : 0 < c.u0 i;  d : 0 < c.l1 i;  f : 0 ≤ c.r i;  g : c.r i ≤ c.L i
    --> k : c.z i ≤ (c.l1 i / c.u0 i) ^ c.a i + c.r i ^ c.a i
    --> l : c.u2 i - (c.L i + c.r i) * c.l1 i + c.L i * c.r i * c.u0 i ≤ 0
    exact (e i).trans_le ((h i p).temple (ev ok (by omega)) (ev ok (by omega)) a b d f g ((ih (by omega)).trans k) l)

theorem Two.ov_pos (t : Two) {a b} (hb : Ev b) (n m) : t.ov n m 0 a b ≤ ∑ u, t.ov n m u a b :=
  single_le_sum (fun u _ => ((t.ov_rp n m u).spec a).nonneg hb) (mem_univ 0)

namespace Boot
variable {B : Boot}

def Up (B : Boot) (j n) := (B.cl j).Up (B.tw.ov n n 0) ∧ ∃ (H : Hats) (T : Ten), H.four ≤ B.v4 j ∧ T.ok = 1 ∧ 0 < T.tw.D ∧ T.tw = B.tw ∧ T.nf = n ∧
  T.g = fun k => H.g k * ((B.cl j).kap * (B.cl j).klo) ^ 2

theorem two {i h} (ok : B.ok2 i h = 1) (l : h < 2) (U : B.Up (2 * h) (3 ^ h)) :
    Ev (B.a 1 (i + 1)) ∧ Ev (B.a 1 (i + 2)) ∧ ∑ u, B.tw.ov (3 ^ h) (3 ^ h) u (B.a 1 (i + 1)) (B.a 1 (i + 2)) ≤ 3 * B.mom (i + 2) (2 * h) := by
  obtain ⟨o, a0, a1, a2, e0, e1, a4, m⟩ := flag.1 ok
  --> o : (B.ch2 i h).ok = 1;  a0 : B.a (2 * i + h + 2) 0 = 2;  a1 : 4 = B.a (2 * i + h + 2) 1
  --> a2 : 0 < B.tw.a0 (3 ^ h);  e0 : B.a (2 * i + h + 2) (B.ch2 i h).n = B.a 1 (i + 1)
  --> e1 : B.a (2 * i + h + 2) ((B.ch2 i h).n + 1) = B.a 1 (i + 2);  a4 : 4 ≤ B.a 1 (i + 2)
  --> m : (B.ch2 i h).z (B.ch2 i h).n * ((B.cl (2 * h)).kap * ((B.cl (2 * h)).z11 / (B.cl (2 * h)).zlo)) ^ B.area i + root (B.tw.z24 h 1) 8 ^ B.area i + root (B.tw.z24 h 2) 8 ^ B.area i ≤ 3 * B.mom (i + 2) (2 * h)
  obtain ⟨⟨k, k0, k1, k2, S⟩, H, ⟨_, _, w, _⟩, v, t, D, rfl : _ = B.tw, rfl : _ = 3 ^ h, rfl⟩ := U
  --> k : ℝ;  k0 : 0 < (B.cl (2 * h)).kap * (B.cl (2 * h)).klo
  --> k1 : (B.cl (2 * h)).kap * (B.cl (2 * h)).klo ≤ k
  --> k2 : k ≤ (B.cl (2 * h)).kap * ((B.cl (2 * h)).z11 / (B.cl (2 * h)).zlo)
  --> S : ∀ (a : ℕ), Ev a → Spec (fun b => k⁻¹ ^ (a * b) * B.tw.ov (3 ^ h) (3 ^ h) 0 a b) ((B.cl (2 * h)).u 0 (B.cl (2 * h)).L0 a) 1 ((B.cl (2 * h)).u 2 (B.cl (2 * h)).L2 a)
  --> H : Hats;  w : ℕ → ℕ → ℝ;  v : H.four ≤ B.v4 (2 * h)
  --> t : { tw := B.tw, nf := 3 ^ h, w := w, g := fun k => H.g k * ((B.cl (2 * h)).kap * (B.cl (2 * h)).klo) ^ 2 }.ok = 1
  --> D : 0 < { tw := B.tw, nf := 3 ^ h, w := w, g := fun k => H.g k * ((B.cl (2 * h)).kap * (B.cl (2 * h)).klo) ^ 2 }.tw.D
  have k3 := k0.trans_le k1
  --> k3 : 0 < k
  have E {j} (p : j < (B.ch2 i h).n + 2) : Ev (B.a (2 * i + h + 2) j) := Chain.ev o p
  have R := B.tw.ov_rp (3 ^ h) (3 ^ h)
  --> R : ∀ (u : Fin 3), RP2 (B.tw.ov (3 ^ h) (3 ^ h) u)
  have T (u : Fin 3) {a b} (p : Ev a) (q : Ev b) (r : 4 ≤ b) := (R u).le (a := 2) (b := 4) ⟨rfl, two_pos⟩ ⟨rfl, four_pos⟩ p q (by unfold Ev at p; omega) r
    (root_pos (B.tw.z24 h u) 8) (B.tw.z24_eq l u ▸ le_root _ (by simp))
  --> T : ∀ (u : Fin 3) {a b : ℕ}, Ev a → Ev b → 4 ≤ b → B.tw.ov (3 ^ h) (3 ^ h) u a b ≤ root (B.tw.z24 h ↑u) 8 ^ (a * b)
  have C := Chain.sound o (fun j b => k⁻¹ ^ (B.a (2 * i + h + 2) (j + 1) * b) * B.tw.ov (3 ^ h) (3 ^ h) 0 (B.a (2 * i + h + 2) (j + 1)) b)
    (fun j => by rw [(R 0).swap, Nat.mul_comm]; rfl) (fun j p => by
      --> j : ℕ;  p : j < (B.ch2 i h).n
      --> ⊢ Spec (fun b => k⁻¹ ^ (B.a (2 * i + h + 2) (j + 1) * b) * B.tw.ov (3 ^ h) (3 ^ h) 0 (B.a (2 * i + h + 2) (j + 1)) b) ((B.ch2 i h).u0 j) ((B.ch2 i h).l1 j) ((B.ch2 i h).u2 j)
      rcases j with _ | j; swap; /-> p : j + 1 < (B.ch2 i h).n  ⊢ Spec (fun b => k⁻¹ ^ (B.a (2 * i + h + 2) (j + 1 + 1) * b) * B.tw.ov (3 ^ h) (3 ^ h) 0 (B.a (2 * i + h + 2) (j + 1 + 1)) b) ((B.ch2 i h).u0 (j + 1)) ((B.ch2 i h).l1 (j + 1)) ((B.ch2 i h).u2 (j + 1)) -/ exact S _ (E (by omega))
      --> p : 0 < (B.ch2 i h).n
      --> ⊢ Spec (fun b => k⁻¹ ^ (B.a (2 * i + h + 2) (0 + 1) * b) * B.tw.ov (3 ^ h) (3 ^ h) 0 (B.a (2 * i + h + 2) (0 + 1)) b) ((B.ch2 i h).u0 0) ((B.ch2 i h).l1 0) ((B.ch2 i h).u2 0)
      refine ((Ten.sound t D).smul (inv_pos.2 k3).le ⟨inv_anti₀ k0 k1, k0⟩ |>.vac (div_pos a2 (k3.trans_le k2)) ?_).weak (fun _ _ => ?_) le_rfl le_rfl v
      · simp only [Pi.smul_apply, smul_mul_assoc, ← smul_sum, Two.a0_eq]; /-> ⊢ B.tw.a0 (3 ^ h) / ((B.cl (2 * h)).kap * ((B.cl (2 * h)).z11 / (B.cl (2 * h)).zlo)) ≤ k⁻¹ • B.tw.a0 (3 ^ h) -/ grw [← k2, smul_eq_mul, inv_mul_eq_div]
      --> x✝ : Ev x✝¹  ⊢ (long)
      · rw [Z2_smul, ← a1, Two.ov_zero, Two.hj, mul_kronecker_mul]; rfl) (by
      --> ⊢ k⁻¹ ^ (B.a (2 * i + h + 2) (0 + 1) * (B.ch2 i h).a 0) * B.tw.ov (3 ^ h) (3 ^ h) 0 (B.a (2 * i + h + 2) (0 + 1)) ((B.ch2 i h).a 0) ≤ (B.ch2 i h).z0
      dsimp only [ch2]; have := root_pos (B.tw.z24 h 0) 8
      --> this : 0 < root (B.tw.z24 h 0) 8
      --> ⊢ k⁻¹ ^ (B.a (2 * i + h + 2) (0 + 1) * B.a (2 * i + h + 2) 0) * B.tw.ov (3 ^ h) (3 ^ h) 0 (B.a (2 * i + h + 2) (0 + 1)) (B.a (2 * i + h + 2) 0) ≤ (root (B.tw.z24 h 0) 8 / ((B.cl (2 * h)).kap * (B.cl (2 * h)).klo)) ^ (2 * B.a (2 * i + h + 2) 1)
      grw [a0, (R 0).swap, T 0 (a := 2) ⟨rfl, two_pos⟩ (E (by omega)) a1.le, Nat.mul_comm, ← mul_pow, inv_mul_eq_div, Fin.val_zero, k1])
  --> C : k⁻¹ ^ (B.a (2 * i + h + 2) ((B.ch2 i h).n + 1) * (B.ch2 i h).a (B.ch2 i h).n) * B.tw.ov (3 ^ h) (3 ^ h) 0 (B.a (2 * i + h + 2) ((B.ch2 i h).n + 1)) ((B.ch2 i h).a (B.ch2 i h).n) ≤ (B.ch2 i h).z (B.ch2 i h).n
  have p := e0 ▸ E (by omega)
  --> p : Ev (B.a 1 (i + 1))
  have q := e1 ▸ E (by omega)
  --> q : Ev (B.a 1 (i + 2))
  simp only [show (B.ch2 i h).a = B.a (2 * i + h + 2) from rfl, e0, e1] at C
  --> C : k⁻¹ ^ (B.a 1 (i + 2) * B.a 1 (i + 1)) * B.tw.ov (3 ^ h) (3 ^ h) 0 (B.a 1 (i + 2)) (B.a 1 (i + 1)) ≤ (B.ch2 i h).z (B.ch2 i h).n
  rw [(R 0).swap, Nat.mul_comm] at C
  --> C : k⁻¹ ^ (B.a 1 (i + 1) * B.a 1 (i + 2)) * B.tw.ov (3 ^ h) (3 ^ h) 0 (B.a 1 (i + 1)) (B.a 1 (i + 2)) ≤ (B.ch2 i h).z (B.ch2 i h).n
  have := (mul_nonneg (pow_pos (inv_pos.2 k3) _).le (((R 0).spec _).nonneg q)).trans C
  --> this : 0 ≤ (B.ch2 i h).z (B.ch2 i h).n
  rw [inv_pow, inv_mul_le_iff₀' (by positivity)] at C
  --> C : … ≤ (B.ch2 i h).z (B.ch2 i h).n * k ^ (B.a 1 (i + 1) * B.a 1 (i + 2))
  exact ⟨p, q, by grw [Fin.sum_univ_three, C, T 1 p q a4, T 2 p q a4, k2]; /-> ⊢ (B.ch2 i h).z (B.ch2 i h).n * ((B.cl (2 * h)).kap * ((B.cl (2 * h)).z11 / (B.cl (2 * h)).zlo)) ^ (B.a 1 (i + 1) * B.a 1 (i + 2)) + root (B.tw.z24 h ↑1) 8 ^ (B.a 1 (i + 1) * B.a 1 (i + 2)) + root (B.tw.z24 h ↑2) 8 ^ (B.a 1 (i + 1) * B.a 1 (i + 2)) ≤ 3 * B.mom (i + 2) (2 * h) -/ exact m⟩

theorem upper (ok : B.ok = 1) (U : ∀ h < 2, B.Up (2 * h) (3 ^ h)) (L : B.c1.Lo (B.tw.ov 1 3 0)) (h1 : 1 ≤ B.hi) {x}
    (hx : Real.log (8 / 3 * B.hi) < x) : Upper x := by
  obtain ⟨o0, o1, a0, a1, v, o⟩ := flagA ok
  --> o0 : B.ch0.ok = 1;  o1 : B.ch1.ok = 1;  a0 : B.a 1 0 = 4;  a1 : 4 ≤ B.a 1 1;  v : B.okv 0 4 = 1
  --> o : ∀ h < 2, ∀ i < B.n 1, B.ok2 i h = 1
  have E {j} (p : j < B.n 1 + 3) : Ev (B.a 1 j) := Chain.ev o1 p
  have C {c : Chain} (o : c.ok = 1) (d : c.d = 3) := Chain.sound o (fun i => Zg (c.a (i + 1)) (c.a (i + 2))) fun i => by rw [Zg_swap2, Zg_swap1, d]
  --> C : ∀ {c : Chain}, c.ok = 1 → c.d = 3 → (∀ i < c.n, Spec (Zg (c.a (i + 1)) (c.a (i + 2))) (c.u0 i) (c.l1 i) (c.u2 i)) → Zg (c.a (0 + 1)) (c.a (0 + 2)) (c.a 0) ≤ c.z0 → Zg (c.a (c.n + 1)) (c.a (c.n + 2)) (c.a c.n) ≤ c.z c.n
  have V : Zg 4 (B.a 1 2) 4 ≤ B.ch0.z 1 := C (c := B.ch0) o0 rfl (fun i (p : i < 1) => by
    --> i : ℕ;  p : i < 1
    --> ⊢ Spec (Zg (B.ch0.a (i + 1)) (B.ch0.a (i + 2))) (B.ch0.u0 i) (B.ch0.l1 i) (B.ch0.u2 i)
    replace v := flagA v
    --> v : ∀ j < 3, sgn (j % 2) * ((∑ t ∈ range 3, ∑ s ∈ range ((2 ^ 4) ^ 4), (vacA 4).amp (j / 2 * 3 + t) s * (vacA 4).amp (min j 1 * 3) s) / 3 - B.mom 0 j) ≤ 0
    simp only [sum_range (n := 3), vacA_eq] at v
    --> v : ∀ j < 3, sgn (j % 2) * ((∑ x, vac.ov (3 ^ (j / 2)) (3 ^ min j 1) x 4 4) / 3 - B.mom 0 j) ≤ 0
    obtain rfl := Nat.lt_one_iff.1 p
    --> p : 0 < 1  ⊢ Spec (Zg (B.ch0.a (0 + 1)) (B.ch0.a (0 + 2))) (B.ch0.u0 0) (B.ch0.l1 0) (B.ch0.u2 0)
    rw [show B.ch0.a (0 + 1) = 4 from rfl, show B.ch0.a (0 + 2) = 4 from rfl]
    --> ⊢ Spec (Zg 4 4) (B.ch0.u0 0) (B.ch0.l1 0) (B.ch0.u2 0)
    exact (vac.spec 4 4).weak (fun _ _ => rfl) (by simpa [sgn, ch0] using v 0) (by simpa [sgn, ch0] using v 1) (by simpa [sgn, ch0] using v 2)) (by simp [ch0, z244_eq, Zg_swap1 2, Zg_swap2 4 2])
  have Z := C o1 rfl (fun i (p : i < B.n 1) => by
    --> i : ℕ;  p : i < B.n 1
    --> ⊢ Spec (Zg (B.ch1.a (i + 1)) (B.ch1.a (i + 2))) (B.ch1.u0 i) (B.ch1.l1 i) (B.ch1.u2 i)
    have T (h l) := (div_le_iff₀' three_pos).2 (two (o h l i p) l (U h l)).2.2
    --> T : ∀ h < 2, (∑ u, B.tw.ov (3 ^ h) (3 ^ h) u (B.a 1 (i + 1)) (B.a 1 (i + 2))) / 3 ≤ B.mom (i + 2) (2 * h)
    exact (B.tw.spec _ _).weak (fun _ _ => rfl) (T 0 two_pos)
      (div_le_div_of_nonneg_right ((L.2 _ _ (E (by omega)) (E (by omega))).trans (B.tw.ov_pos (E (by omega)) 1 3)) zero_le_three) (T 1 one_lt_two)) (by
    --> ⊢ Zg (B.ch1.a (0 + 1)) (B.ch1.a (0 + 2)) (B.ch1.a 0) ≤ B.ch1.z0
    dsimp only [ch1]; rw [a0, Zg_swap2, Zg_swap1, Zg_swap2]
    --> ⊢ Zg 4 (B.a 1 (0 + 2)) (B.a 1 (0 + 1)) ≤ root (B.ch0.z 1) 4 ^ B.a 1 1
    exact (Zg_spec _ _ 0).mono (c := 4) ⟨rfl, four_pos⟩ (E (by omega)) a1 (root_pos ..).le (V.trans (le_root _ four_pos)))
  --> Z : Zg (B.ch1.a (B.ch1.n + 1)) (B.ch1.a (B.ch1.n + 2)) (B.ch1.a B.ch1.n) ≤ B.ch1.z B.ch1.n
  have l (j) (p : j < B.n 1 + 3) := (E p).2
  --> l : ∀ j < B.n 1 + 3, 0 < B.a 1 j
  replace Z := Z.trans (le_root _ (Nat.mul_pos (l (B.n 1) (by omega)) (Nat.mul_pos (l (B.n 1 + 1) (by omega)) (l (B.n 1 + 2) (by omega)))))
  --> Z : … ≤ root (B.ch1.z B.ch1.n) (B.a 1 (B.n 1) * (B.a 1 (B.n 1 + 1) * B.a 1 (B.n 1 + 2))) ^ (B.a 1 (B.n 1) * (B.a 1 (B.n 1 + 1) * B.a 1 (B.n 1 + 2)))
  refine upper_of (m0 := B.a 1 (B.n 1) + B.a 1 (B.n 1 + 1) + B.a 1 (B.n 1 + 2)) h1 (fun m e p => ?_) hx
  --> m : ℕ;  e : Ev m;  p : B.a 1 (B.n 1) + B.a 1 (B.n 1 + 1) + B.a 1 (B.n 1 + 2) ≤ m
  --> ⊢ Zg m m m ≤ B.hi ^ (m * m * m)
  have z {a b} (j) (q : j < 3) := Zg_le (a := a) (b := b) (E (j := B.n 1 + j) (by omega)) e (by interval_cases j; rw [add_zero]; all_goals omega) (one_pos.trans_le h1)
  --> z : ∀ {a b : ℕ}, ∀ j < 3, Zg a b (B.a 1 (B.n 1 + j)) ≤ B.hi ^ (B.a 1 (B.n 1 + j) * (a * b)) → Zg m a b ≤ B.hi ^ (b * (m * a))
  rw [mul_assoc]; /-> ⊢ Zg m m m ≤ B.hi ^ (m * (m * m)) -/ exact z 1 (by simp) (z 2 (by simp) (z 0 (by simp) Z))

theorem lower (ok : B.ok2 0 0 = 1) (U : B.Up 0 1) (L : B.c1.Lo (B.tw.ov 1 3 0)) {x} (hx : x ≤ Real.log (8 / 3 * B.lo)) : Lower x := by
  obtain ⟨p, q, Z⟩ := two ok two_pos U
  --> p : Ev (B.a 1 (0 + 1));  q : Ev (B.a 1 (0 + 2))
  --> Z : ∑ u, B.tw.ov (3 ^ 0) (3 ^ 0) u (B.a 1 (0 + 1)) (B.a 1 (0 + 2)) ≤ 3 * B.mom (0 + 2) (2 * 0)
  refine lower_of (m0 := B.a 1 1 + B.a 1 2) (div_pos L.1 (root_pos ..)) (fun m e l => ?_) hx
  --> m : ℕ;  e : Ev m;  l : B.a 1 1 + B.a 1 2 ≤ m
  --> ⊢ (B.c1.lo / root (3 * B.mom 2 0) (B.area 0)) ^ m ^ 3 ≤ Z3 m m m Jn Jn Jn
  replace Z := (B.tw.ov_rp 1 1 0).le p q e e (le_of_add_le_left l) (le_of_add_le_right l) (root_pos ..) (((B.tw.ov_pos q 1 1).trans Z).trans (le_root _ (Nat.mul_pos p.2 q.2)))
  --> Z : B.tw.ov 1 1 0 m m ≤ root (3 * B.mom (0 + 2) (2 * 0)) (B.a 1 (0 + 1) * B.a 1 (0 + 2)) ^ (m * m)
  have S := Z3_spec m m Jn Jn (B.tw.ψ 1 m m)
  --> S : Spec (fun x => Z3 m m x Jn Jn Jn) (B.tw.ψ 1 m m ⬝ᵥ B.tw.ψ 1 m m) (B.tw.ψ 1 m m ⬝ᵥ T3 m m Jn Jn *ᵥ B.tw.ψ 1 m m) (T3 m m Jn Jn *ᵥ B.tw.ψ 1 m m ⬝ᵥ T3 m m Jn Jn *ᵥ B.tw.ψ 1 m m)
  simp only [Two.T3_ψ, ← Two.ov_dot] at S
  --> S : Spec (fun x => Z3 m m x Jn Jn Jn) (B.tw.ov 1 1 0 m m) (B.tw.ov 1 3 0 m m) (B.tw.ov 3 3 0 m m)
  have := L.1; have := root_pos (3 * B.mom 2 0) (B.area 0)
  --> this✝ : 0 < B.c1.lo;  this : 0 < root (3 * B.mom 2 0) (B.area 0)
  rw [pow_three', pow_mul]
  --> ⊢ ((B.c1.lo / root (3 * B.mom 2 0) (B.area 0)) ^ (m * m)) ^ m ≤ Z3 m m m Jn Jn Jn
  exact (S.weak (fun _ _ => rfl) Z (L.2 m m e e) le_rfl).lower e (by positivity) (by positivity) ((mul_pow ..).ge.trans_eq (congrArg (· ^ _) (div_mul_cancel₀ _ this.ne')))

end Boot
end Ice

end
end

section -- P.Val


/-! Lazy tiles. -/
noncomputable section
namespace Ice
open Finset

theorem un_pos (e) : 0 < un e := by unfold un; /-> ⊢ 0 < 4294967296 / 2 ^ e -/ positivity
open Lean Meta Qq Mathlib.Meta.Positivity in
@[positivity un _] def evalUn : PositivityExt where eval {u α} _ p e :=
  match p with | none => pure .none | some _ => return .positive (← mkAppM ``un_pos #[Expr.appArg! e])
theorem un_add (e n) : un (e + n) = un e / 2 ^ n := by unfold un; /-> ⊢ 4294967296 / 2 ^ (e + n) = 4294967296 / 2 ^ e / 2 ^ n -/ ring

def Near (w f : ℕ) (x e : ℝ) : Prop := w ≠ 0 → |num w f - x| ≤ e

theorem Near.mono {w f x e e'} (h : Near w f x e) (k : e ≤ e') : Near w f x e' := fun p => (h p).trans k

theorem div_near (v n : ℕ) : |(v / n : ℕ) - (v / n : ℝ)| ≤ 1 := by
  rw [← Nat.floor_div_eq_div (K := ℝ)]; exact Nat.abs_floor_sub_le (by positivity)

theorem abs_un {x y c} (f) (h : |y| ≤ c) (e : x = y * un f) : |x| ≤ c * un f := by
  grw [e, abs_mul, h, abs_of_pos (un_pos f)]

theorem resc_eq (v e f) : resc v e f = rescC v e f := by
  by_cases h : f ≤ e <;> simp only [resc, rescC, h, if_true, if_false] <;> split_ifs <;> first | omega | rw [Nat.mod_eq_of_lt (by omega)]

theorem Near.resc {v e x r} (h : Near v e x r) (f) : Near (resc v e f) f x (r + 6 * un f) := fun p => by
  --> ⊢ |num (Ice.resc v e f) f - x| ≤ r + 6 * un f
  suffices v ≠ 0 ∧ |num (Ice.resc v e f) f - num v e| ≤ 6 * un f by grw [abs_sub_le _ (num v e), h this.1, this.2, add_comm]
  have k {n} (h : n ≤ 62) : ((4611686018427387904 - 2 ^ (62 - n) : ℕ) : ℝ) = 2 ^ 62 - 2 ^ 62 / 2 ^ n := by
    rw [Nat.cast_sub (by exact Nat.pow_le_pow_right two_pos (Nat.sub_le 62 n)), Nat.cast_pow, pow_sub₀ _ (by simp) h]; /-> ⊢ ↑4611686018427387904 - ↑2 ^ 62 * (↑2 ^ n)⁻¹ = 2 ^ 62 - 2 ^ 62 / 2 ^ n -/ ring
  generalize hw : Ice.resc v e f = w at p
  --> w : ℕ;  hw : Ice.resc v e f = w;  p : w ≠ 0  ⊢ v ≠ 0 ∧ |num w f - num v e| ≤ 6 * un f
  rw [resc_eq] at hw; unfold rescC p2 at hw
  --> hw : (if f ≤ e then if v = 0 then 0 else if e - f ≤ 62 then v / 2 ^ (e - f) + (4611686018427387904 - 2 ^ (62 - (e - f))) else if v ≤ 18446744073709551615 then 4611686018427387904 else 0 else if f - e ≤ 62 then (v - (4611686018427387904 - 2 ^ (62 - (f - e)))) * 2 ^ (f - e) else if v = 4611686018427387904 then v else 0) = w
  by_cases q : f ≤ e
  --> q : f ≤ e
  · obtain ⟨n, rfl⟩ := exists_add_of_le q
    --> n : ℕ;  h : Near v (f + n) x r
    --> hw : (if f ≤ f + n then if v = 0 then 0 else if f + n - f ≤ 62 then v / 2 ^ (f + n - f) + (4611686018427387904 - 2 ^ (62 - (f + n - f))) else … else if f - (f + n) ≤ 62 then (v - (4611686018427387904 - 2 ^ (62 - (f - (f + n))))) * 2 ^ (f - (f + n)) else …) = w
    --> q : f ≤ f + n  ⊢ v ≠ 0 ∧ |num w f - num v (f + n)| ≤ 6 * un f
    rw [Nat.add_sub_cancel_left] at hw
    --> hw : (if f ≤ f + n then if v = 0 then 0 else if n ≤ 62 then v / 2 ^ n + (4611686018427387904 - 2 ^ (62 - n)) else … else …) = w
    split_ifs at hw with a b c <;> try omega
    --> a : ¬v = 0;  b : n ≤ 62;  hw : v / 2 ^ n + (4611686018427387904 - 2 ^ (62 - n)) = w
    · refine ⟨a, abs_un f ((div_near v (2 ^ n)).trans (by simp)) ?_⟩
      --> ⊢ num w f - num v (f + n) = (↑(v / 2 ^ n) - ↑v / ↑(2 ^ n)) * un f
      rw [num, num, ← hw, Nat.cast_add, k b, un_add]; push_cast; /-> ⊢ (↑(v / 2 ^ n) + (2 ^ 62 - 2 ^ 62 / 2 ^ n) - 4611686018427387904) * un f - (↑v - 4611686018427387904) * (un f / 2 ^ n) = (↑(v / 2 ^ n) - ↑v / 2 ^ n) * un f -/ ring
    --> a : ¬v = 0;  b : ¬n ≤ 62;  c : v ≤ 18446744073709551615;  hw : 4611686018427387904 = w
    · refine ⟨a, abs_un f (y := (2 ^ 62 - v) / 2 ^ n) ?_ (by rw [num, num, ← hw, un_add]; /-> ⊢ (↑4611686018427387904 - 4611686018427387904) * un f - (↑v - 4611686018427387904) * (un f / 2 ^ n) = (2 ^ 62 - ↑v) / 2 ^ n * un f -/ ring)⟩
      --> ⊢ |(2 ^ 62 - ↑v) / 2 ^ n| ≤ 6
      rw [abs_div, abs_pow, abs_two]
      --> ⊢ |2 ^ 62 - ↑v| / 2 ^ n ≤ 6
      grw [← show 63 ≤ n by omega]
      --> ⊢ |2 ^ 62 - ↑v| / 2 ^ 63 ≤ 6
      · rify at c; rw [div_le_iff₀ (by simp), abs_le]; /-> c : ↑v ≤ 18446744073709551615  ⊢ -(6 * 2 ^ 63) ≤ 2 ^ 62 - ↑v ∧ 2 ^ 62 - ↑v ≤ 6 * 2 ^ 63 -/ constructor <;> linarith [v.cast_nonneg (α := ℝ)]
      --> ⊢ 1 ≤ 2
      · simp
  --> q : ¬f ≤ e
  · obtain ⟨n, rfl⟩ := exists_add_of_le (le_of_not_ge q)
    --> n : ℕ
    --> hw : (if e + n ≤ e then if v = 0 then 0 else if e - (e + n) ≤ 62 then v / 2 ^ (e - (e + n)) + (4611686018427387904 - 2 ^ (62 - (e - (e + n)))) else … else if e + n - e ≤ 62 then (v - (4611686018427387904 - 2 ^ (62 - (e + n - e)))) * 2 ^ (e + n - e) else …) = w
    --> q : ¬e + n ≤ e  ⊢ v ≠ 0 ∧ |num w (e + n) - num v e| ≤ 6 * un (e + n)
    rw [Nat.add_sub_cancel_left] at hw
    --> hw : (if e + n ≤ e then … else if n ≤ 62 then (v - (4611686018427387904 - 2 ^ (62 - n))) * 2 ^ n else …) = w
    refine ⟨by rintro rfl; simp at hw; omega, abs_un _ (y := 0) (by simp) ?_⟩
    --> ⊢ num w (e + n) - num v e = 0 * un (e + n)
    split_ifs at hw with a b <;> try omega
    --> a : n ≤ 62;  hw : (v - (4611686018427387904 - 2 ^ (62 - n))) * 2 ^ n = w
    · rw [num, num, ← hw, Nat.cast_mul, Nat.cast_sub (Nat.lt_of_sub_ne_zero (left_ne_zero_of_mul (hw ▸ p))).le, k a, un_add]
      --> ⊢ ((↑v - (2 ^ 62 - 2 ^ 62 / 2 ^ n)) * ↑(2 ^ n) - 4611686018427387904) * (un e / 2 ^ n) - (↑v - 4611686018427387904) * un e = 0 * (un e / 2 ^ n)
      push_cast; field_simp; /-> ⊢ ↑v * 2 ^ n - 2 ^ 62 * (2 ^ n - 1) - 4611686018427387904 - 2 ^ n * (↑v - 4611686018427387904) = 0 -/ ring
    --> a : ¬n ≤ 62;  b : v = 4611686018427387904;  hw : v = w
    · simp [num, ← hw, b]

theorem Plan.quant_near {pl : Plan} {x b} (h : pl.quant x b ≠ 0) : |pl.quant x b - 4611686018427387904 - x| ≤ 17 / 32 := by
  revert h; unfold quant; extract_lets n; clear_value n; /-> n : ℕ  ⊢ (if |↑n - 4611686018427387904 - x| ≤ 17 / 32 then n else 0) ≠ 0 → |↑(if |↑n - 4611686018427387904 - x| ≤ 17 / 32 then n else 0) - 4611686018427387904 - x| ≤ 17 / 32 -/ grind

structure Val.Is (v : Val) (T : Tile) : Prop where
  c0 : 0 ≤ v.c 0
  val : ∀ f r k, Near (v.val f r k) f (v.rv r k) (v.c 0 + 6 * un f)
  rad : Le2 (fun r k => T r k - v.rv r k) (v.c 1)
  bnd : Le2 T (v.c 2)

theorem intV_sup (e m n w) : Sup m n (intV e m n w).rv := fun r k => by contrapose; simp +contextual only [intV]; /-> ⊢ ¬(r < m ∧ k < n) → num (if False then min (w r k) 9223372036854775808 else 4611686018427387904) e = 0 -/ simp [num]

theorem intV_is (e m n w) : (intV e m n w).Is (intV e m n w).rv := by
  refine ⟨le_rfl, fun f r k => ?_, .zero (by simp), (intV_sup e m n w).const (by positivity) fun r p k q => abs_un e ?_ rfl⟩
  --> f r k : ℕ
  --> ⊢ Near ((intV e m n w).val f r k) f ((intV e m n w).rv r k) ((intV e m n w).c 0 + 6 * un f)
  · dsimp only [intV]; split_ifs
    --> h✝ : r < m ∧ k < n
    --> ⊢ Near (resc (min (w r k) 9223372036854775808) e f) f (num (min (w r k) 9223372036854775808) e) (intC e (m * n) 0 + 6 * un f)
    · exact .resc (by simp [Near, intC]) f
    --> h✝ : ¬(r < m ∧ k < n)
    --> ⊢ Near 4611686018427387904 f (num 4611686018427387904 e) (intC e (m * n) 0 + 6 * un f)
    · simp [Near, intC, num, (un_pos f).le]
  --> r : ℕ;  p : r < m;  k : ℕ;  q : k < n
  --> ⊢ |↑(if r < m ∧ k < n then min (w r k) 9223372036854775808 else 4611686018427387904) - 4611686018427387904| ≤ 4611686018427387904
  · rw [if_pos ⟨p, q⟩, abs_sub_le_iff, sub_le_iff_le_add]; /-> ⊢ ↑(min (w r k) 9223372036854775808) ≤ 4611686018427387904 + 4611686018427387904 ∧ 4611686018427387904 - ↑(min (w r k) 9223372036854775808) ≤ 4611686018427387904 -/ norm_num

theorem realV_is (pl) {x T} {c : ℕ → ℝ} (h0 : c 0 = 0) (h1 : Le2 (fun r k => T r k - x r k) (c 1)) (h2 : Le2 T (c 2)) : (realV pl x c).Is T :=
  ⟨h0.ge, fun f r k p => by
    --> ⊢ |num ((realV pl x c).val f r k) f - (realV pl x c).rv r k| ≤ (realV pl x c).c 0 + 6 * un f
    dsimp only [realV, Plan.word] at p ⊢
    --> p : pl.quant (x r k / un f) 62 ≠ 0  ⊢ |num (pl.quant (x r k / un f) 62) f - x r k| ≤ c 0 + 6 * un f
    rw [h0, zero_add]
    --> ⊢ |num (pl.quant (x r k / un f) 62) f - x r k| ≤ 6 * un f
    exact abs_un f ((Plan.quant_near p).trans (by norm_num)) (by rw [num]; field_simp), h1, h2⟩

namespace Val.Is
variable {v w : Val} {T U : Tile} (h : v.Is T)
include h

theorem cast (e : ∀ r k, U r k = T r k) : v.Is U := funext₂ e ▸ h

theorem re {ok : ℕ → ℕ → Prop} {i j : ℕ → ℕ → ℕ} (ψ : ℕ → ℕ → ℕ × ℕ) (e : ∀ r k, ok r k → U r k = T (i r k) (j r k) ∧ ψ (i r k) (j r k) = (r, k))
    (z : ∀ r k, U r k ≠ 0 → ok r k) : (reV v ok i j).Is U := by
  refine ⟨h.c0, fun f r k => ?_, h.rad.comp (fun p => (i p.1 p.2, j p.1 p.2)) (fun p => ψ p.1 p.2) ?_,
    h.bnd.comp (fun p => (i p.1 p.2, j p.1 p.2)) (fun p => ψ p.1 p.2) fun p q => e _ _ (z _ _ q)⟩ <;> dsimp only [reV]
  --> f r k : ℕ
  --> ⊢ Near (if ok r k then v.val f (i r k) (j r k) else 4611686018427387904) f (if ok r k then v.rv (i r k) (j r k) else 0) (v.c 0 + 6 * un f)
  · split_ifs
    --> h✝ : ok r k  ⊢ Near (v.val f (i r k) (j r k)) f (v.rv (i r k) (j r k)) (v.c 0 + 6 * un f)
    · apply h.val
    --> h✝ : ¬ok r k  ⊢ Near 4611686018427387904 f 0 (v.c 0 + 6 * un f)
    · have := h.c0; simp [Near, num]; /-> this : 0 ≤ v.c 0  ⊢ 0 ≤ v.c 0 + 6 * un f -/ positivity
  --> ⊢ ∀ (i_1 : ℕ × ℕ), (U i_1.1 i_1.2 - if ok i_1.1 i_1.2 then v.rv (i i_1.1 i_1.2) (j i_1.1 i_1.2) else 0) ≠ 0 → (U i_1.1 i_1.2 - if ok i_1.1 i_1.2 then v.rv (i i_1.1 i_1.2) (j i_1.1 i_1.2) else 0) = T (i i_1.1 i_1.2) (j i_1.1 i_1.2) - v.rv (i i_1.1 i_1.2) (j i_1.1 i_1.2) ∧ ψ (i i_1.1 i_1.2) (j i_1.1 i_1.2) = i_1
  · intro p; have := e p.1 p.2; have := z p.1 p.2; /-> p : ℕ × ℕ;  this✝ : ok p.1 p.2 → U p.1 p.2 = T (i p.1 p.2) (j p.1 p.2) ∧ ψ (i p.1 p.2) (j p.1 p.2) = (p.1, p.2);  this : U p.1 p.2 ≠ 0 → ok p.1 p.2  ⊢ (U p.1 p.2 - if ok p.1 p.2 then v.rv (i p.1 p.2) (j p.1 p.2) else 0) ≠ 0 → (U p.1 p.2 - if ok p.1 p.2 then v.rv (i p.1 p.2) (j p.1 p.2) else 0) = T (i p.1 p.2) (j p.1 p.2) - v.rv (i p.1 p.2) (j p.1 p.2) ∧ ψ (i p.1 p.2) (j p.1 p.2) = p -/ grind

theorem withBnd {b} (k : Le2 T b) : (bndV v b).Is T := ⟨h.c0, h.val, h.rad, k⟩

theorem real (pl) : (realV pl v.rv fun j => if j = 0 then 0 else v.c j).Is T := realV_is pl rfl h.rad h.bnd

theorem sub (k : w.Is U) : (subV v w).Is fun r k => T r k - U r k := by
  have := h.c0; have := k.c0
  --> this✝ : 0 ≤ v.c 0;  this : 0 ≤ w.c 0
  constructor <;> simp only [subV, subC, Nat.reduceEqDiff, reduceIte, add_zero, one_ne_zero]
  --> ⊢ 0 ≤ v.c 0 + w.c 0 + 12 * un v.e
  · positivity
  --> ⊢ ∀ (f r k : ℕ), Near (resc (subw (v.val v.e r k) (w.val v.e r k)) v.e f) f (v.rv r k - w.rv r k) (v.c 0 + w.c 0 + 12 * un v.e + 6 * un f)
  · refine fun f r i => .resc (fun p => ?_) f
    --> f r i : ℕ;  p : subw (v.val v.e r i) (w.val v.e r i) ≠ 0
    --> ⊢ |num (subw (v.val v.e r i) (w.val v.e r i)) v.e - (v.rv r i - w.rv r i)| ≤ v.c 0 + w.c 0 + 12 * un v.e
    have a := h.val v.e r i
    --> a : Near (v.val v.e r i) v.e (v.rv r i) (v.c 0 + 6 * un v.e)
    have b := k.val v.e r i
    --> b : Near (w.val v.e r i) v.e (w.rv r i) (w.c 0 + 6 * un v.e)
    generalize v.val v.e r i = x, w.val v.e r i = y at a b p ⊢
    --> x y : ℕ;  a : Near x v.e (v.rv r i) (v.c 0 + 6 * un v.e)
    --> b : Near y v.e (w.rv r i) (w.c 0 + 6 * un v.e);  p : subw x y ≠ 0
    --> ⊢ |num (subw x y) v.e - (v.rv r i - w.rv r i)| ≤ v.c 0 + w.c 0 + 12 * un v.e
    obtain ⟨x0, y0, e⟩ : x ≠ 0 ∧ y ≠ 0 ∧ subw x y + y = 2 ^ 62 + x := by rw [subw] at *; /-> p : (if 0 < x ∧ 0 < y then x + 4611686018427387904 - y else 0) ≠ 0  ⊢ x ≠ 0 ∧ y ≠ 0 ∧ (if 0 < x ∧ 0 < y then x + 4611686018427387904 - y else 0) + y = 2 ^ 62 + x -/ split_ifs at * <;> omega
    rify at e
    --> e : ↑(subw x y) + ↑y = 2 ^ 62 + ↑x
    specialize a x0; specialize b y0
    --> a : |num x v.e - v.rv r i| ≤ v.c 0 + 6 * un v.e;  b : |num y v.e - w.rv r i| ≤ w.c 0 + 6 * un v.e
    rw [num, abs_le] at *; rw [eq_sub_of_add_eq e]; constructor <;> linarith
  --> ⊢ Le2 (fun r k => T r k - U r k - (v.rv r k - w.rv r k)) (v.c 1 + w.c 1)
  · exact (h.rad.sub k.rad).cast fun _ => by ring
  --> ⊢ Le2 (fun r k => T r k - U r k) (v.c 2 + w.c 2)
  · exact h.bnd.sub k.bnd
end Val.Is

theorem Gat.is (g : Gat) {t} {T : ℕ → Tile} (h : ∀ s < g.ns, (g.src t s).Is (T s)) :
    (g.v t).Is fun r s => if s < g.ns then T s (r / g.nk t) (r % g.nk t) else 0 := by
  have k {T : ℕ → Tile} {m} (h : ∀ s < g.ns, Le2 (T s) ((g.src t s).c m)) :
      Le2 (fun r s => if s < g.ns then T s (r / g.nk t) (r % g.nk t) else 0) (g.c t m) :=
    (Le.stack _ h).comp (fun p => (p.2, p.1 / g.nk t, p.1 % g.nk t)) (fun p => (p.2.1 * g.nk t + p.2.2, p.1)) (by simp [Nat.div_add_mod'])
  refine ⟨Real.sqrt_nonneg _, fun f r s => ?_, Le.cast (k fun s p => (h s p).rad) fun _ => ?_, k fun s p => (h s p).bnd⟩ <;>
    dsimp only [v, c] <;> split_ifs with p <;> try ring1
  --> f r s : ℕ;  p : s < g.ns
  --> ⊢ Near ((g.src t s).val f (r / g.nk t) (r % g.nk t)) f ((g.src t s).rv (r / g.nk t) (r % g.nk t)) (√(∑ s ∈ range g.ns, (g.src t s).c 0 ^ 2) + 6 * un f)
  · refine ((h s p).val _ _ _).mono ?_
    --> ⊢ (g.src t s).c 0 + 6 * un f ≤ √(∑ s ∈ range g.ns, (g.src t s).c 0 ^ 2) + 6 * un f
    gcongr; /-> ⊢ (g.src t s).c 0 ≤ √(∑ s ∈ range g.ns, (g.src t s).c 0 ^ 2) -/ exact Real.le_sqrt_of_sq_le (single_le_sum (fun s _ => sq_nonneg ((g.src t s).c 0)) (mem_range.2 p))
  --> f r s : ℕ;  p : ¬s < g.ns
  --> ⊢ Near 4611686018427387904 f 0 (√(∑ s ∈ range g.ns, (g.src t s).c 0 ^ 2) + 6 * un f)
  · simp [Near, num]; /-> ⊢ 0 ≤ √(∑ s ∈ range g.ns, (g.src t s).c 0 ^ 2) + 6 * un f -/ positivity

theorem mulw_near {v f} (h : mulw v f ≠ 0) : v ≠ 0 ∧ f ≠ 0 ∧ |(v - 2 ^ 62 : ℝ)| ≤ 2 ^ 62 ∧
    |mulw v f - 2 ^ 62 - (v - 2 ^ 62 : ℝ) * (f - 2 ^ 62) / 2 ^ 62| ≤ 2 := by
  have e := congrArg₂ (· * ·) (Nat.div_add_mod v 2147483648) (Nat.div_add_mod f 2147483648)
  --> e : (2147483648 * (v / 2147483648) + v % 2147483648) * (2147483648 * (f / 2147483648) + f % 2147483648) = v * f
  have k (a b c d : ℕ) : (2147483648 * a + b) * (2147483648 * c + d) = 2 ^ 62 * (a * c) + 2 ^ 31 * (a * d + b * c) + b * d := by ring
  simp only [k] at e
  --> e : 2 ^ 62 * (v / 2147483648 * (f / 2147483648)) + 2 ^ 31 * (v / 2147483648 * (f % 2147483648) + v % 2147483648 * (f / 2147483648)) + v % 2147483648 * (f % 2147483648) = v * f
  have : v % 2147483648 * (f % 2147483648) ≤ 2 ^ 31 * 2 ^ 31 := by gcongr <;> omega
  obtain ⟨a, b, c⟩ : v ≠ 0 ∧ f ≠ 0 ∧ v ≤ 2 ^ 63 ∧ 2 ^ 62 * (mulw v f + v + f) ≤ 2 ^ 125 + v * f ∧
      2 ^ 125 + v * f ≤ 2 ^ 62 * (2 + mulw v f + v + f) := by rw [mulw] at *; /-> h : (if 0 < v ∧ v ≤ 9223372036854775808 ∧ 0 < f then v / 2147483648 * (f / 2147483648) + (v / 2147483648 * (f % 2147483648) + v % 2147483648 * (f / 2147483648)) / 2147483648 + (9223372036854775808 - v) - f else 0) ≠ 0  ⊢ (long) -/ split_ifs at * <;> omega
  refine ⟨a, b, ?_, ?_⟩ <;> rify at c <;> rw [abs_le] <;> constructor <;> linarith only [c.1, c.2.1, c.2.2, v.cast_nonneg (α := ℝ)]

theorem Fac.le {F : Fac} (ok : F.ok = 1) {a i} (ha : a < F.n) (hi : i < 2048) :
    |F.f (a * 2048 + i)| ≤ F.mx a ∧ F.mx a * un (F.sh a) * 2 ^ 97 ≤ 1 := by
  simpa only [dm hi] using flagA ok _ (lt_mul ha hi)

theorem Fac.is {F : Fac} (ok : F.ok = 1) {v T a} (h : Val.Is v T) (ha : a < F.n) (i) :
    (F.v v a i).Is fun r k => F.f (a * 2048 + i r k % 2048) * T r k := by
  have l (i : ℕ) : i % 2048 < 2048 := by omega
  have b (i) := F.le ok ha (l i)
  --> b : ∀ (i : ℕ), |F.f (a * 2048 + i % 2048)| ≤ F.mx a ∧ F.mx a * un (F.sh a) * 2 ^ 97 ≤ 1
  have m := (abs_nonneg _).trans (b 0).1
  --> m : 0 ≤ F.mx a
  refine ⟨mul_nonneg m h.c0, fun e r k => ?_, (h.rad.mul m fun p _ => (b (i p.1 p.2)).1).cast fun _ => (mul_sub ..).symm,
    h.bnd.mul m fun _ _ => (b _).1⟩
  --> e r k : ℕ  ⊢ Near ((F.v v a i).val e r k) e ((F.v v a i).rv r k) ((F.v v a i).c 0 + 6 * un e)
  dsimp only [Fac.v, w, Fac.r]
  --> ⊢ Near (if 0 < e + F.sh a - 128 then mulw (v.val (e + F.sh a - 128) r k) (F.F (a * 2048 + i r k % 2048)) else 0) e (F.f (a * 2048 + i r k % 2048) * v.rv r k) (F.mx a * v.c 0 + 6 * un e)
  split_ifs with he
  swap; /-> he : ¬0 < e + F.sh a - 128  ⊢ Near 0 e (F.f (a * 2048 + i r k % 2048) * v.rv r k) (F.mx a * v.c 0 + 6 * un e) -/ simp [Near]
  --> he : 0 < e + F.sh a - 128
  --> ⊢ Near (mulw (v.val (e + F.sh a - 128) r k) (F.F (a * 2048 + i r k % 2048))) e … (F.mx a * v.c 0 + 6 * un e)
  intro p
  --> p : mulw (v.val (e + F.sh a - 128) r k) (F.F (a * 2048 + i r k % 2048)) ≠ 0
  --> ⊢ |num … e - F.f (a * 2048 + i r k % 2048) * v.rv r k| ≤ F.mx a * v.c 0 + 6 * un e
  obtain ⟨v0, f0, h1, h2⟩ := mulw_near p
  --> v0 : v.val (e + F.sh a - 128) r k ≠ 0;  f0 : F.F (a * 2048 + i r k % 2048) ≠ 0
  --> h1 : |↑(v.val (e + F.sh a - 128) r k) - 2 ^ 62| ≤ 2 ^ 62
  --> h2 : |↑(mulw (v.val (e + F.sh a - 128) r k) (F.F (a * 2048 + i r k % 2048))) - 2 ^ 62 - (↑(v.val (e + F.sh a - 128) r k) - 2 ^ 62) * (↑(F.F (a * 2048 + i r k % 2048)) - 2 ^ 62) / 2 ^ 62| ≤ 2
  have h3 := h.val _ _ _ v0
  --> h3 : |num (v.val (e + F.sh a - 128) r k) (e + F.sh a - 128) - v.rv r k| ≤ v.c 0 + 6 * un (e + F.sh a - 128)
  obtain ⟨h4, h5⟩ := b (i r k)
  --> h4 : |F.f (a * 2048 + i r k % 2048)| ≤ F.mx a;  h5 : F.mx a * un (F.sh a) * 2 ^ 97 ≤ 1
  have d := (dm (l (i r k))).1 a
  --> d : (a * 2048 + i r k % 2048) / 2048 = a
  generalize a * 2048 + i r k % 2048 = j at *
  --> j : ℕ;  p : mulw (v.val (e + F.sh a - 128) r k) (F.F j) ≠ 0;  f0 : F.F j ≠ 0
  --> h2 : |↑(mulw (v.val (e + F.sh a - 128) r k) (F.F j)) - 2 ^ 62 - … * (↑(F.F j) - 2 ^ 62) / 2 ^ 62| ≤ 2
  --> h4 : |F.f j| ≤ F.mx a;  d : j / 2048 = a
  --> ⊢ |num (mulw (v.val (e + F.sh a - 128) r k) (F.F j)) e - F.f j * v.rv r k| ≤ F.mx a * v.c 0 + 6 * un e
  have h6 : |F.F j - 4611686018427387904 - F.f j * un (F.sh a) * 2 ^ 158| ≤ 17 / 32 := by
    rw [Fac.F, d] at f0 ⊢; split_ifs at f0 ⊢ with q
    --> q : j % 2048 < F.m a;  f0 : F.pl.quant (F.f j * un (F.sh a) * 2 ^ 158) 62 ≠ 0
    --> ⊢ |↑(F.pl.quant (F.f j * un (F.sh a) * 2 ^ 158) 62) - 4611686018427387904 - F.f j * un (F.sh a) * 2 ^ 158| ≤ 17 / 32
    · exact Plan.quant_near f0
    --> q : ¬j % 2048 < F.m a;  f0 : 4611686018427387904 ≠ 0
    --> ⊢ |↑4611686018427387904 - 4611686018427387904 - F.f j * un (F.sh a) * 2 ^ 158| ≤ 17 / 32
    · norm_num [f, d, q]
  have u : un (e + F.sh a - 128) = un e * un (F.sh a) * 2 ^ 96 := by
    unfold un; rw [pow_sub₀ _ (by simp) (by omega)]; field_simp; /-> ⊢ 2 ^ 32 * 2 ^ e * 2 ^ F.sh a = 4294967296 * 2 ^ (e + F.sh a) -/ ring
  rw [num, u] at h3
  --> h3 : |(↑(v.val (e + F.sh a - 128) r k) - 4611686018427387904) * (un e * un (F.sh a) * 2 ^ 96) - v.rv r k| ≤ v.c 0 + 6 * (un e * un (F.sh a) * 2 ^ 96)
  generalize v.val _ r k = x at *
  --> x : ℕ;  v0 : x ≠ 0;  h1 : |↑x - 2 ^ 62| ≤ 2 ^ 62
  --> h3 : |(↑x - 4611686018427387904) * (un e * un (F.sh a) * 2 ^ 96) - v.rv r k| ≤ …
  --> p : mulw x (F.F j) ≠ 0
  --> h2 : |↑(mulw x (F.F j)) - 2 ^ 62 - (↑x - 2 ^ 62) * (↑(F.F j) - 2 ^ 62) / 2 ^ 62| ≤ 2
  --> ⊢ |num (mulw x (F.F j)) e - F.f j * v.rv r k| ≤ F.mx a * v.c 0 + 6 * un e
  have p1 := mul_le_mul h4 h3 (abs_nonneg _) m
  --> p1 : |F.f j| * |(↑x - 4611686018427387904) * (un e * un (F.sh a) * 2 ^ 96) - v.rv r k| ≤ F.mx a * (v.c 0 + 6 * (un e * un (F.sh a) * 2 ^ 96))
  have p2 := mul_le_mul h1 h6 (abs_nonneg _) (by simp)
  --> p2 : |↑x - 2 ^ 62| * |↑(F.F j) - 4611686018427387904 - F.f j * un (F.sh a) * 2 ^ 158| ≤ 2 ^ 62 * (17 / 32)
  rw [← abs_mul] at p1 p2
  --> p1 : |F.f j * (… - v.rv r k)| ≤ …
  --> p2 : |(↑x - 2 ^ 62) * (↑(F.F j) - 4611686018427387904 - F.f j * un (F.sh a) * 2 ^ 158)| ≤ 2 ^ 62 * (17 / 32)
  replace p2 := abs_un e p2 rfl
  --> p2 : |… * un e| ≤ 2 ^ 62 * (17 / 32) * un e
  replace h2 := abs_un e h2 rfl
  --> h2 : |(↑(mulw x (F.F j)) - 2 ^ 62 - (↑x - 2 ^ 62) * (↑(F.F j) - 2 ^ 62) / 2 ^ 62) * un e| ≤ 2 * un e
  rw [abs_le] at p1 p2 h2 ⊢
  --> p1 : -(F.mx a * …) ≤ F.f j * ((↑x - 4611686018427387904) * (un e * un (F.sh a) * 2 ^ 96) - v.rv r k) ∧ F.f j * ((↑x - 4611686018427387904) * (un e * un (F.sh a) * 2 ^ 96) - v.rv r k) ≤ F.mx a * (v.c 0 + 6 * (un e * un (F.sh a) * 2 ^ 96))
  --> p2 : -(2 ^ 62 * (17 / 32) * un e) ≤ … ∧ (↑x - 2 ^ 62) * (↑(F.F j) - 4611686018427387904 - F.f j * un (F.sh a) * 2 ^ 158) * un e ≤ 2 ^ 62 * (17 / 32) * un e
  --> h2 : -(2 * un e) ≤ … ∧ (↑(mulw x (F.F j)) - 2 ^ 62 - (↑x - 2 ^ 62) * (↑(F.F j) - 2 ^ 62) / 2 ^ 62) * un e ≤ 2 * un e
  --> ⊢ -(F.mx a * v.c 0 + 6 * un e) ≤ … ∧ num (mulw x (F.F j)) e - F.f j * v.rv r k ≤ F.mx a * v.c 0 + 6 * un e
  rw [num]
  --> ⊢ -(F.mx a * v.c 0 + 6 * un e) ≤ (↑(mulw x (F.F j)) - 4611686018427387904) * un e - F.f j * v.rv r k ∧ (↑(mulw x (F.F j)) - 4611686018427387904) * un e - F.f j * v.rv r k ≤ F.mx a * v.c 0 + 6 * un e
  constructor <;> linarith only [p1.1, p1.2, p2.1, p2.2, h2.1, h2.2, mul_le_mul_of_nonneg_left h5 (un_pos e).le, un_pos e]

end Ice

end
end

section -- P.Store

/-! Stored tiles. -/
noncomputable section
namespace Ice
open Finset

theorem Seg.find {s : Seg} (h : ∀ t < s.n, s.ok t) {b t} (k : b + t < s.n) {m q} (e : s.o (b + t) * m + q < s.o (b + t + 1) * m) :
    s.g (s.o b + ((s.o (b + t) - s.o b) * m + q) / m) = b + t ∧ s.o b + ((s.o (b + t) - s.o b) * m + q) / m = s.o (b + t) + q / m := by
  have l : s.o b ≤ s.o (b + t) := by
    clear e; induction t with
    --> k : b + 0 < s.n  ⊢ s.o b ≤ s.o (b + 0)
    | zero => rfl
    --> ih : b + t < s.n → s.o b ≤ s.o (b + t);  k : b + (t + 1) < s.n  ⊢ s.o b ≤ s.o (b + (t + 1))
    | succ t ih => exact (ih (by omega)).trans (h _ (by omega)).1
  rw [mul_comm, Nat.mul_add_div (Nat.pos_of_lt_mul_left e), ← add_assoc, Nat.add_sub_cancel' l]
  --> ⊢ s.g (s.o (b + t) + q / m) = b + t ∧ s.o (b + t) + q / m = s.o (b + t) + q / m
  exact ⟨(h _ k).2 _ (div_lt (by rw [Nat.sub_mul]; omega)).1, rfl⟩

namespace Opd
variable (o : Opd) (x : Prop) (par lim t : ℕ)

def dg (l r k : ℕ) : ℝ := Rd.fld ⟨o, par⟩ (o.D t) l r k - 2 ^ 27
def lv (l r k : ℕ) : ℝ := un (o.ex t (o.D t) + lx l) * o.dg par t l r k
def mid : Tile := fun r k => ∑ l ∈ range 4, o.lv par t l r k
def nl (l : ℕ) : ℝ := nrmOf (o.N2 (t * 4 + l)) (o.ex t (o.D t) + lx l)
abbrev Dig (n k h : ℕ) : Prop := 2 ^ 27 ≤ h + lim ∧ h ≤ 2 ^ 27 + lim ∧ (n ≤ k → h = 2 ^ 27)

structure Is (T : Tile) : Prop where
  size : levOf (o.D t) ≤ 4 ∧ nkOf (o.D t) ≤ 320 ∧ par ≤ 1
  word : ∀ l < levOf (o.D t), ∀ r < nrOf (o.D t), ∀ k < ncOf (o.D t) * 20,
    Dig lim (nkOf (o.D t)) k (half (o.W (o.row (o.D t) l r + k / 2)) (k + par))
  n2 : ∀ l < 4, Le2 (o.lv par t l) (o.nl t l)
  tot : o.tot t = ∑ l ∈ range 4, o.nl t l
  X : x → ∀ l < levOf (o.D t), ∀ r < nrOf (o.D t),
    o.X (o.xa t + l * nrOf (o.D t) + r) + ncOf (o.D t) * 10 * 2 ^ 55 = ∑ w ∈ range (ncOf (o.D t) * 10), xw (o.W (o.row (o.D t) l r + w))
  rad : Le2 (fun r k => T r k - o.mid par t r k) (o.rad t)

abbrev Has (T : Tile) : Prop := o.Is x par 134217728 t T

theorem dg_eq (l r k) : o.dg par t l r k = if l < levOf (o.D t) ∧ r < nrOf (o.D t) ∧ k < nkOf (o.D t) then
    (half (o.W (o.row (o.D t) l r + k / 2)) (k + par) - 2 ^ 27 : ℝ) else 0 := by
  rw [dg, Rd.fld]; /-> ⊢ ↑(if … then half ({ o := o, par := par }.o.W ({ o := o, par := par }.o.row (o.D t) l r + k / 2)) (k + { o := o, par := par }.par) else 134217728) - 2 ^ 27 = if l < levOf (o.D t) ∧ r < nrOf (o.D t) ∧ k < nkOf (o.D t) then … else 0 -/ split_ifs <;> norm_num

theorem mid_sup : Sup (nrOf (o.D t)) (nkOf (o.D t)) (o.mid par t) := fun r k => by
  --> ⊢ o.mid par t r k ≠ 0 → r < nrOf (o.D t) ∧ k < nkOf (o.D t)
  contrapose; intro h; /-> h : ¬(r < nrOf (o.D t) ∧ k < nkOf (o.D t))  ⊢ o.mid par t r k = 0 -/ simp [mid, lv, dg_eq, h]

theorem rv_eq (r k) : Rd.rv ⟨o, par⟩ t r k = o.mid par t r k := by
  simp only [Rd.rv, rdR, mid, lv, dg, sum_range_succ, num, un_add]
  split_ifs with h <;> norm_num [lx, h] <;> ring

variable {o x par lim t} {T U : Tile} (h : o.Is x par lim t T)
include h

theorem Is.cast (e : ∀ r k, U r k = T r k) : o.Is x par lim t U := funext₂ e ▸ h
theorem Is.mid : Le2 (o.mid par t) (o.tot t) := h.tot ▸ Le.sumR 4 h.n2
theorem Is.bnd : Le2 T (o.bnd t) := (h.mid.add h.rad).cast (by simp)
theorem Is.exact : o.x.Is x par lim t (o.mid par t) := ⟨h.size, h.word, h.n2, h.tot, h.X, .zero fun _ => sub_self _⟩

theorem Is.fld (l r k) : Rd.fld ⟨o, par⟩ (o.D t) l r k ≤ 2 ^ 27 + lim := by
  rw [Rd.fld]; split_ifs with p
  --> p : l < levOf (o.D t) ∧ r < nrOf (o.D t) ∧ k < nkOf (o.D t)
  --> ⊢ half ({ o := o, par := par }.o.W ({ o := o, par := par }.o.row (o.D t) l r + k / 2)) (k + { o := o, par := par }.par) ≤ 2 ^ 27 + lim
  exacts [(h.word l p.1 r p.2.1 k (by unfold ncOf; omega)).2.1, by omega]

theorem Is.rd (hl : lim ≤ 2 ^ 27 := by simp) : (Rd.v ⟨o, par⟩ t).Is T := by
  have c0 : 0 ≤ Rd.c ⟨o, par⟩ t 0 := by simp only [Rd.c, rdC, if_true]; /-> ⊢ 0 ≤ if 2 < levOf (o.D t) then 2 * un (o.ex t (o.D t) + 34) else 0 -/ positivity
  refine ⟨c0, fun f r k => ?_, h.rad.cast fun _ => congrArg _ (rv_eq ..), h.bnd⟩
  --> f r k : ℕ
  --> ⊢ Near (({ o := o, par := par }.v t).val f r k) f (({ o := o, par := par }.v t).rv r k) (({ o := o, par := par }.v t).c 0 + 6 * un f)
  dsimp only [Rd.v]; rw [Rd.val]
  by_cases p : 0 < levOf (o.D t) ∧ r < nrOf (o.D t) ∧ k < nkOf (o.D t)
  swap
  --> p : ¬(0 < levOf (o.D t) ∧ r < nrOf (o.D t) ∧ k < nkOf (o.D t))  ⊢ (long)
  · have z (l) : o.dg par t l r k = 0 := by rw [dg_eq, if_neg (by omega)]
    simp [if_neg p, rv_eq, Opd.mid, lv, z, Near, num]; /-> ⊢ 0 ≤ { o := o, par := par }.c t 0 + 6 * un f -/ positivity
  --> p : 0 < levOf (o.D t) ∧ r < nrOf (o.D t) ∧ k < nkOf (o.D t)  ⊢ (long)
  rw [if_pos p, ← show Rd.fld ⟨o, par⟩ (o.D t) 0 r k = _ from if_pos p]
  --> ⊢ Near (resc ({ o := o, par := par }.fld (o.D t) 0 r k * 17179869184 + if levOf (o.D t) = 1 then 2305843009213693952 else { o := o, par := par }.fld (o.D t) 1 r k * 256 + { o := o, par := par }.fld (o.D t) 2 r k / 256 + 2305842974853431296) ({ o := o, par := par }.o.ex t (o.D t) + 34) f) f ({ o := o, par := par }.rv t r k) ({ o := o, par := par }.c t 0 + 6 * un f)
  have z (l) (e : levOf (o.D t) ≤ l) : Rd.fld ⟨o, par⟩ (o.D t) l r k = 134217728 := if_neg (by omega)
  refine .resc (fun _ => ?_) f
  --> x✝ : ({ o := o, par := par }.fld (o.D t) 0 r k * 17179869184 + if levOf (o.D t) = 1 then 2305843009213693952 else { o := o, par := par }.fld (o.D t) 1 r k * 256 + { o := o, par := par }.fld (o.D t) 2 r k / 256 + 2305842974853431296) ≠ 0
  --> ⊢ |num … … - { o := o, par := par }.rv t r k| ≤ { o := o, par := par }.c t 0
  simp only [Rd.c, rdC, if_true, rv_eq, Opd.mid, lv, dg, sum_range_succ, num, un_add]
  have u := un_pos (o.ex t (o.D t))
  --> u : 0 < un (o.ex t (o.D t))  ⊢ (long)
  split_ifs with a b b
  --> a : levOf (o.D t) = 1;  b : 2 < levOf (o.D t)  ⊢ (long)
  · omega
  --> a : levOf (o.D t) = 1;  b : ¬2 < levOf (o.D t)  ⊢ (long)
  · norm_num [z, a, lx]; /-> ⊢ (↑({ o := o, par := par }.fld (o.D t) 0 r k) * 17179869184 + 2305843009213693952 - 4611686018427387904) * (un (o.ex t (o.D t)) / 17179869184) - un (o.ex t (o.D t)) * (↑({ o := o, par := par }.fld (o.D t) 0 r k) - 134217728) = 0 -/ ring_nf
  --> a : ¬levOf (o.D t) = 1;  b : 2 < levOf (o.D t)  ⊢ (long)
  · have c := (h.fld 3 r k).trans (Nat.add_le_add_left hl _)
    --> c : { o := o, par := par }.fld (o.D t) 3 r k ≤ 2 ^ 27 + 2 ^ 27  ⊢ (long)
    rify at c
    --> c : ↑({ o := o, par := par }.fld (o.D t) 3 r k) ≤ 2 ^ 27 + 2 ^ 27  ⊢ (long)
    have d := abs_le.1 (abs_un (o.ex t (o.D t)) (div_near (Rd.fld ⟨o, par⟩ (o.D t) 2 r k) 256) rfl)
    --> d : -(1 * un (o.ex t (o.D t))) ≤ (↑({ o := o, par := par }.fld (o.D t) 2 r k / 256) - ↑({ o := o, par := par }.fld (o.D t) 2 r k) / ↑256) * un (o.ex t (o.D t)) ∧ (↑({ o := o, par := par }.fld (o.D t) 2 r k / 256) - ↑({ o := o, par := par }.fld (o.D t) 2 r k) / ↑256) * un (o.ex t (o.D t)) ≤ 1 * un (o.ex t (o.D t))
    --> ⊢ (long)
    norm_num [lx, abs_le] at d ⊢
    --> d : -un (o.ex t (o.D t)) ≤ (… - … / 256) * un (o.ex t (o.D t)) ∧ (… - … / 256) * un (o.ex t (o.D t)) ≤ un (o.ex t (o.D t))
    --> ⊢ (long)
    constructor <;> linarith only [d.1, d.2, u, mul_le_mul_of_nonneg_left c u.le, mul_nonneg u.le (Rd.fld ⟨o, par⟩ (o.D t) 3 r k).cast_nonneg]
  --> a : ¬levOf (o.D t) = 1;  b : ¬2 < levOf (o.D t)  ⊢ (long)
  · norm_num [z 2 (by omega), z 3 (by omega), lx]; /-> ⊢ (↑({ o := o, par := par }.fld (o.D t) 0 r k) * 17179869184 + (↑({ o := o, par := par }.fld (o.D t) 1 r k) * 256 + 524288 + 2305842974853431296) - 4611686018427387904) * (un (o.ex t (o.D t)) / 17179869184) - (un (o.ex t (o.D t)) * (↑({ o := o, par := par }.fld (o.D t) 0 r k) - 134217728) + un (o.ex t (o.D t)) / 67108864 * (↑({ o := o, par := par }.fld (o.D t) 1 r k) - 134217728)) = 0 -/ ring_nf
end Opd

theorem sqw_ge (w) : ((w % 4294967296 : ℕ) - 2 ^ 27 : ℝ) ^ 2 + ((w / 4294967296 : ℕ) - 2 ^ 27) ^ 2 ≤ sqw w * 128 ^ 2 := by
  have : w % 4294967296 * (w % 4294967296) + w / 4294967296 * (w / 4294967296) + 2 ^ 55 ≤
    sqw w * 2 ^ 14 + (w % 4294967296 + w / 4294967296) * 2 ^ 28 := by rw [sqw]; /-> ⊢ … ≤ ((w % 4294967296 * (w % 4294967296) + w / 4294967296 * (w / 4294967296) + 36028797018963968 - (w % 4294967296 + w / 4294967296) * 268435456) / 16384 + 1) * 2 ^ 14 + … -/ omega
  have := Nat.cast_le (α := ℝ).2 this
  --> this : ↑(… + 2 ^ 55) ≤ ↑(sqw w * 2 ^ 14 + …)
  push_cast at this; /-> this : ↑(w % 4294967296) * ↑(w % 4294967296) + ↑(w / 4294967296) * ↑(w / 4294967296) + 36028797018963968 ≤ ↑(sqw w) * 16384 + (↑(w % 4294967296) + ↑(w / 4294967296)) * 268435456 -/ linarith

theorem sum_half (n) {par} (h : par ≤ 1) (f : ℕ → ℕ → ℝ) :
    ∑ k ∈ range (n * 20), f (k / 2) ((k + par) % 2) = ∑ w ∈ range (n * 10), (f w 0 + f w 1) := by
  rw [show n * 20 = n * 10 * 2 by ring, sum_mul_range]
  --> ⊢ ∑ a ∈ range (n * 10), ∑ i ∈ range 2, f ((a * 2 + i) / 2) ((a * 2 + i + par) % 2) = …
  interval_cases par <;> simp [sum_range_succ, dm one_lt_two, add_assoc, add_comm (f _ 0)]

structure Store.Ok (s : Store) (x : Prop) : Prop where
  pl : s.pl.ok = 1
  chk : ∃ n, s.chk n ∧ (x → n = s.nx)

theorem Store.okX {s : Store} (h : s.pl.ok = 1) (k : s.okx = 1) : s.Ok True := ⟨h, _, flag.1 k, fun _ => rfl⟩
theorem Store.ok0 {s : Store} (h : s.pl.ok = 1) (k : s.ok = 1) : s.Ok False := ⟨h, 0, by have := flagA k; unfold chk; grind, nofun⟩

theorem Store.Ok.is {s : Store} {x t d} (h : s.Ok x) (ht : t < s.nt) (hd : s.o.D t = d) : s.g.ok t d ∧ levOf d ≤ 4 ∧
    (∀ l < levOf d, ∀ r < nrOf d, ∀ w < ncOf d * 10, s.o.W (s.o.row d l r + w) = s.g.word t d l r w ∧ s.g.word t d l r w < 2 ^ 100) ∧
    ∀ par ≤ 1, ∀ lim T, (∀ l < levOf d, ∀ r < nrOf d, ∀ k < ncOf d * 20, Opd.Dig lim (nkOf d) k (half (s.g.word t d l r (k / 2)) (k + par))) →
      Le2 (fun r k => T r k - s.o.mid par t r k) (s.g.rad t d) → s.o.Is x par lim t T := by
  obtain ⟨P, n, ⟨hb, hc⟩, hx⟩ := h
  --> P : s.pl.ok = 1;  n : ℕ;  hx : x → n = s.nx;  hb : s.b0 + s.nt ≤ s.pl.nD
  --> hc : ∀ p < max n (s.nt * 4), (s.nt ≤ p ∨ s.ok1 p = 1) ∧ (s.nt * 4 ≤ p ∨ s.N2 p ≤ 18446744073709551615) ∧ (n ≤ p ∨ 0 < s.X p)
  replace P := (flagA P).2
  --> P : ∀ t < s.pl.nD, s.pl.sw.ok t ∧ s.pl.sx.ok t ∧ levOf (s.pl.D t) ≤ 4 ∧ nkOf (s.pl.D t) ≤ 320 ∧ s.pl.sw.o t * 256 + levOf (s.pl.D t) * nrOf (s.pl.D t) * (ncOf (s.pl.D t) * 10) ≤ s.pl.sw.o (t + 1) * 256 ∧ s.pl.XO t * 32 + levOf (s.pl.D t) * nrOf (s.pl.D t) ≤ s.pl.XO (t + 1) * 32
  have b : s.b0 + t < s.pl.nD := by omega
  have D : s.pl.D (s.b0 + t) = d := hd
  obtain ⟨-, -, p1, p2, p3, p4⟩ := P _ b
  --> p1 : levOf (s.pl.D (s.b0 + t)) ≤ 4;  p2 : nkOf (s.pl.D (s.b0 + t)) ≤ 320
  --> p3 : s.pl.sw.o (s.b0 + t) * 256 + levOf (s.pl.D (s.b0 + t)) * nrOf (s.pl.D (s.b0 + t)) * (ncOf (s.pl.D (s.b0 + t)) * 10) ≤ s.pl.sw.o (s.b0 + t + 1) * 256
  --> p4 : s.pl.XO (s.b0 + t) * 32 + levOf (s.pl.D (s.b0 + t)) * nrOf (s.pl.D (s.b0 + t)) ≤ s.pl.XO (s.b0 + t + 1) * 32
  rw [D] at p1 p2 p3 p4
  --> p1 : levOf d ≤ 4;  p2 : nkOf d ≤ 320
  --> p3 : s.pl.sw.o (s.b0 + t) * 256 + levOf d * nrOf d * (ncOf d * 10) ≤ s.pl.sw.o (s.b0 + t + 1) * 256
  --> p4 : s.pl.XO (s.b0 + t) * 32 + levOf d * nrOf d ≤ s.pl.XO (s.b0 + t + 1) * 32
  have N (l) (e : l < 4) : s.o.N2 (t * 4 + l) = if l < levOf d then ∑ r ∈ range (nrOf d), ∑ w ∈ range (ncOf d * 10), sqw (s.o.W (s.o.row d l r + w)) else 0 := by
    simp only [o, N2, dm e, D, scan, sum_mul_range (nrOf d), one_ne_zero, if_false, Opd.row, wa]
    --> ⊢ (if l < levOf d then ∑ a ∈ range (nrOf d), ∑ i ∈ range (ncOf d * 10), sqw (s.W ((off d - s.w0) * 256 + l * (nrOf d * (ncOf d * 10)) + (a * (ncOf d * 10) + i))) else 0) = if l < levOf d then ∑ r ∈ range (nrOf d), ∑ w ∈ range (ncOf d * 10), sqw (s.W ((off d - s.w0) * 256 + (l * nrOf d + r) * (ncOf d * 10) + w)) else 0
    congr! 5; /-> a✝² : l < levOf d;  a✝¹ : x✝¹ ∈ range (nrOf d);  a✝ : x✝ ∈ range (ncOf d * 10)  ⊢ … + (x✝¹ * (ncOf d * 10) + x✝) = (off d - s.w0) * 256 + (l * nrOf d + x✝¹) * (ncOf d * 10) + x✝ -/ ring
  refine ⟨D ▸ flag.1 ((hc t (by omega)).1.resolve_left (by omega)), p1, (and_iff_left_of_imp fun W par hp lim T hw hr => ?_).2 ?_⟩
  swap
  --> ⊢ ∀ l < levOf d, …
  · intro l hl r hr w hw
    --> l : ℕ;  hl : l < levOf d;  r : ℕ;  hr : r < nrOf d;  w : ℕ;  hw : w < ncOf d * 10
    have e : s.o.W (s.o.row d l r + w) = s.g.word t d l r w := by
      have k := (Seg.find (fun t h => (P t h).1) b (m := 256) (q := (l * nrOf d + r) * (ncOf d * 10) + w) (by subst D; exact (Nat.add_lt_add_left (lt_mul (lt_mul hl hr) hw) _).trans_le p3)).1
      --> k : s.pl.sw.g (s.pl.sw.o s.b0 + ((s.pl.sw.o (s.b0 + t) - s.pl.sw.o s.b0) * 256 + ((l * nrOf d + r) * (ncOf d * 10) + w)) / 256) = s.b0 + t
      have : (if l * nrOf d + r < nrOf d then 0 else l) = l := by simp; intro; /-> a✝ : l * nrOf d + r < nrOf d  ⊢ 0 = l -/ nlinarith
      simp only [Plan.sw, D] at k
      --> k : s.pl.gw (off (s.pl.D s.b0) + ((off d - off (s.pl.D s.b0)) * 256 + …) / 256) = s.b0 + t
      simp only [o, Opd.row, W, w0, add_assoc, k, D, wa, Nat.add_sub_cancel_left, dm hw, dm hr, this, hl, if_true]
    have k : s.o.N2 (t * 4 + l) ≤ _ := (hc (t * 4 + l) (by omega)).2.1.resolve_left (by omega)
    --> k : s.o.N2 (t * 4 + l) ≤ 18446744073709551615
    grw [N l (by omega), if_pos hl, ← single_le_sum (by simp) (mem_range.2 hr), ← single_le_sum (by simp) (mem_range.2 hw), e] at k
    --> k : sqw (s.g.word t d l r w) ≤ 18446744073709551615
    refine ⟨e, ?_⟩
    --> ⊢ s.g.word t d l r w < 2 ^ 100
    generalize s.g.word t d l r w = w at k
    --> hw : w✝ < ncOf d * 10;  e : s.o.W (s.o.row d l r + w✝) = s.g.word t d l r w✝
    --> k : sqw w ≤ 18446744073709551615  ⊢ w < 2 ^ 100
    rify at k
    --> k : ↑(sqw w) ≤ 18446744073709551615
    have : w / 4294967296 < 2 ^ 60 := Nat.cast_lt (α := ℝ).1 (by push_cast; /-> ⊢ ↑(w / 4294967296) < 1152921504606846976 -/ nlinarith only [k, sqw_ge w])
    omega
  --> W : ∀ l < levOf d, ∀ r < nrOf d, ∀ w < ncOf d * 10, s.o.W (s.o.row d l r + w) = s.g.word t d l r w ∧ s.g.word t d l r w < 2 ^ 100
  --> par : ℕ;  hp : par ≤ 1;  lim : ℕ;  T : Tile
  --> hw : ∀ l < levOf d, ∀ r < nrOf d, ∀ k < ncOf d * 20, Opd.Dig lim (nkOf d) k (half (s.g.word t d l r (k / 2)) (k + par))
  --> hr : Le2 (fun r k => T r k - s.o.mid par t r k) (s.g.rad t d)  ⊢ s.o.Is x par lim t T
  subst hd
  --> D : s.pl.D (s.b0 + t) = s.o.D t;  p1 : levOf (s.o.D t) ≤ 4;  p2 : nkOf (s.o.D t) ≤ 320
  --> p3 : s.pl.sw.o (s.b0 + t) * 256 + levOf (s.o.D t) * nrOf (s.o.D t) * (ncOf (s.o.D t) * 10) ≤ s.pl.sw.o (s.b0 + t + 1) * 256
  --> p4 : s.pl.XO (s.b0 + t) * 32 + levOf (s.o.D t) * nrOf (s.o.D t) ≤ s.pl.XO (s.b0 + t + 1) * 32
  --> N : ∀ l < 4, s.o.N2 (t * 4 + l) = if l < levOf (s.o.D t) then ∑ r ∈ range (nrOf (s.o.D t)), ∑ w ∈ range (ncOf (s.o.D t) * 10), sqw (s.o.W (s.o.row (s.o.D t) l r + w)) else 0
  --> W : ∀ l < levOf (s.o.D t), ∀ r < nrOf (s.o.D t), ∀ w < ncOf (s.o.D t) * 10, s.o.W (s.o.row (s.o.D t) l r + w) = s.g.word t (s.o.D t) l r w ∧ s.g.word t (s.o.D t) l r w < 2 ^ 100
  --> hw : ∀ l < levOf (s.o.D t), ∀ r < nrOf (s.o.D t), ∀ k < ncOf (s.o.D t) * 20, Opd.Dig lim (nkOf (s.o.D t)) k (half (s.g.word t (s.o.D t) l r (k / 2)) (k + par))
  --> hr : Le2 (fun r k => T r k - s.o.mid par t r k) (s.g.rad t (s.o.D t))
  refine ⟨⟨p1, p2, hp⟩, fun l a r b k c => (W l a r b (k / 2) (by omega)).1 ▸ hw l a r b k c, fun l hl => ?_, ?_, fun q l hl r hr => ?_, ?_⟩
  --> l : ℕ;  hl : l < 4  ⊢ Le2 (s.o.lv par t l) (s.o.nl t l)
  · have S : Sup (nrOf (s.o.D t)) (ncOf (s.o.D t) * 20) (s.o.dg par t l) := fun r k => by rw [Opd.dg_eq, ncOf]; /-> r k : ℕ  ⊢ (if l < levOf (s.o.D t) ∧ r < nrOf (s.o.D t) ∧ k < nkOf (s.o.D t) then ↑(half (s.o.W (s.o.row (s.o.D t) l r + k / 2)) (k + par)) - 2 ^ 27 else 0) ≠ 0 → r < nrOf (s.o.D t) ∧ k < (nkOf (s.o.D t) + 19) / 20 * 20 -/ grind only
    refine (S.le.smul (un_pos _).le).cast (fun _ => rfl) ?_
    --> ⊢ un (s.o.ex t (s.o.D t) + lx l) * √(∑ r ∈ range (nrOf (s.o.D t)), ∑ k ∈ range (ncOf (s.o.D t) * 20), s.o.dg par t l r k ^ 2) ≤ s.o.nl t l
    rw [Opd.nl, nrmOf, mul_right_comm, mul_comm]; gcongr
    --> ⊢ … ≤ √↑(s.o.N2 (t * 4 + l)) * 128
    rw [Real.sqrt_le_left (by positivity), mul_pow, Real.sq_sqrt (by positivity), N l hl]
    --> ⊢ ∑ r ∈ range (nrOf (s.o.D t)), … ≤ ↑(if l < levOf (s.o.D t) then ∑ r ∈ range (nrOf (s.o.D t)), ∑ w ∈ range (ncOf (s.o.D t) * 10), sqw (s.o.W (s.o.row (s.o.D t) l r + w)) else 0) * 128 ^ 2
    split_ifs with e
    swap; /-> e : ¬l < levOf (s.o.D t)  ⊢ ∑ r ∈ range (nrOf (s.o.D t)), ∑ k ∈ range (ncOf (s.o.D t) * 20), s.o.dg par t l r k ^ 2 ≤ ↑0 * 128 ^ 2 -/ simp [Opd.dg_eq, e]
    --> e : l < levOf (s.o.D t)  ⊢ … ≤ ↑(∑ r ∈ range (nrOf (s.o.D t)), …) * 128 ^ 2
    simp only [Nat.cast_sum, sum_mul]
    --> ⊢ … ≤ ∑ x ∈ range (nrOf (s.o.D t)), ∑ i ∈ range (ncOf (s.o.D t) * 10), ↑(sqw (s.o.W (s.o.row (s.o.D t) l x + i))) * 128 ^ 2
    gcongr 1 with r
    --> r : ℕ;  a✝ : r ∈ range (nrOf (s.o.D t))
    --> ⊢ … ≤ ∑ i ∈ range (ncOf (s.o.D t) * 10), ↑(sqw (s.o.W (s.o.row (s.o.D t) l r + i))) * 128 ^ 2
    grw [← sqw_ge]
    --> ⊢ … ≤ ∑ i ∈ range (ncOf (s.o.D t) * 10), ((↑(s.o.W (s.o.row (s.o.D t) l r + i) % 4294967296) - 2 ^ 27) ^ 2 + (↑(s.o.W (s.o.row (s.o.D t) l r + i) / 4294967296) - 2 ^ 27) ^ 2)
    refine le_trans ?_ (sum_half _ hp fun w p => (half (s.o.W (s.o.row (s.o.D t) l r + w)) p - 2 ^ 27) ^ 2).le
    --> ⊢ … ≤ ∑ k ∈ range (ncOf (s.o.D t) * 20), (↑(half (s.o.W (s.o.row (s.o.D t) l r + k / 2)) ((k + par) % 2)) - 2 ^ 27) ^ 2
    gcongr 1
    --> k : ℕ;  a✝ : k ∈ range (ncOf (s.o.D t) * 20)
    --> ⊢ s.o.dg par t l r k ^ 2 ≤ (↑(half (s.o.W (s.o.row (s.o.D t) l r + k / 2)) ((k + par) % 2)) - 2 ^ 27) ^ 2
    rw [Opd.dg_eq]; split_ifs
    --> h✝ : l < levOf (s.o.D t) ∧ r < nrOf (s.o.D t) ∧ k < nkOf (s.o.D t)
    --> ⊢ (↑(half … (k + par)) - 2 ^ 27) ^ 2 ≤ (↑(half (s.o.W (s.o.row (s.o.D t) l r + k / 2)) ((k + par) % 2)) - 2 ^ 27) ^ 2
    · simp only [half, Nat.mod_mod, le_rfl]
    --> h✝ : ¬(l < levOf (s.o.D t) ∧ r < nrOf (s.o.D t) ∧ k < nkOf (s.o.D t))
    --> ⊢ 0 ^ 2 ≤ (↑(half (s.o.W (s.o.row (s.o.D t) l r + k / 2)) ((k + par) % 2)) - 2 ^ 27) ^ 2
    · simp [sq_nonneg]
  --> ⊢ s.o.tot t = ∑ l ∈ range 4, s.o.nl t l
  · have e : s.o.tot t = totOf (s.o.D t) (s.o.ex t (s.o.D t)) (s.o.N2 (t * 4 + 0)) (s.o.N2 (t * 4 + 1)) (s.o.N2 (t * 4 + 2)) (s.o.N2 (t * 4 + 3)) := by
      simp [o, R]
    simp only [e, totOf, sum_range_succ, Opd.nl, N, Nat.reduceLT]
    rcases levOf (s.o.D t) with _ | _ | _ <;> simp [nrmOf, lx, add_assoc]
  --> q : x;  l : ℕ;  hl : l < levOf (s.o.D t);  r : ℕ;  hr : r < nrOf (s.o.D t)
  --> ⊢ s.o.X (s.o.xa t + l * nrOf (s.o.D t) + r) + ncOf (s.o.D t) * 10 * 2 ^ 55 = ∑ w ∈ range (ncOf (s.o.D t) * 10), xw (s.o.W (s.o.row (s.o.D t) l r + w))
  · have l1 := (Nat.add_lt_add_left (lt_mul hl hr) _).trans_le p4
    --> l1 : s.pl.XO (s.b0 + t) * 32 + (l * nrOf (s.o.D t) + r) < s.pl.XO (s.b0 + t + 1) * 32
    have k := Seg.find (fun t h => (P t h).2.1) b l1
    --> k : s.pl.sx.g (s.pl.sx.o s.b0 + ((s.pl.sx.o (s.b0 + t) - s.pl.sx.o s.b0) * 32 + (l * nrOf (s.o.D t) + r)) / 32) = s.b0 + t ∧ s.pl.sx.o s.b0 + ((s.pl.sx.o (s.b0 + t) - s.pl.sx.o s.b0) * 32 + (l * nrOf (s.o.D t) + r)) / 32 = s.pl.sx.o (s.b0 + t) + (l * nrOf (s.o.D t) + r) / 32
    have m {u v} (a : u ≤ v) (b : v ≤ s.nt) : s.pl.XO (s.b0 + u) ≤ s.pl.XO (s.b0 + v) := by
      induction v, a using Nat.le_induction with
      --> b : u ≤ s.nt  ⊢ s.pl.XO (s.b0 + u) ≤ s.pl.XO (s.b0 + u)
      | base => rfl
      --> ih : v ≤ s.nt → s.pl.XO (s.b0 + u) ≤ s.pl.XO (s.b0 + v);  b : v + 1 ≤ s.nt
      --> ⊢ s.pl.XO (s.b0 + u) ≤ s.pl.XO (s.b0 + (v + 1))
      | succ v _ ih => exact (ih (by omega)).trans (P _ (by omega)).2.1.1
    have : s.xa t + (l * nrOf (s.o.D t) + r) < n := by
      have := m ht le_rfl; have := m t.zero_le ht.le
      --> this✝ : s.pl.XO (s.b0 + t.succ) ≤ s.pl.XO (s.b0 + s.nt)
      --> this : s.pl.XO (s.b0 + 0) ≤ s.pl.XO (s.b0 + t)
      simp only [hx q, nx, xa, x0, Nat.succ_eq_add_one, ← add_assoc, add_zero] at *; omega
    replace := (hc _ (lt_max_of_lt_left this)).2.2.resolve_left (by omega)
    --> this : 0 < s.X (s.xa t + (l * nrOf (s.o.D t) + r))
    simp only [Plan.sx] at k
    --> k : s.pl.gx (s.pl.XO s.b0 + ((s.pl.XO (s.b0 + t) - s.pl.XO s.b0) * 32 + (l * nrOf (s.o.D t) + r)) / 32) = s.b0 + t ∧ s.pl.XO s.b0 + ((s.pl.XO (s.b0 + t) - s.pl.XO s.b0) * 32 + (l * nrOf (s.o.D t) + r)) / 32 = s.pl.XO (s.b0 + t) + (l * nrOf (s.o.D t) + r) / 32
    simp only [o, Opd.row, X, xa, x0, add_assoc, k.1, wa, Nat.add_sub_cancel_left, scan, if_true] at this k hl hr ⊢
    --> hl : l < levOf (s.pl.D (s.b0 + t));  hr : r < nrOf (s.pl.D (s.b0 + t))
    --> k : s.pl.gx (s.pl.XO s.b0 + (… + (l * nrOf (s.pl.D (s.b0 + t)) + r)) / 32) = s.b0 + t ∧ s.pl.XO s.b0 + (… + (l * nrOf (s.pl.D (s.b0 + t)) + r)) / 32 = s.pl.XO (s.b0 + t) + (l * nrOf (s.pl.D (s.b0 + t)) + r) / 32
    --> ⊢ (long)
    simp only [k.1, Nat.add_sub_cancel_left, lt_mul hl hr, if_true] at this ⊢
    --> this : 0 < ∑ x ∈ range (ncOf (s.pl.D (s.b0 + t)) * 10), xw (s.W ((off (s.pl.D (s.b0 + t)) - s.w0) * 256 + ((l * nrOf (s.pl.D (s.b0 + t)) + r) * (ncOf (s.pl.D (s.b0 + t)) * 10) + x))) - ncOf (s.pl.D (s.b0 + t)) * 10 * 36028797018963968
    --> ⊢ (long)
    omega
  --> ⊢ Le2 (fun r k => T r k - s.o.mid par t r k) (s.o.rad t)
  · simpa [o, R, dm one_lt_two] using hr

theorem pk_half {a b lim} (hl : lim ≤ 2 ^ 27) (h : pk a b lim < 2 ^ 100) (p) {x} (e : x = if p % 2 = 0 then a else b) :
    half (pk a b lim) p + 2 ^ 62 = x + 2 ^ 27 ∧ 2 ^ 62 ≤ x + lim ∧ x ≤ 2 ^ 62 + lim := by
  rw [pk, bad] at *; rw [half]; /-> h : (if 4611686018427387904 - lim ≤ a ∧ a ≤ 4611686018427387904 + lim ∧ 4611686018427387904 - lim ≤ b ∧ b ≤ 4611686018427387904 + lim then a - 4611686018293170176 + (b - 4611686018293170176) * 4294967296 else (a + 18446744073709551615) * 18446744073709551615) < 2 ^ 100  ⊢ (long) -/ split_ifs at * <;> omega

def digit (pl : Plan) (e x : ℕ) (y : ℝ) (l : ℕ) : ℕ := if l < 2 then dgt x l else pl.slow l x e y

theorem digit_sum {pl e x y c n} (h : Near x (e + 34) y (c + 6 * un (e + 34))) (n0 : 0 < n) (n4 : n ≤ 4)
    (k : ∀ l < n, 2 ^ 62 ≤ digit pl e x y l + 2 ^ 27) :
    |y - ∑ l ∈ range n, un (e + lx l) * (digit pl e x y l - 2 ^ 62)| ≤ (if n ≤ 2 then c else 0) + 0.54 * un (e + lx (n - 1)) := by
  have d0 : digit pl e x y 0 = (x + 8589934720) / 17179869184 + 4611686018158952448 := (if_pos two_pos).trans (if_pos rfl)
  have d1 : digit pl e x y 1 = (x + 8589934720) / 256 % 67108864 + 4611686018393833472 := (if_pos one_lt_two).trans (if_neg one_ne_zero)
  specialize h (by have := k 0 n0; /-> this : 2 ^ 62 ≤ digit pl e x y 0 + 2 ^ 27  ⊢ x ≠ 0 -/ omega)
  --> h : |num x (e + 34) - y| ≤ c + 6 * un (e + 34)
  obtain ⟨z, hz⟩ : ∃ z, z = (x + 128) / 256 * 256 := ⟨_, rfl⟩
  obtain ⟨w, hw⟩ : ∃ w, w = (y - num z (e + 34)) / un (e + 42) := ⟨_, rfl⟩
  have d2 : digit pl e x y 2 = pl.quant w 27 := by simp [digit, Plan.slow, hw, hz]
  have d3 : digit pl e x y 3 = pl.quant ((w - (digit pl e x y 2 - 4611686018427387904)) * 67108864) 26 := by simp [digit, Plan.slow, hw, hz]
  generalize digit pl e x y = d at *
  --> d : ℕ → ℕ;  k : ∀ l < n, 2 ^ 62 ≤ d l + 2 ^ 27
  --> d0 : d 0 = (x + 8589934720) / 17179869184 + 4611686018158952448
  --> d1 : d 1 = (x + 8589934720) / 256 % 67108864 + 4611686018393833472;  d2 : d 2 = pl.quant w 27
  --> d3 : d 3 = pl.quant ((w - (↑(d 2) - 4611686018427387904)) * 67108864) 26
  --> ⊢ |y - ∑ l ∈ range n, un (e + lx l) * (↑(d l) - 2 ^ 62)| ≤ (if n ≤ 2 then c else 0) + 0.54 * un (e + lx (n - 1))
  have q {l w b} (e : d l = pl.quant w b) (h : l < n) := e ▸ Plan.quant_near (by have := k l h; omega : pl.quant w b ≠ 0)
  --> q : ∀ {l : ℕ} {w : ℝ} {b : ℕ}, d l = pl.quant w b → l < n → |↑(d l) - 4611686018427387904 - w| ≤ 17 / 32
  have a : d 0 * 2 ^ 34 + d 1 * 256 + 2 ^ 62 = z + 2 ^ 96 + 2 ^ 70 ∧ z ≤ x + 128 ∧ x ≤ z + 128 ∧ d 1 ≤ 2 ^ 62 + 2 ^ 25 ∧ 2 ^ 62 ≤ d 1 + 2 ^ 25 := by omega
  rify at a
  --> a : ↑(d 0) * 2 ^ 34 + ↑(d 1) * 256 + 2 ^ 62 = ↑z + 2 ^ 96 + 2 ^ 70 ∧ ↑z ≤ ↑x + 128 ∧ ↑x ≤ ↑z + 128 ∧ ↑(d 1) ≤ 2 ^ 62 + 2 ^ 25 ∧ 2 ^ 62 ≤ ↑(d 1) + 2 ^ 25
  obtain ⟨a0, a1, a2, a3, a4⟩ := a
  --> a0 : ↑(d 0) * 2 ^ 34 + ↑(d 1) * 256 + 2 ^ 62 = ↑z + 2 ^ 96 + 2 ^ 70;  a1 : ↑z ≤ ↑x + 128
  --> a2 : ↑x ≤ ↑z + 128;  a3 : ↑(d 1) ≤ 2 ^ 62 + 2 ^ 25;  a4 : 2 ^ 62 ≤ ↑(d 1) + 2 ^ 25
  have u := un_pos e
  --> u : 0 < un e
  have m {a b : ℝ} (h : a ≤ b) := mul_le_mul_of_nonneg_left h u.le
  --> m : ∀ {a b : ℝ}, a ≤ b → un e * a ≤ un e * b
  rw [eq_div_iff (un_pos _).ne'] at hw
  --> hw : w * un (e + 42) = y - num z (e + 34)
  simp only [num, un_add, abs_le] at h hw q ⊢
  --> h : -(c + 6 * (un e / 2 ^ 34)) ≤ (↑x - 4611686018427387904) * (un e / 2 ^ 34) - y ∧ (↑x - 4611686018427387904) * (un e / 2 ^ 34) - y ≤ c + 6 * (un e / 2 ^ 34)
  --> hw : w * (un e / 2 ^ 42) = y - (↑z - 4611686018427387904) * (un e / 2 ^ 34)
  --> q : ∀ {l : ℕ} {w : ℝ} {b : ℕ}, d l = pl.quant w b → l < n → -(17 / 32) ≤ ↑(d l) - 4611686018427387904 - w ∧ ↑(d l) - 4611686018427387904 - w ≤ 17 / 32
  --> ⊢ -((if n ≤ 2 then c else 0) + 0.54 * (un e / 2 ^ lx (n - 1))) ≤ y - ∑ x ∈ range n, un e / 2 ^ lx x * (↑(d x) - 2 ^ 62) ∧ y - ∑ x ∈ range n, un e / 2 ^ lx x * (↑(d x) - 2 ^ 62) ≤ (if n ≤ 2 then c else 0) + 0.54 * (un e / 2 ^ lx (n - 1))
  interval_cases n <;> norm_num [sum_range_succ, lx]
  --> n0 : 0 < 1;  n4 : 1 ≤ 4;  k : ∀ l < 1, 2 ^ 62 ≤ d l + 2 ^ 27
  --> q : ∀ {l : ℕ} {w : ℝ} {b : ℕ}, d l = pl.quant w b → l < 1 → …
  --> ⊢ -(27 / 50 * un e) ≤ y - un e * (↑(d 0) - 4611686018427387904) + c ∧ y ≤ c + 27 / 50 * un e + un e * (↑(d 0) - 4611686018427387904)
  iterate 2 constructor <;> linarith only [h.1, h.2, u, m a0.le, m a0.ge, m a1, m a2, m a3, m a4]
  --> n0 : 0 < 3;  n4 : 3 ≤ 4;  k : ∀ l < 3, 2 ^ 62 ≤ d l + 2 ^ 27
  --> q : ∀ {l : ℕ} {w : ℝ} {b : ℕ}, d l = pl.quant w b → l < 3 → …
  --> ⊢ un e * (↑(d 0) - 4611686018427387904) + un e / 67108864 * (↑(d 1) - 4611686018427387904) + un e / 4398046511104 * (↑(d 2) - 4611686018427387904) ≤ y + 27 / 50 * (un e / 4398046511104) ∧ y ≤ 27 / 50 * (un e / 4398046511104) + (un e * (↑(d 0) - 4611686018427387904) + un e / 67108864 * (↑(d 1) - 4611686018427387904) + un e / 4398046511104 * (↑(d 2) - 4611686018427387904))
  have p := q d2 (by simp); swap
  --> n0 : 0 < 4;  n4 : 4 ≤ 4;  k : ∀ l < 4, 2 ^ 62 ≤ d l + 2 ^ 27
  --> q : ∀ {l : ℕ} {w : ℝ} {b : ℕ}, d l = pl.quant w b → l < 4 → …  ⊢ (long)
  have p := q d3 (by simp)
  --> p : -(17 / 32) ≤ ↑(d 3) - 4611686018427387904 - (w - (↑(d 2) - 4611686018427387904)) * 67108864 ∧ ↑(d 3) - 4611686018427387904 - (w - (↑(d 2) - 4611686018427387904)) * 67108864 ≤ 17 / 32
  --> ⊢ (long)
  all_goals constructor <;> linarith only [hw, u, m a0.le, m a0.ge, m p.1, m p.2]

theorem Store.Ok.pack {pl b nt} {p : Pack} {x t T} (h : Store.Ok ⟨pl, b, nt, p.g⟩ x) (ht : t < nt) (hv : (p.v t).Is T)
    (hs : Sup (p.nr t) (p.nk t) T) (hp : p.par t ≤ 1 := by first | exact zero_le_one | exact le_rfl)
    (hl : p.lim ≤ 134217728 := by exact le_rfl) : (Store.o ⟨pl, b, nt, p.g⟩).Is x (p.par t) p.lim t T := by
  obtain ⟨ok, l4, W, H⟩ := h.is ht rfl
  --> ok : { pl := pl, b := b, nt := nt, g := p.g }.g.ok t ({ pl := pl, b := b, nt := nt, g := p.g }.o.D t)
  --> l4 : levOf ({ pl := pl, b := b, nt := nt, g := p.g }.o.D t) ≤ 4
  have ex (d) : (Store.o ⟨pl, b, nt, p.g⟩).ex t d = exOf d := rfl
  generalize Store.o _ = o at *
  --> o : Opd;  ok : { pl := pl, b := b, nt := nt, g := p.g }.g.ok t (o.D t);  l4 : levOf (o.D t) ≤ 4
  --> W : ∀ l < levOf (o.D t), ∀ r < nrOf (o.D t), ∀ w < ncOf (o.D t) * 10, o.W (o.row (o.D t) l r + w) = { pl := pl, b := b, nt := nt, g := p.g }.g.word t (o.D t) l r w ∧ { pl := pl, b := b, nt := nt, g := p.g }.g.word t (o.D t) l r w < 2 ^ 100
  --> H : ∀ par ≤ 1, ∀ (lim : ℕ) (T : Tile), (∀ l < levOf (o.D t), ∀ r < nrOf (o.D t), ∀ k < ncOf (o.D t) * 20, Opd.Dig lim (nkOf (o.D t)) k (half ({ pl := pl, b := b, nt := nt, g := p.g }.g.word t (o.D t) l r (k / 2)) (k + par))) → Le2 (fun r k => T r k - o.mid par t r k) ({ pl := pl, b := b, nt := nt, g := p.g }.g.rad t (o.D t)) → o.Is x par lim t T
  --> ex : ∀ (d : ℕ), o.ex t d = exOf d  ⊢ o.Is x (p.par t) p.lim t T
  generalize hd : o.D t = d at *
  --> d : ℕ;  hd : o.D t = d;  ok : { pl := pl, b := b, nt := nt, g := p.g }.g.ok t d;  l4 : levOf d ≤ 4
  --> W : ∀ l < levOf d, ∀ r < nrOf d, ∀ w < ncOf d * 10, o.W (o.row d l r + w) = … t d l r w ∧ … t d l r w < 2 ^ 100
  --> H : ∀ par ≤ 1, ∀ (lim : ℕ) (T : Tile), (∀ l < levOf d, ∀ r < nrOf d, ∀ k < ncOf d * 20, Opd.Dig lim (nkOf d) k (half (… t d l r (k / 2)) (k + par))) → Le2 … (… t d) → o.Is x par lim t T
  dsimp only [Pack.g] at ok W H
  --> ok : levOf d = 0 ∨ nrOf d = p.nr t ∧ nkOf d = p.nk t
  --> W : ∀ l < levOf d, ∀ r < nrOf d, ∀ w < ncOf d * 10, o.W (o.row d l r + w) = p.word t d l r w ∧ p.word t d l r w < 2 ^ 100
  --> H : ∀ par ≤ 1, ∀ (lim : ℕ) (T : Tile), (∀ l < levOf d, ∀ r < nrOf d, ∀ k < ncOf d * 20, Opd.Dig lim (nkOf d) k (half (p.word t d l r (k / 2)) (k + par))) → Le2 … (if p.nr t * p.nk t = 0 then 0 else if levOf d = 0 then p.c t 2 else p.c t 1 + perr d (p.c t 0)) → o.Is x par lim t T
  let X (l r k) := if k < nkOf d then digit p.pl (exOf d) ((p.v t).val (exOf d + 34) r k) ((p.v t).rv r k) l else 2 ^ 62
  have K (l) (a : l < levOf d) (r) (b : r < nrOf d) (k) (c : k < ncOf d * 20) :
      half (p.word t d l r (k / 2)) (k + p.par t) + 2 ^ 62 = X l r k + 2 ^ 27 ∧ 2 ^ 62 ≤ X l r k + p.lim ∧ X l r k ≤ 2 ^ 62 + p.lim := by
    have w := (W l a r b (k / 2) (by omega)).2
    --> w : p.word t d l r (k / 2) < 2 ^ 100
    have e : p.word t d l r (k / 2) = pk (X l r (k / 2 * 2 + p.par t)) (X l r (k / 2 * 2 + (1 - p.par t))) p.lim := by
      have z : dgt 4611686018427387904 l = 2 ^ 62 := by simp [dgt]
      simp only [Pack.word, pk01, pk23] at w ⊢
      --> w : (if l < 2 then pk (dgt (p.at t d r (k / 2 * 2 + p.par t)) l) (dgt (p.at t d r (k / 2 * 2 + (1 - p.par t))) l) p.lim else if p.wide = 1 then pk (p.slow t d l r (k / 2 * 2 + p.par t) (p.at t d r (k / 2 * 2 + p.par t))) (p.slow t d l r (k / 2 * 2 + (1 - p.par t)) (p.at t d r (k / 2 * 2 + (1 - p.par t)))) p.lim else bad l) < 2 ^ 100
      --> ⊢ (if l < 2 then pk (dgt (p.at t d r (k / 2 * 2 + p.par t)) l) (dgt (p.at t d r (k / 2 * 2 + (1 - p.par t))) l) p.lim else if p.wide = 1 then pk (p.slow t d l r (k / 2 * 2 + p.par t) (p.at t d r (k / 2 * 2 + p.par t))) (p.slow t d l r (k / 2 * 2 + (1 - p.par t)) (p.at t d r (k / 2 * 2 + (1 - p.par t)))) p.lim else bad l) = …
      split_ifs at w ⊢ with q
      --> q : l < 2
      --> w : pk (dgt (p.at t d r (k / 2 * 2 + p.par t)) l) (dgt (p.at t d r (k / 2 * 2 + (1 - p.par t))) l) p.lim < 2 ^ 100
      --> ⊢ pk (dgt (p.at t d r (k / 2 * 2 + p.par t)) l) (dgt (p.at t d r (k / 2 * 2 + (1 - p.par t))) l) p.lim = pk (X l r (k / 2 * 2 + p.par t)) (X l r (k / 2 * 2 + (1 - p.par t))) p.lim
      iterate 2 congr 1 <;> simp only [X, Pack.at, Pack.slow, digit, q] <;> split_ifs <;> first | contradiction | simp only [z, Nat.reducePow]
      --> q : ¬l < 2;  h✝ : ¬p.wide = 1;  w : bad l < 2 ^ 100
      --> ⊢ bad l = pk (X l r (k / 2 * 2 + p.par t)) (X l r (k / 2 * 2 + (1 - p.par t))) p.lim
      rw [bad] at w; /-> w : (l + 18446744073709551615) * 18446744073709551615 < 2 ^ 100 -/ omega
    rw [e] at w ⊢
    --> w : pk (X l r (k / 2 * 2 + p.par t)) (X l r (k / 2 * 2 + (1 - p.par t))) p.lim < 2 ^ 100
    --> ⊢ half (pk (X l r (k / 2 * 2 + p.par t)) (X l r (k / 2 * 2 + (1 - p.par t))) p.lim) (k + p.par t) + 2 ^ 62 = X l r k + 2 ^ 27 ∧ …
    exact pk_half hl w _ (by split_ifs <;> congr 1 <;> omega)
  refine H _ hp _ _ (fun l a r b k c => ?_) ?_
  --> h : { pl := pl, b := b✝, nt := nt, g := p.g }.Ok x;  l : ℕ;  a : l < levOf d;  r : ℕ;  b : r < nrOf d
  --> k : ℕ;  c : k < ncOf d * 20  ⊢ Opd.Dig p.lim (nkOf d) k (half (p.word t d l r (k / 2)) (k + p.par t))
  · have := K l a r b k c
    --> this : half (p.word t d l r (k / 2)) (k + p.par t) + 2 ^ 62 = X l r k + 2 ^ 27 ∧ 2 ^ 62 ≤ X l r k + p.lim ∧ X l r k ≤ 2 ^ 62 + p.lim
    have (e : nkOf d ≤ k) : X l r k = 2 ^ 62 := if_neg (by omega)
    unfold Opd.Dig; /-> ⊢ 2 ^ 27 ≤ half (p.word t d l r (k / 2)) (k + p.par t) + p.lim ∧ half (p.word t d l r (k / 2)) (k + p.par t) ≤ 2 ^ 27 + p.lim ∧ (nkOf d ≤ k → half (p.word t d l r (k / 2)) (k + p.par t) = 2 ^ 27) -/ omega
  --> ⊢ Le2 (fun r k => T r k - o.mid (p.par t) t r k) (if p.nr t * p.nk t = 0 then 0 else if levOf d = 0 then p.c t 2 else p.c t 1 + perr d (p.c t 0))
  have S : Sup (p.nr t) (p.nk t) fun r k => T r k - o.mid (p.par t) t r k := by
    rcases ok with e | e
    --> e : levOf d = 0
    · simpa [Opd.mid, Opd.lv, Opd.dg_eq, hd, e]
    --> e : nrOf d = p.nr t ∧ nkOf d = p.nk t
    · intro r k; have a := hs r k; have b := o.mid_sup (p.par t) t r k; clear * - a b e hd; /-> r k : ℕ;  a : T r k ≠ 0 → r < p.nr t ∧ k < p.nk t;  b : o.mid (p.par t) t r k ≠ 0 → r < nrOf (o.D t) ∧ k < nkOf (o.D t)  ⊢ (fun r k => T r k - o.mid (p.par t) t r k) r k ≠ 0 → r < p.nr t ∧ k < p.nk t -/ grind
  split_ifs with a b
  --> a : p.nr t * p.nk t = 0  ⊢ Le2 (fun r k => T r k - o.mid (p.par t) t r k) 0
  · exact .zero fun _ => S.zero (by rw [mul_eq_zero] at a; /-> a : p.nr t = 0 ∨ p.nk t = 0;  x✝ : ℕ × ℕ  ⊢ p.nr t ≤ x✝.1 ∨ p.nk t ≤ x✝.2 -/ omega)
  --> h : { pl := pl, b := b✝, nt := nt, g := p.g }.Ok x;  a : ¬p.nr t * p.nk t = 0;  b : levOf d = 0
  --> ⊢ Le2 (fun r k => T r k - o.mid (p.par t) t r k) (p.c t 2)
  · exact hv.bnd.cast (by simp [Opd.mid, Opd.lv, Opd.dg_eq, hd, b])
  --> h : { pl := pl, b := b✝, nt := nt, g := p.g }.Ok x;  a : ¬p.nr t * p.nk t = 0;  b : ¬levOf d = 0
  --> ⊢ Le2 (fun r k => T r k - o.mid (p.par t) t r k) (p.c t 1 + perr d (p.c t 0))
  obtain ⟨e1, e2⟩ := ok.resolve_left b
  --> e1 : nrOf d = p.nr t;  e2 : nkOf d = p.nk t
  have Z : Sup (nrOf d) (nkOf d) fun r k => if r < nrOf d ∧ k < nkOf d then (p.v t).rv r k - o.mid (p.par t) t r k else 0 := by simp +contextual [Sup]
  have c0 : 0 ≤ p.c t 0 := hv.c0
  refine ((hv.rad.mono (g := fun q => if q.1 < nrOf d ∧ q.2 < nkOf d then T q.1 q.2 - (p.v t).rv q.1 q.2 else 0) (by simp +contextual)).add
    (Z.const (by positivity) fun r hr k hk => ?_)).cast (fun q => ?_) le_rfl
  swap
  --> q : ℕ × ℕ
  --> ⊢ … q.1 q.2 = (if q.1 < nrOf d ∧ q.2 < nkOf d then T q.1 q.2 - (p.v t).rv q.1 q.2 else 0) + (fun r k => if r < nrOf d ∧ k < nkOf d then (p.v t).rv r k - o.mid (p.par t) t r k else 0) q.1 q.2
  · dsimp only; split_ifs with e; ring1; rw [zero_add]; /-> e : ¬(q.1 < nrOf d ∧ q.2 < nkOf d)  ⊢ T q.1 q.2 - o.mid (p.par t) t q.1 q.2 = 0 -/ exact of_not_not fun z => e (e1 ▸ e2 ▸ S _ _ z)
  --> r : ℕ;  hr : r < nrOf d;  k : ℕ;  hk : k < nkOf d
  --> ⊢ |if r < nrOf d ∧ k < nkOf d then (p.v t).rv r k - o.mid (p.par t) t r k else 0| ≤ (if levOf d ≤ 2 then p.c t 0 else 0) + 0.54 * un (exOf d + lx (levOf d - 1))
  have c : k < ncOf d * 20 := by unfold ncOf; /-> ⊢ k < (nkOf d + 19) / 20 * 20 -/ omega
  convert digit_sum (pl := p.pl) (hv.val (exOf d + 34) r k) (by omega) l4 (fun l a => by
    --> l : ℕ;  a : l < levOf d
    --> ⊢ 2 ^ 62 ≤ digit p.pl (exOf d) ((p.v t).val (exOf d + 34) r k) ((p.v t).rv r k) l + 2 ^ 27
    have e := (K l a r hr k c).2.1
    --> e : 2 ^ 62 ≤ X l r k + p.lim
    simp only [X, if_pos hk] at e; omega) using 2
  --> ⊢ (if r < nrOf d ∧ k < nkOf d then … else 0) = (p.v t).rv r k - ∑ l ∈ range (levOf d), un (exOf d + lx l) * (↑(digit p.pl (exOf d) ((p.v t).val (exOf d + 34) r k) ((p.v t).rv r k) l) - 2 ^ 62)
  · rw [if_pos ⟨hr, hk⟩, Opd.mid, sum_cut l4 fun l a _ => by simp [Opd.lv, Opd.dg_eq, hd, a.not_gt]]
    --> ⊢ (p.v t).rv r k - ∑ i ∈ range (levOf d), o.lv (p.par t) t i r k = …
    congr! 2 with l a
    --> l : ℕ;  a : l ∈ range (levOf d)  ⊢ o.lv (p.par t) t l r k = …
    rw [mem_range] at a
    --> a : l < levOf d
    have e := (K l a r hr k c).1
    --> e : half (p.word t d l r (k / 2)) (k + p.par t) + 2 ^ 62 = X l r k + 2 ^ 27
    simp only [X, if_pos hk] at e; rify at e
    --> e : ↑(half (p.word t d l r (k / 2)) (k + p.par t)) + 2 ^ 62 = ↑(digit p.pl (exOf d) ((p.v t).val (exOf d + 34) r k) ((p.v t).rv r k) l) + 2 ^ 27
    rw [Opd.lv, Opd.dg_eq, hd, if_pos ⟨a, hr, hk⟩, (W l a r hr _ (by omega)).1, ex]
    --> ⊢ un (exOf d + lx l) * (↑(half (p.word t d l r (k / 2)) (k + p.par t)) - 2 ^ 27) = …
    congr 1; /-> ⊢ … - 2 ^ 27 = … - 2 ^ 62 -/ linarith only [e]
  --> ⊢ (if levOf d ≤ 2 then p.c t 0 else 0) = if levOf d ≤ 2 then (p.v t).c 0 else 0
  · rfl

theorem kw_le {c r} {T : Tile} (h : Le2 T r) : Le2 (fun i k => ∑ s ∈ range 4, kwOf c s * T (i * 4 + s) k) (kwNrm c * r) := by
  have k := h.comp (g := fun p : (ℕ × ℕ) × Fin 4 => T (p.1.1 * 4 + p.2) p.1.2) (fun p => (p.1.1 * 4 + p.2, p.1.2))
    (fun p => ((p.1 / 4, p.2), .ofNat 4 p.1)) fun p _ => by simp [dm p.2.2, Fin.ofNat]
  --> k : Le (fun p => T (p.1.1 * 4 + ↑p.2) p.1.2) r
  refine ⟨mul_nonneg (Real.sqrt_nonneg _) h.1, fun t => ?_⟩
  --> t : Finset (ℕ × ℕ)
  --> ⊢ ∑ i ∈ t, (fun p => (fun i k => ∑ s ∈ range 4, kwOf c s * T (i * 4 + s) k) p.1 p.2) i ^ 2 ≤ (kwNrm c * r) ^ 2
  grw [mul_pow, ← k.2 (t ×ˢ univ), kwNrm, Real.sq_sqrt (by positivity), sum_product, mul_sum]
  --> ⊢ … ≤ ∑ i ∈ t, (∑ s ∈ range 4, kwOf c s ^ 2) * ∑ y, (fun p => T (p.1.1 * 4 + ↑p.2) p.1.2) (i, y) ^ 2
  exact sum_le_sum fun p _ => (sum_mul_sq_le_sq_mul_sq ..).trans (by simp only [sum_range, le_rfl])

theorem Phi.half (p : Phi) (hc : kwAbs p.c ≤ 4) (a : ℕ → ℕ) (h : ∀ q, ∀ s < 4, |(half (a s) q - 2 ^ 27 : ℝ)| ≤ 2 ^ 25) (q) :
    (half (p.mix (a 0) (a 1) (a 2) (a 3)) q - 2 ^ 27 : ℝ) = ∑ s ∈ range 4, kwOf p.c s * (half (a s) q - 2 ^ 27) ∧
    half (p.mix (a 0) (a 1) (a 2) (a 3)) q ≤ 2 ^ 28 := by
  have k (q) : ∃ n : ℕ, n ≤ 2 ^ 28 ∧ (n - 2 ^ 27 : ℝ) = ∑ s ∈ range 4, kwOf p.c s * (Ice.half (a s) q - 2 ^ 27) := by
    have b : |∑ s ∈ range 4, kwOf p.c s * (Ice.half (a s) q - 2 ^ 27)| ≤ 4 * 2 ^ 25 := by
      grw [← hc, abs_sum_le_sum_abs, kwAbs, sum_mul]; gcongr with s e; /-> s : ℕ;  e : s ∈ range 4  ⊢ |kwOf p.c s * (↑(Ice.half (a s) q) - 2 ^ 27)| ≤ |kwOf p.c s| * 2 ^ 25 -/ grw [abs_mul, h q s (mem_range.1 e)]
    obtain ⟨z, e⟩ : ∃ z : ℤ, ∑ s ∈ range 4, kwOf p.c s * (Ice.half (a s) q - 2 ^ 27) = (z : ℝ) :=
      ⟨∑ s ∈ range 4, ((p.c / 256 ^ s % 256 : ℕ) - 2 : ℤ) * (Ice.half (a s) q - 2 ^ 27 : ℤ), by simp only [kwOf, Int.cast_sum, Int.cast_mul, Int.cast_sub, Int.cast_natCast]; /-> ⊢ ∑ s ∈ range 4, (↑(p.c / 256 ^ s % 256) - 2) * (↑(Ice.half (a s) q) - 2 ^ 27) = ∑ x ∈ range 4, (↑(p.c / 256 ^ x % 256) - ↑2) * (↑(Ice.half (a x) q) - ↑(2 ^ 27)) -/ norm_num⟩
    rw [e, abs_le] at b
    --> b : -(4 * 2 ^ 25) ≤ ↑z ∧ ↑z ≤ 4 * 2 ^ 25
    obtain ⟨n, k⟩ := Int.eq_ofNat_of_zero_le (a := z + 2 ^ 27) (by rify; /-> ⊢ 0 ≤ ↑z + 2 ^ 27 -/ linarith)
    --> n : ℕ;  k : z + 2 ^ 27 = ↑n
    rify at k
    --> k : ↑z + 2 ^ 27 = ↑n
    exact ⟨n, by rify; linarith, by linarith⟩
  obtain ⟨x, x1, x2⟩ := k 0
  --> x : ℕ;  x1 : x ≤ 2 ^ 28
  --> x2 : ↑x - 2 ^ 27 = ∑ s ∈ range 4, kwOf p.c s * (↑(Ice.half (a s) 0) - 2 ^ 27)
  obtain ⟨y, y1, y2⟩ := k 1
  --> y : ℕ;  y1 : y ≤ 2 ^ 28
  --> y2 : ↑y - 2 ^ 27 = ∑ s ∈ range 4, kwOf p.c s * (↑(Ice.half (a s) 1) - 2 ^ 27)
  have e : p.mix (a 0) (a 1) (a 2) (a 3) = x + y * 2 ^ 32 := by
    have w (s) : a s = Ice.half (a s) 0 + Ice.half (a s) 1 * 2 ^ 32 := by simp [Ice.half]; /-> ⊢ a s = a s % 4294967296 + a s / 4294967296 * 4294967296 -/ omega
    rw [mix, w 0, w 1, w 2, w 3]
    refine Nat.sub_eq_of_eq_add (Nat.cast_injective (R := ℝ) ?_)
    norm_num [sum_range_succ, kwOf, cz, cc] at x2 y2 ⊢
    --> x2 : ↑x - 134217728 = (↑(p.c % 256) - 2) * (↑(Ice.half (a 0) 0) - 134217728) + (↑(p.c / 256 % 256) - 2) * (↑(Ice.half (a 1) 0) - 134217728) + (↑(p.c / 65536 % 256) - 2) * (↑(Ice.half (a 2) 0) - 134217728) + (↑(p.c / 16777216 % 256) - 2) * (↑(Ice.half (a 3) 0) - 134217728)
    --> y2 : ↑y - 134217728 = (↑(p.c % 256) - 2) * (↑(Ice.half (a 0) 1) - 134217728) + (↑(p.c / 256 % 256) - 2) * (↑(Ice.half (a 1) 1) - 134217728) + (↑(p.c / 65536 % 256) - 2) * (↑(Ice.half (a 2) 1) - 134217728) + (↑(p.c / 16777216 % 256) - 2) * (↑(Ice.half (a 3) 1) - 134217728)
    --> ⊢ (long)
    linarith only [x2, y2]
  rw [e, Ice.half]; split_ifs with d
  --> d : q % 2 = 0
  --> ⊢ ↑((x + y * 2 ^ 32) % 4294967296) - 2 ^ 27 = … ∧ (x + y * 2 ^ 32) % 4294967296 ≤ 2 ^ 28
  · rw [show (x + y * 2 ^ 32) % 4294967296 = x by omega, x2]; /-> ⊢ ∑ s ∈ range 4, kwOf p.c s * (↑(Ice.half (a s) 0) - 2 ^ 27) = … ∧ x ≤ 2 ^ 28 -/ simpa [Ice.half, d]
  --> d : ¬q % 2 = 0
  --> ⊢ ↑((x + y * 2 ^ 32) / 4294967296) - 2 ^ 27 = … ∧ (x + y * 2 ^ 32) / 4294967296 ≤ 2 ^ 28
  · rw [show (x + y * 2 ^ 32) / 4294967296 = y by omega, y2]; /-> ⊢ ∑ s ∈ range 4, kwOf p.c s * (↑(Ice.half (a s) 1) - 2 ^ 27) = … ∧ y ≤ 2 ^ 28 -/ simpa [Ice.half, d, -Nat.mod_two_not_eq_zero]

theorem Store.Ok.phi {pl b nt} {p : Phi} {x y t T U o par} (h : Store.Ok ⟨pl, b, nt, p.g⟩ x) (ht : t < nt)
    (ho : p.up t ∧ p.o1 = o ∨ ¬p.up t ∧ p.o2 = o) (hv : o.Is y par 33554432 t T) (hc : kwAbs p.c ≤ 4) (hn : kwNrm p.c = p.cn)
    (hU : ∀ r k, U r k = ∑ s ∈ range 4, kwOf p.c s * T (r * 4 + s) k) (hb : Le2 U (p.bnd t)) : (Store.o ⟨pl, b, nt, p.g⟩).Has x par t U := by
  obtain ⟨ok, l4, W, H⟩ := h.is ht rfl
  --> ok : { pl := pl, b := b, nt := nt, g := p.g }.g.ok t ({ pl := pl, b := b, nt := nt, g := p.g }.o.D t)
  --> l4 : levOf ({ pl := pl, b := b, nt := nt, g := p.g }.o.D t) ≤ 4
  have ex (d) : (Store.o ⟨pl, b, nt, p.g⟩).ex t d = p.ex t := rfl
  generalize Store.o _ = s at *
  --> s : Opd;  ok : { pl := pl, b := b, nt := nt, g := p.g }.g.ok t (s.D t);  l4 : levOf (s.D t) ≤ 4
  --> W : ∀ l < levOf (s.D t), ∀ r < nrOf (s.D t), ∀ w < ncOf (s.D t) * 10, s.W (s.row (s.D t) l r + w) = { pl := pl, b := b, nt := nt, g := p.g }.g.word t (s.D t) l r w ∧ { pl := pl, b := b, nt := nt, g := p.g }.g.word t (s.D t) l r w < 2 ^ 100
  --> H : ∀ par ≤ 1, ∀ (lim : ℕ) (T : Tile), (∀ l < levOf (s.D t), ∀ r < nrOf (s.D t), ∀ k < ncOf (s.D t) * 20, Opd.Dig lim (nkOf (s.D t)) k (half ({ pl := pl, b := b, nt := nt, g := p.g }.g.word t (s.D t) l r (k / 2)) (k + par))) → Le2 (fun r k => T r k - s.mid par t r k) ({ pl := pl, b := b, nt := nt, g := p.g }.g.rad t (s.D t)) → s.Is x par lim t T
  --> ex : ∀ (d : ℕ), s.ex t d = p.ex t  ⊢ s.Has x par t U
  generalize hd : s.D t = d at *
  --> d : ℕ;  hd : s.D t = d;  ok : { pl := pl, b := b, nt := nt, g := p.g }.g.ok t d;  l4 : levOf d ≤ 4
  --> W : ∀ l < levOf d, ∀ r < nrOf d, ∀ w < ncOf d * 10, s.W (s.row d l r + w) = … t d l r w ∧ … t d l r w < 2 ^ 100
  --> H : ∀ par ≤ 1, ∀ (lim : ℕ) (T : Tile), (∀ l < levOf d, ∀ r < nrOf d, ∀ k < ncOf d * 20, Opd.Dig lim (nkOf d) k (half (… t d l r (k / 2)) (k + par))) → Le2 … (… t d) → s.Is x par lim t T
  obtain ⟨D, E, w, R⟩ : p.D t = o.D t ∧ p.ex t = o.ex t (o.D t) ∧ p.g.word t d = p.one o t ∧ (levOf d ≠ 0 →
      p.g.rad t d = p.cn * ((∑ l ∈ range 4, if levOf d ≤ l then o.nl t l else 0) + o.rad t)) := by
    rcases ho with e | e <;> simp +contextual [Phi.g, Phi.D, Phi.ex, Phi.word1, Phi.word2, Phi.rest, e, totOf, sum_range_succ, Opd.nl, lx,
      show levOf 137438953472 = 4 by simp [levOf], nrmOf, apply_ite Real.sqrt]
  replace ok (e : levOf d ≠ 0) : levOf d ≤ levOf (o.D t) ∧ nrOf (o.D t) = nrOf d * 4 ∧ nkOf (o.D t) = nkOf d := D ▸ ok.resolve_left e
  have hp := hv.size.2.2
  --> hp : par ≤ 1
  simp only [w] at W H
  --> W : ∀ l < levOf d, ∀ r < nrOf d, ∀ w < ncOf d * 10, s.W (s.row d l r + w) = p.one o t l r w ∧ p.one o t l r w < 2 ^ 100
  --> H : ∀ par ≤ 1, ∀ (lim : ℕ) (T : Tile), (∀ l < levOf d, ∀ r < nrOf d, ∀ k < ncOf d * 20, Opd.Dig lim (nkOf d) k (half (p.one o t l r (k / 2)) (k + par))) → Le2 … (p.g.rad t d) → s.Is x par lim t T
  have K (l) (a : l < levOf d) (r) (b : r < nrOf d) (k) (c : k < ncOf d * 20) : Opd.Dig 134217728 (nkOf d) k (half (p.one o t l r (k / 2)) (k + par)) ∧
      (half (p.one o t l r (k / 2)) (k + par) - 2 ^ 27 : ℝ) = ∑ s ∈ range 4, kwOf p.c s * o.dg par t l (r * 4 + s) k := by
    obtain ⟨o1, o2, o3⟩ := ok (by omega)
    --> o1 : levOf d ≤ levOf (o.D t);  o2 : nrOf (o.D t) = nrOf d * 4;  o3 : nkOf (o.D t) = nkOf d
    have w (s) (e : s < 4) (k) (c : k < ncOf d * 20) := hv.word l (by omega) (r * 4 + s) (by omega) k (by rwa [ncOf, o3])
    --> w : ∀ s < 4, ∀ k < ncOf d * 20, Opd.Dig 33554432 (nkOf (o.D t)) k (half (o.W (o.row (o.D t) l (r * 4 + s) + k / 2)) (k + par))
    have m := p.half hc (fun s => o.W (o.row (o.D t) l (r * 4 + s) + k / 2)) (fun q s e => by
      --> ex : ∀ (d : ℕ), s✝.ex t d = p.ex t;  hd : s✝.D t = d
      --> W : ∀ l < levOf d, ∀ r < nrOf d, ∀ w < ncOf d * 10, s✝.W (s✝.row d l r + w) = p.one o t l r w ∧ p.one o t l r w < 2 ^ 100
      --> H : ∀ par ≤ 1, ∀ (lim : ℕ) (T : Tile), … → Le2 (fun r k => T r k - s✝.mid par t r k) (p.g.rad t d) → s✝.Is x par lim t T
      --> q s : ℕ;  e : s < 4  ⊢ |↑(half (o.W (o.row (o.D t) l (r * 4 + s) + k / 2)) q) - 2 ^ 27| ≤ 2 ^ 25
      obtain ⟨u, v, -⟩ := w s e (k / 2 * 2 + (q + par) % 2) (by omega)
      --> u : 2 ^ 27 ≤ half (o.W (o.row (o.D t) l (r * 4 + s) + (k / 2 * 2 + (q + par) % 2) / 2)) (k / 2 * 2 + (q + par) % 2 + par) + 33554432
      --> v : half (o.W (o.row (o.D t) l (r * 4 + s) + (k / 2 * 2 + (q + par) % 2) / 2)) (k / 2 * 2 + (q + par) % 2 + par) ≤ 2 ^ 27 + 33554432
      rw [(dm (by omega)).1, half, show (k / 2 * 2 + (q + par) % 2 + par) % 2 = q % 2 by omega, ← half] at u v
      --> u : 2 ^ 27 ≤ half (o.W (o.row (o.D t) l (r * 4 + s) + k / 2)) q + 33554432
      --> v : half (o.W (o.row (o.D t) l (r * 4 + s) + k / 2)) q ≤ 2 ^ 27 + 33554432
      rify at u v; rw [abs_le]; constructor <;> linarith only [u, v]) (k + par)
    rw [← show p.one o t l r (k / 2) = p.mix .. by simp only [Phi.one]; congr 2 <;> simp only [Opd.row] <;> ring] at m
    --> m : ↑(half (p.one o t l r (k / 2)) (k + par)) - 2 ^ 27 = ∑ s ∈ range 4, kwOf p.c s * (↑(half (o.W (o.row (o.D t) l (r * 4 + s) + k / 2)) (k + par)) - 2 ^ 27) ∧ half (p.one o t l r (k / 2)) (k + par) ≤ 2 ^ 28
    have e := m.1.trans (sum_congr rfl (g := fun s => kwOf p.c s * o.dg par t l (r * 4 + s) k) fun s e => by
      --> ex : ∀ (d : ℕ), s✝.ex t d = p.ex t;  hd : s✝.D t = d
      --> W : ∀ l < levOf d, ∀ r < nrOf d, ∀ w < ncOf d * 10, s✝.W (s✝.row d l r + w) = p.one o t l r w ∧ p.one o t l r w < 2 ^ 100
      --> H : ∀ par ≤ 1, ∀ (lim : ℕ) (T : Tile), … → Le2 (fun r k => T r k - s✝.mid par t r k) (p.g.rad t d) → s✝.Is x par lim t T
      --> s : ℕ;  e : s ∈ range 4
      --> ⊢ kwOf p.c s * (↑(half (o.W (o.row (o.D t) l (r * 4 + s) + k / 2)) (k + par)) - 2 ^ 27) = …
      rw [mem_range] at e
      --> e : s < 4
      rw [Opd.dg_eq]; split_ifs; rfl; /-> h✝ : ¬(l < levOf (o.D t) ∧ r * 4 + s < nrOf (o.D t) ∧ k < nkOf (o.D t))  ⊢ kwOf p.c s * (↑(half (o.W (o.row (o.D t) l (r * 4 + s) + k / 2)) (k + par)) - 2 ^ 27) = kwOf p.c s * 0 -/ norm_num [(w s e k c).2.2 (by omega)])
    --> e : ↑(half (p.one o t l r (k / 2)) (k + par)) - 2 ^ 27 = ∑ s ∈ range 4, kwOf p.c s * o.dg par t l (r * 4 + s) k
    refine ⟨⟨by omega, by omega, fun q => ?_⟩, e⟩
    --> q : nkOf d ≤ k  ⊢ half (p.one o t l r (k / 2)) (k + par) = 2 ^ 27
    simp [Opd.dg_eq, o3, q.not_gt] at e; rify; /-> e : ↑(half (p.one o t l r (k / 2)) (k + par)) - 2 ^ 27 = 0  ⊢ ↑(half (p.one o t l r (k / 2)) (k + par)) = 2 ^ 27 -/ linarith only [e]
  refine H _ hp _ _ (fun l a r b k c => (K l a r b k c).1) ?_
  --> ⊢ Le2 (fun r k => U r k - s.mid par t r k) (p.g.rad t d)
  by_cases z : levOf d = 0
  --> z : levOf d = 0
  · simpa [Opd.mid, Opd.lv, Opd.dg_eq, hd, z, Phi.g]
  --> z : ¬levOf d = 0
  rw [R z, ← hn]
  --> ⊢ Le2 … (kwNrm p.c * ((∑ l ∈ range 4, if levOf d ≤ l then o.nl t l else 0) + o.rad t))
  have L : Le2 (fun r k => (∑ l ∈ range 4, if levOf d ≤ l then o.lv par t l r k else 0) + (T r k - o.mid par t r k)) _ :=
    (Le.sumR 4 (r := fun l => if levOf d ≤ l then o.nl t l else 0) fun l e => by split_ifs; exacts [hv.n2 l e, .zero fun _ => rfl]).add hv.rad
  --> L : Le2 (fun r k => (∑ l ∈ range 4, if levOf d ≤ l then o.lv par t l r k else 0) + (T r k - o.mid par t r k)) ((∑ b ∈ range 4, if levOf d ≤ b then o.nl t b else 0) + o.rad t)
  refine (kw_le L).cast fun (r, k) => ?_
  --> x✝ : ℕ × ℕ;  r k : ℕ
  --> ⊢ … (r, k).1 (r, k).2 = (fun i k => ∑ s ∈ range 4, kwOf p.c s * ((∑ l ∈ range 4, if levOf d ≤ l then o.lv par t l (i * 4 + s) k else 0) + (T (i * 4 + s) k - o.mid par t (i * 4 + s) k))) (r, k).1 (r, k).2
  have e (l) : s.lv par t l r k = ∑ i ∈ range 4, kwOf p.c i * (o.lv par t l (r * 4 + i) k - if levOf d ≤ l then o.lv par t l (r * 4 + i) k else 0) := by
    rw [Opd.lv, Opd.dg_eq, hd, ex, E]
    --> ⊢ (un (o.ex t (o.D t) + lx l) * if l < levOf d ∧ r < nrOf d ∧ k < nkOf d then ↑(half (s.W (s.row d l r + k / 2)) (k + par)) - 2 ^ 27 else 0) = …
    split_ifs with a b b
    --> h : { pl := pl, b := b✝, nt := nt, g := p.g }.Ok x;  a : l < levOf d ∧ r < nrOf d ∧ k < nkOf d
    --> b : levOf d ≤ l
    --> ⊢ un (o.ex t (o.D t) + lx l) * (… - 2 ^ 27) = ∑ x ∈ range 4, kwOf p.c x * (o.lv par t l (r * 4 + x) k - o.lv par t l (r * 4 + x) k)
    · omega
    --> h : { pl := pl, b := b✝, nt := nt, g := p.g }.Ok x;  a : l < levOf d ∧ r < nrOf d ∧ k < nkOf d
    --> b : ¬levOf d ≤ l
    --> ⊢ un (o.ex t (o.D t) + lx l) * (… - 2 ^ 27) = ∑ x ∈ range 4, kwOf p.c x * (o.lv par t l (r * 4 + x) k - 0)
    · have c : k < ncOf d * 20 := by unfold ncOf; omega
      simp only [(W l a.1 r a.2.1 (k / 2) (by omega)).1, (K l a.1 r a.2.1 k c).2, mul_sum, Opd.lv, sub_zero, mul_left_comm]
    --> h : { pl := pl, b := b✝, nt := nt, g := p.g }.Ok x;  a : ¬(l < levOf d ∧ r < nrOf d ∧ k < nkOf d)
    --> b : levOf d ≤ l
    --> ⊢ un (o.ex t (o.D t) + lx l) * 0 = ∑ x ∈ range 4, kwOf p.c x * (o.lv par t l (r * 4 + x) k - o.lv par t l (r * 4 + x) k)
    · simp
    --> h : { pl := pl, b := b✝, nt := nt, g := p.g }.Ok x;  a : ¬(l < levOf d ∧ r < nrOf d ∧ k < nkOf d)
    --> b : ¬levOf d ≤ l
    --> ⊢ un (o.ex t (o.D t) + lx l) * 0 = ∑ x ∈ range 4, kwOf p.c x * (o.lv par t l (r * 4 + x) k - 0)
    · rw [sum_eq_zero fun i _ => by rw [Opd.lv, Opd.dg_eq, if_neg (by omega)]; simp, mul_zero]
  simp only [hU, Opd.mid, e, sum_range_succ, sum_range_zero]; ring

end Ice

end
end

section -- P.Mul

/-! Sums of products of tiles. -/
noncomputable section
namespace Ice
open Finset

theorem winograd {a b p} (hp : p ≤ 1) (ha : half a 0 ≤ 2 ^ 28) (hb : half b 0 ≤ 2 ^ 28) : (lohi (a + b) + 2 ^ 56 - xw a - xw b : ℝ) =
    ∑ k ∈ range 2, (half a (k + p) - 2 ^ 27 : ℝ) * (half b (k + (1 - p)) - 2 ^ 27) := by
  rw [half, if_pos rfl] at ha hb
  --> ha : a % 4294967296 ≤ 2 ^ 28;  hb : b % 4294967296 ≤ 2 ^ 28
  rw [lohi, show (a + b) % 4294967296 = a % 4294967296 + b % 4294967296 by omega,
    show (a + b) / 4294967296 = a / 4294967296 + b / 4294967296 by omega]
  --> ⊢ ↑((a % 4294967296 + b % 4294967296) * (a / 4294967296 + b / 4294967296)) + 2 ^ 56 - ↑(xw a) - ↑(xw b) = …
  interval_cases p <;> simp [sum_range_succ, half, xw] <;> ring

theorem Opd.Is.dg {o : Opd} {x p t T} (h : o.Has x p t T) (l r k) : |o.dg p t l r k| ≤ 2 ^ 27 := by
  have := h.fld l r k
  --> this : { o := o, par := p }.fld (o.D t) l r k ≤ 2 ^ 27 + 134217728
  rify at this
  --> this : ↑({ o := o, par := p }.fld (o.D t) l r k) ≤ 2 ^ 27 + 134217728
  rw [Opd.dg, abs_le]; /-> ⊢ -2 ^ 27 ≤ ↑({ o := o, par := p }.fld (o.D t) l r k) - 2 ^ 27 ∧ ↑({ o := o, par := p }.fld (o.D t) l r k) - 2 ^ 27 ≤ 2 ^ 27 -/ exact ⟨by simp, by linarith⟩

theorem Opd.Is.half {o : Opd} {x p t T l r w} (h : o.Has x p t T) (a : l < levOf (o.D t)) (b : r < nrOf (o.D t)) (c : w < ncOf (o.D t) * 10) :
    half (o.W (o.row (o.D t) l r + w)) 0 ≤ 2 ^ 28 ∧
    ∀ k < 2, o.dg p t l r (w * 2 + k) = half (o.W (o.row (o.D t) l r + w)) (k + p) - 2 ^ 27 := by
  have e (k) (e : k < 2) : Dig 134217728 (nkOf (o.D t)) (w * 2 + k) (Ice.half (o.W (o.row (o.D t) l r + w)) (k + p)) := by
    have := h.word l a r b (w * 2 + k) (by omega)
    --> this : Dig 134217728 (nkOf (o.D t)) (w * 2 + k) (Ice.half (o.W (o.row (o.D t) l r + (w * 2 + k) / 2)) (w * 2 + k + p))
    rwa [(dm e).1, Ice.half, add_assoc, Nat.mul_add_mod'] at this
  refine ⟨?_, fun k q => ?_⟩
  --> ⊢ Ice.half (o.W (o.row (o.D t) l r + w)) 0 ≤ 2 ^ 28
  · simpa [Ice.half, ← two_mul] using (e p (by have := h.size; omega)).2.1
  --> k : ℕ;  q : k < 2
  · rw [dg_eq]; split_ifs
    --> h✝ : l < levOf (o.D t) ∧ r < nrOf (o.D t) ∧ w * 2 + k < nkOf (o.D t)
    --> ⊢ ↑(Ice.half (o.W (o.row (o.D t) l r + (w * 2 + k) / 2)) (w * 2 + k + p)) - 2 ^ 27 = …
    · simp only [dm q, Ice.half, add_assoc, Nat.mul_add_mod']
    --> h✝ : ¬(l < levOf (o.D t) ∧ r < nrOf (o.D t) ∧ w * 2 + k < nkOf (o.D t))
    --> ⊢ 0 = ↑(Ice.half (o.W (o.row (o.D t) l r + w)) (k + p)) - 2 ^ 27
    · norm_num [(e k q).2.2 (by omega)]

namespace Mul
variable (m : Mul) (t : ℕ)

theorem run_eq (u v) {n g} (h : g % 16 = n + 1) :
    m.run (u + (19 - n % 2 * 10)) (v + (19 - n % 2 * 10)) g = ∑ j ∈ range (n * 10), lohi (m.A.W (u + j) + m.B.W (v + j)) := by
  generalize hF : (fun j => lohi (m.A.W (u + j) + m.B.W (v + j))) = F
  --> F : ℕ → ℕ;  hF : (fun j => lohi (m.A.W (u + j) + m.B.W (v + j))) = F
  --> ⊢ m.run (u + (19 - n % 2 * 10)) (v + (19 - n % 2 * 10)) g = (range (n * 10)).sum F
  have f (c o y) (h : 5 ≤ y ∧ c + 1 = y + o) : (range y).sum F = (range (y - 5)).sum F + m.five (u + c) (v + c) o := by
    obtain ⟨y, rfl⟩ := Nat.exists_eq_add_of_le' h.1
    --> h : 5 ≤ y + 5 ∧ c + 1 = y + 5 + o
    --> ⊢ (range (y + 5)).sum F = (range (y + 5 - 5)).sum F + m.five (u + c) (v + c) o
    rw [sum_range_add, ← sum_range_reflect _ 5, five, ← hF]
    --> ⊢ ∑ x ∈ range y, (fun j => lohi (m.A.W (u + j) + m.B.W (v + j))) x + ∑ j ∈ range 5, (fun j => lohi (m.A.W (u + j) + m.B.W (v + j))) (y + (5 - 1 - j)) = ∑ j ∈ range (y + 5 - 5), lohi (m.A.W (u + j) + m.B.W (v + j)) + ∑ i ∈ range 5, m.mac (u + c) (v + c) (i + o)
    congr 1; refine sum_congr rfl fun i q => ?_; rw [mem_range] at q; simp only [mac]; /-> i : ℕ;  q : i < 5  ⊢ lohi (m.A.W (u + (y + (5 - 1 - i))) + m.B.W (v + (y + (5 - 1 - i)))) = lohi (m.A.W (u + c - (i + o)) + m.B.W (v + c - (i + o))) -/ congr! 3 <;> omega
  rw [run, show n * 10 = g / 2 % 8 * 20 - n % 2 * 10 by omega]
  --> ⊢ ∑ a ∈ range (g / 2 % 8), m.chunk (u + (19 - n % 2 * 10) + a * 20) (v + (19 - n % 2 * 10) + a * 20) (a + g % 2) = (range (g / 2 % 8 * 20 - n % 2 * 10)).sum F
  induction g / 2 % 8 with
  --> ⊢ ∑ a ∈ range 0, … = (range (0 * 20 - n % 2 * 10)).sum F
  | zero => simp
  | succ a ih =>
    --> a : ℕ
    --> ih : ∑ a ∈ range a, m.chunk (u + (19 - n % 2 * 10) + a * 20) (v + (19 - n % 2 * 10) + a * 20) (a + g % 2) = (range (a * 20 - n % 2 * 10)).sum F
    --> ⊢ ∑ a ∈ range (a + 1), … = (range ((a + 1) * 20 - n % 2 * 10)).sum F
    specialize f (19 - n % 2 * 10 + a * 20)
    --> f : ∀ (o y : ℕ), 5 ≤ y ∧ 19 - n % 2 * 10 + a * 20 + 1 = y + o → (range y).sum F = (range (y - 5)).sum F + m.five (u + (19 - n % 2 * 10 + a * 20)) (v + (19 - n % 2 * 10 + a * 20)) o
    rw [sum_range_succ, ih, eq_comm, f 0 _ (by omega), f 5 _ (by omega)]
    --> ⊢ (range ((a + 1) * 20 - n % 2 * 10 - 5 - 5)).sum F + m.five (u + (19 - n % 2 * 10 + a * 20)) (v + (19 - n % 2 * 10 + a * 20)) 5 + m.five (u + (19 - n % 2 * 10 + a * 20)) (v + (19 - n % 2 * 10 + a * 20)) 0 = (range (a * 20 - n % 2 * 10)).sum F + …
    by_cases z : 0 < a + g % 2
    --> z : 0 < a + g % 2
    on_goal 1 => rw [f 10 _ (by omega), f 15 _ (by omega)]
    --> ⊢ (range ((a + 1) * 20 - n % 2 * 10 - 5 - 5 - 5 - 5)).sum F + m.five (u + (19 - n % 2 * 10 + a * 20)) (v + (19 - n % 2 * 10 + a * 20)) 15 + m.five (u + (19 - n % 2 * 10 + a * 20)) (v + (19 - n % 2 * 10 + a * 20)) 10 + … + … = …
    all_goals
      rw [sum_congr (s₂ := range (a * 20 - n % 2 * 10)) (congrArg range (by omega)) fun _ _ => rfl]
      simp only [chunk, add_assoc u, add_assoc v]; split_ifs <;> omega

theorem go_eq {n j r k} (z) (h : n < 8 ∧ j < 2 ^ 32 ∧ r < 2 ^ 32 ∧ k < 2 ^ 32) :
    m.go (n * 4294967296 + j) r k z = ∑ i ∈ range n, m.dot ((j + i) * 9 + 5) r k z := by
  rw [go]; refine sum_congr (congrArg range (by omega)) fun i q => ?_
  --> i : ℕ;  q : i ∈ range n
  --> ⊢ m.dot ((n * 4294967296 + j) % 4294967296 * 9 % 1099511627776 + (i * 9 % 64 + 5) % 128) (r % 4294967296) (k % 4294967296) z = m.dot ((j + i) * 9 + 5) r k z
  rw [mem_range] at q; simp (disch := omega) only [Nat.mul_add_mod', Nat.mod_eq_of_lt]; /-> q : i < n  ⊢ m.dot (j * 9 + (i * 9 + 5)) r k z = m.dot ((j + i) * 9 + 5) r k z -/ rw [add_mul, add_assoc]

theorem many_eq {n j r k} (h : j + n < 2 ^ 32 ∧ r < 2 ^ 32 ∧ k < 2 ^ 32) :
    m.many (n * 4294967296 + j) r k = ∑ i ∈ range n, m.dot ((j + i) * 9 + 5) r k 0 := by
  simp only [many, dm (show j < 4294967296 by omega)]
  --> ⊢ ∑ x ∈ range ((n + 6) / 7), m.go (min (n - x * 7) 7 * 4294967296 + (j + x * 7)) r k 0 = …
  rw [sum_congr rfl fun i q => m.go_eq 0 (by rw [mem_range] at q; /-> i : ℕ;  q : i < (n + 6) / 7  ⊢ min (n - i * 7) 7 < 8 ∧ j + i * 7 < 2 ^ 32 ∧ r < 2 ^ 32 ∧ k < 2 ^ 32 -/ omega)]
  --> ⊢ ∑ i ∈ range ((n + 6) / 7), ∑ i_1 ∈ range (min (n - i * 7) 7), m.dot ((j + i * 7 + i_1) * 9 + 5) r k 0 = …
  conv_rhs => rw [show n = min n ((n + 6) / 7 * 7) by omega]
  --> ⊢ … = ∑ i ∈ range (min n ((n + 6) / 7 * 7)), m.dot ((j + i) * 9 + 5) r k 0
  induction (n + 6) / 7 with
  --> ⊢ ∑ i ∈ range 0, … = ∑ i ∈ range (min n (0 * 7)), m.dot ((j + i) * 9 + 5) r k 0
  | zero => simp
  | succ a ih =>
    --> a : ℕ
    --> ih : ∑ i ∈ range a, ∑ i_1 ∈ range (min (n - i * 7) 7), m.dot ((j + i * 7 + i_1) * 9 + 5) r k 0 = ∑ i ∈ range (min n (a * 7)), m.dot ((j + i) * 9 + 5) r k 0
    --> ⊢ ∑ i ∈ range (a + 1), … = ∑ i ∈ range (min n ((a + 1) * 7)), m.dot ((j + i) * 9 + 5) r k 0
    rw [sum_range_succ, ih, show min n ((a + 1) * 7) = min n (a * 7) + min (n - a * 7) 7 by omega, sum_range_add]
    --> ⊢ ∑ i ∈ range (min n (a * 7)), m.dot ((j + i) * 9 + 5) r k 0 + ∑ i ∈ range (min (n - a * 7) 7), m.dot ((j + a * 7 + i) * 9 + 5) r k 0 = ∑ x ∈ range (min n (a * 7)), m.dot ((j + x) * 9 + 5) r k 0 + ∑ x ∈ range (min (n - a * 7) 7), m.dot ((j + (min n (a * 7) + x)) * 9 + 5) r k 0
    congr 1; /-> ⊢ ∑ i ∈ range (min (n - a * 7) 7), m.dot ((j + a * 7 + i) * 9 + 5) r k 0 = ∑ x ∈ range (min (n - a * 7) 7), m.dot ((j + (min n (a * 7) + x)) * 9 + 5) r k 0 -/ exact sum_congr rfl fun i q => by rw [mem_range] at q; /-> i : ℕ;  q : i < min (n - a * 7) 7  ⊢ m.dot ((j + a * 7 + i) * 9 + 5) r k 0 = m.dot ((j + (min n (a * 7) + i)) * 9 + 5) r k 0 -/ rw [add_assoc, min_eq_right (show a * 7 ≤ n by omega)]

def raw (u v xa xb n : ℕ) : ℕ := ∑ j ∈ range n, lohi (m.A.W (u + j) + m.B.W (v + j)) + 5764607523034234880 - (m.A.X xa + m.B.X xb)

theorem raw_eq {p u v A B l i r k} (a : m.A.Has True p u A) (b : m.B.Has True (1 - p) v B) (hl : l < levOf (m.A.D u)) (hi : i < levOf (m.B.D v))
    (hr : r < nrOf (m.A.D u)) (hk : k < nrOf (m.B.D v)) (e : nkOf (m.A.D u) = nkOf (m.B.D v)) {x}
    (hx : x = m.raw (m.A.row (m.A.D u) l r) (m.B.row (m.B.D v) i k) (m.A.xa u + l * nrOf (m.A.D u) + r)
      (m.B.xa v + i * nrOf (m.B.D v) + k) (ncOf (m.A.D u) * 10)) :
    (x - 5764607523034234880 : ℝ) = ∑ j ∈ range 320, m.A.dg p u l r j * m.B.dg (1 - p) v i k j := by
  have c : ncOf (m.B.D v) = ncOf (m.A.D u) := by rw [ncOf, ncOf, e]
  have s := a.size
  --> s : levOf (m.A.D u) ≤ 4 ∧ nkOf (m.A.D u) ≤ 320 ∧ p ≤ 1
  have n : ncOf (m.A.D u) ≤ 16 := by rw [ncOf]; /-> ⊢ (nkOf (m.A.D u) + 19) / 20 ≤ 16 -/ omega
  have w : ∑ j ∈ range (ncOf (m.A.D u) * 10), (lohi (m.A.W (m.A.row (m.A.D u) l r + j) + m.B.W (m.B.row (m.B.D v) i k + j)) + 2 ^ 56 -
      xw (m.A.W (m.A.row (m.A.D u) l r + j)) - xw (m.B.W (m.B.row (m.B.D v) i k + j)) : ℝ) =
      ∑ j ∈ range 320, m.A.dg p u l r j * m.B.dg (1 - p) v i k j := by
    rw [sum_cut (m := ncOf (m.A.D u) * 10 * 2) (n := 320) (by omega) fun j q _ => by rw [Opd.dg_eq, if_neg (by rw [ncOf] at q; omega), zero_mul],
      sum_mul_range _ 2]
    --> ⊢ … = ∑ a ∈ range (ncOf (m.A.D u) * 10), ∑ i_1 ∈ range 2, m.A.dg p u l r (a * 2 + i_1) * m.B.dg (1 - p) v i k (a * 2 + i_1)
    refine sum_congr rfl fun j q => ?_
    --> j : ℕ;  q : j ∈ range (ncOf (m.A.D u) * 10)
    --> ⊢ … - … = ∑ i_1 ∈ range 2, m.A.dg p u l r (j * 2 + i_1) * m.B.dg (1 - p) v i k (j * 2 + i_1)
    rw [mem_range] at q
    --> q : j < ncOf (m.A.D u) * 10
    have y := a.half hl hr q
    --> y : half (m.A.W (m.A.row (m.A.D u) l r + j)) 0 ≤ 2 ^ 28 ∧ ∀ k < 2, m.A.dg p u l r (j * 2 + k) = ↑(half (m.A.W (m.A.row (m.A.D u) l r + j)) (k + p)) - 2 ^ 27
    have z := b.half hi hk (c ▸ q)
    --> z : half (m.B.W (m.B.row (m.B.D v) i k + j)) 0 ≤ 2 ^ 28 ∧ ∀ k_1 < 2, m.B.dg (1 - p) v i k (j * 2 + k_1) = ↑(half (m.B.W (m.B.row (m.B.D v) i k + j)) (k_1 + (1 - p))) - 2 ^ 27
    rw [winograd s.2.2 y.1 z.1]; /-> ⊢ ∑ k_1 ∈ range 2, (↑(half (m.A.W (m.A.row (m.A.D u) l r + j)) (k_1 + p)) - 2 ^ 27) * (↑(half (m.B.W (m.B.row (m.B.D v) i k + j)) (k_1 + (1 - p))) - 2 ^ 27) = … -/ simp only [sum_range_succ, sum_range_zero, y.2, z.2, Nat.reduceLT]
  have q : |∑ j ∈ range 320, m.A.dg p u l r j * m.B.dg (1 - p) v i k j| ≤ 5764607523034234880 := by
    grw [abs_sum_le_sum_abs]; simp only [abs_mul]; grw [a.dg, b.dg]; /-> ⊢ ∑ x ∈ range 320, 2 ^ 27 * 2 ^ 27 ≤ 5764607523034234880 -/ norm_num
  have y := a.X trivial l hl r hr
  --> y : m.A.X (m.A.xa u + l * nrOf (m.A.D u) + r) + ncOf (m.A.D u) * 10 * 2 ^ 55 = ∑ w ∈ range (ncOf (m.A.D u) * 10), xw (m.A.W (m.A.row (m.A.D u) l r + w))
  have z := b.X trivial i hi k hk
  --> z : m.B.X (m.B.xa v + i * nrOf (m.B.D v) + k) + ncOf (m.B.D v) * 10 * 2 ^ 55 = ∑ w ∈ range (ncOf (m.B.D v) * 10), xw (m.B.W (m.B.row (m.B.D v) i k + w))
  rw [c] at z; rify at y z
  --> y : ↑(m.A.X (m.A.xa u + l * nrOf (m.A.D u) + r)) + ↑(ncOf (m.A.D u)) * 10 * 2 ^ 55 = ∑ x ∈ range (ncOf (m.A.D u) * 10), ↑(xw (m.A.W (m.A.row (m.A.D u) l r + x)))
  --> z : ↑(m.B.X (m.B.xa v + i * nrOf (m.B.D v) + k)) + ↑(ncOf (m.A.D u)) * 10 * 2 ^ 55 = ∑ x ∈ range (ncOf (m.A.D u) * 10), ↑(xw (m.B.W (m.B.row (m.B.D v) i k + x)))
  simp only [sum_sub_distrib, sum_add_distrib, ← y, ← z, sum_const, card_range, nsmul_eq_mul] at w
  --> w : ∑ x ∈ range (ncOf (m.A.D u) * 10), ↑(lohi (m.A.W (m.A.row (m.A.D u) l r + x) + m.B.W (m.B.row (m.B.D v) i k + x))) + ↑(ncOf (m.A.D u) * 10) * 2 ^ 56 - (↑(m.A.X (m.A.xa u + l * nrOf (m.A.D u) + r)) + ↑(ncOf (m.A.D u)) * 10 * 2 ^ 55) - (↑(m.B.X (m.B.xa v + i * nrOf (m.B.D v) + k)) + ↑(ncOf (m.A.D u)) * 10 * 2 ^ 55) = …
  push_cast at w
  --> w : … + ↑(ncOf (m.A.D u)) * 10 * 2 ^ 56 - … - … = …
  rw [hx, raw, Nat.cast_sub (by rify; linarith only [w, (abs_le.1 q).1])]; push_cast; /-> ⊢ ∑ x ∈ range (ncOf (m.A.D u) * 10), ↑(lohi (m.A.W (m.A.row (m.A.D u) l r + x) + m.B.W (m.B.row (m.B.D v) i k + x))) + 5764607523034234880 - (↑(m.A.X (m.A.xa u + l * nrOf (m.A.D u) + r)) + ↑(m.B.X (m.B.xa v + i * nrOf (m.B.D v) + k))) - 5764607523034234880 = … -/ linarith only [w]

def jx (c : ℕ) := m.A.ex (m.ta t (c / 16)) (m.A.D (m.ta t (c / 16))) + lx (c / 4 % 4) + (m.B.ex (m.tb t (c / 16)) (m.B.D (m.tb t (c / 16))) + lx (c % 4))
def jt (p c r k : ℕ) : ℝ := (m.den t (c / 16) : ℝ)⁻¹ * ∑ j ∈ range 320, m.A.lv p (m.ta t (c / 16)) (c / 4 % 4) r j * m.B.lv (1 - p) (m.tb t (c / 16)) (c % 4) k j
def jn (c : ℕ) : ℝ := (m.den t (c / 16) : ℝ)⁻¹ * (m.A.nl (m.ta t (c / 16)) (c / 4 % 4) * m.B.nl (m.tb t (c / 16)) (c % 4))

theorem word_eq {g n u v} (h : g = 5764607523034234880 - n * 18014398509481984 + u % 65536 * 65536 + v % 65536) :
    g % 65536 = v % 65536 ∧ g / 65536 % 65536 = u % 65536 := by
  rw [show 5764607523034234880 = 320 * 18014398509481984 by norm_num, ← Nat.sub_mul] at h
  --> h : g = (320 - n) * 18014398509481984 + u % 65536 * 65536 + v % 65536
  generalize 320 - n = k at h
  --> k : ℕ;  h : g = k * 18014398509481984 + u % 65536 * 65536 + v % 65536
  have a := v.mod_lt (y := 65536) (by simp)
  --> a : v % 65536 < 65536
  have b := u.mod_lt (y := 65536) (by simp)
  --> b : u % 65536 < 65536
  simp only [h.trans (c := (k * 2 ^ 22 * 65536 + u % 65536) * 65536 + v % 65536) (by ring), dm a, dm b, and_self]

theorem unDiv_eq (x n) : unDiv x n = un x / n := by rw [unDiv]; /-> ⊢ (if n = 0 then 0 else if n = 1 then un x else un x / ↑n) = un x / ↑n -/ split_ifs <;> simp [*]

theorem scale_err {x nk : ℕ} (h : |(x - 5764607523034234880 : ℝ)| ≤ nk * 2 ^ 54) (k : nk ≤ 320) (y n dv up e) {o} (f : ℕ → ℕ)
    (hf : ∀ x, f x = if dv ≠ 0 then x / dv else (x - o) * up) (ho : o + nk * 2 ^ 54 ≤ 320 * 2 ^ 54) :
    |(f x - f 5764607523034234880 : ℝ) * un e - jnum y n x| ≤ jerr y n dv up e := by
  have b : |(x - 5764607523034234880 : ℝ)| ≤ 5764607523034234880 := by grw [h, k]; /-> ⊢ ↑320 * 2 ^ 54 ≤ 5764607523034234880 -/ norm_num
  have : 5764607523034234880 ≤ x + nk * 18014398509481984 := by rify; /-> ⊢ 5764607523034234880 ≤ ↑x + ↑nk * 18014398509481984 -/ linarith only [(abs_le.1 h).1]
  rw [jerr]
  --> ⊢ … ≤ un e + 5764607523034234880 * |(if dv ≠ 0 then un e / ↑dv else un e * ↑up) - unDiv y n|
  grw [abs_sub_le _ ((x - 5764607523034234880) * if dv ≠ 0 then un e / dv else un e * up)]
  --> ⊢ |… - (↑x - 5764607523034234880) * if dv ≠ 0 then un e / ↑dv else un e * ↑up| + |((↑x - 5764607523034234880) * if dv ≠ 0 then un e / ↑dv else un e * ↑up) - jnum y n x| ≤ …
  refine add_le_add ?_ (by grw [jnum, mul_comm (unDiv _ _), ← mul_sub, abs_mul, b])
  --> ⊢ |(↑(f x) - ↑(f 5764607523034234880)) * un e - (↑x - 5764607523034234880) * if dv ≠ 0 then un e / ↑dv else un e * ↑up| ≤ un e
  rw [hf, hf]; split_ifs
  --> h✝ : dv ≠ 0
  --> ⊢ |(↑(x / dv) - ↑(5764607523034234880 / dv)) * un e - (↑x - 5764607523034234880) * (un e / ↑dv)| ≤ un e
  · have d (v : ℕ) : (v / dv : ℕ) ≤ (v / dv : ℝ) ∧ (v / dv : ℝ) ≤ (v / dv : ℕ) + 1 := ⟨Nat.cast_div_le, by linarith only [(abs_le.1 (div_near v dv)).1]⟩
    refine (abs_un e (y := (x / dv : ℕ) - x / dv - ((5764607523034234880 / dv : ℕ) - (5764607523034234880 : ℕ) / dv)) ?_ (by push_cast; ring)).trans_eq (one_mul _)
    --> ⊢ |↑(x / dv) - ↑x / ↑dv - (↑(5764607523034234880 / dv) - ↑5764607523034234880 / ↑dv)| ≤ 1
    generalize 5764607523034234880 = z
    --> z : ℕ  ⊢ |↑(x / dv) - ↑x / ↑dv - (↑(z / dv) - ↑z / ↑dv)| ≤ 1
    rw [abs_le]; /-> ⊢ -1 ≤ ↑(x / dv) - ↑x / ↑dv - (↑(z / dv) - ↑z / ↑dv) ∧ ↑(x / dv) - ↑x / ↑dv - (↑(z / dv) - ↑z / ↑dv) ≤ 1 -/ constructor <;> linarith only [(d x).1, (d x).2, (d z).1, (d z).2]
  --> h✝ : ¬dv ≠ 0
  --> ⊢ |(↑((x - o) * up) - ↑((5764607523034234880 - o) * up)) * un e - (↑x - 5764607523034234880) * (un e * ↑up)| ≤ un e
  · simp (disch := omega) only [Nat.cast_mul, Nat.cast_sub]; ring_nf; /-> ⊢ |0| ≤ un e -/ simp [(un_pos e).le]

variable {m t} {p : ℕ} {A B : ℕ → Tile} (P : m.pl.ok = 1) (hA : ∀ K < m.nK t, m.A.Has True p (m.ta t K) (A K))
  (hB : ∀ K < m.nK t, m.B.Has True (1 - p) (m.tb t K) (B K))
include hA hB

open Classical in
theorem job {j c e} (hj : j < 4294967296) (hg : m.pl.gj (m.j0 + j) = m.b0 + t) (hc : m.pl.job (m.j0 + j) = c) (he : m.pl.E (m.b0 + t) = e) :
    ∃ V : Prop, (V → c < m.nK t * 16) ∧ m.term 1 t 0 0 j = -(if V then m.jn t c else 0) ∧ ∀ r k,
      (if r < nrOf e ∧ k < nkOf e then m.term 3 t r k j else 0) = (if V then m.jt t p c r k else 0) ∧
      (r < nrOf e ∧ k < nkOf e → |(m.dot (j * 9 + 5) r k 0 - m.Jf j 6 : ℝ) * un (exE e) - m.term 3 t r k j| ≤ m.term 0 t 0 0 j) := by
  obtain ⟨n, hn⟩ : ∃ n, jobDen e (m.A.D (m.ta t (c / 16))) (m.B.D (m.tb t (c / 16))) c (m.jx t c) (if c / 16 < m.nK t then m.den t (c / 16) else 0) = n := ⟨_, rfl⟩
  have J (f) (h : f < 9) : m.Jf j f = jobF f e (m.A.D (m.ta t (c / 16))) (m.B.D (m.tb t (c / 16))) c (m.jx t c) n m.A.w0 m.B.w0
      (m.A.xa (m.ta t (c / 16))) (m.B.xa (m.tb t (c / 16))) := by
    simp only [Jf, Mul.J, dm h, hg, hc, he, Nat.add_sub_cancel_left, ← hn, jx]
  obtain ⟨g, hg⟩ : ∃ g, m.Jf j 4 = g := ⟨_, rfl⟩
  have G := hg ▸ J 4 (by simp)
  --> G : g = jobF 4 e (m.A.D (m.ta t (c / 16))) (m.B.D (m.tb t (c / 16))) c (m.jx t c) n m.A.w0 m.B.w0 (m.A.xa (m.ta t (c / 16))) (m.B.xa (m.tb t (c / 16)))
  simp only [jobF, jobG, Nat.reduceEqDiff, reduceIte] at G
  --> G : g = 5764607523034234880 - nkOf (m.A.D (m.ta t (c / 16))) * 18014398509481984 + upOf n (m.jx t c - 32) (exE e) % 65536 * 65536 + (ncOf (m.A.D (m.ta t (c / 16))) * 2561 + 1) % 65536
  obtain ⟨X, D⟩ : ∃ X : ℕ → ℕ → ℕ, ∀ r k, X r k = m.run (m.Jf j 0 + r * (g / 256 % 256)) (m.Jf j 1 + k * (g / 256 % 256)) g +
    5764607523034234880 - (m.A.X (m.Jf j 2 + r) + m.B.X (m.Jf j 3 + k)) := ⟨_, fun _ _ => rfl⟩
  obtain ⟨f, hf⟩ : ∃ f : ℕ → ℕ, ∀ x, f x = if m.Jf j 5 ≠ 0 then x / m.Jf j 5 else (x - (g - 4294967296)) * (g / 65536 % 65536) := ⟨_, fun _ => rfl⟩
  have d (r k z) : m.dot (j * 9 + 5) r k z = if z < m.Jf j 5 then X r k / m.Jf j 5 else if z = 0 then jobUp (X r k) g else X r k := by
    simp [dot, D, ← hg, Jf]
  have T3 (r k) (q : r < nrOf e ∧ k < nkOf e) : m.term 3 t r k j = jnum (m.Jf j 8) (m.Jf j 7) (X r k) := by
    simp only [term, if_true]
    --> ⊢ jnum (m.Jf j 8) (m.Jf j 7) (m.go (4294967296 + j) r k 18446744073709551360) = jnum (m.Jf j 8) (m.Jf j 7) (X r k)
    rw [← one_mul 4294967296, m.go_eq _ (by rw [nrOf, nkOf] at q; omega), sum_range_one, add_zero, d, if_neg (by simp [J, jobF, jobG]), if_neg (by simp)]
  have T0 : m.term 0 t 0 0 j = jerr (m.Jf j 8) (m.Jf j 7) (m.Jf j 5) (g / 65536 % 65536) (exE e) := by simp [term, C, dm, he, hg]
  have F (r k) : m.dot (j * 9 + 5) r k 0 = f (X r k) := by simp only [d, hf, jobUp, pos_iff_ne_zero, if_true]
  have F6 : m.Jf j 6 = f 5764607523034234880 := by simp only [hf, G, J, Nat.reduceLT, jobF, jobG, jobUp, Nat.reduceEqDiff, reduceIte, pos_iff_ne_zero]
  simp +contextual only [F, F6, T3, T0, and_self]
  --> ⊢ ∃ V, (V → c < m.nK t * 16) ∧ … ∧ ∀ (r k : ℕ), ((if r < nrOf e ∧ k < nkOf e then jnum (m.Jf j 8) (m.Jf j 7) (X r k) else 0) = if V then m.jt t p c r k else 0) ∧ (r < nrOf e ∧ k < nkOf e → |(↑(f (X r k)) - ↑(f 5764607523034234880)) * un (exE e) - jnum (m.Jf j 8) (m.Jf j 7) (X r k)| ≤ jerr (m.Jf j 8) (m.Jf j 7) (m.Jf j 5) (g / 65536 % 65536) (exE e))
  by_cases z : n = 0
  --> z : n = 0
  · refine ⟨False, by simp, by simp [term, jnrm, J, jobF, z, unDiv], fun r k => ?_⟩
    --> r k : ℕ  ⊢ (… = if False then m.jt t p c r k else 0) ∧ …
    have : g / 65536 % 65536 = 0 := by rw [z, upOf, Nat.div_zero] at G; /-> G : g = … + 0 % 65536 * 65536 + … -/ exact (word_eq G).2
    simp [hf, this, jnum, J, jobF, jobG, z, unDiv, dvOf, jerr, (un_pos _).le]
  --> z : ¬n = 0
  rw [jobDen] at hn
  --> hn : (if 32 ≤ m.jx t c ∧ c / 4 % 4 < levOf (m.A.D (m.ta t (c / 16))) ∧ c % 4 < levOf (m.B.D (m.tb t (c / 16))) ∧ nrOf (m.A.D (m.ta t (c / 16))) = nrOf e ∧ nrOf (m.B.D (m.tb t (c / 16))) = nkOf e ∧ nkOf (m.A.D (m.ta t (c / 16))) = nkOf (m.B.D (m.tb t (c / 16))) ∧ nkOf (m.A.D (m.ta t (c / 16))) ≤ 280 then if c / 16 < m.nK t then m.den t (c / 16) else 0 else 0) = n
  split_ifs at hn with v K <;> try omega
  --> v : 32 ≤ m.jx t c ∧ c / 4 % 4 < levOf (m.A.D (m.ta t (c / 16))) ∧ c % 4 < levOf (m.B.D (m.tb t (c / 16))) ∧ nrOf (m.A.D (m.ta t (c / 16))) = nrOf e ∧ nrOf (m.B.D (m.tb t (c / 16))) = nkOf e ∧ nkOf (m.A.D (m.ta t (c / 16))) = nkOf (m.B.D (m.tb t (c / 16))) ∧ nkOf (m.A.D (m.ta t (c / 16))) ≤ 280
  --> K : c / 16 < m.nK t;  hn : m.den t (c / 16) = n
  obtain ⟨v0, v1, v2, v3, v4, v5, v6⟩ := v
  --> v0 : 32 ≤ m.jx t c;  v1 : c / 4 % 4 < levOf (m.A.D (m.ta t (c / 16)))
  --> v2 : c % 4 < levOf (m.B.D (m.tb t (c / 16)));  v3 : nrOf (m.A.D (m.ta t (c / 16))) = nrOf e
  --> v4 : nrOf (m.B.D (m.tb t (c / 16))) = nkOf e
  --> v5 : nkOf (m.A.D (m.ta t (c / 16))) = nkOf (m.B.D (m.tb t (c / 16)))
  --> v6 : nkOf (m.A.D (m.ta t (c / 16))) ≤ 280
  have W : g % 16 = ncOf (m.A.D (m.ta t (c / 16))) + 1 ∧ g / 256 % 256 = ncOf (m.A.D (m.ta t (c / 16))) * 10 := by
    have a : ncOf (m.A.D (m.ta t (c / 16))) ≤ 14 := by rw [ncOf]; /-> ⊢ (nkOf (m.A.D (m.ta t (c / 16))) + 19) / 20 ≤ 14 -/ omega
    generalize ncOf _ = y at G a ⊢
    --> y : ℕ;  G : g = … + (y * 2561 + 1) % 65536;  a : y ≤ 14  ⊢ g % 16 = y + 1 ∧ g / 256 % 256 = y * 10
    have b : g % 65536 = y * 2561 + 1 := (word_eq G).1.trans (by clear * - a; /-> ⊢ (y * 2561 + 1) % 65536 = y * 2561 + 1 -/ omega)
    clear * - a b; interval_cases y <;> omega
  have U : unDiv (m.Jf j 8) (m.Jf j 7) = un (m.jx t c) * 2 ^ 32 / m.den t (c / 16) := by
    simp [unDiv_eq, J, jobF, hn, un, pow_sub₀, v0]; /-> ⊢ 4294967296 / (2 ^ m.jx t c * (2 ^ 32)⁻¹) / ↑n = 4294967296 / 2 ^ m.jx t c * 2 ^ 32 / ↑n -/ field_simp
  refine ⟨True, by omega, ?_, fun r k => ?_⟩
  --> ⊢ m.term 1 t 0 0 j = -if True then m.jn t c else 0
  · simp [term, jnrm, U, jn, Opd.nl, nrmOf, hc, jx, un]; ring
  --> r k : ℕ  ⊢ (… = if True then m.jt t p c r k else 0) ∧ …
  by_cases q : r < nrOf e ∧ k < nkOf e
  swap
  --> q : ¬(r < nrOf e ∧ k < nkOf e)
  · rcases not_and_or.1 q with q | q <;> simp [q, jt, Opd.lv, Opd.dg_eq, v3, v4]
  --> q : r < nrOf e ∧ k < nkOf e
  have R := m.raw_eq (x := X r k) (hA _ K) (hB _ K) v1 v2 (v3 ▸ q.1) (v4 ▸ q.2) v5
    (by rw [D, raw, ← m.run_eq _ _ W.1, W.2]; simp [J, jobF, Opd.row, ncOf, v5]; ring_nf)
  --> R : ↑(X r k) - 5764607523034234880 = ∑ j ∈ range 320, m.A.dg p (m.ta t (c / 16)) (c / 4 % 4) r j * m.B.dg (1 - p) (m.tb t (c / 16)) (c % 4) k j
  refine ⟨?_, fun _ => scale_err ?_ (hA _ K).size.2.1 _ _ _ _ _ f hf (by clear * - G v6; /-> ⊢ g - 4294967296 + nkOf (m.A.D (m.ta t (c / 16))) * 2 ^ 54 ≤ 320 * 2 ^ 54 -/ omega)⟩
  --> ⊢ … = if True then m.jt t p c r k else 0
  · simp only [if_pos q, jnum, R, U, if_true, jt, mul_sum, Opd.lv, jx, un]
    congr! 1; /-> a✝ : x✝ ∈ range 320  ⊢ (long) -/ ring
  --> ⊢ |↑(X r k) - 5764607523034234880| ≤ ↑(nkOf (m.A.D (m.ta t (c / 16)))) * 2 ^ 54
  · grw [R, sum_cut (hA _ K).size.2.1 fun j q _ => by simp [Opd.dg_eq, q.not_gt], abs_sum_le_sum_abs]
    --> ⊢ ∑ i ∈ range (nkOf (m.A.D (m.ta t (c / 16)))), |m.A.dg p (m.ta t (c / 16)) (c / 4 % 4) r i * m.B.dg (1 - p) (m.tb t (c / 16)) (c % 4) k i| ≤ …
    simp only [abs_mul]; grw [(hA _ K).dg, (hB _ K).dg]; /-> ⊢ ∑ x ∈ range (nkOf (m.A.D (m.ta t (c / 16)))), 2 ^ 27 * 2 ^ 27 ≤ ↑(nkOf (m.A.D (m.ta t (c / 16)))) * 2 ^ 54 -/ norm_num

include P
theorem is {T : Tile} (hT : ∀ r k, T r k = ∑ K ∈ range (m.nK t), (m.den t K : ℝ)⁻¹ * ∑ i ∈ range 320, A K r i * B K k i) : (m.v t).Is T := by
  classical
  obtain ⟨n, hn⟩ : ∃ n, (if m.b0 + t < m.pl.nE then m.ja (t + 1) - m.ja t else 0) = n := ⟨_, rfl⟩
  have L : m.ja t < 4294967296 ∧ m.ja t + n < 2 ^ 32 := by simp only [ja, off] at hn ⊢; /-> hn : (if m.b0 + t < m.pl.nE then m.pl.E (m.b0 + (t + 1)) % 67108864 - m.j0 - (m.pl.E (m.b0 + t) % 67108864 - m.j0) else 0) = n  ⊢ m.pl.E (m.b0 + t) % 67108864 - m.j0 < 4294967296 ∧ m.pl.E (m.b0 + t) % 67108864 - m.j0 + n < 2 ^ 32 -/ split_ifs at hn <;> omega
  have C : m.C (t * 3) = n * 4294967296 + m.ja t ∧ m.C (t * 3 + 1) = ∑ i ∈ range n, m.Jf (m.ja t + i) 6 ∧ m.C (t * 3 + 2) = m.pl.E (m.b0 + t) := by
    have : t * 3 / 3 = t ∧ t * 3 % 3 = 0 := by omega
    simp only [Mul.C, this, dm, Nat.reduceLT, hn, Nat.reduceEqDiff, one_ne_zero, reduceIte, and_self]
  let c (i) := m.pl.job (m.j0 + (m.ja t + i))
  have G (i) (h : i < n) : m.ja t + i < 4294967296 ∧ m.pl.gj (m.j0 + (m.ja t + i)) = m.b0 + t ∧ (i + 1 < n → c i < c (i + 1)) := by
    replace P := (flagA P).1
    --> P : ∀ t < m.pl.nE, m.pl.sj.ok t ∧ ∀ i < m.pl.sj.o (t + 1) - m.pl.sj.o t - 1, m.pl.job (m.pl.sj.o t + i) < m.pl.job (m.pl.sj.o t + i + 1)
    simp [ja, j0, ← add_assoc] at hn
    --> hn : (if m.b0 + t < m.pl.nE then off (m.pl.E (m.b0 + t + 1)) - off (m.pl.E m.b0) - (off (m.pl.E (m.b0 + t)) - off (m.pl.E m.b0)) else 0) = n
    split_ifs at hn with b; swap; /-> b : ¬m.b0 + t < m.pl.nE;  hn : 0 = n -/ omega
    --> b : m.b0 + t < m.pl.nE
    --> hn : off (m.pl.E (m.b0 + t + 1)) - off (m.pl.E m.b0) - (off (m.pl.E (m.b0 + t)) - off (m.pl.E m.b0)) = n
    have k := Seg.find (fun t h => (P t h).1) b (m := 1) (q := i) (by dsimp only [Plan.sj]; /-> ⊢ off (m.pl.E (m.b0 + t)) * 1 + i < off (m.pl.E (m.b0 + t + 1)) * 1 -/ omega)
    --> k : m.pl.sj.g (m.pl.sj.o m.b0 + ((m.pl.sj.o (m.b0 + t) - m.pl.sj.o m.b0) * 1 + i) / 1) = m.b0 + t ∧ m.pl.sj.o m.b0 + ((m.pl.sj.o (m.b0 + t) - m.pl.sj.o m.b0) * 1 + i) / 1 = m.pl.sj.o (m.b0 + t) + i / 1
    simp only [Plan.sj, Nat.div_one, mul_one, ← add_assoc] at k
    --> k : m.pl.gj (off (m.pl.E m.b0) + (off (m.pl.E (m.b0 + t)) - off (m.pl.E m.b0)) + i) = m.b0 + t ∧ off (m.pl.E m.b0) + (off (m.pl.E (m.b0 + t)) - off (m.pl.E m.b0)) + i = off (m.pl.E (m.b0 + t)) + i
    simp only [c, ja, j0, ← add_assoc]
    --> ⊢ off (m.pl.E (m.b0 + t)) - off (m.pl.E m.b0) + i < 4294967296 ∧ m.pl.gj (off (m.pl.E m.b0) + (off (m.pl.E (m.b0 + t)) - off (m.pl.E m.b0)) + i) = m.b0 + t ∧ (i + 1 < n → m.pl.job (off (m.pl.E m.b0) + (off (m.pl.E (m.b0 + t)) - off (m.pl.E m.b0)) + i) < m.pl.job (off (m.pl.E m.b0) + (off (m.pl.E (m.b0 + t)) - off (m.pl.E m.b0)) + i + 1))
    exact ⟨by simp only [off] at hn ⊢; omega, k.1, fun _ => k.2 ▸ (P _ b).2 i (by dsimp only [Plan.sj]; /-> x✝ : i + 1 < n  ⊢ i < off (m.pl.E (m.b0 + t + 1)) - off (m.pl.E (m.b0 + t)) - 1 -/ omega)⟩
  choose! V V1 V2 V3 using fun i (h : i ∈ range n) => job (c := c i) hA hB (G i (mem_range.1 h)).1 (G i (mem_range.1 h)).2.1 rfl rfl
  --> V : ℕ → Prop;  V1 : ∀ i ∈ range n, V i → c i < m.nK t * 16
  --> V2 : ∀ i ∈ range n, m.term 1 t 0 0 (m.ja t + i) = -if V i then m.jn t (c i) else 0
  --> V3 : ∀ i ∈ range n, ∀ (r k : ℕ), ((if r < nrOf (m.pl.E (m.b0 + t)) ∧ k < nkOf (m.pl.E (m.b0 + t)) then m.term 3 t r k (m.ja t + i) else 0) = if V i then m.jt t p (c i) r k else 0) ∧ (r < nrOf (m.pl.E (m.b0 + t)) ∧ k < nkOf (m.pl.E (m.b0 + t)) → |(↑(m.dot ((m.ja t + i) * 9 + 5) r k 0) - ↑(m.Jf (m.ja t + i) 6)) * un (exE (m.pl.E (m.b0 + t))) - m.term 3 t r k (m.ja t + i)| ≤ m.term 0 t 0 0 (m.ja t + i))
  obtain ⟨S, hS⟩ : ∃ S ⊆ range (m.nK t * 16), ∀ f : ℕ → ℝ,
      ∑ c ∈ S, f c = ∑ c ∈ range (m.nK t * 16), f c - ∑ i ∈ range n, if V i then f (c i) else 0 := by
    refine ⟨_ \ image c {i ∈ range n | V i}, sdiff_subset, fun f => ?_⟩
    --> f : ℕ → ℝ  ⊢ ∑ c ∈ range (m.nK t * 16) \ image c ({i ∈ range n | V i}), f c = …
    rw [sum_sdiff_eq_sub (image_subset_iff.2 fun i h => mem_range.2 <| V1 i (mem_filter.1 h).1 (mem_filter.1 h).2), sum_image, sum_filter]
    --> ⊢ Set.InjOn c ↑(filter V (range n))
    exact (strictMonoOn_Iic_of_lt_succ (n := n - 1) fun i h => (G i (by omega)).2.2 (by omega)).injOn.mono fun i => by simp; /-> i : ℕ  ⊢ i < n → V i → i ≤ n - 1 -/ omega
  have full (K) : m.full t K = (m.den t K : ℝ)⁻¹ * (m.A.bnd (m.ta t K) * m.B.bnd (m.tb t K)) := by
    simp only [Mul.full, jbnd, Opd.bnd]; split_ifs with a b; simp [a]; simp [b]; /-> a : ¬m.den t K = 0;  b : ¬m.den t K = 1  ⊢ (m.A.tot (m.ta t K) + m.A.rad (m.ta t K)) * (m.B.tot (m.tb t K) + m.B.rad (m.tb t K)) / ↑(m.den t K) = (↑(m.den t K))⁻¹ * ((m.A.tot (m.ta t K) + m.A.rad (m.ta t K)) * (m.B.tot (m.tb t K) + m.B.rad (m.tb t K))) -/ ring
  have rv (r k) : m.cold t r k 3 = ∑ i ∈ range n, if r < nrOf (m.pl.E (m.b0 + t)) ∧ k < nkOf (m.pl.E (m.b0 + t)) then m.term 3 t r k (m.ja t + i) else 0 := by
    simp only [cold, C, dm L.1]; simp; /-> ⊢ (∑ x ∈ range (if … then n else 0), if x < if r < nrOf (m.pl.E (m.b0 + t)) ∧ k < nkOf (m.pl.E (m.b0 + t)) then n else 0 then m.term 3 t r k (m.ja t + x) else m.full t (x - if r < nrOf (m.pl.E (m.b0 + t)) ∧ k < nkOf (m.pl.E (m.b0 + t)) then n else 0)) = if r < nrOf (m.pl.E (m.b0 + t)) ∧ k < nkOf (m.pl.E (m.b0 + t)) then ∑ x ∈ range n, m.term 3 t r k (m.ja t + x) else 0 -/ split_ifs <;> simp [sum_range]
  have c0 : m.cold t 0 0 0 = ∑ i ∈ range n, m.term 0 t 0 0 (m.ja t + i) := by simp only [cold, C, dm L.1]; simp; /-> ⊢ (∑ x ∈ range n, if x < n then m.term 0 t 0 0 (m.ja t + x) else m.full t (x - n)) = … -/ simp [sum_range]
  have p0 : 0 ≤ m.cold t 0 0 0 := by simp only [c0, term, jerr, Nat.reduceEqDiff, reduceIte]; /-> ⊢ 0 ≤ ∑ i ∈ range n, (un (exE (m.C (t * 3 + 2))) + 5764607523034234880 * |(if m.Jf (m.ja t + i) 5 ≠ 0 then un (exE (m.C (t * 3 + 2))) / ↑(m.Jf (m.ja t + i) 5) else un (exE (m.C (t * 3 + 2))) * ↑(m.Jf (m.ja t + i) 4 / 65536 % 65536)) - unDiv (m.Jf (m.ja t + i) 8) (m.Jf (m.ja t + i) 7)|) -/ positivity
  refine ⟨p0, fun f r k => ?_, ?_, (Le.sumR _ fun K h => ((hA K h).bnd.mm (hB K h).bnd 320).smul (by simp)).cast (fun _ => hT ..)
    (by simp [v, cold, full])⟩ <;> dsimp only [v]
  --> f r k : ℕ  ⊢ Near (m.val t f r k) f (m.cold t r k 3) (m.cold t 0 0 0 + 6 * un f)
  · rw [val]; simp only [Nat.reduceSubDiff, Nat.add_sub_cancel, C, max_eq_left (Nat.le_add_left 2 _)]
    --> ⊢ Near (if r < nrOf (m.pl.E (m.b0 + t)) ∧ k < nkOf (m.pl.E (m.b0 + t)) then resc ((if n * 4294967296 + m.ja t < 34359738368 then m.go (n * 4294967296 + m.ja t) r k 0 else m.many (n * 4294967296 + m.ja t) r k) + 4611686018427387904 - ∑ i ∈ range n, m.Jf (m.ja t + i) 6) (exE (m.pl.E (m.b0 + t))) f else 4611686018427387904) f (m.cold t r k 3) (m.cold t 0 0 0 + 6 * un f)
    by_cases q : r < nrOf (m.pl.E (m.b0 + t)) ∧ k < nkOf (m.pl.E (m.b0 + t))
    swap; simp [Near, rv, q, num]; /-> q : ¬(r < nrOf (m.pl.E (m.b0 + t)) ∧ k < nkOf (m.pl.E (m.b0 + t)))  ⊢ 0 ≤ m.cold t 0 0 0 + 6 * un f -/ positivity
    --> q : r < nrOf (m.pl.E (m.b0 + t)) ∧ k < nkOf (m.pl.E (m.b0 + t))
    have : r < 2 ^ 32 ∧ k < 2 ^ 32 := by rw [nrOf, nkOf] at q; /-> q : r < m.pl.E (m.b0 + t) / 35184372088832 % 524288 ∧ k < m.pl.E (m.b0 + t) / 67108864 % 512 -/ omega
    rw [if_pos q, m.many_eq ⟨L.2, this⟩, ite_eq_right_iff.2 fun _ => m.go_eq (n := n) 0 ⟨by omega, L.1, this⟩]
    --> ⊢ Near (resc (∑ i ∈ range n, m.dot ((m.ja t + i) * 9 + 5) r k 0 + 4611686018427387904 - ∑ i ∈ range n, m.Jf (m.ja t + i) 6) (exE (m.pl.E (m.b0 + t))) f) f (m.cold t r k 3) (m.cold t 0 0 0 + 6 * un f)
    refine .resc (fun z => ?_) f
    --> z : ∑ i ∈ range n, m.dot ((m.ja t + i) * 9 + 5) r k 0 + 4611686018427387904 - ∑ i ∈ range n, m.Jf (m.ja t + i) 6 ≠ 0
    --> ⊢ |num … (exE (m.pl.E (m.b0 + t))) - m.cold t r k 3| ≤ m.cold t 0 0 0
    grw [c0, ← sum_le_sum fun i h => (V3 i h r k).2 q, ← abs_sum_le_sum_abs, num, Nat.cast_sub (by omega), rv]
    --> ⊢ |(↑(… + 4611686018427387904) - ↑(∑ i ∈ range n, m.Jf (m.ja t + i) 6) - 4611686018427387904) * un (exE (m.pl.E (m.b0 + t))) - ∑ i ∈ range n, if r < nrOf (m.pl.E (m.b0 + t)) ∧ k < nkOf (m.pl.E (m.b0 + t)) then m.term 3 t r k (m.ja t + i) else 0| ≤ |∑ i ∈ range n, ((↑(m.dot ((m.ja t + i) * 9 + 5) r k 0) - ↑(m.Jf (m.ja t + i) 6)) * un (exE (m.pl.E (m.b0 + t))) - m.term 3 t r k (m.ja t + i))|
    simp [q, ← sum_mul, sub_right_comm _ _ (4611686018427387904 : ℝ)]
  --> ⊢ Le2 (fun r k => T r k - m.cold t r k 3) (m.cold t 0 0 1)
  have a := Le.sumR _ fun K h => (((hA K h).rad.mm (A := fun r k => A K r k - m.A.mid p _ r k) (hB K h).bnd 320).add
    ((hA K h).mid.mm (B := fun r k => B K r k - m.B.mid _ _ r k) (hB K h).rad 320)).smul (s := (m.den t K)⁻¹) (by simp)
  --> a : Le (fun i => ∑ b ∈ range (m.nK t), (↑(m.den t b))⁻¹ * ((fun r k => ∑ i ∈ range 320, (A b r i - m.A.mid p (m.ta t b) r i) * B b k i) i.1 i.2 + (fun r k => ∑ i ∈ range 320, m.A.mid p (m.ta t b) r i * (B b k i - m.B.mid (1 - p) (m.tb t b) k i)) i.1 i.2)) (∑ b ∈ range (m.nK t), (↑(m.den t b))⁻¹ * (m.A.rad (m.ta t b) * m.B.bnd (m.tb t b) + m.A.tot (m.ta t b) * m.B.rad (m.tb t b)))
  have b := Le.sum S (f := fun c (q : ℕ × ℕ) => m.jt t p c q.1 q.2) (r := m.jn t) fun c h =>
    have h := (div_lt (mem_range.1 (hS.1 h))).1
    (((hA _ h).n2 _ (by omega)).mm ((hB _ h).n2 _ (by omega)) 320).smul (by simp)
  --> b : Le (fun i => ∑ b ∈ S, m.jt t p b i.1 i.2) (∑ b ∈ S, m.jn t b)
  have d (K i) : (K * 16 + i) / 4 % 4 = i / 4 % 4 ∧ (K * 16 + i) % 4 = i % 4 := by omega
  refine (a.add b).cast (fun q => ?_) (le_of_eq ?_)
  --> q : ℕ × ℕ
  --> ⊢ (fun r k => T r k - m.cold t r k 3) q.1 q.2 = ∑ b ∈ range (m.nK t), (↑(m.den t b))⁻¹ * ((fun r k => ∑ i ∈ range 320, (A b r i - m.A.mid p (m.ta t b) r i) * B b k i) q.1 q.2 + (fun r k => ∑ i ∈ range 320, m.A.mid p (m.ta t b) r i * (B b k i - m.B.mid (1 - p) (m.tb t b) k i)) q.1 q.2) + ∑ b ∈ S, m.jt t p b q.1 q.2
  · dsimp only; rw [hS.2, rv, sum_congr rfl fun i h => (V3 i h _ _).1, ← add_sub_assoc, sum_mul_range, hT, ← sum_add_distrib]
    congr! 2
    --> a✝ : x✝ ∈ range (m.nK t)
    --> ⊢ (↑(m.den t x✝))⁻¹ * ∑ i ∈ range 320, A x✝ q.1 i * B x✝ q.2 i = (↑(m.den t x✝))⁻¹ * (∑ i ∈ range 320, (A x✝ q.1 i - m.A.mid p (m.ta t x✝) q.1 i) * B x✝ q.2 i + ∑ i ∈ range 320, m.A.mid p (m.ta t x✝) q.1 i * (B x✝ q.2 i - m.B.mid (1 - p) (m.tb t x✝) q.2 i)) + ∑ i ∈ range 16, m.jt t p (x✝ * 16 + i) q.1 q.2
    simp only [jt, d, sum_range_succ _ 15, sum_range (n := 15), Fin.sum_univ_succ, Fin.val_succ, Fin.val_zero, Nat.reduceAdd, Fin.sum_univ_zero,
      add_zero, dm, Nat.reduceLT, Nat.mul_div_cancel, ← mul_add, ← sum_add_distrib, ]
    congr 1; refine sum_congr rfl fun _ _ => ?_
    --> a✝ : x✝² ∈ range (m.nK t);  x✝ : x✝¹ ∈ range 320  ⊢ (long)
    simp only [Opd.mid, sum_range_succ, sum_range_zero, dm, Nat.reduceLT, Nat.reduceDiv, Nat.reduceMod]; ring
  --> ⊢ ∑ b ∈ range (m.nK t), (↑(m.den t b))⁻¹ * (m.A.rad (m.ta t b) * m.B.bnd (m.tb t b) + m.A.tot (m.ta t b) * m.B.rad (m.tb t b)) + ∑ b ∈ S, m.jn t b = m.cold t 0 0 1
  · trans ∑ i ∈ range n, m.term 1 t 0 0 (m.ja t + i) + ∑ K ∈ range (m.nK t), m.full t K
    swap; simp only [cold, C, dm L.1]; simp +contextual [sum_range_add, sum_ite_of_true]
    --> ⊢ … = ∑ i ∈ range n, m.term 1 t 0 0 (m.ja t + i) + ∑ K ∈ range (m.nK t), m.full t K
    rw [hS.2, sum_congr rfl V2, sum_neg_distrib, neg_add_eq_sub, ← add_sub_assoc, sum_mul_range, ← sum_add_distrib]
    --> ⊢ (∑ x ∈ range (m.nK t), ((↑(m.den t x))⁻¹ * (m.A.rad (m.ta t x) * m.B.bnd (m.tb t x) + m.A.tot (m.ta t x) * m.B.rad (m.tb t x)) + ∑ i ∈ range 16, m.jn t (x * 16 + i)) - ∑ i ∈ range n, if V i then m.jn t (c i) else 0) = ∑ K ∈ range (m.nK t), m.full t K - ∑ x ∈ range n, if V x then m.jn t (c x) else 0
    congr! 2 with K h
    --> K : ℕ;  h : K ∈ range (m.nK t)
    --> ⊢ (↑(m.den t K))⁻¹ * (m.A.rad (m.ta t K) * m.B.bnd (m.tb t K) + m.A.tot (m.ta t K) * m.B.rad (m.tb t K)) + ∑ i ∈ range 16, m.jn t (K * 16 + i) = m.full t K
    rw [mem_range] at h
    --> h : K < m.nK t
    simp only [jn, d, full, Opd.bnd, (hA K h).tot, (hB K h).tot, sum_range_succ, sum_range_zero, dm, Nat.reduceLT, Nat.reduceDiv, Nat.reduceMod]; ring

end Mul
end Ice

end
end

section -- P.Gram

/-! Sums of squares, and operator norms. -/
noncomputable section
namespace Ice
open Finset Matrix
set_option maxHeartbeats 400000

theorem Ssq.row_near {s : Ssq} {t T} (h : (s.v t).Is T) (d p r) : ∃ z : ℕ → ℝ, s.row t d p r = ∑ k ∈ range (s.nk t), z k ^ 2 ∧
    ∀ k < s.nk t, (¬s.on t p r k → z k = 0) ∧ (s.on t p r k → |z k - (s.v t).rv r k| ≤
      if levOf d ≤ 2 then s.c t 0 + if levOf d = 1 then 1.01 * un (exOf d) else 6 * un (exOf d + 34) else 0) := by
  have c : 0 ≤ s.c t 0 := h.c0
  have u := un_pos (exOf d)
  --> u : 0 < un (exOf d)
  have v := un_add (exOf d) 34
  --> v : un (exOf d + 34) = un (exOf d) / 2 ^ 34
  by_cases e : levOf d = 1 ∧ (if levOf d = 1 then ∑ k ∈ range (s.nk t), s.sq t (exOf d) p r k else 0) ≤ 18446744073709551615
  --> e : levOf d = 1 ∧ (if levOf d = 1 then ∑ k ∈ range (s.nk t), s.sq t (exOf d) p r k else 0) ≤ 18446744073709551615
  · have n (k) (q : k ∈ range (s.nk t)) : s.at t (exOf d) p r k ≠ 0 := fun z => by
      --> k : ℕ;  q : k ∈ range (s.nk t);  z : s.at t (exOf d) p r k = 0  ⊢ False
      have l := e.2
      --> l : (if levOf d = 1 then ∑ k ∈ range (s.nk t), s.sq t (exOf d) p r k else 0) ≤ 18446744073709551615
      grw [if_pos e.1, ← single_le_sum (by simp) q, sq, z] at l
      --> l : sqOf 0 ≤ 18446744073709551615
      simp [sqOf, bad] at l
    refine ⟨fun k => ((s.at t (exOf d) p r k / 17179869184 : ℕ) - 2 ^ 28) * un (exOf d), ?_, fun k q => ⟨fun o => by norm_num [Ssq.at, o], fun o => ?_⟩⟩
    --> ⊢ s.row t d p r = ∑ k ∈ range (s.nk t), (fun k => (↑(s.at t (exOf d) p r k / 17179869184) - 2 ^ 28) * un (exOf d)) k ^ 2
    · rw [row, if_pos e, if_pos e.1, Nat.cast_sum, Finset.sum_mul]
      --> ⊢ ∑ i ∈ range (s.nk t), ↑(s.sq t (exOf d) p r i) * un (exOf d) ^ 2 = …
      refine sum_congr rfl fun k q => ?_
      --> k : ℕ;  q : k ∈ range (s.nk t)  ⊢ ↑(s.sq t (exOf d) p r k) * un (exOf d) ^ 2 = …
      rw [sq, sqOf, if_pos (n k q)]; dsimp only
      --> ⊢ ↑(s.at t (exOf d) p r k / 17179869184 * … + 72057594037927936 - s.at t (exOf d) p r k / 17179869184 * 536870912) * un (exOf d) ^ 2 = ((↑(s.at t (exOf d) p r k / 17179869184) - 2 ^ 28) * un (exOf d)) ^ 2
      generalize s.at _ _ _ _ _ / _ = x
      --> x : ℕ
      --> ⊢ ↑(x * x + 72057594037927936 - x * 536870912) * un (exOf d) ^ 2 = ((↑x - 2 ^ 28) * un (exOf d)) ^ 2
      rw [Nat.cast_sub (by zify; linarith only [sq_nonneg (x - 2 ^ 28 : ℤ)])]; push_cast; /-> ⊢ (↑x * ↑x + 72057594037927936 - ↑x * 536870912) * un (exOf d) ^ 2 = ((↑x - 2 ^ 28) * un (exOf d)) ^ 2 -/ ring
    --> k : ℕ;  q : k < s.nk t;  o : s.on t p r k
    --> ⊢ |(fun k => (↑(s.at t (exOf d) p r k / 17179869184) - 2 ^ 28) * un (exOf d)) k - (s.v t).rv r k| ≤ …
    specialize n k (mem_range.2 q)
    --> n : s.at t (exOf d) p r k ≠ 0
    simp only [Ssq.at, if_pos o, e.1, one_le_two, if_true, Ssq.c] at n ⊢
    --> n : (s.v t).val (exOf d + 34) r k ≠ 0
    --> ⊢ |(↑((s.v t).val (exOf d + 34) r k / 17179869184) - 2 ^ 28) * un (exOf d) - (s.v t).rv r k| ≤ (s.v t).c 0 + 1.01 * un (exOf d)
    have a := h.val _ _ _ n
    --> a : |num ((s.v t).val (exOf d + 34) r k) (exOf d + 34) - (s.v t).rv r k| ≤ (s.v t).c 0 + 6 * un (exOf d + 34)
    generalize Val.val .. = x at *
    --> x : ℕ;  n : x ≠ 0;  a : |num x (exOf d + 34) - (s.v t).rv r k| ≤ (s.v t).c 0 + 6 * un (exOf d + 34)
    --> ⊢ |(↑(x / 17179869184) - 2 ^ 28) * un (exOf d) - (s.v t).rv r k| ≤ (s.v t).c 0 + 1.01 * un (exOf d)
    have b := abs_un (exOf d) (div_near x 17179869184) rfl
    --> b : |(↑(x / 17179869184) - ↑x / ↑17179869184) * un (exOf d)| ≤ 1 * un (exOf d)
    rw [num, v] at a; rw [abs_le] at *; push_cast at b
    --> a : -((s.v t).c 0 + 6 * (un (exOf d) / 2 ^ 34)) ≤ (↑x - 4611686018427387904) * (un (exOf d) / 2 ^ 34) - (s.v t).rv r k ∧ (↑x - 4611686018427387904) * (un (exOf d) / 2 ^ 34) - (s.v t).rv r k ≤ (s.v t).c 0 + 6 * (un (exOf d) / 2 ^ 34)
    --> b : -(1 * un (exOf d)) ≤ (↑(x / 17179869184) - ↑x / 17179869184) * un (exOf d) ∧ (↑(x / 17179869184) - ↑x / 17179869184) * un (exOf d) ≤ 1 * un (exOf d)
    --> ⊢ -((s.v t).c 0 + 1.01 * un (exOf d)) ≤ … ∧ (↑(x / 17179869184) - 2 ^ 28) * un (exOf d) - (s.v t).rv r k ≤ (s.v t).c 0 + 1.01 * un (exOf d)
    constructor <;> linarith only [a.1, a.2, b.1, b.2, u]
  --> e : ¬(levOf d = 1 ∧ (if levOf d = 1 then ∑ k ∈ range (s.nk t), s.sq t (exOf d) p r k else 0) ≤ 18446744073709551615)
  refine ⟨s.one t d p r, by rw [row, if_neg e], fun k _ => ⟨fun o => if_neg o, fun o => ?_⟩⟩
  --> k : ℕ;  x✝ : k < s.nk t;  o : s.on t p r k  ⊢ |s.one t d p r k - (s.v t).rv r k| ≤ …
  simp only [one, Ssq.at, if_pos o]
  --> ⊢ |(if (if levOf d ≤ 2 then (s.v t).val (exOf d + 34) r k else 0) ≠ 0 then num (if levOf d ≤ 2 then (s.v t).val (exOf d + 34) r k else 0) (exOf d + 34) else (s.v t).rv r k) - (s.v t).rv r k| ≤ …
  split_ifs <;> first | contradiction | (grw [h.val _ _ _ ‹_›, Ssq.c] <;> linarith only [u, v]) | (rw [sub_self, abs_zero] <;> positivity)

open Classical in
theorem Ssq.le {s : Ssq} {t T m} (h : (s.v t).Is T) (S : Sup (s.nr t) (s.nk t) T) (m0 : 0 ≤ m)
    (hm : ∀ r < s.nr t, 0 ≤ s.rw t r ∧ √(s.rw t r) ≤ m) (d p w) :
    w * ∑ r ∈ range (s.nr t), ∑ k ∈ range (s.nk t), s.rw t r * (if s.on t p r k then T r k else 0) ^ 2 ≤ ssqU w (s.tot t d p) (m * s.err t d) := by
  obtain ⟨Z, e, L⟩ : ∃ Z : Tile, s.tot t d p = ∑ r ∈ range (s.nr t), ∑ k ∈ range (s.nk t), s.rw t r * Z r k ^ 2 ∧
      Le2 (fun r k => (if s.on t p r k then T r k else 0) - Z r k) (s.err t d) := by
    rw [tot, err]; split_ifs
    --> h✝ : levOf d = 0  ⊢ ∃ Z, ∑ x ∈ range 0, s.rw t x * s.row t d p x = … ∧ Le2 … (s.c t 2)
    · exact ⟨0, by simp, h.bnd.mono (by simp +contextual)⟩
    --> h✝ : ¬levOf d = 0
    --> ⊢ ∃ Z, ∑ x ∈ range (s.nr t), s.rw t x * s.row t d p x = … ∧ Le2 … (ssqE d (s.nr t * s.nk t) (s.c t 0) (s.c t 1))
    choose z e k using row_near h d p
    --> z : ℕ → ℕ → ℝ;  e : ∀ (r : ℕ), s.row t d p r = ∑ k ∈ range (s.nk t), z r k ^ 2
    --> k : ∀ (r k : ℕ), k < s.nk t → (¬s.on t p r k → z r k = 0) ∧ (s.on t p r k → |z r k - (s.v t).rv r k| ≤ if levOf d ≤ 2 then s.c t 0 + if levOf d = 1 then 1.01 * un (exOf d) else 6 * un (exOf d + 34) else 0)
    have c : 0 ≤ s.c t 0 := h.c0
    have Z : Sup (s.nr t) (s.nk t) fun r k => if r < s.nr t ∧ k < s.nk t ∧ s.on t p r k then z r k - (s.v t).rv r k else 0 := by simp +contextual [Sup]
    generalize hc : (if levOf d ≤ 2 then _ else 0 : ℝ) = c at k
    --> c : ℝ
    --> hc : (if levOf d ≤ 2 then s.c t 0 + if levOf d = 1 then 1.01 * un (exOf d) else 6 * un (exOf d + 34) else 0) = c
    --> k : ∀ (r k : ℕ), k < s.nk t → (¬s.on t p r k → z r k = 0) ∧ (s.on t p r k → |z r k - (s.v t).rv r k| ≤ c)
    have c0 : 0 ≤ c := by subst hc; /-> c : 0 ≤ s.c t 0;  k : ∀ (r k : ℕ), k < s.nk t → (¬s.on t p r k → z r k = 0) ∧ (s.on t p r k → |z r k - (s.v t).rv r k| ≤ if levOf d ≤ 2 then s.c t 0 + if levOf d = 1 then 1.01 * un (exOf d) else 6 * un (exOf d + 34) else 0)  ⊢ 0 ≤ if levOf d ≤ 2 then s.c t 0 + if levOf d = 1 then 1.01 * un (exOf d) else 6 * un (exOf d + 34) else 0 -/ positivity
    refine ⟨fun r k => if r < s.nr t ∧ k < s.nk t then z r k else 0, by simp [e, sum_range, Finset.mul_sum],
      ((h.rad.mono (g := fun q => if q.1 < s.nr t ∧ q.2 < s.nk t ∧ s.on t p q.1 q.2 then T q.1 q.2 - (s.v t).rv q.1 q.2 else 0)
      (by simp +contextual)).sub (Z.const c0 fun r _ i q => ?_)).cast (fun q => ?_) (by simp [ssqE, ← hc, Ssq.c])⟩
    --> r : ℕ;  x✝ : r < s.nr t;  i : ℕ;  q : i < s.nk t
    --> ⊢ |if r < s.nr t ∧ i < s.nk t ∧ s.on t p r i then z r i - (s.v t).rv r i else 0| ≤ c
    · split_ifs with o; /-> o : r < s.nr t ∧ i < s.nk t ∧ s.on t p r i  ⊢ |z r i - (s.v t).rv r i| ≤ c -/ exacts [(k r i q).2 o.2.2, by simpa]
    --> q : ℕ × ℕ
    --> ⊢ (fun r k => (if s.on t p r k then T r k else 0) - (fun r k => if r < s.nr t ∧ k < s.nk t then z r k else 0) r k) q.1 q.2 = (if q.1 < s.nr t ∧ q.2 < s.nk t ∧ s.on t p q.1 q.2 then T q.1 q.2 - (s.v t).rv q.1 q.2 else 0) - (fun r k => if r < s.nr t ∧ k < s.nk t ∧ s.on t p r k then z r k - (s.v t).rv r k else 0) q.1 q.2
    · have a := S q.1 q.2; have b (e) := (k q.1 q.2 e).1; clear * - a b; /-> a : T q.1 q.2 ≠ 0 → q.1 < s.nr t ∧ q.2 < s.nk t;  b : q.2 < s.nk t → ¬s.on t p q.1 q.2 → z q.1 q.2 = 0 -/ grind
  let N (X : Tile) (q : Fin (s.nr t) × Fin (s.nk t)) := √(s.rw t q.1) * X q.1 q.2
  have n (X : Tile) : ∑ r ∈ range (s.nr t), ∑ k ∈ range (s.nk t), s.rw t r * X r k ^ 2 = nrm (N X) ^ 2 := by
    simp [nrm_sq, N, sum_range, Fintype.sum_prod_type, mul_pow, hm]
  suffices ∀ X : Tile, Le2 (fun r k => X r k - Z r k) (s.err t d) → w * nrm (N X) ^ 2 ≤ ssqU w (s.tot t d p) (m * s.err t d) by rw [n]; /-> this : ∀ (X : Tile), Le2 (fun r k => X r k - Z r k) (s.err t d) → w * nrm (N X) ^ 2 ≤ ssqU w (s.tot t d p) (m * s.err t d)  ⊢ w * nrm (N fun r k => if s.on t p r k then T r k else 0) ^ 2 ≤ ssqU w (s.tot t d p) (m * s.err t d) -/ exact this (fun r k => if s.on t p r k then T r k else 0) L
  intro X L
  --> X : Tile;  L : Le2 (fun r k => X r k - Z r k) (s.err t d)
  have l : (nrm fun q => N X q - N Z q) ≤ m * s.err t d := (((L.inj (g := fun q : Fin (s.nr t) × Fin (s.nk t) => X q.1 q.2 - Z q.1 q.2) (fun q => (q.1, q.2))
    (by simp) (by simp +contextual [Fin.ext_iff])).mul (g := fun q => √(s.rw t q.1)) m0 (by simp [abs_of_nonneg, hm])).cast fun _ => (mul_sub ..).symm).fin
  have a := nrm_le_add (N X) (N Z)
  --> a : nrm (N X) ≤ nrm (N Z) + nrm fun i => N X i - N Z i
  have b := nrm_le_add (N Z) (N X)
  --> b : nrm (N Z) ≤ nrm (N X) + nrm fun i => N Z i - N X i
  simp only [← neg_sub (N X _), nrm_neg] at b
  --> b : nrm (N Z) ≤ nrm (N X) + nrm fun i => N X i - N Z i
  grw [l] at a b
  --> a : nrm (N X) ≤ nrm (N Z) + m * s.err t d;  b : nrm (N Z) ≤ nrm (N X) + m * s.err t d
  have := nrm_nonneg (N X)
  --> this : 0 ≤ nrm (N X)
  rw [e, n, ssqU, Real.sqrt_sq (nrm_nonneg _)]
  --> ⊢ w * nrm (N X) ^ 2 ≤ max w 0 * (nrm (N Z) + m * s.err t d) ^ 2 + min w 0 * max (nrm (N Z) - m * s.err t d) 0 ^ 2
  rcases le_total w 0 with q | q <;> simp only [max_eq_left, max_eq_right, min_eq_left, min_eq_right, q, zero_mul, zero_add, add_zero]
  --> q : w ≤ 0  ⊢ w * nrm (N X) ^ 2 ≤ w * max (nrm (N Z) - m * s.err t d) 0 ^ 2
  · exact mul_le_mul_of_nonpos_left (by gcongr; simp [this, b]) q
  --> q : 0 ≤ w  ⊢ w * nrm (N X) ^ 2 ≤ w * (nrm (N Z) + m * s.err t d) ^ 2
  · gcongr

variable {α β : Type} {m : ℕ} {A : ℕ → α → ℝ} {F T e : ℝ}

/-- Bounds on the Frobenius and operator norms of `m` vectors. -/
def Tst (m : ℕ) (A : ℕ → α → ℝ) (F T : ℝ) : Prop :=
  Le (fun p : Fin m × α => A p.1 p.2) F ∧ ∀ y : Fin m → ℝ, Le (fun k => ∑ r, y r * A r k) (T * nrm y)

theorem Tst.add {B : ℕ → α → ℝ} (h : Tst m A (F - e) (T - e)) (k : Le (fun p : Fin m × α => B p.1 p.2 - A p.1 p.2) e) : Tst m B F T := by
  refine ⟨by simpa using h.1.add k, fun y => ?_⟩
  --> y : Fin m → ℝ  ⊢ Le (fun k => ∑ r, y r * B (↑r) k) (T * nrm y)
  have : Le (fun k => ∑ r, y r * (B r k - A r k)) (nrm y * e) := ⟨mul_nonneg (nrm_nonneg _) k.1, fun t => by
    --> t : Finset α  ⊢ ∑ i ∈ t, (fun k => ∑ r, y r * (B (↑r) k - A (↑r) k)) i ^ 2 ≤ (nrm y * e) ^ 2
    grw [mul_pow, ← k.2 (univ ×ˢ t), sum_product_right, Finset.mul_sum, nrm_sq, sum_mul_sq_le_sq_mul_sq]⟩
  exact ((h.2 y).add this).cast (by simp [mul_sub]) (by linarith)

theorem Tst.inj {B : ℕ → β → ℝ} (h : Tst m A F T) (φ : β → α) (P : β → Prop) (i : ∀ a b, P a → P b → φ a = φ b → a = b)
    (e : ∀ r < m, ∀ b, (P b → B r b = A r (φ b)) ∧ (¬P b → B r b = 0)) : Tst m B F T := by
  replace e (r : Fin m) := e r r.2
  --> e : ∀ (r : Fin m) (b : β), (P b → B (↑r) b = A (↑r) (φ b)) ∧ (¬P b → B (↑r) b = 0)
  refine ⟨h.1.inj (fun p => (p.1, φ p.2)) (by grind) (by grind), fun y => ?_⟩
  --> y : Fin m → ℝ  ⊢ Le (fun k => ∑ r, y r * B (↑r) k) (T * nrm y)
  have n (b) : ∑ r, y r * B r b ≠ 0 → P b := not_imp_comm.1 fun p => by simp [(e _ b).2 p]
  exact (h.2 y).inj φ (fun b p => by simp [(e _ b).1 (n b p)]) (by grind)

theorem Gram.tst {G : Gram} {g} {X : ℕ → Tile} (P : G.pl.ok = 1) (ok : G.ok = 1) (hg : g < G.ng)
    (h : ∀ K < G.nK, (G.v (g * G.nK + K)).Is (X K) ∧ Sup G.m (G.nk (g * G.nK + K)) (X K)) (hb : G.bd g e T ≠ 1000) :
    Tst G.m (fun r (p : ℕ × ℕ) => if p.1 < G.nK then X p.1 r p.2 else 0) (G.bd g e T - e) (T - e) := by
  obtain ⟨ok, lev⟩ := flagA ok
  --> ok : G.s.ok = 1;  lev : ∀ t < G.ng * G.nK, levOf (G.s.o.D t) ≤ 1
  have H (K) (q : K < G.nK) : G.s.o.Has False 0 (g * G.nK + K) (X K) := (Store.ok0 (s := G.s) P ok).pack (lt_mul hg q) (h K q).1 (h K q).2
  let Y : Matrix (Fin G.m) (Fin G.nK × Fin 320) ℝ := of fun r p => G.s.o.mid 0 (g * G.nK + p.1) r p.2
  have ip (i j : Fin G.m) (l : j.1 ≤ i) : G.G g i j = (Y * Yᵀ) i j := by
    rw [Gram.G, if_pos l, sum_range, mul_apply, Fintype.sum_prod_type]
    --> ⊢ ∑ i_1, G.ip (g * G.nK + ↑i_1) ↑i ↑j = ∑ x, ∑ y, Y i (x, y) * Yᵀ (x, y) j
    refine sum_congr rfl fun K _ => ?_
    --> K : Fin G.nK;  x✝ : K ∈ univ  ⊢ G.ip (g * G.nK + ↑K) ↑i ↑j = ∑ y, Y i (K, y) * Yᵀ (K, y) j
    simp only [Y, of_apply, transpose_apply]
    --> ⊢ G.ip (g * G.nK + ↑K) ↑i ↑j = ∑ y, G.s.o.mid 0 (g * G.nK + ↑K) ↑i ↑y * G.s.o.mid 0 (g * G.nK + ↑K) ↑j ↑y
    specialize H K K.2; specialize lev _ (lt_mul hg K.2)
    --> lev : levOf (G.s.o.D (g * G.nK + ↑K)) ≤ 1;  H : G.s.o.Has False 0 (g * G.nK + ↑K) (X ↑K)
    generalize g * G.nK + K = t at *
    --> t : ℕ;  lev : levOf (G.s.o.D t) ≤ 1;  H : G.s.o.Has False 0 t (X ↑K)
    --> ⊢ G.ip t ↑i ↑j = ∑ y, G.s.o.mid 0 t ↑i ↑y * G.s.o.mid 0 t ↑j ↑y
    have a (i k) : G.s.o.mid 0 t i k = un (exOf (G.s.o.D t)) * (G.rd.fld (G.s.o.D t) 0 i k - 2 ^ 27) := by
      rw [Opd.mid, sum_cut (m := 1) (by simp) fun l _ _ => by rw [Opd.lv, Opd.dg_eq, if_neg (by omega), mul_zero], sum_range_one]; /-> ⊢ G.s.o.lv 0 t 0 i k = un (exOf (G.s.o.D t)) * (↑(G.rd.fld (G.s.o.D t) 0 i k) - 2 ^ 27) -/ rfl
    have b {a b} (p : a ≤ 2 ^ 27 + 134217728) (q : b ≤ 2 ^ 27 + 134217728) : ipf a b = (a - 2 ^ 27 : ℝ) * (b - 2 ^ 27) + 18014398509481984 := by
      rw [ipf, Nat.cast_sub (by zify at p q ⊢; nlinarith only [p, q, a.cast_nonneg (α := ℤ), b.cast_nonneg (α := ℤ)])]; push_cast; /-> ⊢ ↑a * ↑b + 36028797018963968 - (↑a + ↑b) * 134217728 = (↑a - 2 ^ 27) * (↑b - 2 ^ 27) + 18014398509481984 -/ ring
    rw [← sum_range fun k => G.s.o.mid 0 t i k * G.s.o.mid 0 t j k, sum_cut H.size.2.1 fun k q _ => by rw [(Opd.mid_sup _ _ _).zero (.inr q), zero_mul]]
    --> ⊢ G.ip t ↑i ↑j = ∑ i_1 ∈ range (nkOf (G.s.o.D t)), G.s.o.mid 0 t (↑i) i_1 * G.s.o.mid 0 t (↑j) i_1
    simp [ip, one, a, rd, b (H.fld ..) (H.fld ..), sum_add_distrib, Finset.sum_mul]
    --> ⊢ ∑ i_1 ∈ range (nkOf (G.s.o.D t)), (↑({ o := G.s.o, par := 0 }.fld (G.s.o.D t) 0 (↑i) i_1) - 2 ^ 27) * (↑({ o := G.s.o, par := 0 }.fld (G.s.o.D t) 0 (↑j) i_1) - 2 ^ 27) * un (exOf (G.s.o.D t)) ^ 2 = ∑ x ∈ range (nkOf (G.s.o.D t)), un (exOf (G.s.o.D t)) * (↑({ o := G.s.o, par := 0 }.fld (G.s.o.D t) 0 (↑i) x) - 2 ^ 27) * (un (exOf (G.s.o.D t)) * (↑({ o := G.s.o, par := 0 }.fld (G.s.o.D t) 0 (↑j) x) - 2 ^ 27))
    congr! 1; /-> a✝ : x✝ ∈ range (nkOf (G.s.o.D t))  ⊢ (↑({ o := G.s.o, par := 0 }.fld (G.s.o.D t) 0 (↑i) x✝) - 2 ^ 27) * (↑({ o := G.s.o, par := 0 }.fld (G.s.o.D t) 0 (↑j) x✝) - 2 ^ 27) * un (exOf (G.s.o.D t)) ^ 2 = un (exOf (G.s.o.D t)) * (↑({ o := G.s.o, par := 0 }.fld (G.s.o.D t) 0 (↑i) x✝) - 2 ^ 27) * (un (exOf (G.s.o.D t)) * (↑({ o := G.s.o, par := 0 }.fld (G.s.o.D t) 0 (↑j) x✝) - 2 ^ 27)) -/ ring
  have G0 (z) (i j : Fin G.m) : G.G0 g z i j = (Y * Yᵀ - diagonal fun _ : Fin G.m => z) i j := by
    rcases le_total i.1 j with l | l <;> simp [G0, max_eq_left, max_eq_right, l, ip, diagonal_apply, Fin.ext_iff, mul_apply, mul_comm]
  --> G0 : ∀ (z : ℝ) (i j : Fin G.m), G.G0 g z ↑i ↑j = (Y * Yᵀ - diagonal fun x => z) i j
  have y : ∑ i ∈ range G.m, G.G g i i = fro Y ^ 2 := by simp [sum_range, ip, fro_ip, ip_trace, trace]
  generalize hF : G.bd g e T = F at *
  --> F : ℝ;  hF : G.bd g e T = F;  hb : F ≠ 1000
  --> ⊢ Tst G.m (fun r p => if p.1 < G.nK then X p.1 r p.2 else 0) (F - e) (T - e)
  rw [bd, y, Real.sqrt_sq (fro_nonneg _)] at hF
  --> hF : (if √(fro Y ^ 2 * 1.1 / ↑G.m + √√(∑ u ∈ range (G.m * G.m), (∑ k ∈ range G.m, G.G0 g (fro Y ^ 2 * 1.1 / ↑G.m) (u / G.m) k * G.G0 g (fro Y ^ 2 * 1.1 / ↑G.m) (u % G.m) k) ^ 2)) + (e + √(∑ K ∈ range G.nK, G.s.o.rad (g * G.nK + K) ^ 2)) ≤ T then fro Y + (e + √(∑ K ∈ range G.nK, G.s.o.rad (g * G.nK + K) ^ 2)) else 1000) = F
  split_ifs at hF with q
  swap; /-> q : ¬√(fro Y ^ 2 * 1.1 / ↑G.m + √√(∑ u ∈ range (G.m * G.m), (∑ k ∈ range G.m, G.G0 g (fro Y ^ 2 * 1.1 / ↑G.m) (u / G.m) k * G.G0 g (fro Y ^ 2 * 1.1 / ↑G.m) (u % G.m) k) ^ 2)) + (e + √(∑ K ∈ range G.nK, G.s.o.rad (g * G.nK + K) ^ 2)) ≤ T;  hF : 1000 = F -/ exact (hb hF.symm).elim
  --> q : √(fro Y ^ 2 * 1.1 / ↑G.m + √√(∑ u ∈ range (G.m * G.m), (∑ k ∈ range G.m, G.G0 g (fro Y ^ 2 * 1.1 / ↑G.m) (u / G.m) k * G.G0 g (fro Y ^ 2 * 1.1 / ↑G.m) (u % G.m) k) ^ 2)) + (e + √(∑ K ∈ range G.nK, G.s.o.rad (g * G.nK + K) ^ 2)) ≤ T
  --> hF : fro Y + (e + √(∑ K ∈ range G.nK, G.s.o.rad (g * G.nK + K) ^ 2)) = F
  have z0 : 0 ≤ fro Y ^ 2 * 1.1 / G.m := by positivity
  generalize fro Y ^ 2 * 1.1 / G.m = z at *
  --> z : ℝ
  --> q : √(z + √√(∑ u ∈ range (G.m * G.m), (∑ k ∈ range G.m, G.G0 g z (u / G.m) k * G.G0 g z (u % G.m) k) ^ 2)) + … ≤ T
  --> z0 : 0 ≤ z
  specialize G0 z
  --> G0 : ∀ (i j : Fin G.m), G.G0 g z ↑i ↑j = (Y * Yᵀ - diagonal fun x => z) i j
  have E := sub_add_cancel (Y * Yᵀ) (diagonal fun _ => z)
  --> E : ((Y * Yᵀ - diagonal fun x => z) + diagonal fun x => z) = Y * Yᵀ
  generalize (Y * Yᵀ - diagonal fun _ => z) = M at *
  --> M : Matrix (Fin G.m) (Fin G.m) ℝ;  G0 : ∀ (i j : Fin G.m), G.G0 g z ↑i ↑j = M i j
  --> E : (M + diagonal fun x => z) = Y * Yᵀ
  have f : ∑ u ∈ range (G.m * G.m), (∑ k ∈ range G.m, G.G0 g z (u / G.m) k * G.G0 g z (u % G.m) k) ^ 2 = fro (M * Mᵀ) ^ 2 := by
    rw [sum_mul_range]; simp only [sum_range, dm, Fin.is_lt, G0, fro_sq]; /-> ⊢ ∑ x, ∑ x_1, (∑ x_2, M x x_2 * M x_1 x_2) ^ 2 = ∑ i, ∑ j, (M * Mᵀ) i j ^ 2 -/ rfl
  have s {κ} [Fintype κ] {A : Matrix (Fin G.m) κ ℝ} {r} (h : Op (A * Aᵀ) r) : Op Aᵀ √r := .of_gram (by simp) (by rwa [Real.sq_sqrt h.1])
  rw [f, Real.sqrt_sq (fro_nonneg _)] at q
  --> q : √(z + √(fro (M * Mᵀ))) + (e + √(∑ K ∈ range G.nK, G.s.o.rad (g * G.nK + K) ^ 2)) ≤ T
  have o := s (E ▸ (s (.of_fro (M * Mᵀ))).T.add (.diag (d := fun _ => z) z0 fun _ => (abs_of_nonneg z0).le) : Op (Y * Yᵀ) _)
  --> o : Op Yᵀ √(√(fro (M * Mᵀ)) + z)
  have S (K r k) (a : K < G.nK) (b : G.s.o.mid 0 (g * G.nK + K) r k ≠ 0) : k < 320 := (Opd.mid_sup _ _ _ _ _ b).2.trans_le (H K a).size.2.1
  refine .add (A := fun r p => if p.1 < G.nK then G.s.o.mid 0 (g * G.nK + p.1) r p.2 else 0) ⟨?_, fun y => ?_⟩
    ((Le.stack _ fun K q => (H K q).rad).inj (fun p => (p.2.1, p.1, p.2.2)) (fun _ _ => by dsimp; split_ifs <;> simp) (by simp +contextual [Fin.ext_iff]))
  --> ⊢ Le (fun p => (fun r p => if p.1 < G.nK then G.s.o.mid 0 (g * G.nK + p.1) r p.2 else 0) (↑p.1) p.2) (F - e - √(∑ b ∈ range G.nK, G.s.o.rad (g * G.nK + b) ^ 2))
  · refine (Le.supp (univ ×ˢ range G.nK ×ˢ range 320) (by simp; exact fun _ _ _ a b => ⟨a, S _ _ _ a b⟩)).cast (fun _ => rfl) ?_
    --> ⊢ √(∑ i ∈ univ ×ˢ range G.nK ×ˢ range 320, … (↑i.1) i.2 ^ 2) ≤ F - e - …
    simp [← hF, ← add_assoc, add_right_comm _ e, fro, nrm, sum_product, Fintype.sum_prod_type, sum_range, Y]
  --> y : Fin G.m → ℝ
  --> ⊢ Le (fun k => ∑ r, y r * (fun r p => if p.1 < G.nK then G.s.o.mid 0 (g * G.nK + p.1) r p.2 else 0) (↑r) k) ((T - e - √(∑ b ∈ range G.nK, G.s.o.rad (g * G.nK + b) ^ 2)) * nrm y)
  refine (Le.supp (range G.nK ×ˢ range 320) fun p e => ?_).cast (fun _ => rfl) (le_trans ?_ ((o.mono (by rw [add_comm]; linarith only [q])).le y))
  --> hF : fro Y + (e✝ + √(∑ K ∈ range G.nK, G.s.o.rad (g * G.nK + K) ^ 2)) = F
  --> q : √(z + √(fro (M * Mᵀ))) + (e✝ + √(∑ K ∈ range G.nK, G.s.o.rad (g * G.nK + K) ^ 2)) ≤ T;  p : ℕ × ℕ
  --> e : ∑ r, y r * (fun r p => if p.1 < G.nK then G.s.o.mid 0 (g * G.nK + p.1) r p.2 else 0) (↑r) p ≠ 0
  --> ⊢ p ∈ range G.nK ×ˢ range 320
  · obtain ⟨r, -, e⟩ := exists_ne_zero_of_sum_ne_zero e
    --> hF : fro Y + (e✝¹ + √(∑ K ∈ range G.nK, G.s.o.rad (g * G.nK + K) ^ 2)) = F
    --> q : √(z + √(fro (M * Mᵀ))) + (e✝¹ + √(∑ K ∈ range G.nK, G.s.o.rad (g * G.nK + K) ^ 2)) ≤ T
    --> r : Fin G.m
    --> e : y r * (fun r p => if p.1 < G.nK then G.s.o.mid 0 (g * G.nK + p.1) r p.2 else 0) (↑r) p ≠ 0
    simp at e ⊢; /-> e : p.1 < G.nK ∧ ¬y r = 0 ∧ ¬G.s.o.mid 0 (g * G.nK + p.1) (↑r) p.2 = 0  ⊢ p.1 < G.nK ∧ p.2 < 320 -/ exact ⟨e.1, S _ _ _ e.1 e.2.2⟩
  --> ⊢ √(∑ i ∈ range G.nK ×ˢ range 320, (∑ r, y r * … (↑r) i) ^ 2) ≤ nrm (Yᵀ *ᵥ y)
  · simp [nrm, sum_product, Fintype.sum_prod_type, sum_range, Y, mulVec, dotProduct, mul_comm]

end Ice

end
end

section -- P.Box


/-! Tiles with their dimensions. -/
noncomputable section
namespace Ice
open Finset

macro "idx" "[" a:Lean.Parser.Tactic.simpLemma,* "]" l:(Lean.Parser.Tactic.location)? : tactic =>
  `(tactic| simp (disch := first | with_reducible assumption | omega) only [dm, Fin.is_lt, if_true, if_false, true_and, and_true, $a,*] $(l)?)

def cut (m n : ℕ) (T : Tile) : Tile := fun r k => if r < m ∧ k < n then T r k else 0
abbrev Val.Box (v : Val) (m n : ℕ) (T : Tile) : Prop := v.Is (cut m n T)
structure Opd.Box (o : Opd) (x : Prop) (par t m n : ℕ) (T : Tile) (lim := 134217728) : Prop where
  is : o.Is x par lim t (cut m n T)
  dim : levOf (o.D t) = 0 ∨ nrOf (o.D t) = m ∧ nkOf (o.D t) = n

variable {v w : Val} {o : Opd} {x : Prop} {m n m' n' t par lim : ℕ} {T U : Tile}

theorem cut_sup : Sup m n (cut m n T) := by simp +contextual [Sup, cut]
theorem Sup.cut (h : Sup m n T) : cut m n T = T := by ext r k; have := h r k; /-> r k : ℕ;  this : T r k ≠ 0 → r < m ∧ k < n  ⊢ Ice.cut m n T r k = T r k -/ grind [Ice.cut]
theorem cut_congr (e : ∀ r < m, ∀ k < n, U r k = T r k) : cut m n U = cut m n T := by ext; /-> ⊢ cut m n U x✝¹ x✝ = cut m n T x✝¹ x✝ -/ grind [cut]

namespace Val.Box
theorem eq (h : v.Box m n T) (e : ∀ r < m, ∀ k < n, U r k = T r k) : v.Box m n U := by rwa [Box, cut_congr e]
open Classical in
theorem move (h : v.Box m n T) {ok : ℕ → ℕ → Prop} {i j : ℕ → ℕ → ℕ} (ψ : ℕ → ℕ → ℕ × ℕ)
    (e : ∀ r k, ok r k → ψ (i r k) (j r k) = (r, k) ∧ (i r k < m → j r k < n → r < m' ∧ k < n'))
    (z : ∀ r < m', ∀ k < n', U r k = if ok r k ∧ i r k < m ∧ j r k < n then T (i r k) (j r k) else 0) : (reV v ok i j).Box m' n' U :=
  h.re ψ (fun r k p => ⟨by have := (e r k p).2; grind [cut], (e r k p).1⟩) (by grind [cut])
theorem minus (h : v.Box m n T) (k : w.Box m n U) : (subV v w).Box m n fun r k => T r k - U r k := (h.sub k).cast (by grind [cut])
theorem pack {pl b nt} {p : Pack} (hv : v.Box m n T) (h : Store.Ok ⟨pl, b, nt, p.g⟩ x) (ht : t < nt)
    (e : p.v t = v ∧ p.nr t = m ∧ p.nk t = n ∧ p.par t = par ∧ p.lim = lim) (hp : par ≤ 1 := by omega) (hl : lim ≤ 134217728 := by omega) :
    (Store.o ⟨pl, b, nt, p.g⟩).Box x par t m n T lim := by
  obtain ⟨rfl, rfl, rfl, rfl, rfl⟩ := e
  --> hv : (p.v t).Box (p.nr t) (p.nk t) T;  hp : p.par t ≤ 1;  hl : p.lim ≤ 134217728
  --> ⊢ { pl := pl, b := b, nt := nt, g := p.g }.o.Box x (p.par t) t (p.nr t) (p.nk t) T p.lim
  exact ⟨h.pack ht hv cut_sup hp hl, (h.is ht rfl).1⟩
end Val.Box

namespace Opd.Box
variable (h : o.Box x par t m n T lim)
include h
theorem eq (e : ∀ r < m, ∀ k < n, U r k = T r k) : o.Box x par t m n U lim := ⟨cut_congr e ▸ h.1, h.2⟩
theorem rd (hl : lim ≤ 2 ^ 27 := by simp) : (Rd.v ⟨o, par⟩ t).Box m n T := h.1.rd hl
theorem sup : Sup m n (o.mid par t) := by
  rcases h.2 with e | ⟨rfl, rfl⟩
  --> e : levOf (o.D t) = 0
  exacts [by simp [Sup, mid, lv, dg_eq, e], mid_sup _ _ _]
theorem exact : o.x.Box x par t m n (o.mid par t) lim := ⟨h.sup.cut.symm ▸ h.1.exact, h.2⟩
theorem rad : Le2 (cut m n fun r k => T r k - o.mid par t r k) (o.rad t) := h.1.rad.mono (by simp +contextual [cut])
end Opd.Box

theorem cut_mm {l L r k} (h : l ≤ L) : ∑ i ∈ range L, cut m l T r i * cut n l U k i = cut m n (fun r k => ∑ i ∈ range l, T r i * U k i) r k := by
  rw [sum_cut h fun i p _ => by simp [cut, p.not_gt]]
  --> ⊢ ∑ i ∈ range l, cut m l T r i * cut n l U k i = cut m n (fun r k => ∑ i ∈ range l, T r i * U k i) r k
  by_cases a : r < m <;> by_cases b : k < n <;> simp [cut, a, b, sum_range]

theorem Le.cutmm {l a b} (h : Le2 (cut m l T) a) (k : Le2 (cut l n U) b) : Le2 (cut m n fun r k => ∑ i ∈ range l, T r i * U i k) (a * b) :=
  (h.mm (B := cut n l fun k i => U i k) (k.comp .swap .swap (by simp [cut, and_comm])) l).cast fun _ => (cut_mm le_rfl).symm

theorem Mul.box {M : Mul} {A B : ℕ → Tile} {l : ℕ → ℕ} (P : M.pl.ok = 1) (hl : ∀ K < M.nK t, l K ≤ 320)
    (hA : ∀ K < M.nK t, M.A.Box True par (M.ta t K) m (l K) (A K)) (hB : ∀ K < M.nK t, M.B.Box True (1 - par) (M.tb t K) n (l K) (B K)) :
    (M.v t).Box m n fun r k => ∑ K ∈ range (M.nK t), (M.den t K : ℝ)⁻¹ * ∑ i ∈ range (l K), A K r i * B K k i :=
  M.is P (hA · · |>.1) (hB · · |>.1) fun r k => by
    --> ⊢ cut m n (fun r k => ∑ K ∈ range (M.nK t), (↑(M.den t K))⁻¹ * ∑ i ∈ range (l K), A K r i * B K k i) r k = ∑ K ∈ range (M.nK t), (↑(M.den t K))⁻¹ * ∑ i ∈ range 320, cut m (l K) (A K) r i * cut n (l K) (B K) k i
    rw [sum_congr rfl fun K h => congrArg _ (cut_mm (hl K (mem_range.1 h)))]; /-> ⊢ … = ∑ K ∈ range (M.nK t), (↑(M.den t K))⁻¹ * cut m n (fun r k => ∑ i ∈ range (l K), A K r i * B K k i) r k -/ simp [cut]

theorem mulBox {pl : Plan} {b nt oA oB N ta tb} {u v l : ℕ → ℕ} {A B : ℕ → Tile} (P : pl.ok = 1)
    (hA : ∀ K < N, Opd.Box oA True par (u K) m (l K) (A K)) (hB : ∀ K < N, Opd.Box oB True (1 - par) (v K) n (l K) (B K))
    (hl : ∀ K < N, l K ≤ 320) (e : ∀ K, ta t K = u K ∧ tb t K = v K) (hT : ∀ r < m, ∀ k < n, T r k = ∑ K ∈ range N, ∑ i ∈ range (l K), A K r i * B K k i) :
    (Mul.v ⟨pl, b, nt, oA, oB, fun _ => N, ta, tb, fun _ _ => 1⟩ t).Box m n T := by
  refine (Mul.box (A := A) (B := B) (par := par) (l := l) (by exact P) (by exact hl) ?_ ?_).eq ?_ <;> simpa [e]

theorem Gat.box {g : Gat} {T : ℕ → Tile} (h : ∀ s < g.ns, (g.src t s).Box m n (T s)) (e : g.nk t = n) :
    (g.v t).Box (m * n) g.ns fun r s => T s (r / n) (r % n) := (g.is h).cast fun r s => by
  --> ⊢ cut (m * n) g.ns (fun r s => T s (r / n) (r % n)) r s = if s < g.ns then cut m n (T s) (r / g.nk t) (r % g.nk t) else 0
  have : r < m * n ↔ r / n < m ∧ r % n < n := ⟨div_lt, fun h => by simpa [Nat.div_add_mod'] using lt_mul h.1 h.2⟩
  simp [cut, e, this, ← ite_and, and_comm]

theorem intV_box (e m n w) : (intV e m n w).Box m n (intV e m n w).rv := by
  rw [Val.Box, (intV_sup e m n w).cut]; /-> ⊢ (intV e m n w).Is (intV e m n w).rv -/ apply intV_is

theorem Le.cutsum (N) {T : ℕ → Tile} {r : ℕ → ℝ} (h : ∀ c < N, Le2 (cut m n (T c)) (r c)) (e : ∀ i < m, ∀ k < n, U i k = ∑ c ∈ range N, T c i k) :
    Le2 (cut m n U) (∑ c ∈ range N, r c) := (Le.sumR N h).cast (by simp +contextual [cut, e])

theorem Le.cutmul {r s} (h : Le2 (cut m n T) r) (hs : 0 ≤ s) (e : ∀ i < m, ∀ k < n, |U i k| ≤ s) : Le2 (cut m n fun i k => T i k * U i k) (s * r) :=
  (h.mul (g := fun p => U p.1 p.2) hs (by simp +contextual [cut, e])).cast (by simp [cut, mul_comm])

end Ice

end
end

section -- P.Base


/-! States, legs, and the passage between legs and classes of points. -/
noncomputable section
namespace Ice
open Finset
set_option maxHeartbeats 400000

theorem xr_lt (a b) : xr a b < 4 := by unfold xr; /-> ⊢ (a % 2 + b % 2) % 2 + (a / 2 % 2 + b / 2 % 2) % 2 * 2 < 4 -/ omega
theorem xr_comm (a b) : xr a b = xr b a := by unfold xr; /-> ⊢ (a % 2 + b % 2) % 2 + (a / 2 % 2 + b / 2 % 2) % 2 * 2 = (b % 2 + a % 2) % 2 + (b / 2 % 2 + a / 2 % 2) % 2 * 2 -/ omega
theorem xr_xr : ∀ a < 4, ∀ b < 4, xr (xr a b) b = a := by decide

def Pts.μ (p : Pts) (s : ℕ) : ℝ := p.mu (s / 20 % 4)
def Pts.KK (p : Pts) (x s : ℕ) : ℝ := p.Kh x s * p.μ s
@[simp] theorem Pts.μ_add (p : Pts) (b c) : p.μ (b * 80 + c) = p.μ c := congrArg p.mu (by omega)
@[simp] theorem Pts.μ_mod (p : Pts) (s) : p.μ (s % 80) = p.μ s := congrArg p.mu (by omega)

structure Pts.Ok (p : Pts) : Prop where
  sl : p.sl ≤ 80 ∧ p.sl % 20 = 0
  mu : ∀ s, 0 < p.μ s
  Kh : ∀ x s, p.Kh x s = kwOf (p.kw x) (s / 20 % 4) * p.K0 (p.tx x) s
  dead : ∀ x s, p.live s = 0 ∨ p.sl ≤ s % 80 → p.Kh x s = 0
  live : ∀ s, p.sl ≤ s % 80 → p.live s = 0
  cn : ∀ x, kwNrm (p.kw x) = p.cn x
  frame : ∀ b < 4, ∀ v : ℕ → ℝ, ∑ x ∈ range p.q, p.fw x * (∑ c ∈ range 80, p.KK x (b * 80 + c) * v c) ^ 2 ≤ ∑ c ∈ range 80, v c ^ 2

namespace Net
variable (n : Net)

structure Ok : Prop extends n.p.Ok where
  pl : n.pl.ok = 1
  lo : ∀ I < 24, n.sz I ≤ 320 ∧ n.lo I 1 ≤ n.lo I 2 ∧ n.lo I 2 ≤ n.lo I 3 ∧ n.lo I 3 ≤ n.sz I
  d0 : ∀ i < 7680, 0 < n.d i
  sz0 : 0 < n.sz 0
  pt : ∀ x < n.q, kwAbs (n.p.kw x) ≤ 4 ∧ n.p.tx x < min n.q n.p.nT ∧ 0 < n.p.fw x
  fac : n.fac.ok = 1
  K : n.K.Ok True

theorem mkOk (P : n.pl.ok = 1) (p : n.p.Ok) (h : n.ok = 1) : n.Ok :=
  have ⟨a, b, c, d, e, f⟩ := flagA h
  ⟨p, P, fun I q => by
    --> ⊢ n.sz I ≤ 320 ∧ n.lo I 1 ≤ n.lo I 2 ∧ n.lo I 2 ≤ n.lo I 3 ∧ n.lo I 3 ≤ n.sz I
    have this (b) (k : b < 4) : n.sz I ≤ 320 ∧ n.lo I b ≤ n.lo I (b + 1) := by simpa only [dm k] using a _ (lt_mul q k)
    exact ⟨(this 0 (by simp)).1, (this 1 (by simp)).2, (this 2 (by simp)).2, (this 3 (by simp)).2⟩, b, c, d, e, Store.okX P f⟩

def St : Type := {i // i < 7680 ∧ (i = 0 ∨ i % 320 < n.sz (i / 320))}
instance : Finite n.St := .of_injective (fun i => Fin.mk i.1 i.2.1) fun _ _ h => Subtype.ext (Fin.mk.inj h)
instance : Fintype n.St := .ofFinite _
instance : DecidableEq n.St := Classical.decEq _
def o : n.St := ⟨0, by simp⟩
def ix (I k : ℕ) : n.St := if h : _ then ⟨I * 320 + k, h⟩ else n.o
variable {n}
def St.v (i : n.St) : ℕ := i.1
def St.sc (i : n.St) : ℕ := n.st i.v % 4
def St.σ (i : n.St) : ℝ := sgn (n.st i.v / 4)
def St.d (i : n.St) : ℝ := n.d i.v
def St.c (i : n.St) : ℝ := i.σ * i.d ^ 2
def St.f (i : n.St) (a c : ℕ) : ℝ := n.fx a i.v (c / 20 % 4)
theorem St.inj {i k : n.St} : i.v = k.v ↔ i = k := Subtype.val_inj
theorem St.lt (i : n.St) : i.v < 7680 := i.2.1
theorem St.sc_lt (i : n.St) : i.sc < 4 := Nat.mod_lt _ (by simp)
theorem St.σ_eq (i : n.St) : i.σ = 1 ∨ i.σ = -1 := ite_eq_or_eq ..
theorem St.f_eq (i : n.St) (c) : i.f 0 c = n.p.μ c / i.d ∧ i.f 1 c = n.p.μ c / i.d ^ 2 ∧ i.f 2 c = i.c / n.p.μ c ^ 2 ∧ i.f 3 c = i.d / n.p.μ c ∧
    i.f 4 c = 1 / n.p.μ c ∧ i.f 5 c = i.σ ∧ i.f 6 c = i.σ / i.d ^ 4 ∧ i.f 7 c = 1 / i.d ∧ i.f 8 c = 1 / (i.c * i.d) ∧ i.f 9 c = i.c / i.d ∧
    i.f 10 c = i.d ∧ i.f 11 c = i.c ^ 2 ∧ i.f 12 c = n.Dg i.v := by and_intros <;> rfl

namespace Ok
variable (h : n.Ok) {I k b a m x t : ℕ} {v : Val} {T : Tile}
include h

theorem sz (p : I < 24) : n.sz I ≤ 320 := (h.lo I p).1
theorem sl80 : n.sl ≤ 80 := h.sl.1
theorem d (i : n.St) : 0 < i.d := h.d0 _ i.2.1
theorem ixv (p : I < 24) (q : k < n.sz I) : (n.ix I k).v = I * 320 + k := by
  have := h.sz p
  --> this : n.sz I ≤ 320
  exact congrArg St.v (dif_pos (by idx [q, or_true]; /-> ⊢ I * 320 + k < 7680 -/ omega))
theorem ixs (p : I < 24) (q : k < n.sz I) : (n.ix I k).sc = n.sec I k := by rw [St.sc, h.ixv p q]; /-> ⊢ n.st (I * 320 + k) % 4 = n.sec I k -/ rfl
theorem ix (i : n.St) : i.v / 320 < 24 ∧ i.v % 320 < n.sz (i.v / 320) ∧ n.ix (i.v / 320) (i.v % 320) = i := by
  have a : i.v / 320 < 24 := by have := i.lt; /-> this : i.v < 7680 -/ omega
  have b : i.v % 320 < n.sz (i.v / 320) := i.2.2.elim (fun e => by simp [St.v, e, h.sz0]) id
  exact ⟨a, b, St.inj.1 (by rw [h.ixv a b]; /-> ⊢ i.v / 320 * 320 + i.v % 320 = i.v -/ omega)⟩

theorem sum (f : n.St → ℝ) : ∑ i, f i = ∑ I ∈ range 24, ∑ k ∈ range (n.sz I), f (n.ix I k) := by
  rw [sum_sigma']
  --> ⊢ ∑ i, f i = ∑ x ∈ (range 24).sigma fun I => range (n.sz I), f (n.ix x.fst x.snd)
  refine sum_nbij' (fun i => ⟨i.v / 320, i.v % 320⟩) (fun p => n.ix p.1 p.2) ?_ ?_ ?_ ?_ ?_ <;> simp [h.ix]
  --> ⊢ ∀ (a : (_ : ℕ) × ℕ), a.fst < 24 → a.snd < n.sz a.fst → ⟨(n.ix a.fst a.snd).v / 320, (n.ix a.fst a.snd).v % 320⟩ = a
  intro p a b; have := h.sz a; /-> p : (_ : ℕ) × ℕ;  a : p.fst < 24;  b : p.snd < n.sz p.fst;  this : n.sz p.fst ≤ 320  ⊢ ⟨(n.ix p.fst p.snd).v / 320, (n.ix p.fst p.snd).v % 320⟩ = p -/ idx [h.ixv]

theorem sec (p : I < 24) (q : b < 4) (k) : n.lo I b ≤ k ∧ k < n.lo I (b + 1) ↔ k < n.sz I ∧ n.sec I k = b := by
  have := h.lo I p
  --> this : n.sz I ≤ 320 ∧ n.lo I 1 ≤ n.lo I 2 ∧ n.lo I 2 ≤ n.lo I 3 ∧ n.lo I 3 ≤ n.sz I
  have z : n.lo I 0 = 0 := if_pos (by simp)
  have e : n.lo I 4 = n.sz I := rfl
  have s (l : k < 320) : n.sec I k = (∑ b ∈ range 3, if n.lo I (b + 1) ≤ k then 1 else 0) % 4 := by
    simp only [Net.sec, st, dm l, Nat.add_mul_mod_self_left, add_assoc]; /-> ⊢ (∑ x ∈ range 3, if n.cut (I * 5 + (x + 1)) ≤ k then 1 else 0) % 4 = … -/ rfl
  simp only [sum_range_succ, sum_range_zero, Nat.reduceAdd] at s
  --> s : k < 320 → n.sec I k = (((0 + if n.lo I 1 ≤ k then 1 else 0) + if n.lo I 2 ≤ k then 1 else 0) + if n.lo I 3 ≤ k then 1 else 0) % 4
  by_cases l : k < 320; specialize s l; split_ifs at s
  --> l : k < 320;  h✝² : n.lo I 1 ≤ k;  h✝¹ : n.lo I 2 ≤ k;  h✝ : n.lo I 3 ≤ k
  --> s : n.sec I k = (0 + 1 + 1 + 1) % 4
  all_goals interval_cases b <;> simp only [Nat.reduceAdd] <;> omega
theorem cnt (p : I < 24) (q : b < 4) (l : k < n.cnt I b) : n.lo I b + k < n.sz I :=
  ((h.sec p q _).1 ⟨Nat.le_add_right .., Nat.add_lt_of_lt_sub' l⟩).1
theorem cnt_le (p : I < 24) (q : b < 4) : n.cnt I b ≤ 320 := by have := h.cnt (k := 320) p q; have := h.sz p; /-> this✝ : 320 < n.cnt I b → n.lo I b + 320 < n.sz I;  this : n.sz I ≤ 320 -/ omega

theorem sum_sec (p : I < 24) (q : b < 4) (f : n.St → ℝ) : ∑ k ∈ range (n.sz I), (if (n.ix I k).sc = b then f (n.ix I k) else 0) =
    ∑ k ∈ range (n.cnt I b), f (n.ix I (n.lo I b + k)) := by
  rw [← sum_filter]
  --> ⊢ ∑ a ∈ range (n.sz I) with (n.ix I a).sc = b, f (n.ix I a) = ∑ k ∈ range (n.cnt I b), f (n.ix I (n.lo I b + k))
  refine .trans ?_ (sum_Ico_eq_sum_range (fun k => f (n.ix I k)) (n.lo I b) (n.lo I (b + 1)))
  --> ⊢ … = ∑ k ∈ Ico (n.lo I b) (n.lo I (b + 1)), f (n.ix I k)
  refine sum_congr (Finset.ext fun _ => ?_) fun _ _ => rfl
  --> ⊢ x✝ ∈ {a ∈ range (n.sz I) | (n.ix I a).sc = b} ↔ x✝ ∈ Ico (n.lo I b) (n.lo I (b + 1))
  simp +contextual [h.sec p q, h.ixs p]

theorem ff (p : I < 24) (q : k < n.sz I) {c} (e : a < 13 ∧ (a < 5 ∨ c = 0)) :
    n.fac.f ((a * 24 + I) * 2048 + (c / 20 % 4 * 320 + k)) = (n.ix I k).f a c ∧ |(n.ix I k).f a c| ≤ n.fmx (a * 24 + I) := by
  have := h.sz p
  --> this : n.sz I ≤ 320
  refine (and_iff_left_of_imp fun z => z ▸ (Fac.le h.fac (lt_mul e.1 p) (by omega)).1).2 ?_
  --> ⊢ n.fac.f ((a * 24 + I) * 2048 + (c / 20 % 4 * 320 + k)) = (n.ix I k).f a c
  idx [Fac.f, Net.fac, q, St.f, h.ixv]; /-> ⊢ (if c / 20 % 4 * 320 + k < if a * 24 + I < 120 then 1280 else 320 then n.fx a (I * 320 + k) (c / 20 % 4) else 0) = n.fx a (I * 320 + k) (c / 20 % 4) -/ exact if_pos (by split_ifs <;> omega)
theorem fle (i : n.St) {c} (e : a < 13 ∧ (a < 5 ∨ c = 0) := by omega) : |i.f a c| ≤ n.fmx (a * 24 + i.v / 320) := by
  simpa only [h.ix] using (h.ff (h.ix i).1 (h.ix i).2.1 e).2
theorem fmx (p : I < 24) (e : a < 13 := by omega) : 0 ≤ n.fmx (a * 24 + I) := (abs_nonneg _).trans (Fac.le (i := 0) h.fac (lt_mul e p) (by simp)).1

theorem facv {l} (hv : v.Box m l T) (p : I < 24) (c i : ℕ → ℕ → ℕ) (ha : a < 13) (e : ∀ r < m, ∀ k < l, i r k < n.sz I ∧ (a < 5 ∨ c r k = 0)) :
    (n.fac.v v (a * 24 + I) fun r k => c r k / 20 % 4 * 320 + i r k).Box m l fun r k => (n.ix I (i r k)).f a (c r k) * T r k :=
  (Fac.is h.fac hv (lt_mul ha p) _).cast fun r k => by
    --> ⊢ Ice.cut m l (fun r k => (n.ix I (i r k)).f a (c r k) * T r k) r k = n.fac.f ((a * 24 + I) * 2048 + (c r k / 20 % 4 * 320 + i r k) % 2048) * Ice.cut m l T r k
    unfold Ice.cut; split_ifs with q; swap; /-> q : ¬(r < m ∧ k < l)  ⊢ 0 = n.fac.f ((a * 24 + I) * 2048 + (c r k / 20 % 4 * 320 + i r k) % 2048) * 0 -/ simp
    --> q : r < m ∧ k < l  ⊢ … r k = … * T r k
    have := h.sz p; specialize e r q.1 k q.2
    --> e : i r k < n.sz I ∧ (a < 5 ∨ c r k = 0);  this : n.sz I ≤ 320
    rw [Nat.mod_eq_of_lt (b := 2048) (by omega), (h.ff p e.1 ⟨ha, e.2⟩).1]

theorem sc (hv : v.Box m (n.sz I) T) (p : I < 24) (a c) (e : a < 13 ∧ (a < 5 ∨ c = 0) := by omega) :
    (n.sc v a I (c / 20 % 4)).Box m (n.sz I) fun r k => (n.ix I k).f a c * T r k :=
  h.facv hv p (fun _ _ => c) (fun _ k => k) e.1 fun _ _ _ q => ⟨q, e.2⟩

theorem cmp (hv : v.Box m (n.sz I) T) (p : I < 24) (q : b < 4) : (n.cmp v I b).Box m (n.cnt I b) fun r k => T r (n.lo I b + k) :=
  hv.move (fun r k => (r, k - n.lo I b)) (fun _ _ e => ⟨by simp, fun a _ => ⟨a, Nat.lt_sub_iff_add_lt'.2 e⟩⟩)
    fun _ a _ l => (if_pos ⟨Nat.add_lt_of_lt_sub' l, a, h.cnt p q l⟩).symm

omit h in
theorem slice {l w} (hv : v.Box (m * l) w T) (c) : (n.slice v l c).Box m l fun r k => if c < w then T (r * l + k) c else 0 :=
  hv.move (fun r _ => (r / l, r % l)) (fun _ _ e => ⟨by simp only [dm e], fun a _ => by simpa only [dm e] using div_lt a⟩)
    fun _ a _ b => by simp [b, lt_mul a b]

theorem Kt (p : x < n.q) (a) (q : a < 3) (e : a ≠ 2 ∨ x < n.nX) :
    n.K.o.Box True 1 (x * 3 + a) (n.knr (x * 3 + a)) (n.knk (x * 3 + a)) (n.kx (x * 3 + a)) := by
  have S (t) : Sup (n.knr t) (n.knk t) (n.kx t) := fun _ _ e => (ite_ne_right_iff.1 e).1
  refine Val.Box.pack ?_ h.K (lt_mul p q) ⟨rfl, rfl, rfl, rfl, rfl⟩
  --> ⊢ (n.pK.v (x * 3 + a)).Box (n.knr (x * 3 + a)) (n.knk (x * 3 + a)) (n.kx (x * 3 + a))
  refine (realV_is _ (by simp [kc]) (by simp [kc, Le]) ((S (x * 3 + a)).le.cast (fun _ => rfl) ?_)).cast (congrFun₂ (S _).cut)
  --> ⊢ √(∑ r ∈ range (n.knr (x * 3 + a)), ∑ k ∈ range (n.knk (x * 3 + a)), n.kx (x * 3 + a) r k ^ 2) ≤ n.kc (x * 3 + a) 2
  rw [kc, sum_mul_range]; /-> ⊢ … ≤ if 2 = 2 ∧ ((x * 3 + a) % 3 ≠ 2 ∨ (x * 3 + a) / 3 < n.nX) then √(∑ a_1 ∈ range (n.knr (x * 3 + a)), ∑ i ∈ range (n.knk (x * 3 + a)), n.kx (x * 3 + a) ((a_1 * n.knk (x * 3 + a) + i) / n.knk (x * 3 + a)) ((a_1 * n.knk (x * 3 + a) + i) % n.knk (x * 3 + a)) ^ 2) else 0 -/ idx [e, sum_range, le_rfl]

theorem K0 (p : x < n.q) : n.K.o.Box True 1 (x * 3) 4 n.sl fun b c => n.p.Kh x (b * 80 + c) :=
  .eq (by simpa [knr, knk] using h.Kt p 0) (by simp +contextual [kx, knr, knk])
theorem K1 (p : x < n.q) : n.K.o.Box True 1 (x * 3 + 1) 16 20 fun b c => n.p.K0 x (b * 20 + c) :=
  .eq (by simpa [knr, knk] using h.Kt p 1) (by simp +contextual [kx, knr, knk, dm])
theorem K2 (p : x < n.nX) : n.K.o.Box True 1 (x * 3 + 2) 320 80 fun s c => if x * 80 + c < n.q then n.V (x * 80 + c) * n.p.KK (x * 80 + c) s else 0 :=
  .eq (by simpa [knr, knk, p] using h.Kt (x := x) (by rw [nX] at p; omega) 2) (by simp +contextual [kx, knr, knk, dm, Pts.KK, Pts.μ])

theorem tri {l} {F : ℕ → Tile} {r : ℕ → ℝ} (e : ∀ c < n.sl, Le2 (Ice.cut m l (F c)) (r c)) (a b : ℕ → ℕ → ℕ) :
    Le2 (Ice.cut m l fun i k => ∑ c ∈ range n.sl, F c i k * n.p.Kh x (xr (a i k) (b i k) * 80 + c)) (∑ c ∈ range n.sl, n.km (x * 80 + c) * r c) := by
  refine .cutsum _ (fun c p => (e c p).cutmul (by rw [km]; positivity) fun i _ k _ => ?_) fun _ _ _ _ => rfl
  --> c : ℕ;  p : c < n.sl;  i : ℕ;  x✝¹ : i < m;  k : ℕ;  x✝ : k < l
  --> ⊢ |n.p.Kh x (xr (a i k) (b i k) * 80 + c)| ≤ n.km (x * 80 + c)
  have := xr_lt (a i k) (b i k)
  --> this : xr (a i k) (b i k) < 4
  simp only [km, dm (p.trans_le h.sl80)]
  --> ⊢ … ≤ max (max |n.p.Kh x c| |n.p.Kh x (80 + c)|) (max |n.p.Kh x (160 + c)| |n.p.Kh x (240 + c)|)
  interval_cases xr (a i k) (b i k) <;> simp

theorem frame_le {α} {E : ℕ → α → ℝ} {r : ℕ → ℝ} (e : ∀ x < n.q, Le (E x) (r x)) (b : α → ℕ) (hb : ∀ a, b a < 4) :
    Le (fun p : α × ℕ => if p.2 < 80 then ∑ x ∈ range n.q, n.p.KK x (b p.1 * 80 + p.2) * E x p.1 else 0) √(∑ x ∈ range n.q, r x ^ 2 / n.p.fw x) := by
  have w (x) (p : x ∈ range n.q) := (h.pt x (mem_range.1 p)).2.2
  --> w : ∀ x ∈ range n.q, 0 < n.p.fw x
  have z (y : ℕ → ℝ) (x) (p : x ∈ range n.q) := div_nonneg (sq_nonneg (y x)) (w x p).le
  --> z : ∀ (y : ℕ → ℝ), ∀ x ∈ range n.q, 0 ≤ y x ^ 2 / n.p.fw x
  have k (a) : ∑ c ∈ range 80, (∑ x ∈ range n.q, n.p.KK x (b a * 80 + c) * E x a) ^ 2 ≤ ∑ x ∈ range n.q, E x a ^ 2 / n.p.fw x := by
    obtain ⟨v, hv⟩ : ∃ v : ℕ → ℝ, ∀ c, ∑ x ∈ range n.q, n.p.KK x (b a * 80 + c) * E x a = v c := ⟨_, fun _ => rfl⟩
    have c := (sum_sq_le_sum_mul_sum_of_sq_le_mul _ (r := fun x => (∑ c ∈ range 80, n.p.KK x (b a * 80 + c) * v c) * E x a)
      (fun x p => mul_nonneg (w x p).le (sq_nonneg _)) (z (E · a)) fun x p => by have := w x p; field_simp; rfl).trans
      (mul_le_mul_of_nonneg_right (h.frame _ (hb a) v) (sum_nonneg (z _)))
    --> c : (∑ i ∈ range n.q, (∑ c ∈ range 80, n.p.KK i (b a * 80 + c) * v c) * E i a) ^ 2 ≤ (∑ c ∈ range 80, v c ^ 2) * ∑ i ∈ range n.q, E i a ^ 2 / n.p.fw i
    simp only [sum_mul (range 80) _ (E _ _), sum_comm (s := range n.q), mul_right_comm _ (v _), ← sum_mul (range n.q), hv, ← sq] at c ⊢
    --> c : (∑ x ∈ range 80, v x ^ 2) ^ 2 ≤ (∑ x ∈ range 80, v x ^ 2) * ∑ i ∈ range n.q, E i a ^ 2 / n.p.fw i
    --> ⊢ ∑ x ∈ range 80, v x ^ 2 ≤ ∑ x ∈ range n.q, E x a ^ 2 / n.p.fw x
    nlinarith only [c, sum_nonneg (z (E · a))]
  refine ⟨by simp, fun t => ?_⟩
  --> t : Finset (α × ℕ)  ⊢ ∑ i ∈ t, … i ^ 2 ≤ … ^ 2
  classical
  trans ∑ a ∈ t.image (·.1), ∑ x ∈ range n.q, E x a ^ 2 / n.p.fw x
  --> ⊢ … ≤ ∑ a ∈ image (fun x => x.1) t, ∑ x ∈ range n.q, E x a ^ 2 / n.p.fw x
  · grw [← k, ← sum_product']; simp only [ite_pow, zero_pow two_ne_zero, ← sum_filter]
    --> ⊢ ∑ a ∈ t with a.2 < 80, (∑ x ∈ range n.q, n.p.KK x (b a.1 * 80 + a.2) * E x a.1) ^ 2 ≤ ∑ a ∈ image (fun x => x.1) t ×ˢ range 80, (∑ x ∈ range n.q, n.p.KK x (b a.1 * 80 + a.2) * E x a.1) ^ 2
    exact sum_le_sum_of_subset_of_nonneg (fun i => by clear * -; grind) fun _ _ _ => sq_nonneg _
  --> ⊢ ∑ a ∈ image (fun x => x.1) t, ∑ x ∈ range n.q, E x a ^ 2 / n.p.fw x ≤ …
  rw [Real.sq_sqrt (sum_nonneg (z r)), sum_comm]
  --> ⊢ ∑ y ∈ range n.q, ∑ x ∈ image (fun x => x.1) t, E y x ^ 2 / n.p.fw y ≤ ∑ i ∈ range n.q, r i ^ 2 / n.p.fw i
  exact sum_le_sum fun x p => by have := w x p; /-> x : ℕ;  p : x ∈ range n.q;  this : 0 < n.p.fw x  ⊢ ∑ x_1 ∈ image (fun x => x.1) t, E x x_1 ^ 2 / n.p.fw x ≤ r x ^ 2 / n.p.fw x -/ grw [← sum_div, (e x (mem_range.1 p)).2]

theorem toX {X : ToX} (hn : X.n = n) (ok : X.s.okx = 1) {u nr nk N U} (hu : u < X.nb) (hx : x < n.q) (ho : X.o.Box True 0 (X.src u) N n.sl T)
    (hl : (X.lay u).nr = nr ∧ (X.lay u).nk = nk) (hp : X.par u ≤ 1) (ψ : ℕ → ℕ × ℕ)
    (e : ∀ r < nr, ∀ k < nk, X.row u r k < N ∧ (X.lay u).sec r k < 4 ∧ ψ (X.row u r k) = (r, k) ∧
      U r k = ∑ c ∈ range n.sl, T (X.row u r k) c * n.p.Kh x ((X.lay u).sec r k * 80 + c))
    (hb : Le2 (Ice.cut nr nk U) (X.o.bnd (X.src u) * n.K.o.bnd (x * 3)) → Le2 (Ice.cut nr nk U) (X.bnd x u)) :
    X.s.o.Box True (X.par u) (u * n.q + x) nr nk U := by
  subst hn
  --> h : X.n.Ok;  hx : x < X.n.q;  ho : X.o.Box True 0 (X.src u) N X.n.sl T
  --> e : ∀ r < nr, ∀ k < nk, X.row u r k < N ∧ (X.lay u).sec r k < 4 ∧ ψ (X.row u r k) = (r, k) ∧ U r k = ∑ c ∈ range X.n.sl, T (X.row u r k) c * X.n.p.Kh x ((X.lay u).sec r k * 80 + c)
  --> hb : Le2 (Ice.cut nr nk U) (X.o.bnd (X.src u) * X.n.K.o.bnd (x * 3)) → Le2 (Ice.cut nr nk U) (X.bnd x u)
  --> ⊢ X.s.o.Box True (X.par u) (u * X.n.q + x) nr nk U
  have M : (X.m.v (u * X.n.q + x)).Box N 4 _ :=
    mulBox h.pl (fun _ _ => ho) (fun _ _ => h.K0 hx) (by grind [h.sl80]) (by simp only [dm hx, and_self, implies_true]) fun _ _ _ _ => rfl
  --> M : (X.m.v (u * X.n.q + x)).Box N 4 fun x_1 x_2 => ∑ K ∈ range 1, ∑ i ∈ range X.n.sl, T x_1 i * X.n.p.Kh x (x_2 * 80 + i)
  replace M := M.move (ok := fun r k => r < nr ∧ k < nk) (i := X.row u) (j := (X.lay u).sec) (U := U) (fun r _ => ψ r)
    (fun r k p => ⟨(e r p.1 k p.2).2.2.1, fun _ _ => p⟩) (by simp +contextual [e])
  --> M : (reV (X.m.v (u * X.n.q + x)) (fun r k => r < nr ∧ k < nk) (X.row u) (X.lay u).sec).Box nr nk U
  exact Val.Box.pack (M.withBnd (hb (by simpa [reV, Mul.v, Mul.cold, Mul.full, ToX.m, jbnd, dm hx, Opd.bnd, -Nat.mul_add_mod_self_right] using M.bnd)))
    (Store.okX h.pl ok) (lt_mul hu hx) (by idx [ToX.p, ToX.v, hl]) hp

theorem toS {X : ToS} (hn : X.n = n) (ok : X.s.okx = 1) {nr nk sec y} {Y : ℕ → Tile} (ht : t < X.nb) (hl : X.lay t = ⟨nr, nk, sec⟩)
    (hs : ∀ r k, sec r k < 4) (hY : ∀ x < n.q, X.y.Box y 0 (x * X.nb + t) nr nk (Y x)) :
    (X.v t).Box (nr * nk) n.sl fun r c => ∑ x ∈ range n.q, n.V x * n.p.KK x (sec (r / nk) (r % nk) * 80 + c) * Y x (r / nk) (r % nk) := by
  subst hn
  --> h : X.n.Ok;  hY : ∀ x < X.n.q, X.y.Box y 0 (x * X.nb + t) nr nk (Y x)
  --> ⊢ (X.v t).Box (nr * nk) X.n.sl fun r c => ∑ x ∈ range X.n.q, X.n.V x * X.n.p.KK x (sec (r / nk) (r % nk) * 80 + c) * Y x (r / nk) (r % nk)
  have S (K) (p : K < X.n.nX) : X.s.o.Box True 0 (K * X.nb + t) (nr * nk) 80
      fun r c => X.y.mid 0 (min (K * 80 + c) (X.n.q - 1) * X.nb + t) (r / nk) (r % nk) :=
    (Gat.box (g := X.g) (fun c _ => by idx [ToS.g]; exact (hY _ (by rw [nX] at p; omega)).exact.rd) (by idx [ToS.g, hl])).pack
      (Store.okX h.pl ok) (lt_mul p ht) ⟨rfl, by idx [ToS.p, ToS.g, Net.pack, hl]⟩
  let F (Y : ℕ → Tile) (r s) := ∑ x ∈ range X.n.q, X.n.V x * X.n.p.KK x s * Y x (r / nk) (r % nk)
  have M : (X.m.v t).Box (nr * nk) 320 (F fun x => X.y.mid 0 (x * X.nb + t)) := mulBox h.pl S (fun _ => h.K2) (by simp) (by simp) fun r _ s _ => by
    --> r : ℕ;  x✝¹ : r < nr * nk;  s : ℕ;  x✝ : s < 320
    --> ⊢ F (fun x => X.y.mid 0 (x * X.nb + t)) r s = ∑ K ∈ range X.n.nX, ∑ i ∈ range 80, X.y.mid 0 (min (K * 80 + i) (X.n.q - 1) * X.nb + t) (r / nk) (r % nk) * if K * 80 + i < X.n.q then X.n.V (K * 80 + i) * X.n.p.KK (K * 80 + i) s else 0
    rw [← sum_mul_range _ _ fun x => X.y.mid 0 (min x (X.n.q - 1) * X.nb + t) (r / nk) (r % nk) * if x < X.n.q then X.n.V x * X.n.p.KK x s else 0,
      sum_cut (m := X.n.q) (by rw [nX]; omega) fun _ p _ => by simp [p.not_gt]]
    --> ⊢ … = ∑ i ∈ range X.n.q, X.y.mid 0 (min i (X.n.q - 1) * X.nb + t) (r / nk) (r % nk) * if i < X.n.q then X.n.V i * X.n.p.KK i s else 0
    exact sum_congr rfl fun x p => by rw [mem_range] at p; /-> x : ℕ;  p : x < X.n.q  ⊢ X.n.V x * X.n.p.KK x s * (fun x => X.y.mid 0 (x * X.nb + t)) x (r / nk) (r % nk) = X.y.mid 0 (min x (X.n.q - 1) * X.nb + t) (r / nk) (r % nk) * if x < X.n.q then X.n.V x * X.n.p.KK x s else 0 -/ rw [if_pos p, min_eq_left (by omega), mul_comm]
  have l := h.sl80
  --> l : X.n.sl ≤ 80
  have D (Y r b c) (p : c < 80) (q : ¬(c < X.n.sl ∧ X.n.live (b * 80 + c) ≠ 0)) : F Y r (b * 80 + c) = 0 := by
    simp [F, Pts.KK, h.dead _ (b * 80 + c) (by rw [live, Net.sl] at q; /-> q : ¬(c < X.n.p.sl ∧ X.n.p.live (b * 80 + c) ≠ 0)  ⊢ X.n.p.live (b * 80 + c) = 0 ∨ X.n.p.sl ≤ (b * 80 + c) % 80 -/ omega)]
  have L (r c) : X.leg t r c = sec (r / nk) (r % nk) * 80 + c := by rw [ToS.leg, hl]
  replace M := M.move (ok := fun r k => k < 80 ∧ X.n.live (X.leg t r k) ≠ 0) (i := fun r _ => r) (j := X.leg t) (m' := nr * nk) (n' := 80)
    (U := fun r c => F (fun x => X.y.mid 0 (x * X.nb + t)) r (X.leg t r c)) (fun r s => (r, s % 80)) (by simp +contextual [L])
    fun r a k b => by have := hs (r / nk) (r % nk); simp only [L]; split_ifs; rfl; /-> r : ℕ;  a : r < nr * nk;  k : ℕ;  b : k < 80;  this : sec (r / nk) (r % nk) < 4;  h✝ : ¬((k < 80 ∧ X.n.live (sec (r / nk) (r % nk) * 80 + k) ≠ 0) ∧ r < nr * nk ∧ sec (r / nk) (r % nk) * 80 + k < 320)  ⊢ F (fun x => X.y.mid 0 (x * X.nb + t)) r (sec (r / nk) (r % nk) * 80 + k) = 0 -/ exact D _ _ _ _ b (by omega)
  --> M : (reV (X.m.v t) (fun r k => k < 80 ∧ X.n.live (X.leg t r k) ≠ 0) (fun r x => r) (X.leg t)).Box (nr * nk) 80 fun r c => F (fun x => X.y.mid 0 (x * X.nb + t)) r (X.leg t r c)
  have E : Le2 (Ice.cut (nr * nk) 80 fun r c => F (fun x r k => Y x r k - X.y.mid 0 (x * X.nb + t) r k) r (X.leg t r c)) _ :=
    (h.frame_le (fun x p => (hY x p).rad.mul (g := fun _ => X.n.V x) (abs_nonneg _) fun _ _ => le_rfl) _ fun p => hs p.1 p.2).comp
      (fun p => ((p.1 / nk, p.1 % nk), p.2)) (fun p => (p.1.1 * nk + p.1.2, p.2)) fun p e => by
        --> p : ℕ × ℕ
        --> e : Ice.cut (nr * nk) 80 (fun r c => F (fun x r k => Y x r k - X.y.mid 0 (x * X.nb + t) r k) r (X.leg t r c)) p.1 p.2 ≠ 0
        --> ⊢ (long)
        have := cut_sup _ _ e
        --> this : p.1 < nr * nk ∧ p.2 < 80  ⊢ (long)
        simp [Ice.cut, this, div_lt this.1, Nat.div_add_mod', F, L, mul_assoc, mul_left_comm]
  --> E : Le2 (Ice.cut (nr * nk) 80 fun r c => F (fun x r k => Y x r k - X.y.mid 0 (x * X.nb + t) r k) r (X.leg t r c)) √(∑ x ∈ range X.n.q, (|X.n.V x| * X.y.rad (x * X.nb + t)) ^ 2 / X.n.p.fw x)
  simp only [mul_pow, sq_abs] at E
  --> E : Le2 … √(∑ x ∈ range X.n.q, X.n.V x ^ 2 * X.y.rad (x * X.nb + t) ^ 2 / X.n.p.fw x)
  refine Val.Is.cast (T := Ice.cut (nr * nk) 80 fun r c => F Y r (X.leg t r c)) ⟨?_, fun f r k => (M.val f r k).mono ?_,
    (M.rad.add E).cast (fun _ => ?_) ?_, (M.bnd.add E).cast (fun _ => ?_) ?_⟩ fun r k => by
      --> r k : ℕ
      --> ⊢ Ice.cut (nr * nk) X.n.sl (fun r c => …) r k = Ice.cut (nr * nk) 80 (fun r c => F Y r (X.leg t r c)) r k
      simp only [Ice.cut, L]; /-> ⊢ (if r < nr * nk ∧ k < X.n.sl then ∑ x ∈ range X.n.q, X.n.V x * X.n.p.KK x (sec (r / nk) (r % nk) * 80 + k) * Y x (r / nk) (r % nk) else 0) = if r < nr * nk ∧ k < 80 then F Y r (sec (r / nk) (r % nk) * 80 + k) else 0 -/ split_ifs <;> first | rfl | omega | exact (D _ _ _ _ (by omega) (by omega)).symm
  any_goals simp only [Ice.cut, ToS.v, reV, setV, F, mul_sub, sum_sub_distrib]; split_ifs <;> ring1
  --> ⊢ 0 ≤ (X.v t).c 0
  all_goals simp [ToS.v, reV, setV, ToS.c, mul_pow]
  --> ⊢ 0 ≤ (X.m.v t).c 0
  exact M.c0

end Ok
end Net
end Ice

end
end

section -- P.Mas

/-! The boundary state. -/
noncomputable section
namespace Ice
open Finset
set_option maxHeartbeats 400000

abbrev Net.Mat (n : Net) := n.St → n.St → ℝ
def Net.tl (n : Net) (M : n.Mat) (I K : ℕ) : Tile := fun i k => M (n.ix I i) (n.ix K k)
abbrev Net.Bd (n : Net) (M : n.Mat) (I K : ℕ) := Le2 (Ice.cut (n.sz I) (n.sz K) (n.tl M I K))

theorem Net.Bd.sym {n : Net} {M : n.Mat} {I K} (e : ∀ i k, M i k = M k i) (f : ℕ → ℝ) (h : ∀ K < 24, ∀ I ≤ K, n.Bd M I K (f (I * 24 + K)))
    (p : I < 24) (q : K < 24) : n.Bd M I K (f (upT (I * 24 + K))) := by
  rcases le_total I K with l | l <;> simp only [upT, dm q, min_eq_left, max_eq_left, min_eq_right, max_eq_right, l]
  --> l : I ≤ K  ⊢ n.Bd M I K (f (I * 24 + K))
  exacts [h K q I l, (h I p K l).comp .swap .swap fun _ _ => ⟨if_congr and_comm (e ..) rfl, rfl⟩]

theorem Net.Ok.sum2 {n : Net} (h : n.Ok) (f : n.Mat) : ∑ i, ∑ k, f i k =
    ∑ I ∈ range 24, ∑ K ∈ range 24, ∑ i ∈ range (n.sz I), ∑ k ∈ range (n.sz K), f (n.ix I i) (n.ix K k) := by
  simp only [h.sum]; /-> ⊢ ∑ I ∈ range 24, ∑ k ∈ range (n.sz I), ∑ I_1 ∈ range 24, ∑ k_1 ∈ range (n.sz I_1), f (n.ix I k) (n.ix I_1 k_1) = … -/ exact sum_congr rfl fun _ _ => sum_comm

theorem sumR {n} {f g : ℕ → ℝ} (h : ∀ i < n, f i = g i) : ∑ i ∈ range n, f i = ∑ i ∈ range n, g i := sum_congr rfl (by simpa)
theorem sumL {n} {f g : ℕ → ℝ} (h : ∀ i < n, f i ≤ g i) : ∑ i ∈ range n, f i ≤ ∑ i ∈ range n, g i := sum_le_sum (by simpa)

theorem Le.cutsq {m n T r} (h : Le2 (cut m n T) r) : ∑ i ∈ range m, ∑ k ∈ range n, T i k ^ 2 ≤ r ^ 2 := by
  simpa [sum_product, sum_range, cut] using h.2 (range m ×ˢ range n)

namespace Mas
variable (a : Mas)

def Mh (c : ℕ) : a.n.Mat := fun i k => (a.mv c (i.v / 320 * 24 + k.v / 320)).rv (i.v % 320) (k.v % 320)
def Mx (x : ℕ) : a.n.Mat := fun i k => ∑ c ∈ range a.n.sl, a.Mh c i k * a.n.p.Kh x (xr i.sc k.sc * 80 + c)
def Mp (t s : ℕ) : a.n.Mat := fun i k => ∑ c ∈ range 20, a.Mh (s * 20 + c) i k * a.n.p.K0 t ((xr i.sc k.sc * 4 + s) * 20 + c)

structure Ok : Prop extends n : a.n.Ok where
  okM : a.M.Ok True
  okG : a.G.Ok True

namespace Ok
variable {a} (h : a.Ok) {I K c x t : ℕ}
include h

theorem symm (c i k) : a.Mh c i k = a.Mh c k i := by
  obtain ⟨p, p', -⟩ := h.ix i
  --> p : i.v / 320 < 24;  p' : i.v % 320 < a.n.sz (i.v / 320)
  obtain ⟨q, q', -⟩ := h.ix k
  --> q : k.v / 320 < 24;  q' : k.v % 320 < a.n.sz (k.v / 320)
  rw [Mh, Mh]
  --> ⊢ (a.mv c (i.v / 320 * 24 + k.v / 320)).rv (i.v % 320) (k.v % 320) = (a.mv c (k.v / 320 * 24 + i.v / 320)).rv (k.v % 320) (i.v % 320)
  generalize i.v / 320 = I, i.v % 320 = r, k.v / 320 = K, k.v % 320 = s at *
  --> I r K s : ℕ;  p : I < 24;  p' : r < a.n.sz I;  q : K < 24;  q' : s < a.n.sz K
  --> ⊢ (a.mv c (I * 24 + K)).rv r s = (a.mv c (K * 24 + I)).rv s r
  have u : upT (K * 24 + I) = upT (I * 24 + K) := by idx [upT, min_comm, max_comm]
  have e : a.ex (c * 576 + (K * 24 + I)) = a.ex (c * 576 + (I * 24 + K)) := by idx [ex, u]
  have w (e) : a.mw c (K * 24 + I) e s r = a.mw c (I * 24 + K) e r s := by
    idx [mw, lay, u, xr_comm (a.n.sec K s)]; /-> ⊢ (if a.n.live (xr (a.n.sec I r) (a.n.sec K s) * 80 + c) ≠ 0 then a.raw (upT (I * 24 + K)) e c (if K < I ∨ K = I ∧ s ≤ r then s else r) (s + r - if K < I ∨ K = I ∧ s ≤ r then s else r) else 4611686018427387904) = if a.n.live (xr (a.n.sec I r) (a.n.sec K s) * 80 + c) ≠ 0 then a.raw (upT (I * 24 + K)) e c (if I < K ∨ I = K ∧ r ≤ s then r else s) (r + s - if I < K ∨ I = K ∧ r ≤ s then r else s) else 4611686018427387904 -/ congr 2 <;> split_ifs <;> omega
  idx [mv, intV, e, w, lay]; congr 2; /-> ⊢ ((r < if a.ex (c * 576 + (I * 24 + K)) = 0 then 0 else a.n.sz I) ∧ s < a.n.sz K) = ((s < if a.ex (c * 576 + (I * 24 + K)) = 0 then 0 else a.n.sz K) ∧ r < a.n.sz I) -/ split_ifs <;> simp [p', q']

theorem zero (p : a.n.sl ≤ c) (q : c < 80) (i k) : a.Mh c i k = 0 := by
  have this (b) : a.n.live (b * 80 + c) = 0 := h.live _ (by rwa [(dm q).2])
  simp [Mh, mv, intV, mw, this, num]

theorem sum80 (i k) {f : ℕ → ℝ} (e : ∀ c, a.Mh c i k = 0 → f c = 0) : ∑ c ∈ range 80, f c = ∑ c ∈ range a.n.sl, f c :=
  sum_cut h.sl80 fun _ p q => e _ (h.zero p q ..)

theorem symx (x i k) : a.Mx x i k = a.Mx x k i := by simp only [Mx, h.symm _ i, xr_comm]

theorem Mx_eq (x i k) : a.Mx x i k = ∑ s ∈ range 4, kwOf (a.n.p.kw x) s * a.Mp (a.n.p.tx x) s i k := by
  rw [Mx, ← h.sum80 i k (by simp +contextual), sum_mul_range 4 20]
  --> ⊢ ∑ a_1 ∈ range 4, ∑ i_1 ∈ range 20, a.Mh (a_1 * 20 + i_1) i k * a.n.p.Kh x (xr i.sc k.sc * 80 + (a_1 * 20 + i_1)) = …
  simp only [Mp, mul_sum, h.Kh, mul_left_comm (kwOf ..)]
  --> ⊢ ∑ x_1 ∈ range 4, ∑ x_2 ∈ range 20, a.Mh (x_1 * 20 + x_2) i k * (kwOf (a.n.p.kw x) ((xr i.sc k.sc * 80 + (x_1 * 20 + x_2)) / 20 % 4) * a.n.p.K0 (a.n.p.tx x) (xr i.sc k.sc * 80 + (x_1 * 20 + x_2))) = ∑ s ∈ range 4, ∑ x_1 ∈ range 20, a.Mh (s * 20 + x_1) i k * (kwOf (a.n.p.kw x) s * a.n.p.K0 (a.n.p.tx x) ((xr i.sc k.sc * 4 + s) * 20 + x_1))
  exact sumR fun _ _ => sumR fun _ _ => by congr 3 <;> omega

variable (p : I < 24) (q : K < 24)
include p q

theorem mv (c) : (a.mv c (I * 24 + K)).Box (a.n.sz I) (a.n.sz K) (a.n.tl (a.Mh c) I K) := by
  refine .eq (T := (a.mv c (I * 24 + K)).rv) ((intV_is ..).cast (congrFun₂ (Sup.cut fun r k e => ?_))) fun r _ k _ => ?_
  --> r k : ℕ;  e : (a.mv c (I * 24 + K)).rv r k ≠ 0  ⊢ r < a.n.sz I ∧ k < a.n.sz K
  · have := intV_sup _ _ _ _ _ _ e
    --> this : (r < if a.ex (c * 576 + (I * 24 + K)) = 0 then 0 else (a.lay (I * 24 + K)).nr) ∧ k < (a.lay (I * 24 + K)).nk
    idx [lay] at this; /-> this : (r < if a.ex (c * 576 + (I * 24 + K)) = 0 then 0 else a.n.sz I) ∧ k < a.n.sz K -/ split_ifs at this <;> omega
  --> r : ℕ;  x✝¹ : r < a.n.sz I;  k : ℕ;  x✝ : k < a.n.sz K
  --> ⊢ a.n.tl (a.Mh c) I K r k = (a.mv c (I * 24 + K)).rv r k
  · have := h.sz p; have := h.sz q; /-> this✝ : a.n.sz I ≤ 320;  this : a.n.sz K ≤ 320 -/ idx [Net.tl, Mh, h.ixv]

theorem M {b} (hb : b < 4) (hc : c < 80) : a.M.o.Box True 1 ((b * 80 + c) * 576 + (I * 24 + K)) (a.n.sz I) (a.n.cnt K b)
    fun i k => a.Mh c (a.n.ix I i) (a.n.ix K (a.n.lo K b + k)) :=
  (h.cmp (h.mv p q c) q hb).pack h.okM (by omega) (by idx [pM, Net.pack])

theorem ns (hc : c < 80) : a.n.Bd (a.Mh c) I K (a.ns (c * 576 + (I * 24 + K))) := by
  refine ((Le.stack 4 fun b hb => (h.M p q hb hc).is.bnd).comp (fun p => (a.n.sec K p.2, p.1, p.2 - a.n.lo K (a.n.sec K p.2)))
    (fun p => (p.2.1, a.n.lo K p.1 + p.2.2)) fun (i, k) e => ?_).cast (fun _ => rfl) (by simp only [Mas.ns, add_mul, add_assoc, le_rfl])
  --> x✝ : ℕ × ℕ;  i k : ℕ;  e : cut (a.n.sz I) (a.n.sz K) (a.n.tl (a.Mh c) I K) (i, k).1 (i, k).2 ≠ 0
  --> ⊢ (long)
  have l := cut_sup _ _ e
  --> l : (i, k).1 < a.n.sz I ∧ (i, k).2 < a.n.sz K  ⊢ (long)
  have b : a.n.sec K k < 4 := Nat.mod_lt _ four_pos
  have s := (h.sec q b k).2 ⟨l.2, rfl⟩
  --> s : a.n.lo K (a.n.sec K k) ≤ k ∧ k < a.n.lo K (a.n.sec K k + 1)  ⊢ (long)
  have : k - a.n.lo K (a.n.sec K k) < a.n.cnt K (a.n.sec K k) := Nat.sub_lt_sub_right s.1 s.2
  simp only [cut, l, b, this, Nat.add_sub_cancel' s.1, and_self, if_true, Net.tl]

theorem trix (x) : a.n.Bd (a.Mx x) I K (a.tri (x * 576 + upT (I * 24 + K))) := by
  refine .sym (h.symx x) (fun t => a.tri (x * 576 + t)) (fun K q I l => ?_) p q
  --> p : I✝ < 24;  q✝ : K✝ < 24;  l : I ≤ K  ⊢ a.n.Bd (a.Mx x) I K (a.tri (x * 576 + (I * 24 + K)))
  idx [Mas.tri, upT, min_eq_left l, max_eq_right l]
  --> ⊢ a.n.Bd (a.Mx x) I K (∑ x_1 ∈ range a.n.sl, a.n.km (x * 80 + x_1) * a.ns (x_1 * 576 + (I * 24 + K)))
  exact h.tri (fun c e => h.ns (l.trans_lt q) q (e.trans_le h.sl80)) _ _

theorem gM : (a.gM.v (I * 24 + K)).Box (a.n.sz I * a.n.sz K) a.n.sl fun r c => a.n.tl (a.Mh c) I K (r / a.n.sz K) (r % a.n.sz K) :=
  Gat.box (g := a.gM) (fun c e => (h.mv p q c).withBnd (h.ns p q (e.trans_le h.sl80))) (by idx [Mas.gM, lay])

theorem G0 : a.G.o.Box True 0 ((I * 24 + K) * 2) (a.n.sz I * a.n.sz K) a.n.sl fun r c => a.n.tl (a.Mh c) I K (r / a.n.sz K) (r % a.n.sz K) :=
  ((h.gM p q).move (ok := fun _ _ => True) (i := fun r _ => r) (j := fun _ c => c) .mk (by simp +contextual) (by simp +contextual)).pack
    h.okG (by omega) (by simp [pG, Net.pack, lay, ↓(dm q).2, dm q])

theorem G1 : a.G.o.Box True 0 ((I * 24 + K) * 2 + 1) (a.n.sz I * a.n.sz K * 4) 20
    fun r c => a.n.tl (a.Mh (r % 4 * 20 + c)) I K (r / 4 / a.n.sz K) (r / 4 % a.n.sz K) := by
  refine ((h.gM p q).move (ok := fun _ c => c < 20) (i := fun r _ => r / 4) (j := fun r c => r % 4 * 20 + c)
    (fun r c => (r * 4 + c / 20, c % 20)) (by simp only [Prod.mk_inj]; omega) fun r _ c _ => ?_).pack h.okG (by omega) (by idx [pG, Net.pack, lay]; /-> ⊢ ((reV (a.gM.v (I * 24 + K)) (fun r c => 1 = 0 ∨ c < 20) (fun r c => if 1 = 0 then r else r / 4) fun r c => if 1 = 0 then c else r % 4 * 20 + c) = reV (a.gM.v (I * 24 + K)) (fun x c => c < 20) (fun r x => r / 4) fun r c => r % 4 * 20 + c) ∧ (a.n.sz I * a.n.sz K * if 1 = 0 then 1 else 4) = a.n.sz I * a.n.sz K * 4 ∧ (if 1 = 0 then a.n.sl else 20) = 20 -/ simp)
  --> r : ℕ;  x✝¹ : r < a.n.sz I * a.n.sz K * 4;  c : ℕ;  x✝ : c < 20
  --> ⊢ … = if c < 20 ∧ r / 4 < a.n.sz I * a.n.sz K ∧ r % 4 * 20 + c < a.n.sl then a.n.tl (a.Mh (r % 4 * 20 + c)) I K (r / 4 / a.n.sz K) (r / 4 % a.n.sz K) else 0
  split_ifs; rfl; /-> h✝ : ¬(c < 20 ∧ r / 4 < a.n.sz I * a.n.sz K ∧ r % 4 * 20 + c < a.n.sl)  ⊢ a.n.tl (a.Mh (r % 4 * 20 + c)) I K (r / 4 / a.n.sz K) (r / 4 % a.n.sz K) = 0 -/ exact h.zero (by omega) (by omega) ..

theorem z10t (w) : w * ∑ i ∈ range (a.n.sz I), ∑ k ∈ range (a.n.sz K),
    a.n.tl (fun i k => ∑ c ∈ range 80, (i.d * k.d / a.n.p.μ c * a.Mh c i k) ^ 2) I K i k ≤ a.z10t (I * 24 + K) w := by
  have := h.sz p; have := h.sz q
  --> this✝ : a.n.sz I ≤ 320;  this : a.n.sz K ≤ 320
  have f {i k s} (hi : i < a.n.sz I) (hk : k < a.n.sz K) (hs : s < 4) {c} (hc : c < 20) := And.intro (h.ff (a := 10) (c := 0) p hi (by simp))
    (h.ff (a := 3) (c := s * 20 + c) q hk (by simp))
  --> f : ∀ {i k s : ℕ}, i < a.n.sz I → k < a.n.sz K → s < 4 → ∀ {c : ℕ}, c < 20 → (a.n.fac.f ((10 * 24 + I) * 2048 + (0 / 20 % 4 * 320 + i)) = (a.n.ix I i).f 10 0 ∧ |(a.n.ix I i).f 10 0| ≤ a.n.fmx (10 * 24 + I)) ∧ a.n.fac.f ((3 * 24 + K) * 2048 + ((s * 20 + c) / 20 % 4 * 320 + k)) = (a.n.ix K k).f 3 (s * 20 + c) ∧ |(a.n.ix K k).f 3 (s * 20 + c)| ≤ a.n.fmx (3 * 24 + K)
  simp +contextual only [dm, Nat.mod_eq_of_lt, Nat.reduceMul, Nat.reduceDiv, Nat.reduceMod, zero_add, Net.St.f_eq] at f
  --> f : ∀ {i k s : ℕ}, i < a.n.sz I → k < a.n.sz K → s < 4 → ∀ {c : ℕ}, c < 20 → (a.n.fac.f ((240 + I) * 2048 + i) = (a.n.ix I i).d ∧ |(a.n.ix I i).d| ≤ a.n.fmx (240 + I)) ∧ a.n.fac.f ((72 + K) * 2048 + (s * 320 + k)) = (a.n.ix K k).d / a.n.p.μ (s * 20 + c) ∧ |(a.n.ix K k).d / a.n.p.μ (s * 20 + c)| ≤ a.n.fmx (72 + K)
  have n : a.sq.nr (I * 24 + K) = a.n.sz I * a.n.sz K * 4 := by idx [sq, lay]
  refine le_of_eq_of_le ?_ (Ssq.le (s := a.sq) (h.G1 p q).rd (n ▸ cut_sup) (mul_nonneg (h.fmx (a := 10) (I := (I * 24 + K) / 24) (by omega)) (h.fmx (a := 3) (I := (I * 24 + K) % 24) (by omega))) (fun r l => ?_) _ _ w)
  --> ⊢ … = w * ∑ r ∈ range (a.sq.nr (I * 24 + K)), ∑ k ∈ range (a.sq.nk (I * 24 + K)), a.sq.rw (I * 24 + K) r * (if a.sq.on (I * 24 + K) 0 r k then cut (a.n.sz I * a.n.sz K * 4) 20 (fun r c => a.n.tl (a.Mh (r % 4 * 20 + c)) I K (r / 4 / a.n.sz K) (r / 4 % a.n.sz K)) r k else 0) ^ 2
  · simp only [n, sum_mul_range]; congr 1
    --> ⊢ … = ∑ a_1 ∈ range (a.n.sz I), ∑ i ∈ range (a.n.sz K), ∑ i_1 ∈ range 4, ∑ k ∈ range (a.sq.nk (I * 24 + K)), a.sq.rw (I * 24 + K) ((a_1 * a.n.sz K + i) * 4 + i_1) * (if a.sq.on (I * 24 + K) 0 ((a_1 * a.n.sz K + i) * 4 + i_1) k then cut (a.n.sz I * a.n.sz K * 4) 20 … ((a_1 * a.n.sz K + i) * 4 + i_1) k else 0) ^ 2
    refine sumR fun i hi => sumR fun k hk => (sum_mul_range 4 20 _).trans (sumR fun s hs => sumR fun c hc => ?_)
    --> i : ℕ;  hi : i < a.n.sz I;  k : ℕ;  hk : k < a.n.sz K;  s : ℕ;  hs : s < 4;  c : ℕ;  hc : c < 20
    --> ⊢ ((a.n.ix I i).d * (a.n.ix K k).d / a.n.p.μ (s * 20 + c) * a.Mh (s * 20 + c) (a.n.ix I i) (a.n.ix K k)) ^ 2 = a.sq.rw (I * 24 + K) ((i * a.n.sz K + k) * 4 + s) * (if a.sq.on (I * 24 + K) 0 ((i * a.n.sz K + k) * 4 + s) c then cut (a.n.sz I * a.n.sz K * 4) 20 … ((i * a.n.sz K + k) * 4 + s) c else 0) ^ 2
    idx [sq, lay, f hi hk hs hc, Nat.zero_le, Net.tl, cut, lt_mul (lt_mul hi hk) hs, hc]; /-> ⊢ … = ((a.n.ix I i).d * ((a.n.ix K k).d / a.n.p.μ (s * 20 + c))) ^ 2 * a.Mh (s * 20 + c) (a.n.ix I i) (a.n.ix K k) ^ 2 -/ ring
  --> r : ℕ;  l : r < a.sq.nr (I * 24 + K)
  --> ⊢ 0 ≤ a.sq.rw (I * 24 + K) r ∧ √(a.sq.rw (I * 24 + K) r) ≤ a.n.fmx (10 * 24 + (I * 24 + K) / 24) * a.n.fmx (3 * 24 + (I * 24 + K) % 24)
  · have l := div_lt (n ▸ l)
    --> l : r / 4 < a.n.sz I * a.n.sz K ∧ r % 4 < 4
    have f := f (div_lt l.1).1 (div_lt l.1).2 l.2 (c := 0) (by simp)
    --> f : (a.n.fac.f ((240 + I) * 2048 + r / 4 / a.n.sz K) = (a.n.ix I (r / 4 / a.n.sz K)).d ∧ |(a.n.ix I (r / 4 / a.n.sz K)).d| ≤ a.n.fmx (240 + I)) ∧ a.n.fac.f ((72 + K) * 2048 + (r % 4 * 320 + r / 4 % a.n.sz K)) = (a.n.ix K (r / 4 % a.n.sz K)).d / a.n.p.μ (r % 4 * 20 + 0) ∧ |(a.n.ix K (r / 4 % a.n.sz K)).d / a.n.p.μ (r % 4 * 20 + 0)| ≤ a.n.fmx (72 + K)
    idx [sq, lay, sq_nonneg, Real.sqrt_sq_eq_abs, abs_mul, f]
    --> ⊢ |(a.n.ix I (r / 4 / a.n.sz K)).d| * |(a.n.ix K (r / 4 % a.n.sz K)).d / a.n.p.μ (r % 4 * 20 + 0)| ≤ a.n.fmx (10 * 24 + I) * a.n.fmx (3 * 24 + K)
    exact mul_le_mul f.1.2 f.2.2 (abs_nonneg _) (h.fmx (a := 10) p)

omit p q in
theorem z10 (w) : w * ∑ i : a.n.St, ∑ k : a.n.St, ∑ c ∈ range 80, (i.d * k.d / a.n.p.μ c * a.Mh c i k) ^ 2 ≤ a.z10 w := by
  rw [Mas.z10, sum_mul_range 24 24, h.sum2]
  --> ⊢ w * ∑ I ∈ range 24, ∑ K ∈ range 24, ∑ i ∈ range (a.n.sz I), ∑ k ∈ range (a.n.sz K), ∑ c ∈ range 80, ((a.n.ix I i).d * (a.n.ix K k).d / a.n.p.μ c * a.Mh c (a.n.ix I i) (a.n.ix K k)) ^ 2 ≤ ∑ a_1 ∈ range 24, ∑ i ∈ range 24, a.z10t (a_1 * 24 + i) (w * ↑(if (a_1 * 24 + i) / 24 < (a_1 * 24 + i) % 24 then 2 else if (a_1 * 24 + i) / 24 = (a_1 * 24 + i) % 24 then 1 else 0))
  refine le_trans ?_ (sumL fun I p => sumL fun K q => h.z10t p q _)
  --> ⊢ … ≤ ∑ i ∈ range 24, ∑ i_1 ∈ range 24, w * ↑(if (i * 24 + i_1) / 24 < (i * 24 + i_1) % 24 then 2 else if (i * 24 + i_1) / 24 = (i * 24 + i_1) % 24 then 1 else 0) * ∑ i_2 ∈ range (a.n.sz i), ∑ k ∈ range (a.n.sz i_1), a.n.tl (fun i k => ∑ c ∈ range 80, (i.d * k.d / a.n.p.μ c * a.Mh c i k) ^ 2) i i_1 i_2 k
  have this (f : ℕ → ℕ → ℝ) (e : ∀ I K, f I K = f K I) : w * ∑ I ∈ range 24, ∑ K ∈ range 24, f I K =
      ∑ I ∈ range 24, ∑ K ∈ range 24, w * (if I < K then 2 else if I = K then 1 else 0 : ℕ) * f I K := by
    rw [← add_self_div_two (∑ I ∈ _, ∑ K ∈ _, _ * f I K)]; nth_rw 3 [sum_comm]
    --> ⊢ … = (… + ∑ y ∈ range 24, ∑ x ∈ range 24, w * ↑(if x < y then 2 else if x = y then 1 else 0) * f x y) / 2
    simp only [← sum_add_distrib, sum_div, mul_sum]
    --> ⊢ ∑ x ∈ range 24, ∑ i ∈ range 24, w * f x i = ∑ x ∈ range 24, ∑ i ∈ range 24, (w * ↑(if x < i then 2 else if x = i then 1 else 0) * f x i + w * ↑(if i < x then 2 else if i = x then 1 else 0) * f i x) / 2
    exact sumR fun I _ => sumR fun K _ => by rw [e K]; /-> I : ℕ;  x✝¹ : I < 24;  K : ℕ;  x✝ : K < 24  ⊢ w * f I K = (w * ↑(if I < K then 2 else if I = K then 1 else 0) * f I K + w * ↑(if K < I then 2 else if K = I then 1 else 0) * f I K) / 2 -/ split_ifs <;> first | omega | ring
  refine (this _ fun I K => ?_).trans_le (sumL fun I p => sumL fun K q => by idx [Net.tl, le_rfl])
  --> I K : ℕ
  --> ⊢ … = ∑ i ∈ range (a.n.sz K), ∑ k ∈ range (a.n.sz I), ∑ c ∈ range 80, ((a.n.ix K i).d * (a.n.ix I k).d / a.n.p.μ c * a.Mh c (a.n.ix K i) (a.n.ix I k)) ^ 2
  rw [sum_comm]; /-> ⊢ ∑ y ∈ range (a.n.sz K), ∑ x ∈ range (a.n.sz I), ∑ c ∈ range 80, ((a.n.ix I x).d * (a.n.ix K y).d / a.n.p.μ c * a.Mh c (a.n.ix I x) (a.n.ix K y)) ^ 2 = … -/ simp only [h.symm _ (a.n.ix I _), mul_comm (a.n.ix I _).d]

theorem s1 (ht : t < a.n.q) (ok : (Pair.s1 ⟨a, t⟩).ok = 1) :
    (Pair.s1 ⟨a, t⟩).o.Box False 1 (I * 24 + K) (a.n.sz I * 4) (a.n.sz K) (fun r => a.n.tl (a.Mp t (r % 4)) I K (r / 4)) 33554432 := by
  have M : ((Pair.m ⟨a, t⟩).v (I * 24 + K)).Box _ _ _ := mulBox h.pl (fun _ _ => h.G1 p q) (fun _ _ => h.K1 ht) (by simp) (by simp) fun _ _ _ _ => rfl
  --> M : ({ a := a, t := t }.m.v (I * 24 + K)).Box (a.n.sz I * a.n.sz K * 4) 16 fun x x_1 => ∑ K_1 ∈ range 1, ∑ i ∈ range 20, a.n.tl (a.Mh (x % 4 * 20 + i)) I K (x / 4 / a.n.sz K) (x / 4 % a.n.sz K) * a.n.p.K0 t (x_1 * 20 + i)
  refine (M.move (ok := fun r k => k < a.n.sz K ∧ r % 4 * 20 < a.n.sl) (i := fun r k => (r / 4 * a.n.sz K + k) * 4 + r % 4)
    (j := fun r k => xr (a.n.sec I (r / 4)) (a.n.sec K k) * 4 + r % 4) (fun r _ => (r / 4 / a.n.sz K * 4 + r % 4, r / 4 % a.n.sz K))
    (fun r k e => ⟨by idx [Nat.div_add_mod'], fun l _ => ?_⟩) fun r _ k l => ?_).pack (Store.ok0 (by exact h.pl) ok) (lt_mul p q) (by idx [Pair.p1, Pair.pack, Pair.n, lay])
  --> r k : ℕ;  e : k < a.n.sz K ∧ r % 4 * 20 < a.n.sl
  --> l : (r / 4 * a.n.sz K + k) * 4 + r % 4 < a.n.sz I * a.n.sz K * 4
  --> x✝ : xr (a.n.sec I (r / 4)) (a.n.sec K k) * 4 + r % 4 < 16  ⊢ r < a.n.sz I * 4 ∧ k < a.n.sz K
  · have := div_lt (div_lt l).1
    --> this : ((r / 4 * a.n.sz K + k) * 4 + r % 4) / 4 / a.n.sz K < a.n.sz I ∧ ((r / 4 * a.n.sz K + k) * 4 + r % 4) / 4 % a.n.sz K < a.n.sz K
    idx [] at this; /-> this : r / 4 < a.n.sz I ∧ k < a.n.sz K -/ omega
  --> r : ℕ;  x✝ : r < a.n.sz I * 4;  k : ℕ;  l : k < a.n.sz K  ⊢ (long)
  have := xr_lt (a.n.sec I (r / 4)) (a.n.sec K k)
  --> this : xr (a.n.sec I (r / 4)) (a.n.sec K k) < 4  ⊢ (long)
  have : r / 4 * a.n.sz K + k < a.n.sz I * a.n.sz K := lt_mul (by omega) l
  idx [Net.tl, Mp, h.ixs, sum_range_one]
  split_ifs; rfl; /-> h✝ : ¬((k < a.n.sz K ∧ r % 4 * 20 < a.n.sl) ∧ (r / 4 * a.n.sz K + k) * 4 + r % 4 < a.n.sz I * a.n.sz K * 4 ∧ xr (a.n.sec I (r / 4)) (a.n.sec K k) * 4 + r % 4 < 16)  ⊢ ∑ x ∈ range 20, a.Mh (r % 4 * 20 + x) (a.n.ix I (r / 4)) (a.n.ix K k) * a.n.p.K0 t ((xr (a.n.sec I (r / 4)) (a.n.sec K k) * 4 + r % 4) * 20 + x) = 0 -/ exact sum_eq_zero fun c e => by rw [mem_range] at e; /-> c : ℕ;  e : c < 20  ⊢ a.Mh (r % 4 * 20 + c) (a.n.ix I (r / 4)) (a.n.ix K k) * a.n.p.K0 t (… + c) = 0 -/ rw [h.zero (by omega) (by omega), zero_mul]

theorem s2 (ht : t < a.n.q) (o1 : (Pair.s1 ⟨a, t⟩).ok = 1) (ok : (Pair.s2 ⟨a, t⟩).ok = 1) :
    (Pair.s2 ⟨a, t⟩).o.Box False 1 (I * 24 + K) (a.n.sz I * 4) (a.n.sz K) (fun r => a.n.tl (a.Mp t (r % 4)) I K (r / 4)) 33554432 := by
  refine ((h.s1 q p ht o1).rd.move (ok := fun r k => r % 4 * 20 < a.n.sl) (i := fun r k => k * 4 + r % 4) (j := fun r k => r / 4)
    (fun r k => (k * 4 + r % 4, r / 4)) (by simp only [Prod.mk_inj]; omega) fun r _ k l => ?_).pack (Store.ok0 (by exact h.pl) ok) (lt_mul p q)
    (by idx [Pair.p2, Pair.pack, Pair.n, lay, Pair.rd])
  --> r : ℕ;  x✝ : r < a.n.sz I * 4;  k : ℕ;  l : k < a.n.sz K
  --> ⊢ a.n.tl (a.Mp t (r % 4)) I K (r / 4) k = if r % 4 * 20 < a.n.sl ∧ k * 4 + r % 4 < a.n.sz K * 4 ∧ r / 4 < a.n.sz I then a.n.tl (a.Mp t ((k * 4 + r % 4) % 4)) K I ((k * 4 + r % 4) / 4) (r / 4) else 0
  idx [Net.tl, Mp, h.symm _ (a.n.ix I _), xr_comm]
  --> ⊢ ∑ x ∈ range 20, a.Mh (r % 4 * 20 + x) (a.n.ix K k) (a.n.ix I (r / 4)) * a.n.p.K0 t ((xr (a.n.ix I (r / 4)).sc (a.n.ix K k).sc * 4 + r % 4) * 20 + x) = if … then ∑ x ∈ range 20, a.Mh (r % 4 * 20 + x) (a.n.ix K k) (a.n.ix I (r / 4)) * a.n.p.K0 t ((xr (a.n.ix I (r / 4)).sc (a.n.ix K k).sc * 4 + r % 4) * 20 + x) else 0
  split_ifs; rfl; /-> h✝ : ¬(r % 4 * 20 < a.n.sl ∧ k * 4 + r % 4 < a.n.sz K * 4 ∧ r / 4 < a.n.sz I)  ⊢ ∑ x ∈ range 20, a.Mh (r % 4 * 20 + x) (a.n.ix K k) (a.n.ix I (r / 4)) * a.n.p.K0 t ((xr (a.n.ix I (r / 4)).sc (a.n.ix K k).sc * 4 + r % 4) * 20 + x) = 0 -/ exact sum_eq_zero fun c e => by rw [mem_range] at e; /-> c : ℕ;  e : c < 20  ⊢ a.Mh (r % 4 * 20 + c) (a.n.ix K k) (a.n.ix I (r / 4)) * a.n.p.K0 t (… + c) = 0 -/ rw [h.zero (by omega) (by omega), zero_mul]

end Ok
end Mas
end Ice

end
end

section -- P.Tr4

/-! The trace of a fourth power. -/
noncomputable section
namespace Ice
open Finset
set_option maxHeartbeats 400000

def kapC (I J L : ℕ) : ℝ := (if L = I then (if I = J then 3 / 4 else 1 / 2) else 0) + if I < L then 1 else 0
def omC (I J : ℕ) : ℝ := if I ≤ J then if I = J then 2 else 4 else 0

theorem cyc4 {ι} [Fintype ι] (b : ι → ℕ) (F : ι → ι → ι → ι → ℝ) (e : ∀ i j l m, F i j l m = F l m j i) : ∑ i, ∑ j, ∑ l, ∑ m, F i j l m =
    ∑ i, ∑ j, ∑ l, ∑ m, (omC (b i) (b j) * kapC (b i) (b j) (b l) * kapC (b i) (b j) (b m) -
      (if b j = b i then 1 / 8 else 0) * (if b l = b i then 1 else 0) * (if b m = b i then 1 else 0)) * F i j l m := by
  have k (c : ι → ι → ι → ι → ℝ) (h : ∀ i j l m, c i j l m + c l m j i + c j i m l + c m l i j = 4) :
      ∑ i, ∑ j, ∑ l, ∑ m, F i j l m = ∑ i, ∑ j, ∑ l, ∑ m, c i j l m * F i j l m := by
    let R (c : ι → ι → ι → ι → ℝ) := ∑ i, ∑ j, ∑ l, ∑ m, c i j l m * F i j l m
    have r (c : ι → ι → ι → ι → ℝ) : R (fun i j l m => c l m j i) = R c := by
      simp only [R, ← Fintype.sum_prod_type']
      --> ⊢ ∑ x, c x.2.2.1 x.2.2.2 x.2.1 x.1 * F x.1 x.2.1 x.2.2.1 x.2.2.2 = ∑ x, c x.1 x.2.1 x.2.2.1 x.2.2.2 * F x.1 x.2.1 x.2.2.1 x.2.2.2
      exact Fintype.sum_equiv ⟨fun (i, j, l, m) => (l, m, j, i), fun (l, m, j, i) => (i, j, l, m), fun _ => rfl, fun _ => rfl⟩ _ _ fun _ => congrArg _ (e ..)
    trans (R c + R (fun i j l m => c l m j i) + R (fun i j l m => c j i m l) + R fun i j l m => c m l i j) / 4
    --> ⊢ ∑ i, ∑ j, ∑ l, ∑ m, F i j l m = (((R c + R fun i j l m => c l m j i) + R fun i j l m => c j i m l) + R fun i j l m => c m l i j) / 4
    · simp only [R, ← sum_add_distrib, ← add_mul, h, ← mul_sum]; /-> ⊢ ∑ i, ∑ j, ∑ l, ∑ m, F i j l m = (4 * ∑ i, ∑ i_1, ∑ i_2, ∑ i_3, F i i_1 i_2 i_3) / 4 -/ ring
    --> ⊢ (((R c + R fun i j l m => c l m j i) + R fun i j l m => c j i m l) + R fun i j l m => c m l i j) / 4 = …
    · change _ = R c; /-> ⊢ (((R c + R fun i j l m => c l m j i) + R fun i j l m => c j i m l) + R fun i j l m => c m l i j) / 4 = R c -/ linarith only [r c, r fun i j l m => c l m j i, r fun i j l m => c j i m l]
  refine k _ fun i j l m => ?_
  --> i j l m : ι  ⊢ (long)
  generalize b i = i, b j = j, b l = l, b m = m
  --> i j l m : ℕ  ⊢ (long)
  clear * -
  obtain ⟨n, a, b, c, d, e⟩ : ∃ n, n ≤ i ∧ n ≤ j ∧ n ≤ l ∧ n ≤ m ∧ (n = i ∨ n = j ∨ n = l ∨ n = m) := ⟨min (min i j) (min l m), by omega⟩
  have f {i} (h : n ≤ i) : i = n ∨ n < i ∧ n ≤ i ∧ ¬i ≤ n ∧ ¬i < n ∧ i ≠ n ∧ n ≠ i := by omega
  rcases f a with a | a <;> rcases f b with b | b <;> rcases f c with c | c <;> rcases f d with d | d <;> first | omega | norm_num [omC, kapC, a, b, c, d]

namespace Net
variable {n : Net} (M : n.Mat)
def NN : n.Mat := fun i k => ∑ l, M i l * l.σ * M l k
def NK (κ : ℕ → ℝ) : n.Mat := fun i k => ∑ l : n.St, κ (l.v / 320) * (M i l * (l.σ * M k l))
def tr4 : ℝ := ∑ i, ∑ k, NN M i k ^ 2 * (i.σ * k.σ)
theorem Ok.blk (h : n.Ok) {I k} (p : I < 24) (q : k < n.sz I) : (n.ix I k).v / 320 = I ∧ (n.ix I k).v % 320 = k := by
  have := h.sz p; rw [h.ixv p q]; /-> this : n.sz I ≤ 320  ⊢ (I * 320 + k) / 320 = I ∧ (I * 320 + k) % 320 = k -/ omega
end Net
open Net (NN NK tr4)

namespace Mc
variable (c : Mc) (x : ℕ)
def t4 : Tr4 := ⟨c, ⟨c.a, c.a.n.p.tx x⟩, x⟩
structure TOk : Prop extends a : c.a.Ok where
  lt : x < c.a.n.q
  o1 : (c.t4 x).pr.s1.ok = 1
  o2 : (c.t4 x).pr.s2.ok = 1
  ok : (c.t4 x).ok = 1
theorem t4n : (c.t4 x).n = c.a.n := rfl
def Mt : c.a.n.Mat := fun i k => c.x.s.o.mid 1 ((i.v / 320 * 24 + k.v / 320) * c.a.n.q + x) (i.v % 320) (k.v % 320)
structure Ok : Prop extends a : c.a.Ok where
  okX : c.x.s.okx = 1
  t : ∀ x < c.a.n.q, c.TOk x
variable {c x} {I K : ℕ}

namespace TOk
variable (h : c.TOk x)
include h

theorem s (p : I < 24) (q : K < 24) : (c.t4 x).s.o.Box True 1 (I * 24 + K) (c.a.n.sz I) (c.a.n.sz K) (c.a.n.tl (c.a.Mx x) I K) := by
  have o : Store.Ok ⟨_, _, 576, (c.t4 x).ph.g⟩ True := Store.okX (s := (c.t4 x).s) h.pl (flagA h.ok).1
  --> o : { pl := (c.t4 x).n.pl, b := (c.t4 x).n.sb 6 + (c.t4 x).x * 576, nt := 576, g := (c.t4 x).ph.g }.Ok True
  obtain ⟨k, t, -⟩ := h.pt x h.lt
  --> k : kwAbs (c.a.n.p.kw x) ≤ 4;  t : c.a.n.p.tx x < min c.a.n.q c.a.n.p.nT
  replace t := (lt_min_iff.1 t).1
  --> t : c.a.n.p.tx x < c.a.n.q
  obtain ⟨s, b, e⟩ : ∃ s : Opd, s.Box False 1 (I * 24 + K) (c.a.n.sz I * 4) (c.a.n.sz K) (fun r => c.a.n.tl (c.a.Mp (c.a.n.p.tx x) (r % 4)) I K (r / 4)) 33554432 ∧
      ((c.t4 x).ph.up (I * 24 + K) ∧ (c.t4 x).ph.o1 = s ∨ ¬(c.t4 x).ph.up (I * 24 + K) ∧ (c.t4 x).ph.o2 = s) :=
    (em _).elim (fun e => ⟨_, h.s1 p q t h.o1, .inl ⟨e, rfl⟩⟩) fun e => ⟨_, h.s2 p q t h.o1 h.o2, .inr ⟨e, rfl⟩⟩
  refine ⟨o.phi (lt_mul p q) e b.is k (h.cn x) (fun r k => ?_) (h.trix p q x), ?_⟩
  --> r k : ℕ
  --> ⊢ cut (c.a.n.sz I) (c.a.n.sz K) (c.a.n.tl (c.a.Mx x) I K) r k = ∑ s ∈ range 4, kwOf (c.t4 x).ph.c s * cut (c.a.n.sz I * 4) (c.a.n.sz K) (fun r => c.a.n.tl (c.a.Mp (c.a.n.p.tx x) (r % 4)) I K (r / 4)) (r * 4 + s) k
  · rw [cut]; split_ifs
    --> h✝ : r < c.a.n.sz I ∧ k < c.a.n.sz K  ⊢ c.a.n.tl (c.a.Mx x) I K r k = …
    · exact (h.Mx_eq ..).trans (sumR fun s _ => by rw [cut, if_pos (by omega)]; idx []; /-> b : s✝.Box False 1 (I * 24 + K) (c.a.n.sz I * 4) (c.a.n.sz K) … 33554432;  e : (c.t4 x).ph.up (I * 24 + K) ∧ (c.t4 x).ph.o1 = s✝ ∨ ¬(c.t4 x).ph.up (I * 24 + K) ∧ (c.t4 x).ph.o2 = s✝;  s : ℕ;  x✝ : s < 4  ⊢ kwOf (c.a.n.p.kw x) s * c.a.Mp (c.a.n.p.tx x) s (c.a.n.ix I r) (c.a.n.ix K k) = kwOf (c.t4 x).ph.c s * c.a.n.tl (c.a.Mp (c.a.n.p.tx x) s) I K r k -/ rfl)
    --> h✝ : ¬(r < c.a.n.sz I ∧ k < c.a.n.sz K)
    --> ⊢ 0 = ∑ s ∈ range 4, kwOf (c.t4 x).ph.c s * cut (c.a.n.sz I * 4) (c.a.n.sz K) (fun r => c.a.n.tl (c.a.Mp (c.a.n.p.tx x) (r % 4)) I K (r / 4)) (r * 4 + s) k
    · exact (sum_eq_zero fun s _ => by rw [cut, if_neg (by omega), mul_zero]).symm
  --> ⊢ levOf ((c.t4 x).s.o.D (I * 24 + K)) = 0 ∨ nrOf ((c.t4 x).s.o.D (I * 24 + K)) = c.a.n.sz I ∧ nkOf ((c.t4 x).s.o.D (I * 24 + K)) = c.a.n.sz K
  have d : (c.t4 x).ph.D (I * 24 + K) = s.D (I * 24 + K) := by rcases e with e | e <;> simp only [Phi.D, e, if_true, if_false]
  have := (o.is (d := (c.t4 x).s.o.D _) (lt_mul p q) rfl).1
  --> this : { pl := (c.t4 x).n.pl, b := (c.t4 x).n.sb 6 + (c.t4 x).x * 576, nt := 576, g := (c.t4 x).ph.g }.g.ok (I * 24 + K) ((c.t4 x).s.o.D (I * 24 + K))
  simp only [Phi.g, d] at this
  --> this : levOf ((c.t4 x).s.o.D (I * 24 + K)) = 0 ∨ levOf ((c.t4 x).s.o.D (I * 24 + K)) ≤ levOf (s.D (I * 24 + K)) ∧ nrOf (s.D (I * 24 + K)) = nrOf ((c.t4 x).s.o.D (I * 24 + K)) * 4 ∧ nkOf (s.D (I * 24 + K)) = nkOf ((c.t4 x).s.o.D (I * 24 + K))
  have := b.dim; /-> this : levOf (s.D (I * 24 + K)) = 0 ∨ nrOf (s.D (I * 24 + K)) = c.a.n.sz I * 4 ∧ nkOf (s.D (I * 24 + K)) = c.a.n.sz K -/ omega

theorem one {t} (p : I < 24) (q : K < 24) (e : wI t = I ∧ t % 24 = K) (l : I + (c.t4 x).m.nK t ≤ 25) (κ : ℕ → ℝ)
    (z : ∀ f : ℕ → ℝ, ∑ L ∈ range ((c.t4 x).m.nK t), ((c.t4 x).m.den t L : ℝ)⁻¹ * f (I + (L - 1)) = ∑ L ∈ range 24, κ L * f L) (w) :
    w * ∑ i ∈ range (c.a.n.sz I), ∑ k ∈ range (c.a.n.sz K), c.a.n.tl (fun i k => NK (c.a.Mx x) κ k i ^ 2 * (i.σ * k.σ)) I K i k ≤ (c.t4 x).one t w := by
  have L {K} (q : K < 24) : (c.t4 x).L.o.Box True 0 (I * 24 + K) _ _ _ :=
    (h.sc (h.s p q).rd q 5 0).pack (Store.okX (by exact h.pl) (flagA h.ok).2.1) (lt_mul p q) (by idx [Tr4.pL, Net.pack, t4n, Tr4.rd])
  --> L : ∀ {K : ℕ}, K < 24 → (c.t4 x).L.o.Box True 0 (I * 24 + K) (c.a.n.sz I) (c.a.n.sz K) fun r k => (c.a.n.ix K k).f 5 0 * c.a.n.tl (c.a.Mx x) I K r k
  have b {L} (_ : L < (c.t4 x).m.nK t) : I + (L - 1) < 24 := by omega
  have M : ((c.t4 x).m.v t).Box (c.a.n.sz K) (c.a.n.sz I) (c.a.n.tl (NK (c.a.Mx x) κ) K I) := by
    obtain ⟨rfl, rfl⟩ := e
    --> p : wI t < 24;  l : wI t + (c.t4 x).m.nK t ≤ 25
    --> z : ∀ (f : ℕ → ℝ), ∑ L ∈ range ((c.t4 x).m.nK t), (↑((c.t4 x).m.den t L))⁻¹ * f (wI t + (L - 1)) = ∑ L ∈ range 24, κ L * f L
    --> L : ∀ {K : ℕ}, K < 24 → (c.t4 x).L.o.Box True 0 (wI t * 24 + K) (c.a.n.sz (wI t)) (c.a.n.sz K) fun r k => (c.a.n.ix K k).f 5 0 * c.a.n.tl (c.a.Mx x) (wI t) K r k
    --> b : ∀ {L : ℕ}, L < (c.t4 x).m.nK t → wI t + (L - 1) < 24;  q : t % 24 < 24
    --> ⊢ ((c.t4 x).m.v t).Box (c.a.n.sz (t % 24)) (c.a.n.sz (wI t)) (c.a.n.tl (NK (c.a.Mx x) κ) (t % 24) (wI t))
    refine (Mul.box (M := (c.t4 x).m) h.pl (fun _ e => h.sz (b e)) (fun _ e => h.s q (b e)) fun _ e => L (b e)).eq fun r _ k _ => ?_
    --> r : ℕ;  x✝¹ : r < c.a.n.sz (t % 24);  k : ℕ;  x✝ : k < c.a.n.sz (wI t)
    --> ⊢ c.a.n.tl (NK (c.a.Mx x) κ) (t % 24) (wI t) r k = ∑ K ∈ range ((c.t4 x).m.nK t), (↑((c.t4 x).m.den t K))⁻¹ * ∑ i ∈ range (c.a.n.sz (wI t + (K - 1))), c.a.n.tl (c.a.Mx x) (t % 24) (wI t + (K - 1)) r i * ((c.a.n.ix (wI t + (K - 1)) i).f 5 0 * c.a.n.tl (c.a.Mx x) (wI t) (wI t + (K - 1)) k i)
    refine (h.sum _).trans (.trans (sumR fun L _ => ?_) (z fun L => ∑ i ∈ range (c.a.n.sz L),
      c.a.n.tl (c.a.Mx x) (t % 24) L r i * ((c.a.n.ix L i).σ * c.a.n.tl (c.a.Mx x) (wI t) L k i)).symm)
    --> L : ℕ;  x✝ : L < 24
    --> ⊢ ∑ k_1 ∈ range (c.a.n.sz L), κ ((c.a.n.ix L k_1).v / 320) * (c.a.Mx x (c.a.n.ix (t % 24) r) (c.a.n.ix L k_1) * ((c.a.n.ix L k_1).σ * c.a.Mx x (c.a.n.ix (wI t) k) (c.a.n.ix L k_1))) = κ L * ∑ i ∈ range (c.a.n.sz L), c.a.n.tl (c.a.Mx x) (t % 24) L r i * ((c.a.n.ix L i).σ * c.a.n.tl (c.a.Mx x) (wI t) L k i)
    idx [sum_range, h.blk, mul_sum, Net.tl]
  have n : (c.t4 x).sq.nr t = c.a.n.sz K ∧ (c.t4 x).sq.nk t = c.a.n.sz I := by idx [Tr4.sq, t4n, e]
  have S := Ssq.le (s := (c.t4 x).sq) M (by simp only [n, cut_sup]) zero_le_one (by simp [Tr4.sq])
  --> S : ∀ (d p : ℕ) (w : ℝ), w * ∑ r ∈ range ((c.t4 x).sq.nr t), ∑ k ∈ range ((c.t4 x).sq.nk t), (c.t4 x).sq.rw t r * (if (c.t4 x).sq.on t p r k then cut (c.a.n.sz K) (c.a.n.sz I) (c.a.n.tl (NK (c.a.Mx x) κ) K I) r k else 0) ^ 2 ≤ ssqU w ((c.t4 x).sq.tot t d p) (1 * (c.t4 x).sq.err t d)
  simp only [one_mul, n] at S
  --> S : ∀ (d p : ℕ) (w : ℝ), w * ∑ x_1 ∈ range (c.a.n.sz K), ∑ x_2 ∈ range (c.a.n.sz I), (c.t4 x).sq.rw t x_1 * (if (c.t4 x).sq.on t p x_1 x_2 then cut (c.a.n.sz K) (c.a.n.sz I) (c.a.n.tl (NK (c.a.Mx x) κ) K I) x_1 x_2 else 0) ^ 2 ≤ ssqU w ((c.t4 x).sq.tot t d p) ((c.t4 x).sq.err t d)
  refine le_of_eq_of_le ?_ (add_le_add (S _ 0 w) (S _ 1 (-w)))
  --> ⊢ … = w * ∑ x_1 ∈ range (c.a.n.sz K), ∑ x_2 ∈ range (c.a.n.sz I), (c.t4 x).sq.rw t x_1 * (if (c.t4 x).sq.on t 0 x_1 x_2 then cut (c.a.n.sz K) (c.a.n.sz I) (c.a.n.tl (NK (c.a.Mx x) κ) K I) x_1 x_2 else 0) ^ 2 + -w * ∑ x_1 ∈ range (c.a.n.sz K), ∑ x_2 ∈ range (c.a.n.sz I), (c.t4 x).sq.rw t x_1 * (if (c.t4 x).sq.on t 1 x_1 x_2 then cut (c.a.n.sz K) (c.a.n.sz I) (c.a.n.tl (NK (c.a.Mx x) κ) K I) x_1 x_2 else 0) ^ 2
  rw [neg_mul, ← sub_eq_add_neg, ← mul_sub, sum_comm]; simp only [← sum_sub_distrib]
  --> ⊢ w * ∑ y ∈ range (c.a.n.sz K), ∑ x_1 ∈ range (c.a.n.sz I), c.a.n.tl … I K x_1 y = w * ∑ x_1 ∈ range (c.a.n.sz K), ∑ x_2 ∈ range (c.a.n.sz I), (… - …)
  refine congrArg _ (sumR fun r u => sumR fun k v => ?_)
  --> r : ℕ;  u : r < c.a.n.sz K;  k : ℕ;  v : k < c.a.n.sz I
  --> ⊢ c.a.n.tl … I K k r = (c.t4 x).sq.rw t r * (if (c.t4 x).sq.on t 0 r k then cut (c.a.n.sz K) (c.a.n.sz I) (c.a.n.tl (NK (c.a.Mx x) κ) K I) r k else 0) ^ 2 - (c.t4 x).sq.rw t r * (if (c.t4 x).sq.on t 1 r k then cut (c.a.n.sz K) (c.a.n.sz I) (c.a.n.tl (NK (c.a.Mx x) κ) K I) r k else 0) ^ 2
  have s (i) : c.a.n.st i / 4 = 0 ∨ c.a.n.st i / 4 = 1 := by simp only [Net.st, sum_range_succ, sum_range_zero]; split_ifs <;> omega
  rcases s (K * 320 + r) with a | a <;> rcases s (I * 320 + k) with b | b <;>
    simp [Tr4.sq, t4n, e, Net.sg, a, b, cut, u, v, Net.tl, Net.St.σ, h.ixv p v, h.ixv q u, sgn]

theorem up (w) : w * tr4 (c.a.Mx x) ≤ (c.t4 x).up w := by
  have E {n} (M : Net.Mat n) (e : ∀ i k, M i k = M k i) : tr4 M = ∑ i : n.St, ∑ k : n.St, (omC (i.v / 320) (k.v / 320) * (NK M (kapC (i.v / 320) (k.v / 320)) k i ^ 2 * (i.σ * k.σ)) +
      -(if k.v / 320 = i.v / 320 then 1 / 8 else 0) * (NK M (if · = i.v / 320 then 1 else 0) k i ^ 2 * (i.σ * k.σ))) := by
    have := cyc4 (·.v / 320) (fun i j l m : n.St => M j l * (l.σ * M i l) * (M j m * (m.σ * M i m)) * (i.σ * j.σ)) fun i j l m => by simp only [e l, e m]; /-> i j l m : n.St  ⊢ M j l * (l.σ * M i l) * (M j m * (m.σ * M i m)) * (i.σ * j.σ) = M j m * (j.σ * M j l) * (M i m * (i.σ * M i l)) * (l.σ * m.σ) -/ ring
    --> this : ∑ i, ∑ j, ∑ l, ∑ m, M j l * (l.σ * M i l) * (M j m * (m.σ * M i m)) * (i.σ * j.σ) = ∑ i, ∑ j, ∑ l, ∑ m, (omC (i.v / 320) (j.v / 320) * kapC (i.v / 320) (j.v / 320) (l.v / 320) * kapC (i.v / 320) (j.v / 320) (m.v / 320) - ((if j.v / 320 = i.v / 320 then 1 / 8 else 0) * if l.v / 320 = i.v / 320 then 1 else 0) * if m.v / 320 = i.v / 320 then 1 else 0) * (M j l * (l.σ * M i l) * (M j m * (m.σ * M i m)) * (i.σ * j.σ))
    convert this using 1 <;> refine sum_congr rfl fun i _ => sum_congr rfl fun j _ => ?_ <;>
      simp only [NN, NK, sq, ↓sum_mul_sum] <;> simp only [sum_mul, mul_sum, ← sum_add_distrib, e j] <;> congr! 2 <;> ring
  rw [E _ (h.symx x), h.sum2, Tr4.up, sum_range_add _ 576 24, sum_mul_range 24 24, ← sum_add_distrib, mul_sum]
  refine sumL fun I p => ?_
  --> I : ℕ;  p : I < 24  ⊢ (long)
  have e : wI (576 + I) = I ∧ (576 + I) % 24 = I := by simp [wI]; /-> ⊢ (576 + I) % 24 = I -/ omega
  simp only [e, le_rfl, Nat.le_add_right, if_true]
  grw [← h.one p p e (by simp [Tr4.m]; omega) (if · = I then 1 else 0) (by simp [Tr4.m, p])]
  refine le_of_eq_of_le ?_ (add_le_add_left (sumL (f := fun K => w * omC I K * ∑ i ∈ range (c.a.n.sz I), ∑ k ∈ range (c.a.n.sz K),
    c.a.n.tl (fun i k => NK (c.a.Mx x) (kapC I K) k i ^ 2 * (i.σ * k.σ)) I K i k) fun K q => ?_) _)
  · rw [sumR fun K q => sumR fun i u => sumR fun k v => by rw [(h.blk p u).1, (h.blk q v).1]]
    simp only [sum_add_distrib, ← mul_sum, mul_assoc w, Net.tl]; simp [p]; ring
  --> K : ℕ;  q : K < 24
  --> ⊢ w * omC I K * ∑ i ∈ range (c.a.n.sz I), ∑ k ∈ range (c.a.n.sz K), c.a.n.tl (fun i k => NK (c.a.Mx x) (kapC I K) k i ^ 2 * (i.σ * k.σ)) I K i k ≤ if wI (I * 24 + K) ≤ (I * 24 + K) % 24 then (c.t4 x).one (I * 24 + K) (w * if 576 ≤ I * 24 + K then -0.125 else ↑(if (I * 24 + K) / 24 = (I * 24 + K) % 24 then 2 else 4)) else 0
  have e : wI (I * 24 + K) = I ∧ (I * 24 + K) % 24 = K := by idx [wI, if_pos]
  have n : ¬576 ≤ I * 24 + K := by omega
  by_cases l : I ≤ K <;> idx [e, n, omC, l, mul_zero, zero_mul, le_rfl, Nat.cast_ite, Nat.cast_ofNat]
  --> l : I ≤ K
  --> ⊢ (w * if I = K then 2 else 4) * … ≤ (c.t4 x).one (I * 24 + K) (w * if I = K then 2 else 4)
  refine h.one p q e (by idx [Tr4.m, n]; omega) _ (fun f => ?_) _
  --> f : ℕ → ℝ
  --> ⊢ ∑ L ∈ range ((c.t4 x).m.nK (I * 24 + K)), (↑((c.t4 x).m.den (I * 24 + K) L))⁻¹ * f (I + (L - 1)) = ∑ L ∈ range 24, kapC I K L * f L
  idx [Tr4.m, n]
  --> ⊢ ∑ x ∈ range (25 - I), (↑(if x = 0 then if I = K then 4 else 0 else if x = 1 then 2 else 1))⁻¹ * f (I + (x - 1)) = ∑ L ∈ range 24, kapC I K L * f L
  rw [show 25 - I = 23 - I + 1 + 1 by omega, show 24 = I + 1 + (23 - I) by omega, sum_range_succ', sum_range_succ', sum_range_add, sum_range_succ]
  simp (disch := omega) [sum_range, kapC, if_pos, if_neg, add_assoc I, add_comm 1]; /-> ⊢ ∑ i, f (I + (↑i + 1)) + 2⁻¹ * f I + (if I = K then 4 else 0)⁻¹ * f I = (if I = K then 3 / 4 * f I else 2⁻¹ * f I) + ∑ i, f (I + (↑i + 1)) -/ split_ifs <;> ring

theorem nu (p : I < 24) (q : K < 24) : c.a.n.Bd (c.a.Mx x) I K (c.nu (x * 576 + (I * 24 + K))) := by
  have u {I K} (q : K < 24) (l : I ≤ K) : upT (I * 24 + K) = I * 24 + K := by unfold upT; /-> ⊢ min ((I * 24 + K) / 24) ((I * 24 + K) % 24) * 24 + max ((I * 24 + K) / 24) ((I * 24 + K) % 24) = I * 24 + K -/ omega
  idx [Mc.nu]
  --> ⊢ c.a.n.Bd (c.a.Mx x) I K (if c.claim (x * 576 + upT (I * 24 + K)) = 0 then c.a.tri (x * 576 + upT (I * 24 + K)) else ↑(8 - c.claim (x * 576 + upT (I * 24 + K)) % 4) * un (c.claim (x * 576 + upT (I * 24 + K)) / 4 + 28))
  refine .sym (h.symx x) (fun t => if c.claim (x * 576 + t) = 0 then c.a.tri (x * 576 + t) else (8 - c.claim (x * 576 + t) % 4 : ℕ) * un (c.claim (x * 576 + t) / 4 + 28))
    (fun K q I l => ?_) p q
  --> p : I✝ < 24;  q✝ : K✝ < 24;  l : I ≤ K
  --> ⊢ c.a.n.Bd (c.a.Mx x) I K (if c.claim (x * 576 + (I * 24 + K)) = 0 then c.a.tri (x * 576 + (I * 24 + K)) else ↑(8 - c.claim (x * 576 + (I * 24 + K)) % 4) * un (c.claim (x * 576 + (I * 24 + K)) / 4 + 28))
  split_ifs with e
  --> e : c.claim (x * 576 + (I * 24 + K)) = 0
  --> ⊢ c.a.n.Bd (c.a.Mx x) I K (c.a.tri (x * 576 + (I * 24 + K)))
  · exact u q l ▸ h.trix (l.trans_lt q) q x
  --> e : ¬c.claim (x * 576 + (I * 24 + K)) = 0  ⊢ c.a.n.Bd (c.a.Mx x) I K (… * …)
  refine (h.s (l.trans_lt q) q).is.bnd.cast (fun _ => rfl) ((((flagA h.ok).2.2 _ (by omega)).resolve_left e).trans_eq ?_)
  --> ⊢ (c.t4 x).c.nu ((c.t4 x).x * 576 + (I * 24 + K)) = … * …
  idx [Mc.nu, t4, u q l, e]
end TOk

theorem z11 (h : c.a.Ok) {w} (ok : Z11.ok ⟨c, w⟩ = 1) : (∀ x < c.a.n.q, c.TOk x) ∧ w * ∑ x ∈ range c.a.n.q, c.a.n.V x * tr4 (c.a.Mx x) ≤ Z11.up ⟨c, w⟩ := by
  have i {p : Prop} {d} {a : ℝ} (h : @ite _ p d a 1000 < 1000) : p := by_contra fun e => by simp [e] at h
  have T (t) (p : t < c.a.n.p.nT) := i (flagA ok t p)
  --> T : ∀ t < c.a.n.p.nT, { c := { c := c, w := w }.c, t := t, w := { c := c, w := w }.w }.pr.s1.ok = 1 ∧ { c := { c := c, w := w }.c, t := t, w := { c := c, w := w }.w }.pr.s2.ok = 1 ∧ ∀ x < { c := { c := c, w := w }.c, t := t, w := { c := c, w := w }.w }.c.a.n.q, { c := { c := c, w := w }.c, t := t, w := { c := c, w := w }.w }.Z x < 1000
  have l {x} (p) := (lt_min_iff.1 (h.pt x p).2.1).2
  --> l : ∀ {x : ℕ}, x < c.a.n.q → c.a.n.p.tx x < c.a.n.p.nT
  have k (x) (p : x < c.a.n.q) : c.TOk x := have ⟨a, b, d⟩ := T _ (l p); ⟨h, p, a, b, i ((if_pos rfl).symm.trans_lt (d x p))⟩
  refine ⟨k, le_of_le_of_eq ?_ (sumR fun t p => if_pos (T t p)).symm⟩
  --> ⊢ … ≤ ∑ i ∈ range c.a.n.p.nT, ∑ x ∈ range { c := { c := c, w := w }.c, t := i, w := { c := c, w := w }.w }.c.a.n.q, { c := { c := c, w := w }.c, t := i, w := { c := c, w := w }.w }.Z x
  dsimp only; rw [sum_comm, mul_sum]
  --> ⊢ ∑ i ∈ range c.a.n.q, w * (c.a.n.V i * tr4 (c.a.Mx i)) ≤ ∑ y ∈ range c.a.n.q, ∑ x ∈ range c.a.n.p.nT, { c := c, t := x, w := w }.Z y
  refine sumL fun x p => ?_
  --> x : ℕ;  p : x < c.a.n.q
  --> ⊢ w * (c.a.n.V x * tr4 (c.a.Mx x)) ≤ ∑ x_1 ∈ range c.a.n.p.nT, { c := c, t := x_1, w := w }.Z x
  simp only [TrT.Z, sum_ite_eq, mem_range, l p, if_true, ← mul_assoc]
  --> ⊢ w * c.a.n.V x * tr4 (c.a.Mx x) ≤ { c := c, t := c.a.n.p.tx x, w := w }.one x
  exact ((k x p).up _).trans_eq (if_pos (k x p).ok).symm

namespace Ok
variable (h : c.Ok) (hx : x < c.a.n.q)
include h hx

theorem X (p : I < 24) (q : K < 24) : c.x.s.o.Box True 1 ((I * 24 + K) * c.a.n.q + x) (c.a.n.sz I) (c.a.n.sz K) (c.a.n.tl (c.a.Mx x) I K) := by
  have T {N T} (g) (ψ e) := h.toX (X := c.x) (N := N) (T := T) rfl h.okX (lt_mul p q) hx g (by idx [Mc.x, Mas.lay]) le_rfl ψ e fun _ => (h.t x hx).nu p q
  by_cases l : I ≤ K
  --> l : I ≤ K
  · refine T (by idx [Mc.x, upT, min_eq_left, max_eq_right]; exact h.G0 p q) (fun r => (r / c.a.n.sz K, r % c.a.n.sz K)) fun r a k b => ?_
    --> r : ℕ;  a : r < c.a.n.sz I;  k : ℕ;  b : k < c.a.n.sz K
    --> ⊢ c.x.row (I * 24 + K) r k < c.a.n.sz I * c.a.n.sz K ∧ (c.x.lay (I * 24 + K)).sec r k < 4 ∧ (c.x.row (I * 24 + K) r k / c.a.n.sz K, c.x.row (I * 24 + K) r k % c.a.n.sz K) = (r, k) ∧ c.a.n.tl (c.a.Mx x) I K r k = ∑ c_1 ∈ range c.a.n.sl, c.a.n.tl (c.a.Mh c_1) I K (c.x.row (I * 24 + K) r k / c.a.n.sz K) (c.x.row (I * 24 + K) r k % c.a.n.sz K) * c.a.n.p.Kh x ((c.x.lay (I * 24 + K)).sec r k * 80 + c_1)
    idx [Mc.x, Mas.lay, l, lt_mul a b, xr_lt, Net.tl, Mas.Mx, h.ixs]
  --> l : ¬I ≤ K
  · refine T (by idx [Mc.x, upT, min_eq_right, max_eq_left]; exact h.G0 q p) (fun r => (r % c.a.n.sz I, r / c.a.n.sz I)) fun r a k b => ?_
    --> r : ℕ;  a : r < c.a.n.sz I;  k : ℕ;  b : k < c.a.n.sz K
    --> ⊢ c.x.row (I * 24 + K) r k < c.a.n.sz K * c.a.n.sz I ∧ (c.x.lay (I * 24 + K)).sec r k < 4 ∧ (c.x.row (I * 24 + K) r k % c.a.n.sz I, c.x.row (I * 24 + K) r k / c.a.n.sz I) = (r, k) ∧ c.a.n.tl (c.a.Mx x) I K r k = ∑ c_1 ∈ range c.a.n.sl, c.a.n.tl (c.a.Mh c_1) K I (c.x.row (I * 24 + K) r k / c.a.n.sz I) (c.x.row (I * 24 + K) r k % c.a.n.sz I) * c.a.n.p.Kh x ((c.x.lay (I * 24 + K)).sec r k * 80 + c_1)
    idx [Mc.x, Mas.lay, l, lt_mul b a, xr_lt, Net.tl, Mas.Mx, h.ixs, h.symm _ (c.a.n.ix I r)]

theorem mid (p : I < 24) (q : K < 24) : ∀ r < c.a.n.sz I, ∀ k < c.a.n.sz K, c.a.n.tl (c.Mt x) I K r k = c.x.s.o.mid 1 ((I * 24 + K) * c.a.n.q + x) r k := by
  intros; /-> a✝¹ : r✝ < c.a.n.sz I;  a✝ : k✝ < c.a.n.sz K  ⊢ c.a.n.tl (c.Mt x) I K r✝ k✝ = c.x.s.o.mid 1 ((I * 24 + K) * c.a.n.q + x) r✝ k✝ -/ idx [Net.tl, Mt, h.blk]

theorem Xt (p : I < 24) (q : K < 24) : c.x.s.o.x.Box True 1 ((I * 24 + K) * c.a.n.q + x) (c.a.n.sz I) (c.a.n.sz K) (c.a.n.tl (c.Mt x) I K) :=
  (h.X hx p q).exact.eq (h.mid hx p q)

theorem dN : ∑ i, ∑ k, ((NN (c.a.Mx x) i k - NN (c.Mt x) i k) * (i.f 7 0 * k.f 7 0)) ^ 2 ≤ c.dN x := by
  rw [h.sum2, Mc.dN, sum_mul_range 24 24]
  refine sumL fun I p => sumL fun K q => ?_
  --> I : ℕ;  p : I < 24;  K : ℕ;  q : K < 24
  --> ⊢ ∑ i ∈ range (c.a.n.sz I), ∑ k ∈ range (c.a.n.sz K), ((NN (c.a.Mx x) (c.a.n.ix I i) (c.a.n.ix K k) - NN (c.Mt x) (c.a.n.ix I i) (c.a.n.ix K k)) * ((c.a.n.ix I i).f 7 0 * (c.a.n.ix K k).f 7 0)) ^ 2 ≤ (c.a.n.fmx (168 + (I * 24 + K) / 24) * c.a.n.fmx (168 + (I * 24 + K) % 24) * ∑ K_1 ∈ range 24, c.dM (((I * 24 + K) / 24 * 24 + K_1) * c.a.n.q + x) ((K_1 * 24 + (I * 24 + K) % 24) * c.a.n.q + x)) ^ 2
  idx []
  --> ⊢ … ≤ (c.a.n.fmx (168 + I) * c.a.n.fmx (168 + K) * ∑ x_1 ∈ range 24, c.dM ((I * 24 + x_1) * c.a.n.q + x) ((x_1 * 24 + K) * c.a.n.q + x)) ^ 2
  refine Le.cutsq (.cutmul (.cutsum 24 (T := fun L i k => _) (fun L l => ?_) fun i _ k _ => (sum_sub_distrib ..).symm.trans (h.sum _))
    (mul_nonneg (h.fmx (a := 7) p) (h.fmx (a := 7) q)) fun i a k b => ?_)
  swap
  --> i : ℕ;  a : i < c.a.n.sz I;  k : ℕ;  b : k < c.a.n.sz K
  --> ⊢ |(c.a.n.ix I i).f 7 0 * (c.a.n.ix K k).f 7 0| ≤ c.a.n.fmx (168 + I) * c.a.n.fmx (168 + K)
  · rw [abs_mul]; /-> ⊢ |(c.a.n.ix I i).f 7 0| * |(c.a.n.ix K k).f 7 0| ≤ c.a.n.fmx (168 + I) * c.a.n.fmx (168 + K) -/ exact mul_le_mul (h.ff (a := 7) p a (by simp)).2 (h.ff (a := 7) q b (by simp)).2 (abs_nonneg _) (h.fmx (a := 7) p)
  --> L : ℕ;  l : L < 24
  --> ⊢ Le2 (cut (c.a.n.sz I) (c.a.n.sz K) fun i k => ∑ k_1 ∈ range (c.a.n.sz L), (c.a.Mx x (c.a.n.ix I i) (c.a.n.ix L k_1) * (c.a.n.ix L k_1).σ * c.a.Mx x (c.a.n.ix L k_1) (c.a.n.ix K k) - c.Mt x (c.a.n.ix I i) (c.a.n.ix L k_1) * (c.a.n.ix L k_1).σ * c.Mt x (c.a.n.ix L k_1) (c.a.n.ix K k))) (c.dM ((I * 24 + L) * c.a.n.q + x) ((L * 24 + K) * c.a.n.q + x))
  have s {m n T r} (e : Le2 (cut m n T) r) := e.cutmul (U := fun _ k => (c.a.n.ix L k).σ) zero_le_one fun _ _ k _ => by rcases (c.a.n.ix L k).σ_eq with e | e <;> simp [e]
  --> s : ∀ {m n : ℕ} {T : Tile} {r : ℝ}, Le2 (cut m n T) r → Le2 (cut m n fun i k => T i k * (c.a.n.ix L k).σ) (1 * r)
  have A := h.X hx p l
  --> A : c.x.s.o.Box True 1 ((I * 24 + L) * c.a.n.q + x) (c.a.n.sz I) (c.a.n.sz L) (c.a.n.tl (c.a.Mx x) I L)
  have B := h.X hx l q
  --> B : c.x.s.o.Box True 1 ((L * 24 + K) * c.a.n.q + x) (c.a.n.sz L) (c.a.n.sz K) (c.a.n.tl (c.a.Mx x) L K)
  refine (((s A.rad).cutmm B.is.bnd).add ((s (A.sup.cut.symm ▸ A.is.mid)).cutmm B.rad)).cast (fun z => ?_) (by simp [dM])
  --> z : ℕ × ℕ  ⊢ (long)
  simp only [cut]; split_ifs with e; swap; /-> e : ¬(z.1 < c.a.n.sz I ∧ z.2 < c.a.n.sz K)  ⊢ 0 = 0 + 0 -/ simp
  --> e : z.1 < c.a.n.sz I ∧ z.2 < c.a.n.sz K  ⊢ (long)
  rw [← sum_add_distrib]
  exact sumR fun i a => by simp only [← h.mid hx p l _ e.1 i a, ← h.mid hx l q i a _ e.2, Net.tl]; /-> i : ℕ;  a : i < c.a.n.sz L  ⊢ (long) -/ ring

end Ok
end Mc
end Ice

end
end

section -- P.Ops

/-! The operators on vectors that the tests use. -/
noncomputable section
namespace Ice
open Finset
set_option maxHeartbeats 400000

namespace Net
variable (n : Net)
abbrev Vs := ℕ → n.St → ℝ
abbrev ro (W : n.Vs) (I : ℕ) : Tile := fun r k => W r (n.ix I k)
abbrev fl (U : ℕ → n.Vs) (I : ℕ) : Tile := fun r c => U (r / n.sz I) c (n.ix I (r % n.sz I))
def tox (b : ℕ) (u : n.Vs) : n.Vs := fun x k => ∑ c ∈ range n.sl, u c k * n.p.Kh x (xr b k.sc * 80 + c)

namespace Ok
variable {n} (h : n.Ok) {m l t I x b : ℕ}
include h

theorem mulSt {b nt oA oB ta tb par T} {u v : ℕ → ℕ} (A B : n.Vs) (hA : ∀ K < 24, Opd.Box oA True par (u K) m (n.sz K) (n.ro A K))
    (hB : ∀ K < 24, Opd.Box oB True (1 - par) (v K) l (n.sz K) (n.ro B K)) (e : ∀ K, ta t K = u K ∧ tb t K = v K)
    (hT : ∀ r k, T r k = ∑ i, A r i * B k i := by exact fun _ _ => rfl) : (Mul.v ⟨n.pl, b, nt, oA, oB, fun _ => 24, ta, tb, fun _ _ => 1⟩ t).Box m l T :=
  mulBox h.pl hA hB (fun _ => h.sz) e fun _ _ _ _ => (hT ..).trans (h.sum _)

theorem toXv {X : ToX} (U) (ho : X.o.Box True 0 (X.src t) (m * n.sz I) n.sl (n.fl U I)) (hn : X.n = n) (ok : X.s.okx = 1) (hu : t < X.nb) (hx : x < n.q) (p : I < 24)
    (e : X.lay t = ⟨m, n.sz I, fun _ k => xr b (n.sec I k)⟩ ∧ X.par t = 0 ∧ X.row t = fun r k => r * n.sz I + k)
    (hb : X.bnd x t = X.o.bnd (X.src t) * n.K.o.bnd (x * 3) ∨ Le2 (Ice.cut m (n.sz I) (n.ro (fun r => n.tox b (U r) x) I)) (X.bnd x t)) :
    X.s.o.Box True 0 (t * n.q + x) m (n.sz I) (n.ro (fun r => n.tox b (U r) x) I) := by
  rw [← e.2.1]
  --> ⊢ X.s.o.Box True (X.par t) (t * n.q + x) m (n.sz I) (n.ro (fun r => n.tox b (U r) x) I)
  refine h.toX hn ok hu hx ho (by idx [e]) (by omega) (fun r => (r / n.sz I, r % n.sz I)) (fun r a k b => ?_) fun l => hb.elim (· ▸ l) id
  --> e : X.lay t = { nr := m, nk := n.sz I, sec := fun x k => xr b✝ (n.sec I k) } ∧ …
  --> hb : … ∨ Le2 (Ice.cut m (n.sz I) (n.ro (fun r => n.tox b✝ (U r) x) I)) (X.bnd x t);  r : ℕ;  a : r < m
  --> k : ℕ;  b : k < n.sz I
  --> ⊢ X.row t r k < m * n.sz I ∧ (X.lay t).sec r k < 4 ∧ (X.row t r k / n.sz I, X.row t r k % n.sz I) = (r, k) ∧ n.ro (fun r => n.tox b✝ (U r) x) I r k = ∑ c ∈ range n.sl, n.fl U I (X.row t r k) c * n.p.Kh x ((X.lay t).sec r k * 80 + c)
  idx [e, lt_mul a b, xr_lt, ro, fl, tox, h.ixs]
end Ok
end Net

namespace Mas
variable (a : Mas)
def opZ (b : ℕ) (w : a.n.St → ℝ) : a.n.Vs := fun c i => i.σ * ∑ j : a.n.St, if j.sc = b then w j * a.Mh c i j else 0
def opZt (b : ℕ) (u : a.n.Vs) (j : a.n.St) : ℝ := if j.sc = b then ∑ c ∈ range a.n.sl, ∑ i, a.Mh c j i * (i.f 2 c * u c i) else 0

namespace Ok
variable {a} (h : a.Ok) {m g b I c : ℕ}
include h

theorem opZ {Z : OpZ} (W) (hZ : Z.a = a) (ok : Z.s.okx = 1) (hg : g < Z.nc) (e : Z.sec g = b ∧ Z.m g = m) (hb : b < 4)
    (hw : ∀ K < 24, (Z.w (g * 24 + K)).Box m (a.n.sz K) (a.n.ro W K)) (p : I < 24) (hc : c < 80) :
    (Z.v (g * 24 + I) c).Box m (a.n.sz I) (a.n.ro (fun r => a.opZ b (W r) c) I) := by
  subst hZ
  --> h : Z.a.Ok;  W : Z.a.n.Vs;  hw : ∀ K < 24, (Z.w (g * 24 + K)).Box m (Z.a.n.sz K) (Z.a.n.ro W K)
  --> ⊢ (Z.v (g * 24 + I) c).Box m (Z.a.n.sz I) (Z.a.n.ro (fun r => Z.a.opZ b (W r) c) I)
  have S (K) (q : K < 24) : Z.s.o.Box True 0 (g * 24 + K) _ _ _ :=
    (h.cmp (hw K q) q hb).pack (Store.okX (by exact h.pl) ok) (lt_mul hg q) (by idx [OpZ.p, Net.pack, OpZ.n, e])
  --> S : ∀ K < 24, Z.s.o.Box True 0 (g * 24 + K) m (Z.a.n.cnt K b) fun r k => Z.a.n.ro W K r (Z.a.n.lo K b + k)
  rw [OpZ.v, (dm p).2]
  --> ⊢ (Z.n.sc (Z.mul.v ((g * 24 + I) * 80 + c)) 5 I 0).Box m (Z.a.n.sz I) (Z.a.n.ro (fun r => Z.a.opZ b (W r) c) I)
  exact h.sc (mulBox h.pl S (fun K q => h.M p q hb hc) (fun _ q => h.cnt_le q hb) (fun _ => by idx [e])
    fun _ _ _ _ => (h.sum _).trans (sumR fun K q => h.sum_sec q hb fun j => W _ j * Z.a.Mh c _ j)) p 5 0

theorem opZt {Z : OpZt} (U : ℕ → a.n.Vs) (hZ : Z.a = a) (ok : Z.ok = 1) (hg : g < Z.nc) (e : Z.sec g = b ∧ Z.m = m) (hb : b < 4)
    (hu : ∀ K < 24, ∀ c < a.n.sl, (Z.u (g * 24 + K) c).Box m (a.n.sz K) (a.n.ro (U · c) K)) (p : I < 24) :
    (Z.v (g * 24 + I)).Box m (a.n.sz I) (a.n.ro (fun r => a.opZt b (U r)) I) := by
  subst hZ
  --> h : Z.a.Ok;  U : ℕ → Z.a.n.Vs
  --> hu : ∀ K < 24, ∀ c < Z.a.n.sl, (Z.u (g * 24 + K) c).Box m (Z.a.n.sz K) (Z.a.n.ro (fun x => U x c) K)
  --> ⊢ (Z.v (g * 24 + I)).Box m (Z.a.n.sz I) (Z.a.n.ro (fun r => Z.a.opZt b (U r)) I)
  have R (c) (l : c < Z.a.n.sl) : (reV (Z.rd.v ((g * 24 + I) * 80 + c)) (fun _ k => Z.a.n.lo I b ≤ k) (fun _ k => k - Z.a.n.lo I b) fun r _ => r).Box m (Z.a.n.sz I)
      (Z.a.n.ro (fun r j => if j.sc = b then ∑ i, Z.a.Mh c j i * (i.f 2 c * U r c i) else 0) I) := by
    have hc := l.trans_le h.sl80
    --> hc : c < 80
    have S (K) (q : K < 24 * 4) : Z.s.o.Box True 0 (((g * 24 + K / 4) * 80 + c) * 4 + K % 4) _ _ _ :=
      (h.cmp (h.sc (hu _ (div_lt q).1 c l) (div_lt q).1 2 c) (div_lt q).1 (div_lt q).2).pack (Store.okX (by exact h.pl) (flag.1 ok).1) (by omega)
        (by idx [OpZt.p, Net.pack, OpZt.n, e])
    --> S : ∀ K < 24 * 4, Z.s.o.Box True 0 (((g * 24 + K / 4) * 80 + c) * 4 + K % 4) m (Z.a.n.cnt (K / 4) (K % 4)) fun r k => (Z.a.n.ix (K / 4) (Z.a.n.lo (K / 4) (K % 4) + k)).f 2 c * Z.a.n.ro (fun x => U x c) (K / 4) r (Z.a.n.lo (K / 4) (K % 4) + k)
    have M : (Z.mul.v ((g * 24 + I) * 80 + c)).Box _ _ fun j r => ∑ i, Z.a.Mh c (Z.a.n.ix I j) i * (i.f 2 c * U r c i) :=
      mulBox (N := 24 * 4) h.pl (fun K q => h.M p (div_lt q).1 (div_lt q).2 hc) S (fun _ q => h.cnt_le (by omega) (by omega)) (fun _ => by idx []) fun j _ r _ => by
        --> j : ℕ;  x✝¹ : j < Z.a.n.sz I;  r : ℕ;  x✝ : r < m
        --> ⊢ ∑ i, Z.a.Mh c (Z.a.n.ix I j) i * (i.f 2 c * U r c i) = ∑ K ∈ range (24 * 4), ∑ i ∈ range (Z.a.n.cnt (K / 4) (K % 4)), Z.a.Mh c (Z.a.n.ix I j) (Z.a.n.ix (K / 4) (Z.a.n.lo (K / 4) (K % 4) + i)) * ((Z.a.n.ix (K / 4) (Z.a.n.lo (K / 4) (K % 4) + i)).f 2 c * Z.a.n.ro (fun x => U x c) (K / 4) r (Z.a.n.lo (K / 4) (K % 4) + i))
        rw [h.sum, sum_mul_range 24 4]
        refine sumR fun K q => ?_
        --> K : ℕ;  q : K < 24  ⊢ (long)
        rw [sumR (n := 4) fun b hb => by rw [(dm hb).1, (dm hb).2, ← h.sum_sec q hb fun i => Z.a.Mh c (Z.a.n.ix I j) i * (i.f 2 c * U r c i)], sum_comm]
        --> ⊢ ∑ k ∈ range (Z.a.n.sz K), Z.a.Mh c (Z.a.n.ix I j) (Z.a.n.ix K k) * ((Z.a.n.ix K k).f 2 c * U r c (Z.a.n.ix K k)) = ∑ y ∈ range (Z.a.n.sz K), ∑ x ∈ range 4, if (Z.a.n.ix K y).sc = x then Z.a.Mh c (Z.a.n.ix I j) (Z.a.n.ix K y) * ((Z.a.n.ix K y).f 2 c * U r c (Z.a.n.ix K y)) else 0
        simp [Net.St.sc_lt]
    --> M : (Z.mul.v ((g * 24 + I) * 80 + c)).Box (Z.a.n.sz I) m fun j r => ∑ i, Z.a.Mh c (Z.a.n.ix I j) i * (i.f 2 c * U r c i)
    replace S : Z.s1.o.Box False 0 ((g * 24 + I) * 80 + c) (Z.a.n.cnt I b) m _ :=
      (M.move (ok := fun k _ => k < Z.a.n.cnt I b) (i := fun k _ => Z.a.n.lo I b + k) (j := fun _ r => r) (fun k r => (k - Z.a.n.lo I b, r))
        (by simp +contextual) fun _ u _ v => (if_pos ⟨u, h.cnt p hb u, v⟩).symm).pack (Store.ok0 (by exact h.pl) (flag.1 ok).2) (by omega)
        (by idx [OpZt.p1, Net.pack, OpZt.cnt, OpZt.lo, OpZt.n, e])
    --> S : Z.s1.o.Box False 0 ((g * 24 + I) * 80 + c) (Z.a.n.cnt I b) m fun x x_1 => ∑ i, Z.a.Mh c (Z.a.n.ix I (Z.a.n.lo I b + x)) i * (i.f 2 c * U x_1 c i)
    have n : Z.a.n.cnt I b = Z.a.n.lo I (b + 1) - Z.a.n.lo I b := rfl
    refine S.rd.move (fun k r => (r, Z.a.n.lo I b + k)) (fun r k u => ⟨by simp [u], fun v _ => by have := h.cnt p hb v; omega⟩) fun r _ k v => ?_
    --> r : ℕ;  x✝ : r < m;  k : ℕ;  v : k < Z.a.n.sz I
    --> ⊢ Z.a.n.ro … I r k = if Z.a.n.lo I b ≤ k ∧ k - Z.a.n.lo I b < Z.a.n.cnt I b ∧ r < m then ∑ i, Z.a.Mh c (Z.a.n.ix I (Z.a.n.lo I b + (k - Z.a.n.lo I b))) i * (i.f 2 c * U r c i) else 0
    have := h.sec p hb k
    --> this : Z.a.n.lo I b ≤ k ∧ k < Z.a.n.lo I (b + 1) ↔ k < Z.a.n.sz I ∧ Z.a.n.sec I k = b
    simp only [Net.ro, h.ixs p v]; /-> ⊢ (if Z.a.n.sec I k = b then ∑ i, Z.a.Mh c (Z.a.n.ix I k) i * (i.f 2 c * U r c i) else 0) = … -/ split_ifs <;> first | omega | rw [Nat.add_sub_cancel' (by omega)] | rfl
  --> R : ∀ c < Z.a.n.sl, (reV (Z.rd.v ((g * 24 + I) * 80 + c)) (fun x k => Z.a.n.lo I b ≤ k) (fun x k => k - Z.a.n.lo I b) fun r x => r).Box m (Z.a.n.sz I) (Z.a.n.ro (fun r j => if j.sc = b then ∑ i, Z.a.Mh c j i * (i.f 2 c * U r c i) else 0) I)
  refine realV_is _ rfl ((Le.sumR _ fun c l => (R c l).rad).cast (fun _ => ?_) (by simp [OpZt.tot, reV, OpZt.n, Rd.v]))
    ((Le.sumR _ fun c l => (R c l).bnd).cast (fun _ => ?_) (by simp [OpZt.tot, reV, OpZt.n, Rd.v])) <;>
    simp [cut, Net.ro, Mas.opZt, OpZt.tot, OpZt.lo, dm p, e, reV, OpZt.n, Rd.v, -Nat.mul_add_mod_self_right]
end Ok
end Mas

namespace Mc
variable (c : Mc)
def app (b : ℕ) (u : c.a.n.Vs) : c.a.n.Vs := fun s i =>
  i.f 1 s * ∑ x ∈ range c.a.n.q, c.a.n.V x * c.a.n.p.KK x (xr b i.sc * 80 + s) * ∑ l : c.a.n.St, l.σ * (∑ k, c.a.n.tox b u x k * c.Mt x l k) * c.Mt x i l -
    c.a.opZ b (fun j => j.f 6 0 * c.a.opZt b u j) s i

theorem Ok.app {c} (h : Ok c) {A : App} {b m} (U) (hA : A.c = c ∧ A.sec = b ∧ A.m = m) (ok : A.ok = 1) (hb : b < 4)
    (H : ∀ I < 24, A.u.Box True 0 I (m * c.a.n.sz I) c.a.n.sl (c.a.n.fl U I)) (I) (p : I < 24) :
    A.s.o.Box True 0 I (m * c.a.n.sz I) c.a.n.sl (c.a.n.fl (fun r => c.app b (U r)) I) := by
  obtain ⟨rfl, rfl, rfl⟩ := hA
  --> h : A.c.Ok;  U : ℕ → A.c.a.n.Vs;  hb : A.sec < 4
  --> H : ∀ I < 24, A.u.Box True 0 I (A.m * A.c.a.n.sz I) A.c.a.n.sl (A.c.a.n.fl U I)
  --> ⊢ A.s.o.Box True 0 I (A.m * A.c.a.n.sz I) A.c.a.n.sl (A.c.a.n.fl (fun r => A.c.app A.sec (U r)) I)
  obtain ⟨o0, o1, o2, o3, o4, o5, o6⟩ := flag.1 ok
  --> o0 : A.x.s.okx = 1;  o1 : A.s1.okx = 1;  o2 : A.s2.ok = 1;  o3 : A.ts.s.okx = 1;  o4 : A.zt.ok = 1
  --> o5 : A.z.s.okx = 1;  o6 : A.s.okx = 1
  have X (x hx K q) := h.toXv (X := A.x) (b := A.sec) U (H K q) rfl o0 q (x := x) hx q ⟨rfl, rfl, rfl⟩ (.inl rfl)
  --> X : ∀ x < A.c.a.n.q, ∀ K < 24, A.x.s.o.Box True 0 (K * A.c.a.n.q + x) A.m (A.c.a.n.sz K) (A.c.a.n.ro (fun r => A.c.a.n.tox A.sec (U r) x) K)
  let Y (x r) (l : A.c.a.n.St) := l.σ * ∑ k, A.c.a.n.tox A.sec (U r) x k * A.c.Mt x l k
  have S1 (x hx I p) : A.s1.o.Box True 0 (x * 24 + I) _ _ (A.c.a.n.ro (Y x) I) :=
    (h.sc (v := A.m1.v (x * 24 + I)) (h.mulSt _ (fun k => A.c.Mt x (A.c.a.n.ix I k)) (X x hx) (fun _ => h.Xt hx p) fun _ => by idx [App.n]) p 5 0).pack
      (Store.okX (by exact h.pl) o1) (lt_mul hx p) (by idx [App.p1, Net.pack, App.n])
  --> S1 : ∀ x < A.c.a.n.q, ∀ I < 24, A.s1.o.Box True 0 (x * 24 + I) A.m (A.c.a.n.sz I) (A.c.a.n.ro (Y x) I)
  have S2 (x hx) : A.s2.o.Box False 0 (x * 24 + I) _ _ (A.c.a.n.ro (fun r i => ∑ l, Y x r l * A.c.Mt x i l) I) :=
    Val.Box.pack (v := A.m2.v (x * 24 + I)) (h.mulSt _ (fun k => A.c.Mt x (A.c.a.n.ix I k)) (S1 x hx) (fun _ => h.Xt hx p) fun _ => by idx [App.n])
      (Store.ok0 (by exact h.pl) o2) (lt_mul hx p) (by idx [App.p2, Net.pack, App.n])
  --> S2 : ∀ x < A.c.a.n.q, A.s2.o.Box False 0 (x * 24 + I) A.m (A.c.a.n.sz I) (A.c.a.n.ro (fun r i => ∑ l, Y x r l * A.c.Mt x i l) I)
  have T := h.toS (X := A.ts) rfl o3 p rfl (fun _ _ => xr_lt ..) S2
  --> T : (A.ts.v I).Box (A.m * A.n.sz I) A.c.a.n.sl fun r c => ∑ x ∈ range A.c.a.n.q, A.c.a.n.V x * A.c.a.n.p.KK x (xr A.sec (A.n.sec I (r % A.n.sz I)) * 80 + c) * A.c.a.n.ro (fun r i => ∑ l, Y x r l * A.c.Mt x i l) I (r / A.n.sz I) (r % A.n.sz I)
  have Zt (K) := h.opZt (Z := A.zt) (I := K) U rfl o4 one_pos ⟨rfl, rfl⟩ hb fun K q c l => by
    --> K : ℕ;  q : K < 24;  c : ℕ;  l : c < A.c.a.n.sl
    --> ⊢ (A.zt.u (0 * 24 + K) c).Box A.zt.m (A.c.a.n.sz K) (A.c.a.n.ro (fun x => U x c) K)
    rw [zero_mul, zero_add]; /-> ⊢ (A.zt.u K c).Box A.zt.m (A.c.a.n.sz K) (A.c.a.n.ro (fun x => U x c) K) -/ exact (Net.Ok.slice (n := A.n) (H K q).rd c).eq fun r _ k _ => by idx [l, Net.fl]
  --> Zt : ∀ K < 24, (A.zt.v (0 * 24 + K)).Box A.zt.m (A.c.a.n.sz K) (A.c.a.n.ro (fun r => A.c.a.opZt (A.zt.sec 0) (U r)) K)
  have Z (c) (l : c < A.c.a.n.sl) := h.opZ (Z := A.z) (fun r j => j.f 6 0 * A.c.a.opZt A.sec (U r) j) rfl o5 one_pos ⟨rfl, rfl⟩ hb
    (fun K q => by have := h.sc (Zt K q) q 6 0; rw [zero_mul, zero_add] at this ⊢; exact this) p (l.trans_le h.sl80)
  --> Z : ∀ c < A.c.a.n.sl, (A.z.v (0 * 24 + I) c).Box (A.z.m 0) (A.c.a.n.sz I) (A.c.a.n.ro (fun r => A.c.a.opZ (A.z.sec 0) (fun j => j.f 6 0 * A.c.a.opZt A.sec (U r) j) c) I)
  rw [zero_mul, zero_add] at Z
  --> Z : ∀ c < A.c.a.n.sl, (A.z.v I c).Box (A.z.m 0) (A.c.a.n.sz I) …
  refine (((h.facv (a := 1) T p (fun _ k => k) (fun r _ => r % _) (by simp) fun _ l _ _ => ⟨(div_lt l).2, by simp⟩).minus
    (Gat.box (g := A.g) Z rfl)).eq fun r (l : r < A.m * A.c.a.n.sz I) _ _ => ?_).pack (Store.okX (by exact h.pl) o6) p ⟨rfl, rfl, rfl, rfl, rfl⟩
  --> r : ℕ;  l : r < A.m * A.c.a.n.sz I;  x✝ : x✝¹ < A.c.a.n.sl
  --> ⊢ A.c.a.n.fl (fun r => A.c.app A.sec (U r)) I r x✝¹ = (A.c.a.n.ix I (r % A.n.sz I)).f 1 x✝¹ * ∑ x ∈ range A.c.a.n.q, A.c.a.n.V x * A.c.a.n.p.KK x (xr A.sec (A.n.sec I (r % A.n.sz I)) * 80 + x✝¹) * A.c.a.n.ro (fun r i => ∑ l, Y x r l * A.c.Mt x i l) I (r / A.n.sz I) (r % A.n.sz I) - A.c.a.n.ro (fun r => A.c.a.opZ (A.z.sec 0) (fun j => j.f 6 0 * A.c.a.opZt A.sec (U r) j) x✝¹) I (r / A.n.sz I) (r % A.n.sz I)
  rw [Net.fl, Mc.app, h.ixs p (div_lt l).2]; /-> ⊢ (A.c.a.n.ix I (r % A.c.a.n.sz I)).f 1 x✝¹ * ∑ x ∈ range A.c.a.n.q, A.c.a.n.V x * A.c.a.n.p.KK x (xr A.sec (A.c.a.n.sec I (r % A.c.a.n.sz I)) * 80 + x✝¹) * ∑ l, (l.σ * ∑ k, A.c.a.n.tox A.sec (U (r / A.c.a.n.sz I)) x k * A.c.Mt x l k) * A.c.Mt x (A.c.a.n.ix I (r % A.c.a.n.sz I)) l - A.c.a.opZ A.sec (fun j => j.f 6 0 * A.c.a.opZt A.sec (U (r / A.c.a.n.sz I)) j) x✝¹ (A.c.a.n.ix I (r % A.c.a.n.sz I)) = … -/ rfl

end Mc
end Ice

end
end

section -- P.Alg


/-! The matrices of the corner transfer matrix equations, in terms of the data. -/
noncomputable section
namespace Ice
open Finset Matrix Net
set_option maxHeartbeats 400000

abbrev Lg := Fin 320

theorem sum_leg {b} (hb : b < 4) (f : ℕ → ℝ) : ∑ s : Lg, (if b = s.1 / 80 then f s else 0) = ∑ c ∈ range 80, f (b * 80 + c) := by
  rw [← sum_range fun s => if b = s / 80 then f s else 0, sum_mul_range 4 80]
  --> ⊢ (∑ a ∈ range 4, ∑ i ∈ range 80, if b = (a * 80 + i) / 80 then f (a * 80 + i) else 0) = ∑ c ∈ range 80, f (b * 80 + c)
  simp [sum_range (n := 80), dm, hb]

def Pts.Rep (p : Pts) {Q} [Fintype Q] (V : Q → ℝ) (K : Matrix Q Lg ℝ) : Prop := ∀ s t u v : Lg, ∑ y, V y * (K y s * K y t * K y u * K y v) =
  if xr (s / 80) (t / 80) = xr (u / 80) (v / 80) then ∑ x ∈ range p.q, p.V x * (p.KK x s * p.KK x t * p.KK x u * p.KK x v) else 0

namespace Net
variable (n : Net)
def ss (p : Lg × n.St) : ℕ := xr (p.1 / 80) p.2.sc
def CCt (N : ℕ → n.Mat) : Matrix (Lg × n.St) (Lg × n.St) ℝ := of fun p q =>
  if xr (n.ss q) p.2.sc = p.1 / 80 then ∑ x ∈ range n.q, n.p.KK x p.1 * (n.V x * n.p.KK x q.1 * (N x p.2 q.2 * (p.2.f 7 0 * q.2.f 7 0))) else 0
def emb (b : ℕ) (u : n.Vs) (p : Lg × n.St) : ℝ := if xr b p.2.sc = p.1 / 80 then p.2.f 3 (p.1 % 80) * u (p.1 % 80) p.2 else 0
def tos (b : ℕ) (y : n.Vs) : n.Vs := fun s i => i.f 1 s * ∑ x ∈ range n.q, n.V x * n.p.KK x (xr b i.sc * 80 + s) * y x i
variable {n} {b : ℕ}

theorem emb_sub (u v) : n.emb b u - n.emb b v = n.emb b fun c i => u c i - v c i := by ext; simp only [Pi.sub_apply, emb]; /-> x✝ : Lg × n.St  ⊢ ((if xr b x✝.2.sc = ↑x✝.1 / 80 then x✝.2.f 3 (↑x✝.1 % 80) * u (↑x✝.1 % 80) x✝.2 else 0) - if xr b x✝.2.sc = ↑x✝.1 / 80 then x✝.2.f 3 (↑x✝.1 % 80) * v (↑x✝.1 % 80) x✝.2 else 0) = if xr b x✝.2.sc = ↑x✝.1 / 80 then x✝.2.f 3 (↑x✝.1 % 80) * (u (↑x✝.1 % 80) x✝.2 - v (↑x✝.1 % 80) x✝.2) else 0 -/ split_ifs <;> ring

namespace Ok
variable (h : n.Ok)
include h

theorem KK0 {c} (p : n.sl ≤ c) (q : c < 80) (x b) : n.p.KK x (b * 80 + c) = 0 := by rw [Pts.KK, h.dead _ _ (.inr (by rwa [(dm q).2])), zero_mul]

theorem dot_emb (f u : n.Vs) (z : ∀ c, n.sl ≤ c → c < 80 → ∀ b i, f (b * 80 + c) i = 0) :
    ∑ p : Lg × n.St, f p.1 p.2 * n.emb b u p = ∑ i : n.St, ∑ c ∈ range n.sl, f (xr b i.sc * 80 + c) i * (i.f 3 c * u c i) := by
  simp only [Fintype.sum_prod_type_right, emb, mul_ite, mul_zero]
  --> ⊢ (∑ x, ∑ x_1, if xr b x.sc = ↑x_1 / 80 then f (↑x_1) x * (x.f 3 (↑x_1 % 80) * u (↑x_1 % 80) x) else 0) = …
  refine sum_congr rfl fun i _ => ?_
  --> i : n.St;  x✝ : i ∈ univ
  --> ⊢ (∑ x, if xr b i.sc = ↑x / 80 then f (↑x) i * (i.f 3 (↑x % 80) * u (↑x % 80) i) else 0) = …
  rw [sum_leg (xr_lt ..) fun s => f s i * (i.f 3 (s % 80) * u (s % 80) i), sum_cut h.sl80 fun c p q => by rw [z c p q, zero_mul]]
  --> ⊢ ∑ i_1 ∈ range n.sl, f (xr b i.sc * 80 + i_1) i * (i.f 3 ((xr b i.sc * 80 + i_1) % 80) * u ((xr b i.sc * 80 + i_1) % 80) i) = …
  exact sumR fun c l => by rw [(dm (l.trans_le h.sl80)).2]

theorem C_vec (hb : b < 4) (N u) : n.CCt N *ᵥ n.emb b u = n.emb b (n.tos b fun x i => ∑ k, N x i k * n.tox b u x k) := by
  ext ⟨s, i⟩
  --> s : Lg;  i : n.St
  --> ⊢ (n.CCt N *ᵥ n.emb b u) (s, i) = n.emb b (n.tos b fun x i => ∑ k, N x i k * n.tox b u x k) (s, i)
  refine (h.dot_emb (fun t k => if xr (xr (t / 80) k.sc) i.sc = s / 80 then ∑ x ∈ range n.q, n.p.KK x s * (n.V x * n.p.KK x t * (N x i k * (i.f 7 0 * k.f 7 0))) else 0)
    u fun c p q => by simp [h.KK0 p q]).trans ?_
  --> ⊢ ∑ i_1, ∑ c ∈ range n.sl, (if xr (xr ((xr b i_1.sc * 80 + c) / 80) i_1.sc) i.sc = ↑s / 80 then ∑ x ∈ range n.q, n.p.KK x ↑s * (n.V x * n.p.KK x (xr b i_1.sc * 80 + c) * (N x i i_1 * (i.f 7 0 * i_1.f 7 0))) else 0) * (i_1.f 3 c * u c i_1) = …
  simp only [sum_range (n := n.sl), dm ((Fin.is_lt _).trans_le h.sl80), xr_xr b hb _ (St.sc_lt _), emb]
  --> ⊢ ∑ x, ∑ x_1, (if xr b i.sc = ↑s / 80 then ∑ x_2 ∈ range n.q, n.p.KK x_2 ↑s * (n.V x_2 * n.p.KK x_2 (xr b x.sc * 80 + ↑x_1) * (N x_2 i x * (i.f 7 0 * x.f 7 0))) else 0) * (x.f 3 ↑x_1 * u (↑x_1) x) = if xr b i.sc = ↑s / 80 then i.f 3 (↑s % 80) * n.tos b (fun x i => ∑ k, N x i k * n.tox b u x k) (↑s % 80) i else 0
  split_ifs with e; swap; /-> e : ¬xr b i.sc = ↑s / 80  ⊢ ∑ x, ∑ x_1, 0 * (x.f 3 ↑x_1 * u (↑x_1) x) = 0 -/ simp
  --> e : xr b i.sc = ↑s / 80  ⊢ ∑ x, ∑ x_1, (∑ x_2 ∈ range n.q, …) * (x.f 3 ↑x_1 * u (↑x_1) x) = …
  simp only [tos, e, Nat.div_add_mod', tox, sum_range (n := n.sl), Finset.mul_sum, Finset.sum_mul, sum_comm (s := range n.q), St.f_eq, Pts.KK, Pts.μ_add, Pts.μ_mod]
  --> ⊢ ∑ x, ∑ x_1, ∑ i_1 ∈ range n.q, n.p.Kh i_1 ↑s * n.p.μ ↑s * (n.V i_1 * (n.p.Kh i_1 (xr b x.sc * 80 + ↑x_1) * n.p.μ ↑x_1) * (N i_1 i x * (1 / i.d * (1 / x.d)))) * (x.d / n.p.μ ↑x_1 * u (↑x_1) x) = ∑ x, ∑ x_1, ∑ i_1 ∈ range n.q, i.d / n.p.μ ↑s * (n.p.μ ↑s / i.d ^ 2 * (n.V i_1 * (n.p.Kh i_1 ↑s * n.p.μ ↑s) * (N i_1 i x * (u (↑x_1) x * n.p.Kh i_1 (xr b x.sc * 80 + ↑x_1)))))
  congr! 3 with k _ c
  --> k : n.St;  a✝² : k ∈ univ;  c : Fin n.sl;  a✝¹ : c ∈ univ;  a✝ : x✝ ∈ range n.q
  --> ⊢ n.p.Kh x✝ ↑s * n.p.μ ↑s * (n.V x✝ * (n.p.Kh x✝ (xr b k.sc * 80 + ↑c) * n.p.μ ↑c) * (N x✝ i k * (1 / i.d * (1 / k.d)))) * (k.d / n.p.μ ↑c * u (↑c) k) = i.d / n.p.μ ↑s * (n.p.μ ↑s / i.d ^ 2 * (n.V x✝ * (n.p.Kh x✝ ↑s * n.p.μ ↑s) * (N x✝ i k * (u (↑c) k * n.p.Kh x✝ (xr b k.sc * 80 + ↑c)))))
  have := h.d i; have := h.d k; have := h.mu c; have := h.mu s; /-> this✝² : 0 < i.d;  this✝¹ : 0 < k.d;  this✝ : 0 < n.p.μ ↑c;  this : 0 < n.p.μ ↑s -/ field_simp

theorem fro_C {N M : ℕ → n.Mat} {r : ℕ → ℝ} (e : ∀ x < n.q, ∑ i, ∑ k, ((N x i k - M x i k) * (i.f 7 0 * k.f 7 0)) ^ 2 ≤ r x) :
    fro (n.CCt N - n.CCt M) ≤ √(∑ x ∈ range n.q, n.V x ^ 2 * (∑ s ∈ range 320, n.p.KK x s ^ 2) / n.p.fw x * r x) := by
  refine Le.fin (((h.frame_le (E := fun x (p : n.St × Lg × n.St) => n.V x * n.p.KK x p.2.1 * ((N x p.1 p.2.2 - M x p.1 p.2.2) * (p.1.f 7 0 * p.2.2.f 7 0)))
    (fun _ _ => .supp univ (by simp)) _ fun p => xr_lt (n.ss p.2) p.1.sc).comp (fun p => ((p.1.2, p.2), p.1.1 % 80))
    (fun p => ((.ofNat _ (xr (n.ss p.1.2) p.1.1.sc * 80 + p.2), p.1.1), p.1.2)) fun p => ?_).cast (fun _ => rfl) (Real.sqrt_le_sqrt (sumL fun x p => ?_)))
  --> p : (Lg × n.St) × Lg × n.St  ⊢ (long)
  · simp only [Matrix.sub_apply, CCt, of_apply]
    split_ifs with a b <;> try omega
    --> a : xr (n.ss p.2) p.1.2.sc = ↑p.1.1 / 80;  b : ↑p.1.1 % 80 < 80  ⊢ (long)
    · simp [a, Nat.div_add_mod', mul_sub, sub_mul]
    --> a : ¬xr (n.ss p.2) p.1.2.sc = ↑p.1.1 / 80;  h✝ : ↑p.1.1 % 80 < 80
    --> ⊢ 0 - 0 ≠ 0 → 0 - 0 = ∑ x ∈ range n.q, n.p.KK x (xr (n.ss p.2) p.1.2.sc * 80 + ↑p.1.1 % 80) * (n.V x * n.p.KK x ↑p.2.1 * ((N x p.1.2 p.2.2 - M x p.1.2 p.2.2) * (p.1.2.f 7 0 * p.2.2.f 7 0))) ∧ ((Fin.ofNat 320 (xr (n.ss p.2) p.1.2.sc * 80 + ↑p.1.1 % 80), p.1.2), p.2) = p
    · simp
  --> x : ℕ;  p : x < n.q
  --> ⊢ √(∑ i, (n.V x * n.p.KK x ↑i.2.1 * ((N x i.1 i.2.2 - M x i.1 i.2.2) * (i.1.f 7 0 * i.2.2.f 7 0))) ^ 2) ^ 2 / n.p.fw x ≤ …
  have := (h.pt x p).2.2
  --> this : 0 < n.p.fw x
  grw [← e x p, Real.sq_sqrt (by positivity), div_mul_eq_mul_div]
  --> ⊢ … / n.p.fw x ≤ (… * ∑ i, ∑ k, ((N x i k - M x i k) * (i.f 7 0 * k.f 7 0)) ^ 2) / n.p.fw x
  simp only [Fintype.sum_prod_type, mul_pow, ← Finset.mul_sum, ← Finset.sum_mul, sum_range, le_rfl]
end Ok
end Net

namespace Mas
variable (a : Mas)
def Bn (s : ℕ) : Matrix a.n.St a.n.St ℝ := of fun i k => if xr i.sc k.sc = s / 80 then a.Mh (s % 80) i k * (1 / i.d * (1 / k.d)) / a.n.p.μ s else 0
def B (s : Lg) := a.Bn s
def Z := ZZ a.B St.c
def Zu (u : ℕ) := a.Z * diagonal fun i : a.n.St => i.d * i.f (7 + u) 0
def C := a.n.CCt fun x => NN (a.Mx x)
def X (M : ℕ → a.n.Mat) := (a.n.CCt fun x => NN (M x)) - a.Zu 1 * diagonal (St.c (n := a.n)) * (a.Zu 1)ᵀ

namespace Ok
variable {a} (h : a.Ok) {b : ℕ}
include h

theorem symB : SymF a.B := fun s => by ext i k; /-> i k : a.n.St  ⊢ (a.B s)ᵀ i k = a.B s i k -/ simp [B, Bn, h.symm _ i, xr_comm, mul_comm]

theorem Zu : a.Zu 0 = a.Z ∧ a.Zu 1 * diagonal (St.c (n := a.n)) = a.Z ∧ a.Zu 2 = a.Z * diagonal (St.c (n := a.n)) := by
  and_intros <;> ext p i <;> have := h.d i <;> rcases i.σ_eq with e | e <;> simp only [Mas.Zu, mul_diagonal, Nat.reduceAdd, St.f_eq, St.c, e] <;> field_simp

theorem Bq (x i k) : ∑ s : Lg, a.n.p.KK x s * a.B s i k = a.Mx x i k * (1 / i.d * (1 / k.d)) := by
  simp only [B, Bn, of_apply, mul_ite, mul_zero]
  --> ⊢ (∑ s, if xr i.sc k.sc = ↑s / 80 then a.n.p.KK x ↑s * (a.Mh (↑s % 80) i k * (1 / i.d * (1 / k.d)) / a.n.p.μ ↑s) else 0) = a.Mx x i k * (1 / i.d * (1 / k.d))
  rw [sum_leg (xr_lt ..) fun s => a.n.p.KK x s * (a.Mh (s % 80) i k * (1 / i.d * (1 / k.d)) / a.n.p.μ s), Mx, ← h.sum80 i k (by simp +contextual), Finset.sum_mul]
  --> ⊢ ∑ c ∈ range 80, a.n.p.KK x (xr i.sc k.sc * 80 + c) * (a.Mh ((xr i.sc k.sc * 80 + c) % 80) i k * (1 / i.d * (1 / k.d)) / a.n.p.μ (xr i.sc k.sc * 80 + c)) = ∑ i_1 ∈ range 80, a.Mh i_1 i k * a.n.p.Kh x (xr i.sc k.sc * 80 + i_1) * (1 / i.d * (1 / k.d))
  exact sumR fun c _ => by have := h.mu c; idx [Pts.KK, Pts.μ_add]; /-> c : ℕ;  x✝ : c < 80;  this : 0 < a.n.p.μ c  ⊢ a.n.p.Kh x (xr i.sc k.sc * 80 + c) * a.n.p.μ c * (a.Mh c i k * (1 / i.d * (1 / k.d)) / a.n.p.μ c) = a.Mh c i k * a.n.p.Kh x (xr i.sc k.sc * 80 + c) * (1 / i.d * (1 / k.d)) -/ field_simp

theorem CC {Q} [Fintype Q] {V : Q → ℝ} {K} (r : a.n.p.Rep V K) (κ : ℝ) : CC ((κ / a.n.kap) • V) K a.B St.c = κ • a.C := by
  ext ⟨s, i⟩ ⟨t, k⟩
  --> s : Lg;  i : a.n.St;  t : Lg;  k : a.n.St
  --> ⊢ Ice.CC ((κ / a.n.kap) • V) K a.B St.c (s, i) (t, k) = (κ • a.C) (s, i) (t, k)
  have E {Q} (S : Finset Q) (V : Q → ℝ) (K : Q → Lg → ℝ) : ∑ y ∈ S, V y * (K y s * K y t * ∑ l, (∑ u, K y u * a.B u i l) * l.c * ∑ v, K y v * a.B v l k) =
      ∑ l, ∑ v, ∑ u, a.B u i l * a.B v l k * (l.c * ∑ y ∈ S, V y * (K y s * K y t * K y u * K y v)) := by
    simp only [Finset.mul_sum, Finset.sum_mul, sum_comm (s := S)]; congr! 4; /-> a✝³ : x✝³ ∈ univ;  a✝² : x✝² ∈ univ;  a✝¹ : x✝¹ ∈ univ;  x✝ : Q;  a✝ : x✝ ∈ S  ⊢ V x✝ * (K x✝ s * K x✝ t * (K x✝ x✝¹ * a.B x✝¹ i x✝³ * x✝³.c * (K x✝ x✝² * a.B x✝² x✝³ k))) = a.B x✝¹ i x✝³ * a.B x✝² x✝³ k * (x✝³.c * (V x✝ * (K x✝ s * K x✝ t * K x✝ x✝¹ * K x✝ x✝²))) -/ ring
  trans κ / a.n.kap * if xr (a.n.ss (t, k)) i.sc = s / 80 then ∑ l, ∑ v, ∑ u, a.B u i l * a.B v l k *
    (l.c * ∑ x ∈ range a.n.q, a.n.p.V x * (a.n.p.KK x s * a.n.p.KK x t * a.n.p.KK x u * a.n.p.KK x v)) else 0
  --> ⊢ … = κ / a.n.kap * if xr (a.n.ss (t, k)) i.sc = ↑s / 80 then ∑ l, ∑ v, ∑ u, a.B u i l * a.B v l k * (l.c * ∑ x ∈ range a.n.q, a.n.p.V x * (a.n.p.KK x ↑s * a.n.p.KK x ↑t * a.n.p.KK x ↑u * a.n.p.KK x ↑v)) else 0
  · refine .trans ?_ (congrArg _ ((E univ V K).trans ?_))
    --> E : ∀ {Q : Type} (S : Finset Q) (V : Q → ℝ) (K : Q → Lg → ℝ), …
    --> ⊢ … = κ / a.n.kap * ∑ y, V y * (K y s * K y t * ∑ l, (∑ u, K y u * a.B u i l) * l.c * ∑ v, K y v * a.B v l k)
    · simp only [Ice.CC, Matrix.sum_apply, Matrix.smul_apply, kroneckerMap_apply, Finset.mul_sum _ _ (κ / _), mul_apply (M := _ * _), mul_diagonal, Ice.Bq]
      --> ⊢ ∑ x, ((κ / a.n.kap) • V) x • (vecMulVec (K x) (K x) s t * ∑ x_1, (∑ x_2, K x x_2 • a.B x_2 i x_1) * x_1.c * ∑ x_2, K x x_2 • a.B x_2 x_1 k) = ∑ i_1, κ / a.n.kap * (V i_1 * (K i_1 s * K i_1 t * ∑ l, (∑ u, K i_1 u * a.B u i l) * l.c * ∑ v, K i_1 v * a.B v l k))
      exact sum_congr rfl fun _ _ => mul_assoc ..
    --> E : ∀ {Q : Type} (S : Finset Q) (V : Q → ℝ) (K : Q → Lg → ℝ), …
    --> ⊢ ∑ l, ∑ v, ∑ u, a.B u i l * a.B v l k * (l.c * ∑ y, V y * (K y s * K y t * K y u * K y v)) = …
    simp only [ite_sum_zero _ univ, r _ _ _ _]
    congr! 3 with l _ v _ u
    --> l : a.n.St;  a✝² : l ∈ univ;  v : Lg;  a✝¹ : v ∈ univ;  u : Lg;  a✝ : u ∈ univ
    --> ⊢ a.B u i l * a.B v l k * (l.c * if xr (↑s / 80) (↑t / 80) = xr (↑u / 80) (↑v / 80) then ∑ x ∈ range a.n.p.q, … else 0) = if xr (a.n.ss (t, k)) i.sc = ↑s / 80 then a.B u i l * a.B v l k * (l.c * ∑ x ∈ range a.n.q, a.n.p.V x * (a.n.p.KK x ↑s * a.n.p.KK x ↑t * a.n.p.KK x ↑u * a.n.p.KK x ↑v)) else 0
    by_cases e : a.B u i l * a.B v l k = 0; /-> e : a.B u i l * a.B v l k = 0 -/ simp only [e, zero_mul, ite_self]
    --> e : ¬a.B u i l * a.B v l k = 0
    have x : ∀ s < 4, ∀ t < 4, ∀ i < 4, ∀ k < 4, ∀ l < 4, (xr s t = xr (xr i l) (xr l k) ↔ xr (xr t k) i = s) := by intro s p; /-> E : ∀ {Q : Type} (S : Finset Q) (V : Q → ℝ) (K : Q → Lg → ℝ), ∑ y ∈ S, V y * (K y s✝ * K y t * …) = ∑ l, ∑ v, ∑ u, a.B u i l * a.B v l k * (l.c * ∑ y ∈ S, V y * (K y s✝ * K y t * K y u * K y v));  s : ℕ;  p : s < 4 -/ interval_cases s <;> intro t p <;> interval_cases t <;> decide +kernel
    simp only [← (ite_ne_right_iff.1 (left_ne_zero_of_mul e)).1, ← (ite_ne_right_iff.1 (right_ne_zero_of_mul e)).1, mul_ite, mul_zero, ss,
      x (s / 80) (by omega) (t / 80) (by omega) _ i.sc_lt _ k.sc_lt _ l.sc_lt]; /-> ⊢ (if xr (xr (↑t / 80) k.sc) i.sc = ↑s / 80 then a.B u i l * a.B v l k * (l.c * …) else 0) = if xr (xr (↑t / 80) k.sc) i.sc = ↑s / 80 then … else 0 -/ rfl
  --> E : ∀ {Q : Type} (S : Finset Q) (V : Q → ℝ) (K : Q → Lg → ℝ), …
  --> ⊢ (κ / a.n.kap * if xr (a.n.ss (t, k)) i.sc = ↑s / 80 then ∑ l, ∑ v, ∑ u, a.B u i l * a.B v l k * (l.c * ∑ x ∈ range a.n.q, a.n.p.V x * (a.n.p.KK x ↑s * a.n.p.KK x ↑t * a.n.p.KK x ↑u * a.n.p.KK x ↑v)) else 0) = (κ • a.C) (s, i) (t, k)
  rw [← E _ _ (a.n.p.KK · ·)]
  --> ⊢ (κ / a.n.kap * if xr (a.n.ss (t, k)) i.sc = ↑s / 80 then ∑ y ∈ range a.n.q, a.n.p.V y * (a.n.p.KK y ↑s * a.n.p.KK y ↑t * ∑ l, (∑ u, a.n.p.KK y ↑u * a.B u i l) * l.c * ∑ v, a.n.p.KK y ↑v * a.B v l k) else 0) = (κ • a.C) (s, i) (t, k)
  simp only [h.Bq, C, CCt, Matrix.smul_apply, of_apply, smul_eq_mul, mul_ite, mul_zero, NN]
  --> ⊢ (if xr (a.n.ss (t, k)) i.sc = ↑s / 80 then κ / a.n.kap * ∑ x ∈ range a.n.q, a.n.p.V x * (a.n.p.KK x ↑s * a.n.p.KK x ↑t * ∑ x_1, a.Mx x i x_1 * (1 / i.d * (1 / x_1.d)) * x_1.c * (a.Mx x x_1 k * (1 / x_1.d * (1 / k.d)))) else 0) = if xr (a.n.ss (t, k)) i.sc = ↑s / 80 then κ * ∑ x ∈ range a.n.q, a.n.p.KK x ↑s * (a.n.V x * a.n.p.KK x ↑t * ((∑ x_1, a.Mx x i x_1 * x_1.σ * a.Mx x x_1 k) * (i.f 7 0 * k.f 7 0))) else 0
  simp only [Finset.mul_sum, Finset.sum_mul, St.f_eq, St.c, Net.V]
  congr! 3 with _ _ _ l; have := h.d l; /-> a✝² : xr (a.n.ss (t, k)) i.sc = ↑s / 80;  x✝ : ℕ;  a✝¹ : x✝ ∈ range a.n.q;  l : a.n.St;  a✝ : l ∈ univ;  this : 0 < l.d  ⊢ κ / a.n.kap * (a.n.p.V x✝ * (a.n.p.KK x✝ ↑s * a.n.p.KK x✝ ↑t * (a.Mx x✝ i l * (1 / i.d * (1 / l.d)) * (l.σ * l.d ^ 2) * (a.Mx x✝ l k * (1 / l.d * (1 / k.d)))))) = κ * (a.n.p.KK x✝ ↑s * (a.n.p.V x✝ / a.n.kap * a.n.p.KK x✝ ↑t * (a.Mx x✝ i l * l.σ * a.Mx x✝ l k * (1 / i.d * (1 / k.d))))) -/ field_simp

theorem Z_vec (hb : b < 4) (u) {v : a.n.St → ℝ} (z : ∀ j : a.n.St, j.sc ≠ b → v j = 0) : a.Zu u *ᵥ v = a.n.emb b (a.opZ b fun j => j.f (7 + u) 0 * v j) := by
  ext ⟨s, i⟩
  --> s : Lg;  i : a.n.St  ⊢ (a.Zu u *ᵥ v) (s, i) = a.n.emb b (a.opZ b fun j => j.f (7 + u) 0 * v j) (s, i)
  simp only [mulVec, dotProduct, Mas.Zu, mul_diagonal, Z, ZZ, of_apply, B, Bn, emb, Mas.opZ, Finset.mul_sum, ite_sum_zero]
  --> ⊢ ∑ x, (i.c * if xr i.sc x.sc = ↑s / 80 then a.Mh (↑s % 80) i x * (1 / i.d * (1 / x.d)) / a.n.p.μ ↑s else 0) * (x.d * x.f (7 + u) 0) * v x = ∑ x, if xr b i.sc = ↑s / 80 then i.f 3 (↑s % 80) * (i.σ * if x.sc = b then x.f (7 + u) 0 * v x * a.Mh (↑s % 80) i x else 0) else 0
  congr! 1 with j
  --> j : a.n.St;  a✝ : j ∈ univ
  --> ⊢ (i.c * if xr i.sc j.sc = ↑s / 80 then a.Mh (↑s % 80) i j * (1 / i.d * (1 / j.d)) / a.n.p.μ ↑s else 0) * (j.d * j.f (7 + u) 0) * v j = if xr b i.sc = ↑s / 80 then i.f 3 (↑s % 80) * (i.σ * if j.sc = b then j.f (7 + u) 0 * v j * a.Mh (↑s % 80) i j else 0) else 0
  by_cases e : j.sc = b; swap; /-> e : ¬j.sc = b -/ simp [z j e]
  --> e : j.sc = b
  simp only [e, xr_comm b, if_true, St.f_eq, St.c, Pts.μ_mod]
  --> ⊢ (i.σ * i.d ^ 2 * if xr i.sc b = ↑s / 80 then … else 0) * (j.d * j.f (7 + u) 0) * v j = if xr i.sc b = ↑s / 80 then i.d / a.n.p.μ ↑s * (i.σ * (j.f (7 + u) 0 * v j * a.Mh (↑s % 80) i j)) else 0
  have := h.d i; have := h.d j; split_ifs; field_simp; /-> this✝ : 0 < i.d;  this : 0 < j.d;  h✝ : ¬xr i.sc b = ↑s / 80  ⊢ i.σ * i.d ^ 2 * 0 * (j.d * j.f (7 + u) 0) * v j = 0 -/ simp

theorem Zt_vec (hb : b < 4) (u w) : (a.Zu u)ᵀ *ᵥ a.n.emb b w = fun j => j.f (7 + u) 0 * a.opZt b w j := by
  ext j
  --> j : a.n.St  ⊢ ((a.Zu u)ᵀ *ᵥ a.n.emb b w) j = j.f (7 + u) 0 * a.opZt b w j
  rw [Mas.Zu, transpose_mul, ← mulVec_mulVec, diagonal_transpose, mulVec_diagonal]
  --> ⊢ j.d * j.f (7 + u) 0 * (a.Zᵀ *ᵥ a.n.emb b w) j = j.f (7 + u) 0 * a.opZt b w j
  refine (congrArg _ (h.dot_emb (fun s i => i.c * a.Bn s i j) w fun c p q => by simp [Bn, Nat.mod_eq_of_lt q, h.zero p q])).trans ?_
  --> ⊢ j.d * j.f (7 + u) 0 * ∑ i, ∑ c ∈ range a.n.sl, i.c * a.Bn (xr b i.sc * 80 + c) i j * (i.f 3 c * w c i) = j.f (7 + u) 0 * a.opZt b w j
  have x : ∀ i < 4, ∀ j < 4, ∀ b < 4, (xr i j = xr b i ↔ j = b) := by decide
  simp only [Mas.opZt, ite_sum_zero, Finset.mul_sum, sum_comm (t := range _)]
  --> ⊢ ∑ x ∈ range a.n.sl, ∑ i, j.d * j.f (7 + u) 0 * (i.c * a.Bn (xr b i.sc * 80 + x) i j * (i.f 3 x * w x i)) = ∑ x ∈ range a.n.sl, ∑ i, j.f (7 + u) 0 * if j.sc = b then a.Mh x j i * (i.f 2 x * w x i) else 0
  refine sumR fun c l => sum_congr rfl fun i _ => ?_
  --> c : ℕ;  l : c < a.n.sl;  i : a.n.St;  x✝ : i ∈ univ
  --> ⊢ j.d * j.f (7 + u) 0 * (i.c * a.Bn (xr b i.sc * 80 + c) i j * (i.f 3 c * w c i)) = j.f (7 + u) 0 * if j.sc = b then a.Mh c j i * (i.f 2 c * w c i) else 0
  simp only [Bn, of_apply, dm (l.trans_le h.sl80), x _ i.sc_lt _ j.sc_lt b hb, Pts.μ_add, St.f_eq, h.symm c i]
  --> ⊢ j.d * j.f (7 + u) 0 * ((i.c * if j.sc = b then a.Mh c j i * (1 / i.d * (1 / j.d)) / a.n.p.μ c else 0) * (i.d / a.n.p.μ c * w c i)) = j.f (7 + u) 0 * if j.sc = b then a.Mh c j i * (i.c / a.n.p.μ c ^ 2 * w c i) else 0
  have := h.d i; have := h.d j; split_ifs; field_simp; /-> this✝ : 0 < i.d;  this : 0 < j.d;  h✝ : ¬j.sc = b  ⊢ j.d * j.f (7 + u) 0 * (i.c * 0 * (i.d / a.n.p.μ c * w c i)) = j.f (7 + u) 0 * 0 -/ simp

theorem z10_eq : fro (a.Z * diagonal (St.c (n := a.n))) ^ 2 = ∑ i : a.n.St, ∑ k : a.n.St, ∑ c ∈ range 80, (i.d * k.d / a.n.p.μ c * a.Mh c i k) ^ 2 := by
  rw [fro_sq, Fintype.sum_prod_type_right]
  --> ⊢ ∑ y, ∑ x, ∑ j, (a.Z * diagonal St.c) (x, y) j ^ 2 = …
  refine sum_congr rfl fun i _ => sum_comm.trans (sum_congr rfl fun k _ => .trans (sum_congr rfl fun s _ => ?_)
    ((sum_leg (xr_lt i.sc k.sc) fun s => (i.d * k.d / a.n.p.μ s * a.Mh (s % 80) i k) ^ 2).trans (sumR fun _ _ => by idx [Pts.μ_add])))
  --> i : a.n.St;  x✝² : i ∈ univ;  k : a.n.St;  x✝¹ : k ∈ univ;  s : Lg;  x✝ : s ∈ univ
  --> ⊢ (a.Z * diagonal St.c) (s, i) k ^ 2 = if xr i.sc k.sc = ↑s / 80 then (i.d * k.d / a.n.p.μ ↑s * a.Mh (↑s % 80) i k) ^ 2 else 0
  simp only [mul_diagonal, Z, ZZ, B, Bn, of_apply, St.c]
  --> ⊢ ((i.σ * i.d ^ 2 * if xr i.sc k.sc = ↑s / 80 then a.Mh (↑s % 80) i k * (1 / i.d * (1 / k.d)) / a.n.p.μ ↑s else 0) * (k.σ * k.d ^ 2)) ^ 2 = …
  split_ifs; swap; /-> h✝ : ¬xr i.sc k.sc = ↑s / 80  ⊢ (i.σ * i.d ^ 2 * 0 * (k.σ * k.d ^ 2)) ^ 2 = 0 -/ simp
  --> h✝ : xr i.sc k.sc = ↑s / 80  ⊢ (i.σ * i.d ^ 2 * (… / a.n.p.μ ↑s) * (k.σ * k.d ^ 2)) ^ 2 = …
  have := h.d i; have := h.d k; /-> this✝ : 0 < i.d;  this : 0 < k.d -/ rcases i.σ_eq with e | e <;> rcases k.σ_eq with f | f <;> rw [e, f] <;> field_simp

theorem z11_eq : ip (a.Z * diagonal (St.c (n := a.n))) (a.C * a.Z) = ∑ x ∈ range a.n.q, a.n.V x * tr4 (a.Mx x) := by
  have E (p j q) : a.Z p j * j.c * (a.C p q * a.Z q j) = ∑ x ∈ range a.n.q, a.n.V x * (NN (a.Mx x) p.2 q.2 * (p.2.f 7 0 * q.2.f 7 0) * (p.2.c * j.c * q.2.c)) *
      (a.n.p.KK x p.1 * a.B p.1 p.2 j) * (a.n.p.KK x q.1 * a.B q.1 q.2 j) := by
    by_cases e : a.B p.1 p.2 j = 0; /-> e : a.B p.1 p.2 j = 0 -/ simp [Z, ZZ, e]
    --> e : ¬a.B p.1 p.2 j = 0
    by_cases f : a.B q.1 q.2 j = 0; /-> f : a.B q.1 q.2 j = 0 -/ simp [Z, ZZ, f]
    --> f : ¬a.B q.1 q.2 j = 0
    rw [C, CCt, of_apply, if_pos, Finset.sum_mul, Finset.mul_sum]
    --> ⊢ ∑ i ∈ range a.n.q, a.Z p j * j.c * (a.n.p.KK i ↑p.1 * (a.n.V i * a.n.p.KK i ↑q.1 * (NN (a.Mx i) p.2 q.2 * (p.2.f 7 0 * q.2.f 7 0))) * a.Z q j) = …
    · congr! 1; simp only [Z, ZZ, of_apply]; /-> x✝ : ℕ;  a✝ : x✝ ∈ range a.n.q  ⊢ p.2.c * a.B p.1 p.2 j * j.c * (a.n.p.KK x✝ ↑p.1 * (a.n.V x✝ * a.n.p.KK x✝ ↑q.1 * (NN (a.Mx x✝) p.2 q.2 * (p.2.f 7 0 * q.2.f 7 0))) * (q.2.c * a.B q.1 q.2 j)) = a.n.V x✝ * (NN (a.Mx x✝) p.2 q.2 * (p.2.f 7 0 * q.2.f 7 0) * (p.2.c * j.c * q.2.c)) * (a.n.p.KK x✝ ↑p.1 * a.B p.1 p.2 j) * (a.n.p.KK x✝ ↑q.1 * a.B q.1 q.2 j) -/ ring
    --> ⊢ xr (a.n.ss q) p.2.sc = ↑p.1 / 80
    rw [ss, ← (ite_ne_right_iff.1 e).1, ← (ite_ne_right_iff.1 f).1, xr_comm _ j.sc, xr_xr _ j.sc_lt _ q.2.sc_lt, xr_comm]
  simp only [ip, mul_diagonal]
  --> ⊢ ∑ x, ∑ x_1, a.Z x x_1 * x_1.c * (a.C * a.Z) x x_1 = ∑ x ∈ range a.n.q, a.n.V x * tr4 (a.Mx x)
  simp only [mul_apply, Finset.mul_sum, E, sum_comm (t := range _), tr4, Fintype.sum_prod_type_right]
  --> ⊢ ∑ x ∈ range a.n.q, ∑ x_1, ∑ x_2, ∑ x_3, ∑ x_4, ∑ x_5, a.n.V x * (NN (a.Mx x) x_1 x_4 * (x_1.f 7 0 * x_4.f 7 0) * (x_1.c * x_3.c * x_4.c)) * (a.n.p.KK x ↑x_2 * a.B x_2 x_1 x_3) * (a.n.p.KK x ↑x_5 * a.B x_5 x_4 x_3) = ∑ x ∈ range a.n.q, ∑ x_1, ∑ i, a.n.V x * (NN (a.Mx x) x_1 i ^ 2 * (x_1.σ * i.σ))
  refine sumR fun x _ => sum_congr rfl fun i _ => ?_
  --> x : ℕ;  x✝¹ : x < a.n.q;  i : a.n.St;  x✝ : i ∈ univ
  --> ⊢ ∑ x_1, ∑ x_2, ∑ x_3, ∑ x_4, a.n.V x * (NN (a.Mx x) i x_3 * (i.f 7 0 * x_3.f 7 0) * (i.c * x_2.c * x_3.c)) * (a.n.p.KK x ↑x_1 * a.B x_1 i x_2) * (a.n.p.KK x ↑x_4 * a.B x_4 x_3 x_2) = ∑ i_1, a.n.V x * (NN (a.Mx x) i i_1 ^ 2 * (i.σ * i_1.σ))
  simp only [sum_comm (γ := Lg) (α := a.n.St), ← Finset.mul_sum (ι := Lg), ← Finset.sum_mul (ι := Lg), h.Bq]
  --> ⊢ ∑ x_1, ∑ x_2, a.n.V x * (NN (a.Mx x) i x_2 * (i.f 7 0 * x_2.f 7 0) * (i.c * x_1.c * x_2.c)) * (a.Mx x i x_1 * (1 / i.d * (1 / x_1.d))) * (a.Mx x x_2 x_1 * (1 / x_2.d * (1 / x_1.d))) = …
  refine sum_comm.trans (sum_congr rfl fun k _ => ?_)
  --> k : a.n.St;  x✝ : k ∈ univ
  --> ⊢ ∑ x_1, a.n.V x * (NN (a.Mx x) i k * (i.f 7 0 * k.f 7 0) * (i.c * x_1.c * k.c)) * … * (a.Mx x k x_1 * (1 / k.d * (1 / x_1.d))) = a.n.V x * (NN (a.Mx x) i k ^ 2 * (i.σ * k.σ))
  rw [pow_two]; nth_rw 3 [NN]
  --> ⊢ … = a.n.V x * ((NN (a.Mx x) i k * ∑ l, a.Mx x i l * l.σ * a.Mx x l k) * (i.σ * k.σ))
  simp only [Finset.mul_sum, Finset.sum_mul, St.f_eq, St.c]
  --> ⊢ ∑ x_1, a.n.V x * (NN (a.Mx x) i k * (1 / i.d * (1 / k.d)) * (i.σ * i.d ^ 2 * (x_1.σ * x_1.d ^ 2) * (k.σ * k.d ^ 2))) * … * … = ∑ i_1, a.n.V x * (NN (a.Mx x) i k * (a.Mx x i i_1 * i_1.σ * a.Mx x i_1 k) * (i.σ * k.σ))
  congr! 1 with j; rw [h.symx x j]
  --> j : a.n.St;  a✝ : j ∈ univ
  --> ⊢ a.n.V x * (… * (i.σ * i.d ^ 2 * (j.σ * j.d ^ 2) * (k.σ * k.d ^ 2))) * (a.Mx x i j * (1 / i.d * (1 / j.d))) * (a.Mx x k j * (1 / k.d * (1 / j.d))) = a.n.V x * (NN (a.Mx x) i k * (a.Mx x i j * j.σ * a.Mx x k j) * (i.σ * k.σ))
  have := h.d i; have := h.d k; have := h.d j; /-> this✝¹ : 0 < i.d;  this✝ : 0 < k.d;  this : 0 < j.d -/ field_simp
end Ok
end Mas

theorem Mc.Ok.X_vec {c : Mc} (h : c.Ok) {b} (hb : b < 4) (u) : c.a.X c.Mt *ᵥ c.a.n.emb b u = c.a.n.emb b (c.app b u) := by
  rw [Mas.X, sub_mulVec, h.C_vec hb, ← mulVec_mulVec, h.Zt_vec hb, h.Zu.2.1, ← h.Zu.1, h.Z_vec hb 0 (by simp +contextual [Mas.opZt]), emb_sub]
  --> ⊢ (c.a.n.emb b fun c_1 i => c.a.n.tos b (fun x i => ∑ k, NN (c.Mt x) i k * c.a.n.tox b u x k) c_1 i - c.a.opZ b (fun j => j.f (7 + 0) 0 * (j.f (7 + 1) 0 * c.a.opZt b u j)) c_1 i) = c.a.n.emb b (c.app b u)
  unfold Mc.app tos
  --> ⊢ (c.a.n.emb b fun c_1 i => i.f 1 c_1 * ∑ x ∈ range c.a.n.q, c.a.n.V x * c.a.n.p.KK x (xr b i.sc * 80 + c_1) * … x i - …) = c.a.n.emb b fun s i => i.f 1 s * ∑ x ∈ range c.a.n.q, c.a.n.V x * c.a.n.p.KK x (xr b i.sc * 80 + s) * ∑ l, (l.σ * ∑ k, c.a.n.tox b u x k * c.Mt x l k) * c.Mt x i l - c.a.opZ b (fun j => j.f 6 0 * c.a.opZt b u j) s i
  congr! 4 with s i; swap; congr! 2 with j; swap
  --> s : ℕ;  i : c.a.n.St
  --> ⊢ i.f 1 s * ∑ x ∈ range c.a.n.q, … * (fun x i => ∑ k, NN (c.Mt x) i k * c.a.n.tox b u x k) x i = i.f 1 s * ∑ x ∈ range c.a.n.q, c.a.n.V x * c.a.n.p.KK x (xr b i.sc * 80 + s) * …
  · simp only [NN, Finset.mul_sum, Finset.sum_mul]; congr! 1; rw [sum_comm]; congr! 2; /-> a✝² : x✝² ∈ range c.a.n.q;  a✝¹ : x✝¹ ∈ univ;  a✝ : x✝ ∈ univ  ⊢ i.f 1 s * (c.a.n.V x✝² * c.a.n.p.KK x✝² (xr b i.sc * 80 + s) * (c.Mt x✝² i x✝¹ * x✝¹.σ * c.Mt x✝² x✝¹ x✝ * c.a.n.tox b u x✝² x✝)) = i.f 1 s * (c.a.n.V x✝² * c.a.n.p.KK x✝² (xr b i.sc * 80 + s) * (x✝¹.σ * (c.a.n.tox b u x✝² x✝ * c.Mt x✝² x✝¹ x✝) * c.Mt x✝² i x✝¹)) -/ ring
  --> s : ℕ;  i j : c.a.n.St  ⊢ j.f (7 + 0) 0 * (j.f (7 + 1) 0 * c.a.opZt b u j) = j.f 6 0 * c.a.opZt b u j
  · have := h.d j; /-> this : 0 < j.d -/ rcases j.σ_eq with e | e <;> simp only [Nat.reduceAdd, St.f_eq, St.c, e] <;> field_simp

end Ice

end
end

section -- P.Prob




/-! What random tests show about a matrix. -/
noncomputable section
namespace Ice
open Finset Matrix MeasureTheory ProbabilityTheory Chance Real
set_option maxHeartbeats 400000
open Complex (I)
variable {ι κ μ : Type} [Fintype ι] [Fintype κ] [Fintype μ] [DecidableEq ι]

def rad (d : Draw) (i : ℕ) : ℝ := rnd d i - 4611686018427387904
def bits (n k : ℕ) : ℝ := ∑ b ∈ range n, (2 * (k / 2 ^ b % 2 : ℕ) - 1 : ℝ)

theorem rad_eq (d i) : rad d i = ∑ w : Fin 9, bits 60 (randint d (i * 9 + w) (2 ^ 60)) := by
  have a (k) : pc (k % 4096) = ∑ b ∈ range 12, k / 2 ^ b % 2 := sum_congr rfl fun b h => by fin_cases h <;> simp <;> omega
  have b (k) : pop k = ∑ b ∈ range (5 * 12), k / 2 ^ b % 2 := by
    simp [pop, a, sum_mul_range 5 12, sum_range (n := 5), Fin.sum_univ_five, Nat.div_div_eq_div_mul, pow_add]
  rw [rad, rnd, Nat.cast_sub (by omega), sum_range]
  --> ⊢ ↑(4611686018427387904 + 2 * ∑ i_1, pop (randint d (i * 9 + ↑i_1) 1152921504606846976)) - ↑540 - 4611686018427387904 = …
  simp only [bits, b, sum_sub_distrib, ← Finset.mul_sum, sum_const, card_range, card_fin]; push_cast; /-> ⊢ 4611686018427387904 + 2 * ∑ x, ∑ x_1 ∈ range 60, ↑(randint d (i * 9 + ↑x) 1152921504606846976 / 2 ^ x_1 % 2) - 540 - 4611686018427387904 = 2 * ∑ x, ∑ x_1 ∈ range 60, ↑(randint d (i * 9 + ↑x) 1152921504606846976 / 2 ^ x_1 % 2) - 9 • 60 • 1 -/ ring
attribute [irreducible] rad

@[fun_prop] theorem rad_meas (i) : Measurable (rad · i) := by simp only [rad_eq]; /-> ⊢ Measurable fun x => ∑ w, bits 60 (randint x (i * 9 + ↑w) (2 ^ 60)) -/ fun_prop

theorem bits_char (n j) (t : ℝ) : ∫ d, Complex.exp (t * bits n (randint d j (2 ^ n)) * I) ∂law = Complex.cos t ^ n := by
  have s : ∑ k ∈ range (2 ^ n), Complex.exp (t * bits n k * I) = (2 * Complex.cos t) ^ n := by
    induction n with
    --> ⊢ ∑ k ∈ range (2 ^ 0), Complex.exp (↑t * ↑(bits 0 k) * I) = (2 * Complex.cos ↑t) ^ 0
    | zero => simp [bits]
    | succ n ih =>
      --> ih : ∑ k ∈ range (2 ^ n), Complex.exp (↑t * ↑(bits n k) * I) = (2 * Complex.cos ↑t) ^ n
      --> ⊢ ∑ k ∈ range (2 ^ (n + 1)), Complex.exp (↑t * ↑(bits (n + 1) k) * I) = (2 * Complex.cos ↑t) ^ (n + 1)
      have e (k) : bits (n + 1) k = bits n (k / 2) + (2 * (k % 2 : ℕ) - 1) := by
        rw [bits, sum_range_succ']; /-> ⊢ ∑ k_1 ∈ range n, (2 * ↑(k / 2 ^ (k_1 + 1) % 2) - 1) + (2 * ↑(k / 2 ^ 0 % 2) - 1) = bits n (k / 2) + (2 * ↑(k % 2) - 1) -/ simp [bits, pow_succ', Nat.div_div_eq_div_mul]
      rw [pow_succ, pow_succ, ← ih, sum_mul_range, Finset.sum_mul, Complex.two_cos]
      --> ⊢ ∑ a ∈ range (2 ^ n), ∑ i ∈ range 2, Complex.exp (↑t * ↑(bits (n + 1) (a * 2 + i)) * I) = ∑ i ∈ range (2 ^ n), Complex.exp (↑t * ↑(bits n i) * I) * (Complex.exp (↑t * I) + Complex.exp (-↑t * I))
      simp [sum_range_succ, e, dm, mul_add, ← Complex.exp_add]; refine sum_congr rfl fun _ _ => ?_; /-> x✝ : x✝¹ ∈ range (2 ^ n)  ⊢ Complex.exp ((↑t * ↑(bits n x✝¹) + -↑t) * I) + Complex.exp ((↑t * ↑(bits n x✝¹) + ↑t * (2 - 1)) * I) = Complex.exp (↑t * ↑(bits n x✝¹) * I + ↑t * I) + Complex.exp (↑t * ↑(bits n x✝¹) * I + -(↑t * I)) -/ ring_nf
  rw [← integral_map (f := fun k => Complex.exp (t * bits n k * I)) (by fun_prop) (by fun_prop),
    ← setIntegral_eq_integral_of_ae_compl_eq_zero (s := range (2 ^ n)) (by rw [ae_map_iff (by fun_prop) .of_discrete]; /-> ⊢ ∀ᵐ (x : Draw) ∂law, randint x j (2 ^ n) ∉ ↑(range (2 ^ n)) → Complex.exp (↑t * ↑(bits n (randint x j (2 ^ n))) * I) = 0 -/ simp [randint_lt]),
    setIntegral_finset _ .finset, sum_congr rfl fun k h => congrArg (· • _) ((map_measureReal_apply (by fun_prop) .of_discrete).trans
      (law_randint j (mem_range.1 h))), ← smul_sum, s]
  --> ⊢ (1 / ↑(2 ^ n)) • (2 * Complex.cos ↑t) ^ n = Complex.cos ↑t ^ n
  simp [mul_pow]

variable {e : ι → ℕ} (he : e.Injective)

include he in
theorem rad_char (t : ι → ℝ) : ∫ d, Complex.exp ((t ⬝ᵥ fun i => rad d (e i) : ℝ) * I) ∂law = (∏ i, (cos (t i) ^ 2) ^ 270 : ℝ) := by
  have := (indep_uniform.precomp (g := fun p : ι × Fin 9 => e p.1 * 9 + p.2) fun p q h => by
    --> p q : ι × Fin 9;  h : (fun p => e p.1 * 9 + ↑p.2) p = (fun p => e p.1 * 9 + ↑p.2) q  ⊢ p = q
    dsimp at h; exact Prod.ext (he (by omega)) (by omega)).integral_fun_prod_comp
    (f := fun p => (fun k => Complex.exp (t p.1 * bits 60 (k % 2 ^ 60) * I)) ∘ fun u : ℝ => ⌊(2 ^ 60 : ℕ) * u⌋₊) (by fun_prop)
    fun _ => (measurable_from_nat.comp (measurable_const_mul _).nat_floor).aestronglyMeasurable
  --> this : ∫ (ω : Draw), ∏ i, ((fun k => Complex.exp (↑(t i.1) * ↑(bits 60 (k % 2 ^ 60)) * I)) ∘ fun u => ⌊↑(2 ^ 60) * u⌋₊) (uniform ω (e i.1 * 9 + ↑i.2)) ∂law = ∏ i, ∫ (ω : Draw), ((fun k => Complex.exp (↑(t i.1) * ↑(bits 60 (k % 2 ^ 60)) * I)) ∘ fun u => ⌊↑(2 ^ 60) * u⌋₊) (uniform ω (e i.1 * 9 + ↑i.2)) ∂law
  simp only [Function.comp, ← randint.eq_1, bits_char, ← Complex.exp_sum] at this
  --> this : ∫ (ω : Draw), Complex.exp (∑ x, ↑(t x.1) * ↑(bits 60 (randint ω (e x.1 * 9 + ↑x.2) (2 ^ 60))) * I) ∂law = ∏ x, Complex.cos ↑(t x.1) ^ 60
  simpa [rad_eq, dotProduct, Fintype.sum_prod_type, Fintype.prod_prod_type, Finset.mul_sum, Finset.sum_mul, ← pow_mul] using this

theorem cos_prod (t : ι → ℝ) {b} (b0 : 0 ≤ b) : ∏ i, (cos (t i) ^ 2) ^ 270 ≤ exp (-270 * nrm t ^ 2) + exp (b * (nrm t ^ 2 / 2 - 1)) := by
  rcases le_total 2 (nrm t ^ 2) with h | h
  --> h : 2 ≤ nrm t ^ 2
  · grw [← exp_nonneg (-270 * _), ← h, cos_sq_le_one]; /-> ⊢ ∏ i, 1 ^ 270 ≤ 0 + rexp (b * (2 / 2 - 1)) -/ simp
  --> h : nrm t ^ 2 ≤ 2
  refine le_add_of_le_of_nonneg ?_ (by positivity)
  --> ⊢ ∏ i, (cos (t i) ^ 2) ^ 270 ≤ rexp (-270 * nrm t ^ 2)
  rw [nrm_sq, Finset.mul_sum, exp_sum]
  --> ⊢ ∏ i, (cos (t i) ^ 2) ^ 270 ≤ ∏ x, rexp (-270 * t x ^ 2)
  gcongr with i
  --> i : ι;  a✝ : i ∈ univ  ⊢ (cos (t i) ^ 2) ^ 270 ≤ rexp (-270 * t i ^ 2)
  grw [← abs_le_nrm t i, sq_abs] at h
  --> h : t i ^ 2 ≤ 2
  obtain ⟨x, e⟩ : ∃ x, t i = 2 * x := ⟨t i / 2, by ring⟩
  rw [e] at h ⊢
  --> h : (2 * x) ^ 2 ≤ 2  ⊢ (cos (2 * x) ^ 2) ^ 270 ≤ rexp (-270 * (2 * x) ^ 2)
  have b := abs_le.1 (cos_bound ((sq_le_one_iff_abs_le_one x).1 (by linarith)))
  --> b0 : 0 ≤ b✝
  --> b : -(|x| ^ 4 * (5 / 96)) ≤ cos x - (1 - x ^ 2 / 2) ∧ cos x - (1 - x ^ 2 / 2) ≤ |x| ^ 4 * (5 / 96)
  rw [Even.pow_abs (by decide)] at b
  --> b : -(x ^ 4 * (5 / 96)) ≤ cos x - (1 - x ^ 2 / 2) ∧ cos x - (1 - x ^ 2 / 2) ≤ x ^ 4 * (5 / 96)
  have p := mul_le_mul_of_nonneg_left h (sq_nonneg x)
  --> p : x ^ 2 * (2 * x) ^ 2 ≤ x ^ 2 * 2
  have q := mul_le_mul_of_nonneg_left p (sq_nonneg x)
  --> q : x ^ 2 * (x ^ 2 * (2 * x) ^ 2) ≤ x ^ 2 * (x ^ 2 * 2)
  have l : 0.73 ≤ cos x := by linarith
  have : cos (2 * x) ≤ (-x ^ 2 + 1) ^ 2 := by
    nlinarith [cos_two_mul x, mul_le_mul_of_nonneg_left q (sq_nonneg x), sq_nonneg (x ^ 2), sq_nonneg (x ^ 3)]
  have c : 0 ≤ cos (2 * x) := by nlinarith only [cos_two_mul x, l]
  have d : 0 ≤ -x ^ 2 + 1 := by linarith
  grw [this, add_one_le_exp]; simp [← exp_nat_mul]; /-> ⊢ (2 * x) ^ 2 ≤ 2 * (2 * x ^ 2) -/ linarith

theorem gauss_exp {a} (h : 0 < 1 + 2 * a) : ∫ x, exp (-a * x ^ 2) ∂gaussianReal 0 1 = exp (-log (1 + 2 * a) / 2) := by
  have e (x : ℝ) : -x ^ 2 / 2 + -(a * x ^ 2) = -((1 + 2 * a) / 2) * x ^ 2 := by ring
  simp [integral_gaussianReal_eq_integral_smul, gaussianPDFReal, mul_assoc, ← exp_add, integral_const_mul, -sqrt_mul]
  --> ⊢ (√(2 * π))⁻¹ * ∫ (a_1 : ℝ), rexp (-a_1 ^ 2 / 2 + -(a * a_1 ^ 2)) = rexp (-log (1 + 2 * a) / 2)
  simp only [e, integral_gaussian]
  --> ⊢ (√(2 * π))⁻¹ * √(π / ((1 + 2 * a) / 2)) = rexp (-log (1 + 2 * a) / 2)
  rw [exp_half, exp_neg, exp_log (by positivity), ← sqrt_inv, ← sqrt_mul (by positivity)]
  --> ⊢ √((2 * π)⁻¹ * (π / ((1 + 2 * a) / 2))) = √(1 + 2 * a)⁻¹
  congr 1; /-> ⊢ (2 * π)⁻¹ * (π / ((1 + 2 * a) / 2)) = (1 + 2 * a)⁻¹ -/ field_simp

theorem int_exp {α} [MeasurableSpace α] {m : Measure α} [IsFiniteMeasure m] {f : α → ℝ} (h : Measurable f) (k : ∀ x, 0 ≤ f x) :
    Integrable (fun x => exp (-f x)) m := .of_bound (by fun_prop) 1 (by simp [k])

include he in
theorem lap0 {U : Matrix ι ι ℝ} (hU : U * Uᵀ = 1) {l : ι → ℝ} {β} (b0 : 0 ≤ β) (hl : ∀ i, 0 ≤ l i) (hb : ∀ i, β * l i ≤ 1 / 4) :
    ∫ d, exp (-∑ i, (U *ᵥ fun i => rad d (e i)) i ^ 2 * l i) ∂law ≤ exp (∑ i, -log (1 + 2 * (540 * l i)) / 2) + exp (-β) * exp (∑ i, 2 * (β * l i)) := by
  let N := Measure.pi fun _ : ι => gaussianReal 0 1
  let t (h : ι → ℝ) := (fun i => √(2 * l i) * h i) ᵥ* U
  have a (g) : exp (-∑ i, (U *ᵥ g) i ^ 2 * l i) = ∫ h, Complex.exp ((t h ⬝ᵥ g : ℝ) * I) ∂N := by
    trans ∏ i, charFun (gaussianReal 0 1) (√(2 * l i) * (U *ᵥ g) i)
    --> ⊢ ↑(rexp (-∑ i, (U *ᵥ g) i ^ 2 * l i)) = ∏ i, charFun (gaussianReal 0 1) (√(2 * l i) * (U *ᵥ g) i)
    · simp only [charFun_gaussianReal, ← Complex.ofReal_pow, mul_pow, sq_sqrt (mul_nonneg zero_le_two (hl _))]
      --> ⊢ … = ∏ x, Complex.exp (↑(√(2 * l x) * (U *ᵥ g) x) * ↑0 * I - ↑↑1 * ↑(2 * l x * (U *ᵥ g) x ^ 2) / 2)
      simp [← Complex.exp_sum]; congr! 3; /-> x✝ : ι;  a✝ : x✝ ∈ univ  ⊢ ↑((U *ᵥ g) x✝) ^ 2 * ↑(l x✝) = 2 * ↑(l x✝) * ↑((U *ᵥ g) x✝) ^ 2 / 2 -/ ring
    --> ⊢ ∏ i, charFun (gaussianReal 0 1) (√(2 * l i) * (U *ᵥ g) i) = ∫ (h : ι → ℝ), Complex.exp (↑(t h ⬝ᵥ g) * I) ∂N
    simp only [charFun_apply_real, ← integral_fintype_prod_eq_prod, t, ← dotProduct_mulVec]
    --> ⊢ (∫ (x : ι → ℝ), ∏ i, Complex.exp (↑(√(2 * l i) * (U *ᵥ g) i) * ↑(x i) * I) ∂Measure.pi fun i => gaussianReal 0 1) = ∫ (h : ι → ℝ), Complex.exp (↑((fun i => √(2 * l i) * h i) ⬝ᵥ U *ᵥ g) * I) ∂N
    simp [dotProduct, Finset.sum_mul, Complex.exp_sum]; congr! 4; /-> x✝ : ι;  a✝ : x✝ ∈ univ  ⊢ ↑√2 * ↑√(l x✝) * ↑((U *ᵥ g) x✝) * ↑(x✝¹ x✝) * I = ↑√2 * ↑√(l x✝) * ↑(x✝¹ x✝) * ↑((U *ᵥ g) x✝) * I -/ ring
  have n (h) : nrm (t h) ^ 2 = 2 * ∑ i, l i * h i ^ 2 := by
    rw [nrm_dot, ← dotProduct_mulVec, mulVec_vecMul, hU]
    --> ⊢ ((fun i => √(2 * l i) * h i) ⬝ᵥ 1 *ᵥ fun i => √(2 * l i) * h i) = 2 * ∑ i, l i * h i ^ 2
    simp [dotProduct, ← sq, mul_pow, hl, Finset.mul_sum, mul_assoc]
  have b : ∫ d, exp (-∑ i, (U *ᵥ fun i => rad d (e i)) i ^ 2 * l i) ∂law = ∫ h, ∏ i, (cos (t h i) ^ 2) ^ 270 ∂N := by
    apply Complex.ofReal_injective
    --> ⊢ ↑(∫ (d : Draw), … ∂law) = ↑(∫ (h : ι → ℝ), ∏ i, (cos (t h i) ^ 2) ^ 270 ∂N)
    simp only [← integral_complex_ofReal, a, ← rad_char he]
    --> ⊢ ∫ (x : Draw), ∫ (h : ι → ℝ), Complex.exp (↑(t h ⬝ᵥ fun i => rad x (e i)) * I) ∂N ∂law = ∫ (x : ι → ℝ), ∫ (d : Draw), Complex.exp (↑(t x ⬝ᵥ fun i => rad d (e i)) * I) ∂law ∂N
    exact integral_integral_swap (.of_bound (Measurable.aestronglyMeasurable (by unfold t vecMul dotProduct; fun_prop)) 1
      (.of_forall fun _ => (Complex.norm_exp_ofReal_mul_I _).le))
  have i {a : ι → ℝ} (p : ∀ i, 0 < 1 + 2 * a i) : ∫ h, exp (∑ i, -a i * h i ^ 2) ∂N = exp (∑ i, -log (1 + 2 * a i) / 2) := by
    simp only [exp_sum, ← gauss_exp (p _), ← integral_fintype_prod_eq_prod, N]
  have j := i (a := fun i => 540 * l i) fun i => by linarith [hl i]
  --> j : ∫ (h : ι → ℝ), rexp (∑ i, -(540 * l i) * h i ^ 2) ∂N = rexp (∑ i, -log (1 + 2 * (540 * l i)) / 2)
  have k := i (a := fun i => -(β * l i)) fun i => by linarith [hb i]
  --> k : ∫ (h : ι → ℝ), rexp (∑ i, - -(β * l i) * h i ^ 2) ∂N = rexp (∑ i, -log (1 + 2 * -(β * l i)) / 2)
  have J := Integrable.of_integral_ne_zero (j.trans_ne (exp_ne_zero _))
  --> J : Integrable (fun a => rexp (∑ i, -(540 * l i) * a i ^ 2)) N
  have K := (Integrable.of_integral_ne_zero (k.trans_ne (exp_ne_zero _))).const_mul (exp (-β))
  --> K : Integrable (fun x => rexp (-β) * rexp (∑ i, - -(β * l i) * x i ^ 2)) N
  rw [b]
  --> ⊢ ∫ (h : ι → ℝ), ∏ i, (cos (t h i) ^ 2) ^ 270 ∂N ≤ …
  refine (integral_mono_of_nonneg (.of_forall fun _ => by positivity) (J.add K) (.of_forall fun h => (cos_prod _ b0).trans_eq ?_)).trans ?_
  --> h : ι → ℝ
  --> ⊢ rexp (-270 * nrm (t h) ^ 2) + rexp (β * (nrm (t h) ^ 2 / 2 - 1)) = ((fun a => rexp (∑ i, -(540 * l i) * a i ^ 2)) + fun x => rexp (-β) * rexp (∑ i, - -(β * l i) * x i ^ 2)) h
  · simp [n, mul_assoc, ← Finset.mul_sum, ← exp_add]; /-> ⊢ rexp (-(270 * (2 * ∑ i, l i * h i ^ 2))) + rexp (β * (∑ i, l i * h i ^ 2 - 1)) = rexp (-(540 * ∑ i, l i * h i ^ 2)) + rexp (-β + β * ∑ i, l i * h i ^ 2) -/ ring_nf
  --> ⊢ ∫ (a : ι → ℝ), ((fun a => rexp (∑ i, -(540 * l i) * a i ^ 2)) + fun x => rexp (-β) * rexp (∑ i, - -(β * l i) * x i ^ 2)) a ∂N ≤ …
  rw [integral_add' J K, integral_const_mul, j, k]
  --> ⊢ … + rexp (-β) * rexp (∑ i, -log (1 + 2 * -(β * l i)) / 2) ≤ rexp (∑ i, -log (1 + 2 * (540 * l i)) / 2) + …
  gcongr _ + _ * exp (∑ i, ?_) with i
  --> i : ι;  a✝ : i ∈ univ  ⊢ -log (1 + 2 * -(β * l i)) / 2 ≤ 2 * (β * l i)
  have p := mul_nonneg b0 (hl i); have q := hb i
  --> p : 0 ≤ β * l i;  q : β * l i ≤ 1 / 4
  have : (1 + 2 * -(β * l i))⁻¹ ≤ 1 + 4 * (β * l i) := (inv_le_iff_one_le_mul₀ (by linarith)).2 (by nlinarith only [p, q])
  linarith [one_sub_inv_le_log_of_pos (x := 1 + 2 * -(β * l i)) (by linarith)]

theorem parts {n} (f : Fin n → Draw → ℝ) {r : Fin n → ℝ} (m : ∀ a, Measurable (f a)) (h : ∀ a, ∫ d, exp (-f a d) ∂law ≤ exp (r a)) :
    ∫ d, exp (-∑ a, f a (part d a)) ∂law ≤ exp (∑ a, r a) := by
  simp only [← sum_neg_distrib, exp_sum]
  --> ⊢ ∫ (d : Draw), ∏ x, rexp (-f x (part d ↑x)) ∂law ≤ ∏ x, rexp (r x)
  rw [(indep_part.precomp Fin.val_injective).integral_fun_prod_comp (f := fun (a : Fin n) d => exp (-f a d)) (by fun_prop) (by fun_prop)]
  --> ⊢ ∏ i, ∫ (ω : Draw), rexp (-f i (part ω ↑i)) ∂law ≤ ∏ x, rexp (r x)
  gcongr with a
  --> a : Fin n;  a✝ : a ∈ univ  ⊢ ∫ (ω : Draw), rexp (-f a (part ω ↑a)) ∂law ≤ rexp (r a)
  grw [← h a]
  --> ⊢ ∫ (ω : Draw), rexp (-f a (part ω ↑a)) ∂law ≤ ∫ (d : Draw), rexp (-f a d) ∂law
  conv_rhs => rw [← (law_part a).map_eq, integral_map (by fun_prop) (by fun_prop)]

variable (e) (he : e.Injective) (sec : ι → ℕ)

def gv (d : Draw) (a r : ℕ) (i : ι) : ℝ := if sec i = a then rad (part (part d a) r) (e i) else 0
def onSec (A : Matrix κ ι ℝ) (a : ℕ) : Matrix κ ι ℝ := of fun k i => if sec i = a then A k i else 0
def QQ (m : ℕ) (A : Matrix κ ι ℝ) (d : Draw) : ℝ := ∑ a ∈ range 4, ∑ r ∈ range m, nrm (A *ᵥ gv e sec d a r) ^ 2
def Pass (t : Stat) (A : Matrix κ ι ℝ) (d : Draw) : Prop :=
  QQ e sec t.m A d ≤ t.F ^ 2 ∧ ∀ a < 4, ∀ y : Fin t.m → ℝ, (nrm fun k => ∑ r, y r * (A *ᵥ gv e sec d a r) k) ≤ t.T * nrm y

@[fun_prop] theorem gv_meas (a r i) : Measurable (gv e sec · a r i) := by unfold gv; /-> ⊢ Measurable fun x => if sec i = a then rad (part (part x a) r) (e i) else 0 -/ split_ifs <;> fun_prop
@[fun_prop] theorem QQ_meas (m) (A : Matrix κ ι ℝ) : Measurable (QQ e sec m A) := by unfold QQ nrm mulVec dotProduct; /-> ⊢ Measurable fun d => ∑ a ∈ range 4, ∑ r ∈ range m, √(∑ i, (have i := i; ∑ i_1, (fun j => A i j) i_1 * gv e sec d a r i_1) ^ 2) ^ 2 -/ fun_prop

structure Chi (m : ℕ) (χ : Draw → κ → ℝ) : Prop where
  meas : ∀ p, Measurable (χ · p)
  pos : ∀ d p, 0 ≤ χ d p
  lap : ∀ (l G : κ → ℝ) (β Λ), 0 ≤ β → (∀ p, 0 ≤ l p ∧ β * l p ≤ 1 / 4 ∧ 0 ≤ G p ∧ G p ≤ log (1 + 2 * (540 * l p)) / 2) →
    ∑ p, (G p + 2 * (β * l p)) ≤ Λ → ∫ d, exp (-∑ p, χ d p * l p) ∂law ≤ exp (4 * m * exp (Λ - β) - m * ∑ p, G p)

include he in
theorem chi_rad (m) {U : Fin 4 → Matrix ι ι ℝ} (hU : ∀ a, U a * (U a)ᵀ = 1) :
    Chi m fun d (p : Fin 4 × ι) => ∑ r : Fin m, (U p.1 *ᵥ fun i => rad (part (part d p.1) r) (e i)) p.2 ^ 2 := by
  refine ⟨by unfold mulVec dotProduct; fun_prop, fun _ _ => by positivity, fun l G β Λ b0 h S => ?_⟩
  --> l G : Fin 4 × ι → ℝ;  β Λ : ℝ;  b0 : 0 ≤ β
  --> h : ∀ (p : Fin 4 × ι), 0 ≤ l p ∧ β * l p ≤ 1 / 4 ∧ 0 ≤ G p ∧ G p ≤ log (1 + 2 * (540 * l p)) / 2
  --> S : ∑ p, (G p + 2 * (β * l p)) ≤ Λ
  --> ⊢ ∫ (d : Draw), rexp (-∑ p, (∑ r, …) * l p) ∂law ≤ rexp (4 * ↑m * rexp (Λ - β) - ↑m * ∑ p, G p)
  let f (a d) := ∑ i, (U a *ᵥ fun i => rad d (e i)) i ^ 2 * l (a, i)
  have M (a) : Measurable (f a) := by unfold f mulVec dotProduct; /-> ⊢ Measurable fun d => ∑ i, (have i := i; ∑ i_1, (fun j => U a i j) i_1 * (fun i => rad d (e i)) i_1) ^ 2 * l (a, i) -/ fun_prop
  refine le_of_eq_of_le ?_ ((parts (fun a d => ∑ r : Fin m, f a (part d r)) (by fun_prop) fun a =>
    parts (fun _ => f a) (r := fun _ => exp (Λ - β) - ∑ i, G (a, i)) (fun _ => M a) fun _ =>
      (lap0 he (hU a) b0 (fun _ => (h _).1) fun _ => (h _).2.1).trans ?_).trans_eq ?_)
  --> ⊢ … = ∫ (d : Draw), rexp (-∑ a, ∑ r, f a (part (part d ↑a) ↑r)) ∂law
  · simp only [Fintype.sum_prod_type, Finset.sum_mul, f, sum_comm (γ := ι)]
  --> a : Fin 4;  x✝ : Fin m
  --> ⊢ rexp (∑ i, -log (1 + 2 * (540 * l (a, i))) / 2) + rexp (-β) * rexp (∑ i, 2 * (β * l (a, i))) ≤ rexp (rexp (Λ - β) - ∑ i, G (a, i))
  · grw [Fintype.sum_prod_type, ← single_le_sum (fun a _ => sum_nonneg fun i _ => by obtain ⟨_, _, _, _⟩ := h (a, i); positivity) (mem_univ a), sum_add_distrib] at S
    --> S : ∑ x, G (a, x) + ∑ x, 2 * (β * l (a, x)) ≤ Λ
    simp only [neg_div, sum_neg_distrib]
    --> ⊢ rexp (-∑ x, log (1 + 2 * (540 * l (a, x))) / 2) + … ≤ rexp (rexp (Λ - β) - ∑ i, G (a, i))
    grw [sub_eq_add_neg, exp_add, ← add_one_le_exp (exp _), ← S, add_mul, ← exp_add, ← exp_add, ← sum_le_sum fun i _ => (h (a, i)).2.2.2]
    --> ⊢ rexp (-∑ i, G (a, i)) + rexp (-β + ∑ i, 2 * (β * l (a, i))) ≤ rexp (∑ x, G (a, x) + ∑ x, 2 * (β * l (a, x)) - β + -∑ i, G (a, i)) + 1 * rexp (-∑ i, G (a, i))
    apply le_of_eq; /-> ⊢ rexp (-∑ i, G (a, i)) + rexp (-β + ∑ i, 2 * (β * l (a, i))) = rexp (∑ x, G (a, x) + ∑ x, 2 * (β * l (a, x)) - β + -∑ i, G (a, i)) + 1 * rexp (-∑ i, G (a, i)) -/ ring_nf
  --> ⊢ rexp (∑ a, ∑ a_1, (rexp (Λ - β) - ∑ i, G (a, i))) = rexp (4 * ↑m * rexp (Λ - β) - ↑m * ∑ p, G p)
  · simp [Fintype.sum_prod_type, Finset.mul_sum, mul_assoc]

def Flat (A : Matrix κ ι ℝ) (x : ℝ) : Prop := ∀ (a : Fin 4) v, nrm v ^ 2 = 1 → nrm (onSec sec A a *ᵥ v) ^ 2 ≤ x ^ 2

theorem Lap.good_iff (L : Lap) : L.good ↔ L.ok := by unfold good lapOk; /-> ⊢ (if { m := L.m, T := L.T, s := L.s, t := L.t, k := L.k, x := L.x, y := L.y }.ok then 1 else 0) = 1 ↔ L.ok -/ split_ifs with h <;> simpa using h
theorem Lap.pr_eq : Lap.pr = Lap.p := rfl

include he in
theorem spectrum (h4 : ∀ i, sec i < 4) (m) (A : Matrix κ ι ℝ) : ∃ (χ : _) (l : Fin 4 × ι → ℝ), Chi m χ ∧ (∀ p, 0 ≤ l p) ∧ fro A ^ 2 = ∑ p, l p ∧
    (∀ d, QQ e sec m A d = ∑ p, χ d p * l p) ∧ (∀ x, Flat sec A x ↔ ∀ p, l p ≤ x ^ 2) ∧ ∀ t d, t.m = m → Pass e sec t A d → ∀ p, χ d p * l p ≤ t.T ^ 2 := by
  choose U l hU h1 h2 using fun a : Fin 4 => exists_eig (M := (onSec sec A a)ᵀ * onSec sec A a) (by simp)
  --> U : Fin 4 → Matrix ι ι ℝ;  l : Fin 4 → ι → ℝ;  hU : ∀ (a : Fin 4), U a * (U a)ᵀ = 1
  --> h1 : ∀ (a : Fin 4) (n : ℕ), (((onSec sec A ↑a)ᵀ * onSec sec A ↑a) ^ n).trace = ∑ i, l a i ^ n
  --> h2 : ∀ (a : Fin 4) (n : ℕ) (v : ι → ℝ), v ⬝ᵥ ((onSec sec A ↑a)ᵀ * onSec sec A ↑a) ^ n *ᵥ v = ∑ i, (U a *ᵥ v) i ^ 2 * l a i ^ n
  replace h1 (a : Fin 4) : fro (onSec sec A a) ^ 2 = ∑ i, l a i := by simpa [fro_ip, ip_trace, trace_mul_comm (onSec sec A a)] using h1 a 1
  have h0 (a v) : ∑ i, (U a *ᵥ v) i ^ 2 = nrm v ^ 2 := by simpa [nrm_dot] using (h2 a 0 v).symm
  replace h2 (a : Fin 4) (v) : nrm (onSec sec A a *ᵥ v) ^ 2 = ∑ i, (U a *ᵥ v) i ^ 2 * l a i := by
    simpa only [pow_one, ← mulVec_mulVec, dotProduct_mulVec v, vecMul_transpose, nrm_dot] using h2 a 1 v
  have u (a i j) : U a j ⬝ᵥ U a i = if j = i then 1 else 0 := congrFun₂ (hU a) j i
  have h3 (a i) : nrm (onSec sec A (a : Fin 4) *ᵥ U a i) ^ 2 = l a i := by rw [h2]; /-> ⊢ ∑ i_1, (U a *ᵥ U a i) i_1 ^ 2 * l a i_1 = l a i -/ simp [mulVec, u]
  have h (a i) : 0 ≤ l a i := h3 a i ▸ sq_nonneg _
  have g (d a r) : A *ᵥ gv e sec d a r = onSec sec A a *ᵥ fun i => rad (part (part d a) r) (e i) := by unfold mulVec dotProduct; /-> ⊢ (fun x => have i := x; ∑ i_1, (fun j => A i j) i_1 * gv e sec d a r i_1) = fun x => have i := x; ∑ i_1, (fun j => onSec sec A a i j) i_1 * (fun i => rad (part (part d a) r) (e i)) i_1 -/ simp [gv, onSec]
  refine ⟨_, fun p => l p.1 p.2, chi_rad e he m hU, fun _ => h _ _, ?_, fun d => ?_, fun x =>
    ⟨fun f p => (h3 ..).ge.trans (f _ _ (by simp [nrm_dot, u])), fun f a v n => by grw [h2, show ∀ i, l a i ≤ _ from fun i => f (a, i), ← Finset.sum_mul, h0, n, one_mul]⟩, ?_⟩
  --> ⊢ fro A ^ 2 = ∑ p, (fun p => l p.1 p.2) p
  · simp [Fintype.sum_prod_type, ← h1, fro_sq, sum_comm (γ := Fin 4), onSec]
    --> ⊢ ∑ i, ∑ j, A i j ^ 2 = ∑ x, ∑ y, ∑ x_1, if sec y = ↑x_1 then A x y ^ 2 else 0
    congr! 2 with k _ i; /-> k : κ;  a✝¹ : k ∈ univ;  i : ι;  a✝ : i ∈ univ  ⊢ A k i ^ 2 = ∑ x, if sec i = ↑x then A k i ^ 2 else 0 -/ simp [← sum_range fun a => if sec i = a then A k i ^ 2 else 0, h4]
  --> d : Draw
  --> ⊢ QQ e sec m A d = ∑ p, (∑ r, (U p.1 *ᵥ fun i => rad (part (part d ↑p.1) ↑r) (e i)) p.2 ^ 2) * (fun p => l p.1 p.2) p
  · simp only [QQ, sum_range, g, h2, Fintype.sum_prod_type, Finset.sum_mul, sum_comm (γ := ι)]
  --> ⊢ ∀ (t : Stat) (d : Draw), t.m = m → Pass e sec t A d → ∀ (p : Fin 4 × ι), (∑ r, (U p.1 *ᵥ fun i => rad (part (part d ↑p.1) ↑r) (e i)) p.2 ^ 2) * (fun p => l p.1 p.2) p ≤ t.T ^ 2
  rintro t d rfl q ⟨a, i⟩
  --> t : Stat;  d : Draw;  q : Pass e sec t A d;  a : Fin 4;  i : ι
  --> ⊢ (∑ r, (U (a, i).1 *ᵥ fun i_1 => rad (part (part d ↑(a, i).1) ↑r) (e i_1)) (a, i).2 ^ 2) * (fun p => l p.1 p.2) (a, i) ≤ t.T ^ 2
  let G (r : Fin t.m) (i) := rad (part (part d a) r) (e i)
  let y (r) := (U a *ᵥ G r) i
  have k : nrm (onSec sec A a *ᵥ ∑ r, y r • G r) ≤ t.T * nrm y := by convert q.2 a a.2 y; /-> x✝ : κ  ⊢ (onSec sec A ↑a *ᵥ ∑ r, y r • G r) x✝ = ∑ r, y r * (A *ᵥ gv e sec d ↑a ↑r) x✝ -/ simp [g, mulVec_sum, mulVec_smul, G]
  replace k := pow_le_pow_left₀ (nrm_nonneg _) k 2
  --> k : nrm (onSec sec A ↑a *ᵥ ∑ r, y r • G r) ^ 2 ≤ (t.T * nrm y) ^ 2
  grw [h2, ← single_le_sum (fun i _ => mul_nonneg (sq_nonneg _) (h a i)) (mem_univ i), mul_pow, nrm_sq,
    show (U a *ᵥ ∑ r, y r • G r) i = ∑ r, y r ^ 2 by simp [mulVec_sum, mulVec_smul, y, sq]] at k
  --> k : (∑ r, y r ^ 2) ^ 2 * l a i ≤ t.T ^ 2 * ∑ i, y i ^ 2
  change (∑ r, y r ^ 2) * _ ≤ _
  --> ⊢ (∑ r, y r ^ 2) * (fun p => l p.1 p.2) (a, i) ≤ t.T ^ 2
  rcases (by positivity : 0 ≤ ∑ r, y r ^ 2).eq_or_lt' with z | z
  --> z : ∑ r, y r ^ 2 = 0
  · simp [z, sq_nonneg]
  --> z : 0 < ∑ r, y r ^ 2
  · nlinarith only [k, z]

namespace Chi
variable {L : Lap} {χ : Draw → κ → ℝ} (h : Chi L.m χ) (ok : L.ok) {l : κ → ℝ} (hl : ∀ p, 0 ≤ l p) (hx : L.y = L.x ∨ ∀ p, l p ≤ L.x ^ 2)
include h ok hl hx

theorem maj : ∃ g : Draw → ℝ, Integrable g law ∧ 0 ≤ g ∧ ∫ d, g d ∂law ≤ exp (L.eta - L.k * min (∑ p, l p) (L.y ^ 2)) ∧
    ∀ d, (L.t = 0 ∨ ∀ p, χ d p * l p ≤ L.T ^ 2) → exp (-(L.s * ∑ p, χ d p * l p)) ≤ g d := by
  obtain ⟨m0, s0, t0, k0, x0, y0, fit⟩ := ok
  --> m0 : 0 < L.m;  s0 : 0 < L.s;  t0 : 0 ≤ L.t;  k0 : 0 < L.k;  x0 : 0 < L.x;  y0 : 0 < L.y
  --> fit : ∀ j < 257, ∀ i < 2, L.fit j (L.x ^ 2 * ↑(j + i) / 256)
  obtain ⟨u, u0, ul, S⟩ : ∃ u : κ → ℝ, (∀ p, 0 ≤ u p) ∧ (∀ p, u p ≤ l p) ∧ ∑ p, u p = min (∑ p, l p) (L.y ^ 2) := by
    rcases le_total (∑ p, l p) (L.y ^ 2) with q | q
    --> q : ∑ p, l p ≤ L.y ^ 2
    · exact ⟨l, hl, by simp, by simpa⟩
    --> q : L.y ^ 2 ≤ ∑ p, l p
    have := (pow_pos y0 2).trans_le q
    --> this : 0 < ∑ p, l p
    exact ⟨fun p => l p * _, fun p => mul_nonneg (hl p) (by positivity), fun p => mul_le_of_le_one_right (hl p) ((div_le_one this).2 q), by
      --> ⊢ ∑ p, (fun p => l p * (L.y ^ 2 / ∑ p, l p)) p = min (∑ p, l p) (L.y ^ 2)
      rw [← Finset.sum_mul, min_eq_right q]; /-> ⊢ (∑ i, l i) * (L.y ^ 2 / ∑ p, l p) = L.y ^ 2 -/ field_simp⟩
  have Sy := S.trans_le (min_le_right ..)
  --> Sy : ∑ p, u p ≤ L.y ^ 2
  have ux (p) : u p ≤ L.x ^ 2 := hx.elim (· ▸ (single_le_sum (fun p _ => u0 p) (mem_univ p)).trans Sy) fun q => (ul p).trans (q p)
  have this (p) : ∃ w, 0 ≤ w ∧ w ≤ L.t * (u p / L.x ^ 2) ∧ w ≤ L.t ∧ L.k * u p + L.T ^ 2 * w ≤ L.m * (log (1 + 2 * (540 * ((L.s + w) * u p))) / 2) := by
    have v1 := div_le_one_of_le₀ (ux p) (sq_nonneg _)
    --> v1 : u p / L.x ^ 2 ≤ 1
    have a := Nat.floor_le (a := u p / L.x ^ 2 * 256) (by have := u0 p; /-> this : 0 ≤ u p  ⊢ 0 ≤ u p / L.x ^ 2 * 256 -/ positivity)
    --> a : ↑⌊u p / L.x ^ 2 * 256⌋₊ ≤ u p / L.x ^ 2 * 256
    have b := Nat.lt_floor_add_one (u p / L.x ^ 2 * 256)
    --> b : u p / L.x ^ 2 * 256 < ↑⌊u p / L.x ^ 2 * 256⌋₊ + 1
    have e : u p = L.x ^ 2 * (u p / L.x ^ 2) := by field_simp
    generalize u p / _ = v at *; generalize ⌊v * 256⌋₊ = j at *
    --> v : ℝ;  v1 : v ≤ 1;  e : u p = L.x ^ 2 * v;  j : ℕ;  a : ↑j ≤ v * 256;  b : v * 256 < ↑j + 1
    --> ⊢ ∃ w, 0 ≤ w ∧ w ≤ L.t * v ∧ …
    have j0 := j.cast_nonneg (α := ℝ)
    --> j0 : 0 ≤ ↑j
    have f := fit j (by rify; /-> ⊢ ↑j < 257 -/ linarith)
    --> f : ∀ i < 2, L.fit j (L.x ^ 2 * ↑(j + i) / 256)
    have w1 : L.w j ≤ L.t * v := mul_le_mul_of_nonneg_left (by nlinarith only [a, v1, j0]) t0
    have w0 : 0 ≤ L.w j := by unfold Lap.w; /-> ⊢ 0 ≤ L.t * (↑j / 256) ^ 2 -/ positivity
    refine ⟨_, w0, w1, by grw [w1, v1, mul_one], ?_⟩
    --> ⊢ L.k * u p + L.T ^ 2 * L.w j ≤ ↑L.m * (log (1 + 2 * (540 * ((L.s + L.w j) * u p))) / 2)
    let X (i : ℕ) := 1 + 2 * (540 * ((L.s + L.w j) * (L.x ^ 2 * (j + i : ℕ) / 256)))
    have c := strictConcaveOn_log_Ioi.concaveOn.2 (show 0 < X 0 by positivity) (show 0 < X 1 by positivity) (sub_nonneg.2 b.le) (sub_nonneg.2 a) (by ring)
    --> c : (↑j + 1 - v * 256) • log (X 0) + (v * 256 - ↑j) • log (X 1) ≤ log ((↑j + 1 - v * 256) • X 0 + (v * 256 - ↑j) • X 1)
    rw [show _ • X 0 + _ = 1 + 2 * (540 * ((L.s + L.w j) * u p)) by simp [X, e]; ring] at c
    --> c : (↑j + 1 - v * 256) • log (X 0) + (v * 256 - ↑j) • log (X 1) ≤ log (1 + 2 * (540 * ((L.s + L.w j) * u p)))
    grw [← c, e, smul_eq_mul, smul_eq_mul]
    --> ⊢ L.k * (L.x ^ 2 * v) + L.T ^ 2 * L.w j ≤ ↑L.m * (((↑j + 1 - v * 256) * log (X 0) + (v * 256 - ↑j) * log (X 1)) / 2)
    have p := mul_le_mul_of_nonneg_left (f 0 two_pos) (sub_nonneg.2 b.le)
    --> e : u p✝ = L.x ^ 2 * v
    --> c : (↑j + 1 - v * 256) • log (X 0) + (v * 256 - ↑j) • log (X 1) ≤ log (1 + 2 * (540 * ((L.s + L.w j) * u p✝)))
    --> p : (↑j + 1 - v * 256) * (L.k * (L.x ^ 2 * ↑(j + 0) / 256) + L.T ^ 2 * L.w j) ≤ (↑j + 1 - v * 256) * (↑L.m * (log (1 + 2 * (540 * ((L.s + L.w j) * (L.x ^ 2 * ↑(j + 0) / 256)))) / 2))
    have q := mul_le_mul_of_nonneg_left (f 1 one_lt_two) (sub_nonneg.2 a)
    --> q : (v * 256 - ↑j) * (L.k * (L.x ^ 2 * ↑(j + 1) / 256) + L.T ^ 2 * L.w j) ≤ (v * 256 - ↑j) * (↑L.m * (log (1 + 2 * (540 * ((L.s + L.w j) * (L.x ^ 2 * ↑(j + 1) / 256)))) / 2))
    unfold X; push_cast at p q ⊢; linarith only [p, q]
  choose w w0 w1 w2 w3 using this
  --> w : κ → ℝ;  w0 : ∀ (p : κ), 0 ≤ w p;  w1 : ∀ (p : κ), w p ≤ L.t * (u p / L.x ^ 2)
  --> w2 : ∀ (p : κ), w p ≤ L.t
  --> w3 : ∀ (p : κ), L.k * u p + L.T ^ 2 * w p ≤ ↑L.m * (log (1 + 2 * (540 * ((L.s + w p) * u p))) / 2)
  have b0 : 0 ≤ L.be := by unfold Lap.be; /-> ⊢ 0 ≤ 1 / (4 * ((L.s + L.t) * L.x ^ 2)) -/ positivity
  have l0 (p) := mul_nonneg (add_nonneg s0.le (w0 p)) (u0 p)
  --> l0 : ∀ (p : κ), 0 ≤ (L.s + w p) * u p
  refine ⟨fun d => exp (L.T ^ 2 * ∑ p, w p) * exp (-∑ p, χ d p * ((L.s + w p) * u p)), (int_exp (by have := h.meas; fun_prop) fun d => sum_nonneg fun p _ => mul_nonneg (h.pos d p) (l0 p)).const_mul _, fun _ => by positivity, ?_, fun d q => ?_⟩
  --> ⊢ ∫ (d : Draw), (fun d => rexp (L.T ^ 2 * ∑ p, w p) * rexp (-∑ p, χ d p * ((L.s + w p) * u p))) d ∂law ≤ …
  · grw [integral_const_mul, h.lap _ (fun p => (L.k * u p + L.T ^ 2 * w p) / L.m) _ (((L.k + L.T ^ 2 * L.t / L.x ^ 2) / L.m + 2 * (L.be * (L.s + L.t))) * L.y ^ 2) b0
      (fun p => ⟨l0 p, ?_, by have := u0 p; have := w0 p; positivity, (div_le_iff₀' (by simpa)).2 (w3 p)⟩) ?_, ← exp_add]
    --> ⊢ rexp (L.T ^ 2 * ∑ p, w p + (4 * ↑L.m * rexp (((L.k + L.T ^ 2 * L.t / L.x ^ 2) / ↑L.m + 2 * (L.be * (L.s + L.t))) * L.y ^ 2 - L.be) - ↑L.m * ∑ p, (L.k * u p + L.T ^ 2 * w p) / ↑L.m)) ≤ …
    · rw [← sum_div, mul_div_cancel₀ _ (by positivity), sum_add_distrib, ← Finset.mul_sum, ← Finset.mul_sum, S, Lap.eta, exp_le_exp]; push_cast; /-> ⊢ L.T ^ 2 * ∑ p, w p + (… - (L.k * min (∑ p, l p) (L.y ^ 2) + L.T ^ 2 * ∑ p, w p)) ≤ 4 * ↑L.m * rexp (((L.k + L.T ^ 2 * L.t / L.x ^ 2) / ↑L.m + 2 * (L.be * (L.s + L.t))) * L.y ^ 2 - L.be) - L.k * min (∑ p, l p) (L.y ^ 2) -/ linarith
    swap; grw [w2, ux, Lap.be]; field_simp; rfl; /-> p : κ  ⊢ 0 ≤ u p -/ apply u0
    --> ⊢ ∑ p, ((L.k * u p + L.T ^ 2 * w p) / ↑L.m + 2 * (L.be * ((L.s + w p) * u p))) ≤ ((L.k + L.T ^ 2 * L.t / L.x ^ 2) / ↑L.m + 2 * (L.be * (L.s + L.t))) * L.y ^ 2
    grw [← Sy, Finset.mul_sum]; gcongr with p
    --> p : κ;  a✝ : p ∈ univ
    --> ⊢ (L.k * u p + L.T ^ 2 * w p) / ↑L.m + 2 * (L.be * ((L.s + w p) * u p)) ≤ … * u p
    have := u0 p
    --> this : 0 ≤ u p
    nth_grw 1 [w1]; grw [w2]; apply le_of_eq; /-> ⊢ (L.k * u p + L.T ^ 2 * (L.t * (u p / L.x ^ 2))) / ↑L.m + 2 * (L.be * ((L.s + L.t) * u p)) = … -/ ring
  --> d : Draw;  q : L.t = 0 ∨ ∀ (p : κ), χ d p * l p ≤ L.T ^ 2
  --> ⊢ rexp (-(L.s * ∑ p, χ d p * l p)) ≤ (fun d => rexp (L.T ^ 2 * ∑ p, w p) * rexp (-∑ p, χ d p * ((L.s + w p) * u p))) d
  beta_reduce; rw [← exp_add, exp_le_exp, le_add_neg_iff_add_le, neg_add_le_iff_le_add, Finset.mul_sum, Finset.mul_sum, ← sum_add_distrib]
  --> ⊢ ∑ p, χ d p * ((L.s + w p) * u p) ≤ ∑ x, (L.s * (χ d x * l x) + L.T ^ 2 * w x)
  gcongr with p
  --> p : κ;  a✝ : p ∈ univ  ⊢ χ d p * ((L.s + w p) * u p) ≤ L.s * (χ d p * l p) + L.T ^ 2 * w p
  have := h.pos d p; have := w0 p
  --> this✝ : 0 ≤ χ d p;  this : 0 ≤ w p
  grw [ul]; rcases q with q | q
  --> q : L.t = 0  ⊢ χ d p * ((L.s + w p) * l p) ≤ L.s * (χ d p * l p) + L.T ^ 2 * w p
  · rw [show w p = 0 by linarith [w2 p]]; /-> ⊢ χ d p * ((L.s + 0) * l p) ≤ L.s * (χ d p * l p) + L.T ^ 2 * 0 -/ linarith
  --> q : ∀ (p : κ), χ d p * l p ≤ L.T ^ 2
  --> ⊢ χ d p * ((L.s + w p) * l p) ≤ L.s * (χ d p * l p) + L.T ^ 2 * w p
  · grw [← q p]; /-> ⊢ χ d p * ((L.s + w p) * l p) ≤ L.s * (χ d p * l p) + χ d p * l p * w p -/ linarith

theorem chern {E : Set Draw} (F) (H : ∀ d ∈ E, ∑ p, χ d p * l p ≤ F ^ 2 ∧ (L.t = 0 ∨ ∀ p, χ d p * l p ≤ L.T ^ 2)) :
    law.real E ≤ exp (L.s * F ^ 2 + (L.eta - L.k * min (∑ p, l p) (L.y ^ 2))) := by
  obtain ⟨g, i, g0, a, b⟩ := h.maj ok hl hx
  --> g : Draw → ℝ;  i : Integrable g law;  g0 : 0 ≤ g
  --> a : ∫ (d : Draw), g d ∂law ≤ rexp (L.eta - L.k * min (∑ p, l p) (L.y ^ 2))
  --> b : ∀ (d : Draw), (L.t = 0 ∨ ∀ (p : κ), χ d p * l p ≤ L.T ^ 2) → rexp (-(L.s * ∑ p, χ d p * l p)) ≤ g d
  have := ok.2.1
  --> this : 0 < L.s
  grw [exp_add, ← a, ← mul_meas_ge_le_integral_of_nonneg (.of_forall g0) i (exp (-(L.s * F ^ 2))), ← mul_assoc, ← exp_add, add_neg_cancel, exp_zero, one_mul]
  --> ⊢ law.real E ≤ law.real {x | rexp (-(L.s * F ^ 2)) ≤ g x}
  exact measureReal_mono fun d q => by grw [Set.mem_setOf, ← b d (H d q).2, (H d q).1]
end Chi

variable {e sec} (h4 : ∀ i, sec i < 4) {A : Matrix κ ι ℝ} {s x y ε : ℝ} {t : Stat} {d : Draw}

theorem Pass.of_tst {f} (ok : t.ok ε) (h : t.test f) (k : ∀ a < 4, f a ≠ 1000 → Tst t.m (A *ᵥ gv e sec d a ·) (f a) t.T) : Pass e sec t A d := by
  replace k (a) (p : a < 4) := k a p fun q => by
    --> a : ℕ;  p : a < 4;  q : f a = 1000  ⊢ False
    grw [Stat.test, ← single_le_sum (fun _ _ => sq_nonneg _) (mem_range.2 p), q] at h
    --> h : 1000 ^ 2 ≤ t.F ^ 2
    nlinarith only [h, ok.2.1, ok.2.2.1]
  --> k : ∀ a < 4, Tst t.m (fun x => A *ᵥ gv e sec d a x) (f a) t.T
  refine ⟨le_trans (sum_le_sum fun a p => ?_) h, fun a p y => ((k a p).2 y).fin⟩
  --> a : ℕ;  p : a ∈ range 4  ⊢ ∑ r ∈ range t.m, nrm (A *ᵥ gv e sec d a r) ^ 2 ≤ f a ^ 2
  simpa [sum_range, nrm_sq, Fintype.sum_prod_type] using (k a (mem_range.1 p)).1.2 univ

include he h4

theorem pass_big (ok : (flat t.m s x).good) (n : ¬Flat sec A x) : law.real {d | Pass e sec t A d} ≤ (flat t.m s x).pr t.T := by
  obtain ⟨χ, l, h, l0, -, -, f, P⟩ := spectrum e he sec h4 t.m A
  --> χ : Draw → Fin 4 × ι → ℝ;  l : Fin 4 × ι → ℝ;  h : Chi t.m χ;  l0 : ∀ (p : Fin 4 × ι), 0 ≤ l p
  --> f : ∀ (x : ℝ), Flat sec A x ↔ ∀ (p : Fin 4 × ι), l p ≤ x ^ 2
  --> P : ∀ (t_1 : Stat) (d : Draw), t_1.m = t.m → Pass e sec t_1 A d → ∀ (p : Fin 4 × ι), χ d p * l p ≤ t_1.T ^ 2
  obtain ⟨p, q⟩ := not_forall.1 ((f x).not.1 n)
  --> p : Fin 4 × ι;  q : ¬l p ≤ x ^ 2
  refine (Chi.chern (L := flat t.m _ _) (l := fun q => if q = p then l p else 0) h ((Lap.good_iff _).1 ok) (fun _ => ite_nonneg (l0 p) le_rfl) (.inl rfl) t.T
    fun d q => ⟨by simpa using P t d rfl q p, .inl rfl⟩).trans ?_
  --> ⊢ rexp ((flat t.m s x).s * t.T ^ 2 + ((flat t.m s x).eta - (flat t.m s x).k * min (∑ p_1, if p_1 = p then l p else 0) ((flat t.m s x).y ^ 2))) ≤ (flat t.m s x).pr t.T
  simp [Lap.pr_eq, Lap.p, flat, le_of_not_ge q]

theorem pass_le (ok : t.ok ε) (A : Matrix κ ι ℝ) : law.real {d | Pass e sec t A d} ≤ max t.p (exp (t.s * t.F ^ 2 + (t.la.eta - t.k * fro A ^ 2))) := by
  obtain ⟨-, -, -, o1, o, -⟩ := ok
  --> o1 : (flat t.m t.s1 t.x).good;  o : t.la.good
  obtain ⟨χ, l, h, l0, f, Q, F, P⟩ := spectrum e he sec h4 t.m A
  --> χ : Draw → Fin 4 × ι → ℝ;  l : Fin 4 × ι → ℝ;  h : Chi t.m χ;  l0 : ∀ (p : Fin 4 × ι), 0 ≤ l p
  --> f : fro A ^ 2 = ∑ p, l p;  Q : ∀ (d : Draw), QQ e sec t.m A d = ∑ p, χ d p * l p
  --> F : ∀ (x : ℝ), Flat sec A x ↔ ∀ (p : Fin 4 × ι), l p ≤ x ^ 2
  --> P : ∀ (t_1 : Stat) (d : Draw), t_1.m = t.m → Pass e sec t_1 A d → ∀ (p : Fin 4 × ι), χ d p * l p ≤ t_1.T ^ 2
  by_cases q : Flat sec A t.x
  --> q : Flat sec A t.x
  · grw [Chi.chern (L := t.la) h ((Lap.good_iff _).1 o) l0 (.inr ((F _).1 q)) t.F fun d (q : d ∈ {d | Pass e sec t A d}) => ⟨Q d ▸ q.1, .inr (P t d rfl q)⟩, ← f]
    --> ⊢ rexp (t.la.s * t.F ^ 2 + (t.la.eta - t.la.k * min (fro A ^ 2) (t.la.y ^ 2))) ≤ …
    rcases min_choice (fro A ^ 2) (t.y ^ 2) with e | e <;> simp [e, Stat.p, Lap.pr_eq, Lap.p, Stat.la]
  --> q : ¬Flat sec A t.x
  exact le_max_of_le_left (le_max_of_le_left (pass_big he h4 o1 q))

theorem one_stage (ok : t.ok ε) {E : Set Draw} (hE : ε < law.real E) (h : ∀ d ∈ E, Pass e sec t A d) : fro A ≤ t.y := by
  by_contra! n
  --> n : t.y < fro A  ⊢ False
  grw [measureReal_mono (s₂ := {d | Pass e sec t A d}) h, pass_le he h4 ok] at hE
  --> hE : ε < max t.p (rexp (t.s * t.F ^ 2 + (t.la.eta - t.k * fro A ^ 2)))
  obtain ⟨-, -, -, -, o, p⟩ := ok
  --> o : t.la.good;  p : t.p ≤ ε
  obtain ⟨-, -, -, k0 : 0 < t.k, -, y0 : 0 < t.y, -⟩ := (Lap.good_iff _).1 o
  --> k0 : 0 < t.k;  y0 : 0 < t.y
  grw [← n] at hE
  --> hE : ε < max t.p (rexp (t.s * t.F ^ 2 + (t.la.eta - t.k * t.y ^ 2)))
  exact hE.not_ge ((max_le p (le_of_max_le_right p)).trans (by norm_num))

theorem stage {L : Lap} (ok : L.ok) (t0 : L.t = 0) (hx : L.y = L.x ∨ Flat sec A L.x) (n : L.y ^ 2 ≤ fro A ^ 2) {E : Set Draw} {B : Draw → Matrix μ ι ℝ}
    (hm : ∀ k i, Measurable (B · k i)) (h : ∀ d ∈ E, Pass e sec t (B (part d 0)) (part d 1)) (p0 : 0 ≤ x)
    (hB : ∀ d, law.real {g | Pass e sec t (B d) g} ≤ x + exp (y - L.s * QQ e sec L.m A d)) : law.real E ≤ x + exp y * L.pr 0 := by
  have M : MeasurableSet {d : Draw × Draw | Pass e sec t (B d.1) d.2} := by
    have c : IsClosed {Y : Fin t.m → μ → ℝ | ∀ y, (nrm fun k => ∑ r, y r * Y r k) ≤ t.T * nrm y} := by
      rw [Set.setOf_forall]; /-> ⊢ IsClosed (⋂ i, {x | (nrm fun k => ∑ r, i r * x r k) ≤ t.T * nrm i}) -/ exact isClosed_iInter fun y => isClosed_le (by unfold nrm; fun_prop) continuous_const
    have m (a r k) : Measurable fun d : Draw × Draw => (B d.1 *ᵥ gv e sec d.2 a r) k :=
      measurable_sum _ fun i _ => ((hm k i).comp measurable_fst).mul ((gv_meas e sec a r i).comp measurable_snd)
    refine Measurable.setOf (.and (measurableSet_setOf.1 (measurableSet_le ?_ measurable_const)) (.forall fun a => .imp measurable_const ?_))
    --> ⊢ Measurable fun a => QQ e sec t.m (B a.1) a.2
    · exact measurable_sum _ fun a _ => measurable_sum _ fun r _ => (measurable_sum _ fun k _ => (m a r k).pow_const 2).sqrt.pow_const 2
    --> a : ℕ
    --> ⊢ Measurable fun d => ∀ (y : Fin t.m → ℝ), (nrm fun k => ∑ r, y r * (B d.1 *ᵥ gv e sec d.2 a ↑r) k) ≤ t.T * nrm y
    · exact (c.measurableSet.preimage (measurable_pi_lambda _ fun r : Fin t.m => measurable_pi_lambda _ (m a r))).mem
  obtain ⟨χ, l, c, l0, f, Q, F, -⟩ := spectrum e he sec h4 L.m A
  --> χ : Draw → Fin 4 × ι → ℝ;  l : Fin 4 × ι → ℝ;  c : Chi L.m χ;  l0 : ∀ (p : Fin 4 × ι), 0 ≤ l p
  --> f : fro A ^ 2 = ∑ p, l p;  Q : ∀ (d : Draw), QQ e sec L.m A d = ∑ p, χ d p * l p
  --> F : ∀ (x : ℝ), Flat sec A x ↔ ∀ (p : Fin 4 × ι), l p ≤ x ^ 2
  obtain ⟨g, i, g0, a, b⟩ := c.maj ok l0 (hx.imp_right (F _).1)
  --> g : Draw → ℝ;  i : Integrable g law;  g0 : 0 ≤ g
  --> a : ∫ (d : Draw), g d ∂law ≤ rexp (L.eta - L.k * min (∑ p, l p) (L.y ^ 2))
  --> b : ∀ (d : Draw), (L.t = 0 ∨ ∀ (p : Fin 4 × ι), χ d p * l p ≤ L.T ^ 2) → rexp (-(L.s * ∑ p, χ d p * l p)) ≤ g d
  replace i := i.const_mul (exp y)
  --> i : Integrable (fun x => rexp y * g x) law
  replace g0 (d) : 0 ≤ x + exp y * g d := by have : 0 ≤ g d := g0 d; positivity
  have : law.real E ≤ ∫ d, x + exp y * g d ∂law := by
    refine ENNReal.toReal_le_of_le_ofReal (integral_nonneg g0) ?_
    --> ⊢ law E ≤ ENNReal.ofReal (∫ (d : Draw), x + rexp y * g d ∂law)
    have q := (indepFun_iff_map_prod_eq_prod_map_map (by fun_prop) (by fun_prop)).1 (indep_part.indepFun zero_ne_one)
    --> q : Measure.map (fun ω => (part ω 0, part ω 1)) law = (Measure.map (fun d => part d 0) law).prod (Measure.map (fun d => part d 1) law)
    refine (measure_mono h).trans ((Measure.map_apply (f := fun d => (part d 0, part d 1)) (by fun_prop) M).ge.trans ?_)
    --> ⊢ (Measure.map (fun d => (part d 0, part d 1)) law) {d | Pass e sec t (B d.1) d.2} ≤ …
    rw [q, (law_part _).map_eq, (law_part _).map_eq, Measure.prod_apply M,
      ofReal_integral_eq_lintegral_ofReal (by exact (integrable_const _).add i) (.of_forall g0)]
    --> ⊢ ∫⁻ (x : Draw), law (Prod.mk x ⁻¹' {d | Pass e sec t (B d.1) d.2}) ∂law ≤ ∫⁻ (x_1 : Draw), ENNReal.ofReal (x + rexp y * g x_1) ∂law
    refine lintegral_mono fun d => (ofReal_measureReal).ge.trans (ENNReal.ofReal_le_ofReal ((hB d).trans ?_))
    --> d : Draw  ⊢ x + rexp (y - L.s * QQ e sec L.m A d) ≤ x + rexp y * g d
    grw [← b d (.inl t0), Q, ← exp_add]; /-> ⊢ x + rexp (y - L.s * ∑ p, χ d p * l p) ≤ x + rexp (y + -(L.s * ∑ p, χ d p * l p)) -/ rfl
  grw [integral_add (by simp) i, integral_const_mul, a, ← f, min_eq_right n] at this
  --> this : law.real E ≤ ∫ (a : Draw), x ∂law + rexp y * rexp (L.eta - L.k * L.y ^ 2)
  simpa [Lap.pr_eq, Lap.p] using this

theorem two_stage {R : Matrix (κ × ι) ι ℝ} {m ρ v} (e0 : 0 < ε) (sy : ∀ s i j, R (s, i) j = R (s, j) i) (ok : t.ok ε) (ok2 : t.ok2 m ρ v ε) {E : Set Draw} (hE : ε < law.real E)
    (h : ∀ d ∈ E, Pass e sec t (of fun (p : Fin 4 × Fin m × κ) j => ∑ i, R (p.2.2, i) j * gv e sec (part d 0) p.1 p.2.1 i) (part d 1)) : fro R ≤ ρ := by
  by_contra! n
  --> n : ρ < fro R  ⊢ False
  obtain ⟨o0, o1, o2⟩ := ok2
  --> o0 : v 2 * (t.lev 0).x ^ 2 ≤ v 1;  o1 : ∀ j < 4000 / t.m + 1, t.ok1 j (v 1) (v 2) ε
  --> o2 : ∀ i < 2, (t.side i m ρ v).good ∧ (if i = 0 then ε / 10 else t.p) + rexp (if i = 0 then v 1 else t.s * t.F ^ 2 + t.la.eta) * (t.side i m ρ v).pr 0 ≤ ε
  let B (d) := of fun (p : Fin 4 × Fin m × κ) j => ∑ i, R (p.2.2, i) j * gv e sec d p.1 p.2.1 i
  have hm (k i) : Measurable (B · k i) := by simp only [B, of_apply]; /-> ⊢ Measurable fun x => ∑ i_1, R (k.2.2, i_1) i * gv e sec x (↑k.1) (↑k.2.1) i_1 -/ fun_prop
  have o (i p) := (Lap.good_iff _).1 (o2 i p).1
  --> o : ∀ i < 2, (t.side i m ρ v).ok
  by_cases F : Flat sec R (v 0)
  --> F : Flat sec R (v 0)
  · refine hE.not_ge ((stage he h4 (o 1 one_lt_two) rfl (.inr F) (pow_le_pow_left₀ (o 1 one_lt_two).2.2.2.2.2.1.le n.le 2) hm h
      (le_max_of_le_left (exp_nonneg _)) fun d => ?_).trans ((o2 1 one_lt_two).2.trans (by norm_num)))
    --> d : Draw  ⊢ (long)
    have : fro (B d) ^ 2 = QQ e sec m R d := by
      simp only [fro_sq, QQ, nrm_sq, sum_range, Fintype.sum_prod_type, B, of_apply, mulVec, dotProduct]; congr! 7; /-> x✝⁴ : Fin 4;  a✝⁴ : x✝⁴ ∈ univ;  x✝³ : Fin m;  a✝³ : x✝³ ∈ univ;  x✝² : κ;  a✝² : x✝² ∈ univ;  x✝¹ : ι;  a✝¹ : x✝¹ ∈ univ;  x✝ : ι;  a✝ : x✝ ∈ univ  ⊢ R (x✝², x✝) x✝¹ = R (x✝², x✝¹) x✝ -/ apply sy
    grw [pass_le he h4 ok, this, ← add_sub_assoc]; exact max_le_add_of_nonneg (le_max_of_le_left (exp_nonneg _)) (exp_nonneg _)
  --> F : ¬Flat sec R (v 0)
  simp only [Flat, not_forall, not_le] at F
  --> F : ∃ x x_1, ∃ (_ : nrm x_1 ^ 2 = 1), v 0 ^ 2 < nrm (onSec sec R ↑x *ᵥ x_1) ^ 2
  obtain ⟨a, u, u1, F⟩ := F
  --> a : Fin 4;  u : ι → ℝ;  u1 : nrm u ^ 2 = 1;  F : v 0 ^ 2 < nrm (onSec sec R ↑a *ᵥ u) ^ 2
  let A : Matrix κ ι ℝ := of fun s i => (onSec sec R a *ᵥ u) (s, i)
  refine hE.not_ge ((stage he h4 (A := A) (o 0 two_pos) rfl (.inl rfl) F.le hm h (by simp only [if_true]; positivity) fun d => ?_).trans ((o2 0 two_pos).2.trans (by norm_num)))
  --> d : Draw
  --> ⊢ law.real {g | Pass e sec t (B d) g} ≤ (if 0 = 0 then ε / 10 else t.p) + rexp ((if 0 = 0 then v 1 else t.s * t.F ^ 2 + t.la.eta) - (t.side 0 m ρ v).s * QQ e sec (t.side 0 m ρ v).m A d)
  have Q : nrm (onSec sec (B d) a *ᵥ u) ^ 2 = QQ e sec m A d := by
    simp only [QQ, nrm_sq, sum_range, Fintype.sum_prod_type, A, B, onSec, of_apply, mulVec, dotProduct, Finset.sum_mul]
    --> ⊢ ∑ x, ∑ x_1, ∑ x_2, (∑ x_3, (if sec x_3 = ↑a then ∑ x_4, R (x_2, x_4) x_3 * gv e sec d (↑x) (↑x_1) x_4 else 0) * u x_3) ^ 2 = ∑ i, ∑ i_1, ∑ x, (∑ i_2, ∑ i_3, (if sec i_3 = ↑a then R (x, i_2) i_3 else 0) * u i_3 * gv e sec d (↑i) (↑i_1) i_2) ^ 2
    congr! 4; rw [sum_comm]; /-> a✝² : x✝² ∈ univ;  x✝¹ : Fin m;  a✝¹ : x✝¹ ∈ univ;  x✝ : κ;  a✝ : x✝ ∈ univ  ⊢ ∑ x, (if sec x = ↑a then ∑ x_1, R (x✝, x_1) x * gv e sec d (↑x✝²) (↑x✝¹) x_1 else 0) * u x = ∑ y, ∑ x, (if sec y = ↑a then R (x✝, x) y else 0) * u y * gv e sec d (↑x✝²) (↑x✝¹) x -/ simp [Finset.sum_mul, mul_right_comm _ (u _)]
  simp only [if_true, Stat.side]
  --> ⊢ law.real {g | Pass e sec t (B d) g} ≤ ε / 10 + rexp (v 1 - v 2 * QQ e sec m A d)
  generalize QQ e sec m A d = q at *
  --> q : ℝ;  Q : nrm (onSec sec (B d) ↑a *ᵥ u) ^ 2 = q
  --> ⊢ law.real {g | Pass e sec t (B d) g} ≤ ε / 10 + rexp (v 1 - v 2 * q)
  have b : 0 < v 2 := (o 0 two_pos).2.1
  by_contra! P
  --> P : ε / 10 + rexp (v 1 - v 2 * q) < law.real {g | Pass e sec t (B d) g}  ⊢ False
  have k (j) (p : j < 4000 / t.m + 1) (l : (t.lev j).x ^ 2 < q) : j < 4000 / t.m ∧ (t.lev (j + 1)).x ^ 2 < q := by
    obtain ⟨c, d⟩ := o1 j p
    --> Q : nrm (onSec sec (B d✝) ↑a *ᵥ u) ^ 2 = q
    --> P : ε / 10 + rexp (v 1 - v 2 * q) < law.real {g | Pass e sec t (B d✝) g};  c : (t.lev j).good
    --> d : (t.lev j).pr t.T ≤ ε / 10 + if j < 4000 / t.m then rexp (v 1 - v 2 * (t.lev (j + 1)).x ^ 2) else 0
    grw [pass_big he h4 c fun f => l.not_ge (Q ▸ f a u u1)] at P
    --> P : ε / 10 + rexp (v 1 - v 2 * q) < (flat t.m (↑(j + 1) / 8640 / (t.T * √(↑(j + 9) / ↑(4320 * t.m))) ^ 2) (t.T * √(↑(j + 9) / ↑(4320 * t.m)))).pr t.T
    have := P.trans_le d
    --> this : ε / 10 + rexp (v 1 - v 2 * q) < ε / 10 + if j < 4000 / t.m then rexp (v 1 - v 2 * (t.lev (j + 1)).x ^ 2) else 0
    split_ifs at this with c <;> simpa [c, b, (exp_pos _).not_gt] using this
  have l (j) (p : j < 4000 / t.m + 1) : (t.lev j).x ^ 2 < q := by
    induction j with
    --> p : 0 < 4000 / t.m + 1  ⊢ (t.lev 0).x ^ 2 < q
    | zero => by_contra! l; grw [measureReal_le_one, l, o0] at P; norm_num at P; /-> l : q ≤ (t.lev 0).x ^ 2;  P : ε / 10 < 0  ⊢ False -/ linarith
    --> ih : j < 4000 / t.m + 1 → (t.lev j).x ^ 2 < q;  p : j + 1 < 4000 / t.m + 1
    --> ⊢ (t.lev (j + 1)).x ^ 2 < q
    | succ j ih => exact (k j (by omega) (ih (by omega))).2
  exact (k _ (Nat.lt_succ_self _) (l _ (Nat.lt_succ_self _))).1.false

omit he h4 in
theorem law_push {E : Set Draw} (i) : law.real E ≤ law.real ((part · i) '' E) :=
  ENNReal.toReal_mono (by simp) (by simpa only [(law_part i).map_eq] using Measure.le_map_apply_image (μ := law) (measurable_part i).aemeasurable E)

omit he h4 in
theorem law_split {E : Set Draw} (hE : 1 / 10 ^ 9 < law.real E) :
    ∃ i < 19, 1 / 3 ^ (i + 1) < law.real ((part · 0) '' E) ∧ 3 ^ i / 10 ^ 9 < law.real ((part · 1) '' E) := by
  have q := (indepFun_iff_map_prod_eq_prod_map_map (by fun_prop) (by fun_prop)).1 (indep_part.indepFun zero_ne_one)
  --> q : Measure.map (fun ω => (part ω 0, part ω 1)) law = (Measure.map (fun d => part d 0) law).prod (Measure.map (fun d => part d 1) law)
  rw [(law_part _).map_eq, (law_part _).map_eq] at q
  --> q : Measure.map (fun ω => (part ω 0, part ω 1)) law = law.prod law
  replace hE : 1 / 10 ^ 9 < law.real ((part · 0) '' E) * law.real ((part · 1) '' E) := by
    rw [← measureReal_prod_prod]
    --> ⊢ 1 / 10 ^ 9 < (law.prod law).real (((fun x => part x 0) '' E) ×ˢ ((fun x => part x 1) '' E))
    refine hE.trans_le (ENNReal.toReal_mono (measure_ne_top _ _) ?_)
    --> ⊢ law E ≤ (law.prod law) (((fun x => part x 0) '' E) ×ˢ ((fun x => part x 1) '' E))
    rw [← q]
    --> ⊢ law E ≤ (Measure.map (fun ω => (part ω 0, part ω 1)) law) …
    exact le_trans (measure_mono fun d p => by exact ⟨⟨d, p, rfl⟩, d, p, rfl⟩) (Measure.le_map_apply (by fun_prop) _)
  have l (i) : law.real ((part · i) '' E) ∈ Set.Icc 0 1 := ⟨measureReal_nonneg, measureReal_le_one⟩
  obtain ⟨b0, b1⟩ := l 1
  --> b0 : 0 ≤ law.real ((fun x => part x 1) '' E);  b1 : law.real ((fun x => part x 1) '' E) ≤ 1
  have a0 := pos_of_mul_pos_left (hE.trans' (by positivity)) b0
  --> a0 : 0 < law.real ((fun x => part x 0) '' E)
  obtain ⟨i, u, v⟩ := exists_nat_pow_near (one_le_one_div a0 (l 0).2) (by simp : (1 : ℝ) < 3)
  --> i : ℕ;  u : 3 ^ i ≤ 1 / law.real ((fun x => part x 0) '' E)
  --> v : 1 / law.real ((fun x => part x 0) '' E) < 3 ^ (i + 1)
  rw [le_div_iff₀ a0] at u
  --> u : 3 ^ i * law.real ((fun x => part x 0) '' E) ≤ 1
  have p : (0 : ℝ) < 3 ^ i := by positivity
  have w : 3 ^ i / 10 ^ 9 < law.real ((part · 1) '' E) := by nlinarith only [u, p, hE, b0]
  refine ⟨i, ?_, (one_div_lt a0 (by positivity)).1 v, w⟩
  --> ⊢ i < 19
  exact (pow_lt_pow_iff_right₀ (by simp : (1 : ℝ) < 3)).1 (by linarith only [w, b1])

end Ice

end
end

section -- P.Test


/-! The random tests. -/
noncomputable section
namespace Ice
open Finset Matrix Net Chance
set_option maxHeartbeats 400000

theorem num_rnd (d i) : num (min (rnd d i) 9223372036854775808) 32 = rad d i := by
  have s {n m} {f : ℕ → ℕ} (h : ∀ i, f i ≤ m) : ∑ i ∈ range n, f i ≤ n * m := by grw [h]; /-> ⊢ ∑ i ∈ range n, m ≤ n * m -/ simp
  have a (k) : pc k ≤ 12 * 2 := s fun _ => by omega
  have b (k) : pop k ≤ 120 := by grw [pop, a, a, a, a, a]
  have := s (n := 9) fun w => b (randint d (i * 9 + w) 1152921504606846976)
  --> this : ∑ i_1 ∈ range 9, pop (randint d (i * 9 + i_1) 1152921504606846976) ≤ 9 * 120
  rw [rad, rnd]; generalize (range 9).sum (M := ℕ) _ = x at *
  --> x : ℕ;  this : x ≤ 9 * 120
  --> ⊢ num (min (4611686018427387904 + 2 * x - 540) 9223372036854775808) 32 = ↑(4611686018427387904 + 2 * x - 540) - 4611686018427387904
  generalize e : _ - 540 = y
  --> y : ℕ;  e : 4611686018427387904 + 2 * x - 540 = y
  --> ⊢ num (min y 9223372036854775808) 32 = ↑y - 4611686018427387904
  rw [min_eq_left (by omega)]; /-> ⊢ num y 32 = ↑y - 4611686018427387904 -/ norm_num [num, un]

theorem Tst.smul {α m F T s} {A : ℕ → α → ℝ} (h : Tst m A F T) (e : |s| ≤ 1) : Tst m (fun r k => s * A r k) F T :=
  ⟨(h.1.mul zero_le_one fun _ _ => e).cast (fun _ => rfl) (by simp),
    fun y => ((h.2 y).mul zero_le_one fun _ _ => e).cast (by simp [Finset.mul_sum, mul_left_comm]) (by simp)⟩

theorem Le.op {α m r s} [Fintype α] {X : Matrix α α ℝ} {u v : Fin m → α → ℝ} (h : Le (fun p : Fin m × α => u p.1 p.2 - v p.1 p.2) r) (e : Op X s) :
    Le (fun p : Fin m × α => (X *ᵥ u p.1) p.2 - (X *ᵥ v p.1) p.2) (s * r) := by
  refine (Le.supp univ (by simp)).cast (fun _ => ?_) ((e.T.right (of u - of v)).trans (mul_le_mul_of_nonneg_left h.fin e.1))
  --> x✝ : Fin m × α  ⊢ (X *ᵥ u x✝.1) x✝.2 - (X *ᵥ v x✝.1) x✝.2 = ((of u - of v) * Xᵀ) x✝.1 x✝.2
  simp [mul_apply, mulVec, dotProduct, mul_sub, mul_comm]

namespace Net
variable {n : Net} {b m : ℕ}
theorem leg_inj {p q : Lg × n.St} (u : xr b p.2.sc = p.1 / 80) (v : xr b q.2.sc = q.1 / 80) (e : p.2.v = q.2.v ∧ p.1.1 % 80 = q.1 % 80) : p = q :=
  Prod.ext (by rw [St.inj.1 e.1] at u; apply Fin.ext; omega) (St.inj.1 e.1)

theorem Ok.unfl (h : n.Ok) {o : Opd} {U} (H : ∀ I < 24, o.Box True 0 I (m * n.sz I) n.sl (n.fl U I)) (b) : ∃ W,
    (∀ I < 24, o.x.Box True 0 I (m * n.sz I) n.sl (n.fl W I)) ∧ (∀ r c i, ¬c < n.sl → W r c i = U r c i) ∧
    Le (fun p : Fin m × _ => n.emb b (U p.1) p.2 - n.emb b (W p.1) p.2) √(∑ I ∈ range 24, (n.fmx (72 + I) * o.rad I) ^ 2) := by
  refine ⟨fun r c i => if c < n.sl then o.mid 0 (i.v / 320) (r * n.sz (i.v / 320) + i.v % 320) c else U r c i,
    fun I p => (H I p).exact.eq fun r a c l => by idx [fl, l, h.blk p (div_lt a).2, Nat.div_add_mod'], fun _ _ _ e => if_neg e, ?_⟩
  --> ⊢ Le (fun p => n.emb b (U ↑p.1) p.2 - n.emb b ((fun r c i => if c < n.sl then o.mid 0 (i.v / 320) (r * n.sz (i.v / 320) + i.v % 320) c else U r c i) ↑p.1) p.2) …
  refine (Le.stack 24 fun I p => (H I p).rad.cutmul (h.fmx (a := 3) p) fun r a c _ => (h.ff (c := c) p (div_lt a).2 (by simp)).2).inj
    (fun (r, s, i) => (i.v / 320, r * n.sz (i.v / 320) + i.v % 320, s % 80)) (fun (r, s, i) => ?_) fun p q u v e => ?_
  --> x✝ : Fin m × Lg × n.St;  r : Fin m;  s : Lg;  i : n.St  ⊢ (long)
  · simp only [h.ix i, Ice.cut, fl, dm (h.ix i).2.1, lt_mul r.2 (h.ix i).2.1, emb, true_and, if_true]
    split_ifs <;> simp; intro; /-> h✝¹ : xr b i.sc = ↑s / 80;  h✝ : ↑s % 80 < n.sl;  a✝ : ¬i.f 3 (↑s % 80) * U (↑r) (↑s % 80) i - i.f 3 (↑s % 80) * o.mid 0 (i.v / 320) (↑r * n.sz (i.v / 320) + i.v % 320) (↑s % 80) = 0  ⊢ i.f 3 (↑s % 80) * U (↑r) (↑s % 80) i - i.f 3 (↑s % 80) * o.mid 0 (i.v / 320) (↑r * n.sz (i.v / 320) + i.v % 320) (↑s % 80) = (U (↑r) (↑s % 80) i - o.mid 0 (i.v / 320) (↑r * n.sz (i.v / 320) + i.v % 320) (↑s % 80)) * i.f 3 (↑s % 80) -/ ring
  --> p q : Fin m × Lg × n.St
  --> u : n.emb b (U ↑p.1) p.2 - n.emb b ((fun r c i => if c < n.sl then o.mid 0 (i.v / 320) (r * n.sz (i.v / 320) + i.v % 320) c else U r c i) ↑p.1) p.2 ≠ 0
  --> v : n.emb b (U ↑q.1) q.2 - n.emb b ((fun r c i => if c < n.sl then o.mid 0 (i.v / 320) (r * n.sz (i.v / 320) + i.v % 320) c else U r c i) ↑q.1) q.2 ≠ 0
  --> e : (match p with | (r, s, i) => (i.v / 320, ↑r * n.sz (i.v / 320) + i.v % 320, ↑s % 80)) = match q with | (r, s, i) => (i.v / 320, ↑r * n.sz (i.v / 320) + i.v % 320, ↑s % 80)
  --> ⊢ p = q
  replace u : xr b p.2.2.sc = p.2.1 / 80 := by_contra fun e => by simp [emb, e] at u
  replace v : xr b q.2.2.sc = q.2.1 / 80 := by_contra fun e => by simp [emb, e] at v
  simp only [Prod.mk_inj] at e
  --> e : p.2.2.v / 320 = q.2.2.v / 320 ∧ ↑p.1 * n.sz (p.2.2.v / 320) + p.2.2.v % 320 = ↑q.1 * n.sz (q.2.2.v / 320) + q.2.2.v % 320 ∧ ↑p.2.1 % 80 = ↑q.2.1 % 80
  have := congrArg₂ (fun I r => (r / n.sz I, r % n.sz I)) e.1 e.2.1
  --> this : ((↑p.1 * n.sz (p.2.2.v / 320) + p.2.2.v % 320) / n.sz (p.2.2.v / 320), (↑p.1 * n.sz (p.2.2.v / 320) + p.2.2.v % 320) % n.sz (p.2.2.v / 320)) = ((↑q.1 * n.sz (q.2.2.v / 320) + q.2.2.v % 320) / n.sz (q.2.2.v / 320), (↑q.1 * n.sz (q.2.2.v / 320) + q.2.2.v % 320) % n.sz (q.2.2.v / 320))
  simp only [dm (h.ix _).2.1, Prod.mk_inj] at this
  --> this : ↑p.1 = ↑q.1 ∧ p.2.2.v % 320 = q.2.2.v % 320
  exact Prod.ext (Fin.ext this.1) (leg_inj u v (⟨Nat.ext_div_mod e.1 this.2, e.2.2⟩))

def eX (n : Net) (p : Lg × n.St) : ℕ := p.1 * 7680 + p.2.v
theorem eX_inj : n.eX.Injective := fun p q e => by
  --> ⊢ p = q
  have := congrArg (fun r => (r / 7680, r % 7680)) e
  --> this : (n.eX p / 7680, n.eX p % 7680) = (n.eX q / 7680, n.eX q % 7680)
  simpa only [eX, dm (St.lt _), Prod.ext_iff, Fin.val_inj, St.inj] using this
end Net

namespace Mc.Ok
variable {c : Mc} (h : c.Ok) {b m : ℕ}
include h

theorem tstX {d} {T : TestX} (e : T.c = c ∧ T.sec = b ∧ T.m = m ∧ T.g = part d b) (hb : b < 4) (ok : T.ok = 1) {s y t} (s0 : 0 ≤ s) (s1 : s ≤ (1 : ℝ))
    (o : Op (s • c.a.X c.Mt) y) (z : T.gr.bd 0 (T.e 2 + y * T.e 1) t ≠ 1000) :
    Tst m (fun r => (s • c.a.X c.Mt * s • c.a.X c.Mt) *ᵥ gv c.a.n.eX c.a.n.ss d b r) (T.gr.bd 0 (T.e 2 + y * T.e 1) t) t := by
  obtain ⟨rfl, rfl, rfl, e⟩ := e
  --> h : T.c.Ok;  o : Op (s • T.c.a.X T.c.Mt) y;  hb : T.sec < 4;  e : T.g = part d T.sec
  --> ⊢ Tst T.m (fun r => (s • T.c.a.X T.c.Mt * s • T.c.a.X T.c.Mt) *ᵥ gv T.c.a.n.eX T.c.a.n.ss d T.sec r) (T.gr.bd 0 (T.e 2 + y * T.e 1) t) t
  obtain ⟨o0, o1, o2, o3⟩ := flag.1 ok
  --> o0 : T.s0.okx = 1;  o1 : T.a1.ok = 1;  o2 : T.a2.ok = 1;  o3 : T.gr.ok = 1
  let U (r c) (i : T.c.a.n.St) := i.f 0 c * rad (part T.g r) ((xr T.sec i.sc * 80 + c) * 7680 + i.v)
  have S (I) (p : I < 24) : T.s0.o.Box True 0 I (T.m * T.c.a.n.sz I) T.c.a.n.sl (T.c.a.n.fl U I) := by
    refine (Val.Box.pack (h.facv (a := 0) (intV_box 32 _ _ fun r k => rnd (part T.g (r / T.n.sz I)) ((xr T.sec (T.n.sec I (r % T.n.sz I)) * 80 + k) * 7680 + (I * 320 + r % T.n.sz I)))
      p (fun _ k => k) (fun r _ => r % _) (by simp) fun _ l _ _ => ⟨(div_lt l).2, by simp⟩) (Store.okX (by exact h.pl) o0) p
      (by rw [zero_mul, zero_add]; exact ⟨rfl, rfl, rfl, rfl, rfl⟩)).eq fun r a k b => ?_
    --> r : ℕ;  a : r < T.m * T.c.a.n.sz I;  k : ℕ;  b : k < T.c.a.n.sl
    --> ⊢ T.c.a.n.fl U I r k = (T.c.a.n.ix I (r % T.c.a.n.sz I)).f 0 k * (intV 32 (T.m * T.c.a.n.sz I) T.c.a.n.sl fun r k => rnd (part T.g (r / T.n.sz I)) ((xr T.sec (T.n.sec I (r % T.n.sz I)) * 80 + k) * 7680 + (I * 320 + r % T.n.sz I))).rv r k
    idx [intV, a, b, num_rnd, fl, U, h.ixs p (div_lt a).2, h.ixv p (div_lt a).2, TestX.n]
  have g (r) : gv T.c.a.n.eX T.c.a.n.ss d T.sec r = T.c.a.n.emb T.sec (U r) := funext fun p => if_ctx_congr
    ⟨fun e => e ▸ xr_xr _ (by omega) _ p.2.sc_lt, fun e => by rw [ss, ← e, xr_xr _ hb _ p.2.sc_lt]⟩
    (fun q => by have := h.d p.2; have := h.mu p.1; simp only [U, e, q, Nat.div_add_mod', St.f_eq, Pts.μ_mod, eX]; field_simp) fun _ => rfl
  obtain ⟨V, S, -, E1⟩ := h.unfl (h.app (A := T.a1) U ⟨rfl, rfl, rfl⟩ o1 hb S) T.sec
  --> V : ℕ → T.c.a.n.Vs
  --> S : ∀ I < 24, T.a1.s.o.x.Box True 0 I (T.a1.m * T.c.a.n.sz I) T.c.a.n.sl (T.c.a.n.fl V I)
  --> E1 : Le (fun p => T.c.a.n.emb T.sec (T.c.app T.a1.sec (U ↑p.1)) p.2 - T.c.a.n.emb T.sec (V ↑p.1) p.2) √(∑ I ∈ range 24, (T.c.a.n.fmx (72 + I) * T.a1.s.o.rad I) ^ 2)
  obtain ⟨W, S, D, E2⟩ := h.unfl (h.app (A := T.a2) V ⟨rfl, rfl, rfl⟩ o2 hb S) T.sec
  --> W : ℕ → T.c.a.n.Vs
  --> S : ∀ I < 24, T.a2.s.o.x.Box True 0 I (T.a2.m * T.c.a.n.sz I) T.c.a.n.sl (T.c.a.n.fl W I)
  --> D : ∀ (r c : ℕ) (i : T.c.a.n.St), ¬c < T.c.a.n.sl → W r c i = T.c.app T.a2.sec (V r) c i
  --> E2 : Le (fun p => T.c.a.n.emb T.sec (T.c.app T.a2.sec (V ↑p.1)) p.2 - T.c.a.n.emb T.sec (W ↑p.1) p.2) √(∑ I ∈ range 24, (T.c.a.n.fmx (72 + I) * T.a2.s.o.rad I) ^ 2)
  have G := Gram.tst (G := T.gr) (X := fun K => cut T.m (T.c.a.n.sz (K / 80)) _) h.pl o3 one_pos (fun K (q : K < 24 * 80) => by
    --> K : ℕ;  q : K < 24 * 80
    --> ⊢ (T.gr.v (0 * T.gr.nK + K)).Is (cut T.m (T.c.a.n.sz (K / 80)) (?m.539 K)) ∧ Sup T.gr.m (T.gr.nk (0 * T.gr.nK + K)) (cut T.m (T.c.a.n.sz (K / 80)) (?m.539 K))
    rw [zero_mul, zero_add]; exact ⟨h.sc (Net.Ok.slice (n := T.n) (S _ (div_lt q).1).rd (K % 80)) (div_lt q).1 3 (K % 80), cut_sup⟩) z
  --> G : Tst T.gr.m (fun r p => if p.1 < T.gr.nK then cut T.m (T.c.a.n.sz (p.1 / 80)) (fun r k => (T.c.a.n.ix (p.1 / 80) k).f 3 (p.1 % 80) * if p.1 % 80 < T.c.a.n.sl then T.c.a.n.fl W (p.1 / 80) (r * T.c.a.n.sz (p.1 / 80) + k) (p.1 % 80) else 0) r p.2 else 0) (T.gr.bd 0 (T.e 2 + y * T.e 1) t - (T.e 2 + y * T.e 1)) (t - (T.e 2 + y * T.e 1))
  refine .add (.smul (s := s * s) (G.inj (B := fun r => T.c.a.n.emb T.sec (W r)) (fun p => (p.2.v / 320 * 80 + p.1 % 80, p.2.v % 320)) _
    (fun p q u v e => leg_inj (b := T.sec) u v (by rw [Prod.mk_inj] at e; omega)) fun r (l : r < T.m) (s, i) => ⟨fun e => ?_, fun e => if_neg e⟩)
    (by rw [abs_mul_self]; nlinarith only [s0, s1])) ?_
  --> s0 : 0 ≤ s✝;  s1 : s✝ ≤ 1;  o : Op (s✝ • T.c.a.X T.c.Mt) y;  r : ℕ;  l : r < T.m
  --> x✝ : Lg × T.c.a.n.St;  s : Lg;  i : T.c.a.n.St;  e : xr T.sec (s, i).2.sc = ↑(s, i).1 / 80  ⊢ (long)
  · obtain ⟨p, q, u⟩ := h.ix i
    --> p : i.v / 320 < 24;  q : i.v % 320 < T.c.a.n.sz (i.v / 320)
    --> u : T.c.a.n.ix (i.v / 320) (i.v % 320) = i  ⊢ (long)
    idx [emb, e, show _ < T.gr.nK from lt_mul p (Nat.mod_lt s (by simp : 0 < 80)), cut, l, q, fl, u]
    --> ⊢ i.f 3 (↑s % 80) * W r (↑s % 80) i = i.f 3 (↑s % 80) * if ↑s % 80 < T.c.a.n.sl then W r (↑s % 80) i else 0
    split_ifs with v; /-> v : ↑s % 80 < T.c.a.n.sl  ⊢ i.f 3 (↑s % 80) * W r (↑s % 80) i = i.f 3 (↑s % 80) * W r (↑s % 80) i -/ rfl
    --> v : ¬↑s % 80 < T.c.a.n.sl  ⊢ i.f 3 (↑s % 80) * W r (↑s % 80) i = i.f 3 (↑s % 80) * 0
    have w := Nat.mod_lt s (by simp : 0 < 80)
    --> w : ↑s % 80 < 80
    simp [D _ _ _ v, Mc.app, Mas.opZ, h.KK0 (not_lt.1 v) w, h.zero (not_lt.1 v) w]
  --> ⊢ Le (fun p => (… *ᵥ gv T.c.a.n.eX T.c.a.n.ss d T.sec ↑p.1) p.2 - s * s * T.c.a.n.emb T.sec (W ↑p.1) p.2) (T.e 2 + y * T.e 1)
  refine ((E2.smul (mul_self_nonneg s)).add ((Le.op (u := fun r => T.c.a.n.emb T.sec (T.c.app T.sec (U r))) (v := fun r => T.c.a.n.emb T.sec (V r)) E1 o).smul s0)).cast
    (fun p => ?_) (add_le_add (mul_le_of_le_one_left E2.1 (by nlinarith only [s0, s1])) (mul_le_of_le_one_left (mul_nonneg o.1 E1.1) s1))
  --> p : Fin T.a2.m × Lg × T.c.a.n.St
  --> ⊢ … = s * s * (T.c.a.n.emb T.sec (T.c.app T.a2.sec (V ↑p.1)) p.2 - T.c.a.n.emb T.sec (W ↑p.1) p.2) + s * (((s • T.c.a.X T.c.Mt) *ᵥ T.c.a.n.emb T.sec (T.c.app T.sec (U ↑p.1))) p.2 - ((s • T.c.a.X T.c.Mt) *ᵥ T.c.a.n.emb T.sec (V ↑p.1)) p.2)
  simp only [g, ← mulVec_mulVec, smul_mulVec, mulVec_smul, h.X_vec hb, Pi.smul_apply, smul_eq_mul, TestX.a2]; /-> ⊢ s * (s * T.c.a.n.emb T.sec (T.c.app T.sec (T.c.app T.sec (U ↑p.1))) p.2) - … = s * s * (T.c.a.n.emb T.sec (T.c.app T.sec (V ↑p.1)) p.2 - T.c.a.n.emb T.sec (W ↑p.1) p.2) + s * (s * T.c.a.n.emb T.sec (T.c.app T.sec (T.c.app T.sec (U ↑p.1))) p.2 - s * T.c.a.n.emb T.sec (T.c.app T.sec (V ↑p.1)) p.2) -/ ring

theorem testX {t : Stat} {x x' ε} {E : Set Draw} (ok : t.ok ε) (hE : ε < law.real E) (x0 : 0 < x) (x1 : x ≤ x') (hx : t.y + 2 * x * c.eC 0 + c.eC 0 ^ 2 < x ^ 2) (sy : c.a.Cᵀ = c.a.C)
    (H : ∀ d ∈ E, t.test fun b => let T : TestX := ⟨c, part d b, b, t.m⟩; if T.ok = 1 then T.gr.bd 0 (T.e 2 + (x' + c.eC 0) * T.e 1) t.T else 1000) :
    n4 (c.a.X c.a.Mx) ≤ x := by
  by_contra! n
  --> n : x < n4 (c.a.X c.a.Mx)  ⊢ False
  have p := x0.trans n
  --> p : 0 < n4 (c.a.X c.a.Mx)
  have s0 := (div_pos x0 p).le
  --> s0 : 0 ≤ x / n4 (c.a.X c.a.Mx)
  have s1 := (div_le_one p).2 n.le
  --> s1 : x / n4 (c.a.X c.a.Mx) ≤ 1
  have e : n4 ((x / n4 (c.a.X c.a.Mx)) • c.a.X c.a.Mx) = x := by rw [n4_smul, abs_of_nonneg s0]; /-> ⊢ x / n4 (c.a.X c.a.Mx) * n4 (c.a.X c.a.Mx) = x -/ field_simp
  generalize x / _ = s at *
  --> s : ℝ;  s0 : 0 ≤ s;  s1 : s ≤ 1;  e : n4 (s • c.a.X c.a.Mx) = x
  have D : fro (s • c.a.X c.Mt - s • c.a.X c.a.Mx) ≤ c.eC 0 := by
    rw [← smul_sub, fro_smul, abs_of_nonneg s0, Mas.X, Mas.X, sub_sub_sub_cancel_right, ← neg_sub, fro_neg]
    --> ⊢ s * fro ((c.a.n.CCt fun x => NN (c.a.Mx x)) - c.a.n.CCt fun x => NN (c.Mt x)) ≤ c.eC 0
    exact (mul_le_of_le_one_left (fro_nonneg _) s1).trans (h.fro_C fun _ => h.dN)
  have u : (s • c.a.X c.a.Mx)ᵀ = s • c.a.X c.a.Mx := by simp [Mas.X, ← Mas.C.eq_1, sy, Matrix.mul_assoc]
  generalize s • c.a.X c.a.Mx = X at *
  --> X : Matrix (Lg × c.a.n.St) (Lg × c.a.n.St) ℝ;  e : n4 X = x;  D : fro (s • c.a.X c.Mt - X) ≤ c.eC 0
  --> u : Xᵀ = X
  have f : fro (X * X) = x ^ 2 := by rw [← e, n4_sq, u]
  have o : Op X x := .of_gram x0.le (by rw [u, ← f]; /-> ⊢ Op (X * X) (fro (X * X)) -/ exact .of_fro _)
  have d := (Op.of_fro _).mono D
  --> d : Op (s • c.a.X c.Mt - X) (c.eC 0)
  have := one_stage eX_inj (fun _ => xr_lt ..) ok hE fun g q => .of_tst (sec := c.a.n.ss) (A := s • c.a.X c.Mt * s • c.a.X c.Mt) ok (H g q) fun b hb z => by
    --> g : Draw;  q : g ∈ E;  b : ℕ;  hb : b < 4
    --> z : (let T := { c := c, g := part g b, sec := b, m := t.m }; if T.ok = 1 then T.gr.bd 0 (T.e 2 + (x' + c.eC 0) * T.e 1) t.T else 1000) ≠ 1000
    --> ⊢ Tst t.m (fun x => (s • c.a.X c.Mt * s • c.a.X c.Mt) *ᵥ gv c.a.n.eX c.a.n.ss g b x) (let T := { c := c, g := part g b, sec := b, m := t.m }; if T.ok = 1 then T.gr.bd 0 (T.e 2 + (x' + c.eC 0) * T.e 1) t.T else 1000) t.T
    obtain ⟨k, z⟩ := ite_ne_right_iff.1 z
    --> k : { c := c, g := part g b, sec := b, m := t.m }.ok = 1
    --> z : ….gr.bd 0 ({ c := c, g := part g b, sec := b, m := t.m }.e 2 + (x' + c.eC 0) * { c := c, g := part g b, sec := b, m := t.m }.e 1) t.T ≠ 1000
    simp only [if_pos k]
    --> ⊢ Tst t.m … (….gr.bd 0 ({ c := c, g := part g b, sec := b, m := t.m }.e 2 + (x' + c.eC 0) * { c := c, g := part g b, sec := b, m := t.m }.e 1) t.T) t.T
    exact h.tstX (T := ⟨c, _, b, t.m⟩) ⟨rfl, rfl, rfl, rfl⟩ hb k s0 s1 (by simpa using (o.mono x1).add d) z
  --> this : fro (s • c.a.X c.Mt * s • c.a.X c.Mt) ≤ t.y
  generalize s • c.a.X c.Mt = Y at *
  --> Y : Matrix (Lg × c.a.n.St) (Lg × c.a.n.St) ℝ;  D : fro (Y - X) ≤ c.eC 0;  d : Op (Y - X) (c.eC 0)
  --> this : fro (Y * Y) ≤ t.y
  have := fro_nonneg (Y - X); have := d.1
  --> this✝ : 0 ≤ fro (Y - X);  this : 0 ≤ c.eC 0
  refine hx.not_ge ?_
  --> ⊢ x ^ 2 ≤ t.y + 2 * x * c.eC 0 + c.eC 0 ^ 2
  grw [← f, show X * X = Y * Y - X * (Y - X) - (Y - X) * X - (Y - X) * (Y - X) by noncomm_ring, fro_sub, fro_sub, fro_sub, o.left, o.right, d.left, D]
  --> ⊢ fro (Y * Y) + x * c.eC 0 + x * c.eC 0 + c.eC 0 * c.eC 0 ≤ t.y + 2 * x * c.eC 0 + c.eC 0 ^ 2
  linarith
end Mc.Ok

namespace Mas
variable (a : Mas)
def gs (d : Draw) (b : ℕ) : a.n.Vs := gv St.v St.sc d b
def zg (d : Draw) (u b r : ℕ) := a.opZ b fun i => i.f (7 + u) 0 * a.gs d b r i
def A (u : ℕ) := (a.Zu u)ᵀ * a.Zu u - diagonal fun i : a.n.St => i.f (11 + u) 0
def R := a.C * a.Zu 0 - a.Zu 2
def RU (m : ℕ) (d : Draw) : Matrix (Fin 4 × Fin m × Lg) a.n.St ℝ := of fun p j => ∑ i, a.R (p.2.2, i) j * a.gs d p.1 p.2.1 i

theorem Ok.zg {a} (h : Ok a) {b} (hb : b < 4) (d u r) : a.Zu u *ᵥ a.gs d b r = a.n.emb b (a.zg d u b r) := h.Z_vec hb u fun _ e => if_neg e

theorem Ok.RU {a} (h : Ok a) {b} (hb : b < 4) (m d g r e k s) : (a.RU m d *ᵥ a.gs g b r) (e, k, s) = if xr b e = s / 80 then
    ∑ x ∈ range a.n.q, a.n.V x * a.n.p.KK x s * ∑ l, (∑ j, a.n.tox b (a.zg g 0 b r) x j * a.Mx x l j) * a.n.tox e (a.zg d 0 e k) x l -
      1 / a.n.p.μ s * ∑ i, a.zg g 2 b r (s % 80) i * (i.d * a.gs d e k i) else 0 := by
  have t (x l) : a.n.tox e (a.zg d 0 e k) x l = ∑ i : a.n.St, l.σ * (1 / i.d * a.gs d e k i) * a.Mx x i l := by
    simp only [tox, Mas.zg, Mas.opZ, Mx, Finset.mul_sum, Finset.sum_mul, sum_comm (s := range _), gs, gv]
    --> ⊢ ∑ y, ∑ x_1 ∈ range a.n.sl, (l.σ * if y.sc = ↑e then (y.f (7 + 0) 0 * if y.sc = ↑e then rad (part (part d ↑e) ↑k) y.v else 0) * a.Mh x_1 l y else 0) * a.n.p.Kh x (xr (↑e) l.sc * 80 + x_1) = ∑ i, ∑ i_1 ∈ range a.n.sl, l.σ * (1 / i.d * if i.sc = ↑e then rad (part (part d ↑e) ↑k) i.v else 0) * (a.Mh i_1 i l * a.n.p.Kh x (xr i.sc l.sc * 80 + i_1))
    congr! 2 with i; split_ifs with q <;> simp [q, St.f_eq, h.symm _ i]; /-> i : a.n.St;  a✝¹ : i ∈ univ;  a✝ : x✝ ∈ range a.n.sl;  q : i.sc = ↑e  ⊢ l.σ * (i.d⁻¹ * rad (part (part d ↑e) ↑k) i.v * a.Mh x✝ l i) * a.n.p.Kh x (xr (↑e) l.sc * 80 + x✝) = l.σ * (i.d⁻¹ * rad (part (part d ↑e) ↑k) i.v) * (a.Mh x✝ l i * a.n.p.Kh x (xr (↑e) l.sc * 80 + x✝)) -/ ring
  trans ∑ i, (a.R *ᵥ a.gs g b r) (s, i) * a.gs d e k i
  --> ⊢ (a.RU m d *ᵥ a.gs g b r) (e, k, s) = ∑ i, (a.R *ᵥ a.gs g b r) (s, i) * a.gs d (↑e) (↑k) i
  · simp only [Mas.RU, mulVec, dotProduct, of_apply, Finset.sum_mul]; rw [sum_comm]; /-> ⊢ ∑ y, ∑ x, a.R (s, y) x * a.gs d (↑e) (↑k) y * a.gs g b r x = ∑ x, ∑ i, a.R (s, x) i * a.gs g b r i * a.gs d (↑e) (↑k) x -/ simp only [mul_right_comm]
  --> ⊢ ∑ i, (a.R *ᵥ a.gs g b r) (s, i) * a.gs d (↑e) (↑k) i = …
  simp only [R, sub_mulVec, ← mulVec_mulVec, h.zg hb, C, h.C_vec hb, emb_sub, t]
  --> ⊢ ∑ x, a.n.emb b (fun c i => a.n.tos b (fun x i => ∑ k, NN (a.Mx x) i k * a.n.tox b (a.zg g 0 b r) x k) c i - a.zg g 2 b r c i) (s, x) * a.gs d (↑e) (↑k) x = if xr b ↑e = ↑s / 80 then ∑ x ∈ range a.n.q, a.n.V x * a.n.p.KK x ↑s * ∑ x_1, (∑ j, a.n.tox b (a.zg g 0 b r) x j * a.Mx x x_1 j) * ∑ i, x_1.σ * (1 / i.d * a.gs d (↑e) (↑k) i) * a.Mx x i x_1 - … else 0
  generalize a.n.tox b _ = y
  --> y : a.n.Vs
  --> ⊢ ∑ x, a.n.emb b (fun c i => a.n.tos b (fun x i => ∑ k, NN (a.Mx x) i k * y x k) c i - a.zg g 2 b r c i) (s, x) * a.gs d (↑e) (↑k) x = if xr b ↑e = ↑s / 80 then ∑ x ∈ range a.n.q, a.n.V x * a.n.p.KK x ↑s * ∑ x_1, (∑ j, y x j * a.Mx x x_1 j) * … - … else 0
  conv_rhs => enter [2, 1, 2, x, 2]; simp only [Finset.mul_sum]; rw [sum_comm]
  --> ⊢ … = if xr b ↑e = ↑s / 80 then ∑ x ∈ range a.n.q, a.n.V x * a.n.p.KK x ↑s * ∑ y_1, ∑ x_1, (∑ j, y x j * a.Mx x x_1 j) * (x_1.σ * (1 / y_1.d * a.gs d (↑e) (↑k) y_1) * a.Mx x y_1 x_1) - … else 0
  simp only [Finset.mul_sum, sum_comm (s := range _), ← sum_sub_distrib (s := univ), ite_sum_zero]
  --> ⊢ … = ∑ x, if xr b ↑e = ↑s / 80 then ∑ y_1, ∑ x_1 ∈ range a.n.q, a.n.V x_1 * a.n.p.KK x_1 ↑s * ((∑ j, y x_1 j * a.Mx x_1 y_1 j) * (y_1.σ * (1 / x.d * a.gs d (↑e) (↑k) x) * a.Mx x_1 x y_1)) - 1 / a.n.p.μ ↑s * (a.zg g 2 b r (↑s % 80) x * (x.d * a.gs d (↑e) (↑k) x)) else 0
  congr! 1 with i
  --> i : a.n.St;  a✝ : i ∈ univ
  --> ⊢ a.n.emb b … (s, i) * a.gs d (↑e) (↑k) i = if xr b ↑e = ↑s / 80 then ∑ y_1, ∑ x ∈ range a.n.q, a.n.V x * a.n.p.KK x ↑s * ((∑ j, y x j * a.Mx x y_1 j) * (y_1.σ * (1 / i.d * a.gs d (↑e) (↑k) i) * a.Mx x i y_1)) - 1 / a.n.p.μ ↑s * (a.zg g 2 b r (↑s % 80) i * (i.d * a.gs d (↑e) (↑k) i)) else 0
  by_cases q : i.sc = e; swap; /-> q : ¬i.sc = ↑e -/ simp [gs, gv, q]
  --> q : i.sc = ↑e
  simp only [emb, q, tos]; split_ifs with u; swap; /-> u : ¬xr b ↑e = ↑s / 80  ⊢ 0 * a.gs d (↑e) (↑k) i = 0 -/ simp
  --> u : xr b ↑e = ↑s / 80
  --> ⊢ i.f 3 (↑s % 80) * (i.f 1 (↑s % 80) * ∑ x ∈ range a.n.q, a.n.V x * a.n.p.KK x (xr b ↑e * 80 + ↑s % 80) * ∑ x_1, NN (a.Mx x) i x_1 * y x x_1 - a.zg g 2 b r (↑s % 80) i) * a.gs d (↑e) (↑k) i = …
  simp only [u, Nat.div_add_mod', mul_sub, sub_mul, NN, Finset.mul_sum, Finset.sum_mul, St.f_eq, Pts.μ_mod]
  --> ⊢ ∑ x ∈ range a.n.q, ∑ x_1, ∑ i_1, i.d / a.n.p.μ ↑s * (a.n.p.μ ↑s / i.d ^ 2 * (a.n.V x * a.n.p.KK x ↑s * (a.Mx x i i_1 * i_1.σ * a.Mx x i_1 x_1 * y x x_1))) * a.gs d (↑e) (↑k) i - i.d / a.n.p.μ ↑s * a.zg g 2 b r (↑s % 80) i * a.gs d (↑e) (↑k) i = ∑ x, ∑ x_1 ∈ range a.n.q, ∑ i_1, a.n.V x_1 * a.n.p.KK x_1 ↑s * (y x_1 i_1 * a.Mx x_1 x i_1 * (x.σ * (1 / i.d * a.gs d (↑e) (↑k) i) * a.Mx x_1 i x)) - …
  have := h.d i; have := h.mu s
  --> this✝ : 0 < i.d;  this : 0 < a.n.p.μ ↑s
  congr 1; rw [sum_comm_cycle]; congr! 3; /-> a✝² : x✝² ∈ univ;  a✝¹ : x✝¹ ∈ range a.n.q;  a✝ : x✝ ∈ univ  ⊢ i.d / a.n.p.μ ↑s * (a.n.p.μ ↑s / i.d ^ 2 * (a.n.V x✝¹ * a.n.p.KK x✝¹ ↑s * (a.Mx x✝¹ i x✝² * x✝².σ * a.Mx x✝¹ x✝² x✝ * y x✝¹ x✝))) * a.gs d (↑e) (↑k) i = a.n.V x✝¹ * a.n.p.KK x✝¹ ↑s * (y x✝¹ x✝ * a.Mx x✝¹ x✝² x✝ * (x✝².σ * (1 / i.d * a.gs d (↑e) (↑k) i) * a.Mx x✝¹ i x✝²)) -/ all_goals field_simp
end Mas

namespace TestR
variable {T : TestR} (h : T.c.Ok) (ok : T.ok = 1) {u b I : ℕ} {t : ℝ} (hb : b < 4)
include h hb

theorem rv_box (p : I < 24) (u f) (e : f < 13) : (T.rv (u * 4 + b) f I).Box (T.m (u * 4 + b)) (T.c.a.n.sz I)
    (T.c.a.n.ro (fun r i => i.f f 0 * T.c.a.gs (part T.g (min 1 u)) b r i) I) := by
  refine (h.sc (intV_box 32 _ _ (T.rw _ I)) p f 0).eq fun r a k l => ?_
  --> r : ℕ;  a : r < T.m (u * 4 + b);  k : ℕ;  l : k < T.c.a.n.sz I
  --> ⊢ T.c.a.n.ro … I r k = (T.c.a.n.ix I k).f f 0 * (intV 32 (T.m (u * 4 + b)) (T.c.a.n.sz I) (T.rw (u * 4 + b) I)).rv r k
  have := h.sz p
  --> this : T.c.a.n.sz I ≤ 320
  idx [ro, intV, a, l, TestR.rw, rt, Mas.gs, gv, h.ixs, h.ixv, n]
  --> ⊢ ((T.c.a.n.ix I k).f f 0 * if T.c.a.n.sec I k = b then rad (part (part (part T.g (min 1 u)) b) r) (I * 320 + k) else 0) = (T.c.a.n.ix I k).f f 0 * num (min (if b = T.c.a.n.sec I k then rnd (part (part (part T.g (min 1 u)) (T.c.a.n.st (I * 320 + k) % 4)) r) (I * 320 + k) else 4611686018427387904) 9223372036854775808) 32
  congr 1; split_ifs with x y y <;> try omega
  --> x : T.c.a.n.sec I k = b;  y : b = T.c.a.n.sec I k
  --> ⊢ … = num (min (rnd … (I * 320 + k)) 9223372036854775808) 32
  exacts [x ▸ (num_rnd ..).symm, by simp [num]]

include ok
theorem s1_box (hu : u < 4) (p : I < 24) {c} (hc : c < 80) : T.s1.o.Box True 0 (((u * 4 + b) * 24 + I) * 80 + c) (if u = 0 then T.mU else T.mW) (T.c.a.n.sz I)
    (T.c.a.n.ro (fun r => T.c.a.zg (part T.g (min 1 u)) (u - 1) b r c) I) := by
  rw [← show T.m (u * 4 + b) = if u = 0 then _ else _ from if_congr (by omega) rfl rfl]
  --> ⊢ T.s1.o.Box True 0 (((u * 4 + b) * 24 + I) * 80 + c) (T.m (u * 4 + b)) (T.c.a.n.sz I) …
  exact (h.opZ (Z := T.z) (g := u * 4 + b) _ rfl (flag.1 ok).1 (lt_mul hu hb) (by idx [z]) hb
    (fun K q => by idx [z]; exact rv_box h hb q u _ (by omega)) p hc).pack (Store.okX (by exact h.pl) (flag.1 ok).2.1) (by omega) (by idx [p1, Net.pack, n])

theorem tstG (hu : u < 2) (z : T.gg.bd (u * 4 + b) 0 t ≠ 1000) : Tst T.mW (T.c.a.A u *ᵥ T.c.a.gs (part T.g 1) b ·) (T.gg.bd (u * 4 + b) 0 t) t := by
  have E (r i) : (T.c.a.A u *ᵥ T.c.a.gs (part T.g 1) b r) i = i.f (7 + u) 0 * T.c.a.opZt b (T.c.a.zg (part T.g 1) u b r) i - i.f (11 + u) 0 * T.c.a.gs (part T.g 1) b r i := by
    rw [Mas.A, sub_mulVec, ← mulVec_mulVec, h.zg hb, h.Zt_vec hb, Pi.sub_apply, mulVec_diagonal]
  have V (I) (p : I < 24) : (T.vg ((u * 4 + b) * 24 + I)).Box T.mW (T.c.a.n.sz I) (T.c.a.n.ro (T.c.a.A u *ᵥ T.c.a.gs (part T.g 1) b ·) I) := by
    have R := rv_box h hb p (1 + u) (11 + u) (by omega)
    --> R : (T.rv ((1 + u) * 4 + b) (11 + u) I).Box (T.m ((1 + u) * 4 + b)) (T.c.a.n.sz I) (T.c.a.n.ro (fun r i => i.f (11 + u) 0 * T.c.a.gs (part T.g (min 1 (1 + u))) b r i) I)
    simp [m, add_mul, add_assoc] at R
    --> R : (T.rv (4 + (u * 4 + b)) (11 + u) I).Box T.mW (T.c.a.n.sz I) (T.c.a.n.ro (fun r i => i.f (11 + u) 0 * T.c.a.gs (part T.g 1) b r i) I)
    idx [vg]
    --> ⊢ (subV (T.n.sc (T.zt.v ((u * 4 + b) * 24 + I)) (7 + u) I 0) (T.rv (4 + (u * 4 + b)) (11 + u) I)).Box T.mW (T.c.a.n.sz I) …
    refine ((h.sc (h.opZt (Z := T.zt) (T.c.a.zg (part T.g 1) u b) rfl (flag.1 ok).2.2.1 (lt_mul hu hb) (by idx [zt]) hb (fun K q c l => ?_) p) p (7 + u) 0).minus R).eq fun _ _ _ _ => E ..
    --> K : ℕ;  q : K < 24;  c : ℕ;  l : c < T.c.a.n.sl
    --> ⊢ (T.zt.u ((u * 4 + b) * 24 + K) c).Box T.mW (T.c.a.n.sz K) (T.c.a.n.ro (fun x => T.c.a.zg (part T.g 1) u b x c) K)
    simpa [zt, rd, add_mul, add_assoc] using (s1_box (u := 1 + u) h ok hb (by omega) q (l.trans_le h.sl80)).rd
  have G := Gram.tst (G := T.gg) (X := fun K => cut T.mW (T.c.a.n.cnt K b) _) h.pl (flag.1 ok).2.2.2.1 (lt_mul hu hb) (fun K (q : K < 24) => by
    --> K : ℕ;  q : K < 24
    --> ⊢ (T.gg.v ((u * 4 + b) * T.gg.nK + K)).Is (cut T.mW (T.c.a.n.cnt K b) (?m.333 K)) ∧ Sup T.gg.m (T.gg.nk ((u * 4 + b) * T.gg.nK + K)) (cut T.mW (T.c.a.n.cnt K b) (?m.333 K))
    idx [gg]; exact ⟨h.cmp ((V K q).real _) q hb, cut_sup⟩) z
  --> G : Tst T.gg.m (fun r p => if p.1 < T.gg.nK then cut T.mW (T.c.a.n.cnt p.1 b) (fun r k => T.c.a.n.ro (fun x => T.c.a.A u *ᵥ T.c.a.gs (part T.g 1) b x) p.1 r (T.c.a.n.lo p.1 b + k)) r p.2 else 0) (T.gg.bd (u * 4 + b) 0 t - 0) (t - 0)
  simp only [sub_zero] at G
  --> G : Tst T.gg.m … (T.gg.bd (u * 4 + b) 0 t) t
  have s (i : T.c.a.n.St) (e : i.sc = b) := (h.sec (h.ix i).1 hb _).2 ⟨(h.ix i).2.1, by rwa [Net.sec, Nat.div_add_mod']⟩
  --> s : ∀ (i : T.c.a.n.St), i.sc = b → T.c.a.n.lo (i.v / 320) b ≤ i.v % 320 ∧ i.v % 320 < T.c.a.n.lo (i.v / 320) (b + 1)
  refine G.inj (fun i => (i.v / 320, i.v % 320 - T.c.a.n.lo (i.v / 320) b)) _ (fun i j u v e => St.inj.1 <| by
    --> hu : u✝ < 2;  z : T.gg.bd (u✝ * 4 + b) 0 t ≠ 1000
    --> E : ∀ (r : ℕ) (i : T.c.a.n.St), (T.c.a.A u✝ *ᵥ T.c.a.gs (part T.g 1) b r) i = i.f (7 + u✝) 0 * T.c.a.opZt b (T.c.a.zg (part T.g 1) u✝ b r) i - i.f (11 + u✝) 0 * T.c.a.gs (part T.g 1) b r i
    --> V : ∀ I < 24, (T.vg ((u✝ * 4 + b) * 24 + I)).Box T.mW (T.c.a.n.sz I) (T.c.a.n.ro (fun x => T.c.a.A u✝ *ᵥ T.c.a.gs (part T.g 1) b x) I)
    --> G : Tst T.gg.m (fun r p => if p.1 < T.gg.nK then cut T.mW (T.c.a.n.cnt p.1 b) (fun r k => T.c.a.n.ro (fun x => T.c.a.A u✝ *ᵥ T.c.a.gs (part T.g 1) b x) p.1 r (T.c.a.n.lo p.1 b + k)) r p.2 else 0) (T.gg.bd (u✝ * 4 + b) 0 t) t
    --> i j : T.c.a.n.St;  u : i.sc = b;  v : j.sc = b
    --> e : (i.v / 320, i.v % 320 - T.c.a.n.lo (i.v / 320) b) = (j.v / 320, j.v % 320 - T.c.a.n.lo (j.v / 320) b)
    --> ⊢ i.v = j.v
    have := s i u; have := s j v; obtain ⟨e, f⟩ := Prod.mk.inj e; rw [← e] at this f; omega) fun r (l : r < T.mW) i => ⟨fun e : i.sc = b => ?_, fun e => by rw [E]; /-> r : ℕ;  l : r < T.mW;  i : T.c.a.n.St;  e : ¬i.sc = b  ⊢ i.f (7 + u) 0 * T.c.a.opZt b (T.c.a.zg (part T.g 1) u b r) i - i.f (11 + u) 0 * T.c.a.gs (part T.g 1) b r i = 0 -/ simp [Mas.opZt, Mas.gs, gv, e]⟩
  --> r : ℕ;  l : r < T.mW;  i : T.c.a.n.St;  e : i.sc = b
  --> ⊢ (T.c.a.A u *ᵥ T.c.a.gs (part T.g 1) b r) i = if (i.v / 320, i.v % 320 - T.c.a.n.lo (i.v / 320) b).1 < T.gg.nK then cut T.mW (T.c.a.n.cnt (i.v / 320, i.v % 320 - T.c.a.n.lo (i.v / 320) b).1 b) (fun r k => T.c.a.n.ro … (i.v / 320, i.v % 320 - T.c.a.n.lo (i.v / 320) b).1 r (T.c.a.n.lo (i.v / 320, i.v % 320 - T.c.a.n.lo (i.v / 320) b).1 b + k)) r (i.v / 320, i.v % 320 - T.c.a.n.lo (i.v / 320) b).2 else 0
  rw [if_pos (by exact (h.ix i).1), cut, if_pos ⟨l, Nat.sub_lt_sub_right (s i e).1 (s i e).2⟩]
  --> ⊢ … = T.c.a.n.ro … … r (… + …)
  simp only [ro, Nat.add_sub_cancel' (s i e).1, h.ix]

theorem tstR (z : T.gr.bd b (T.er b) t ≠ 1000) : Tst T.mW (T.c.a.RU T.mU (part T.g 0) *ᵥ T.c.a.gs (part T.g 1) b ·) (T.gr.bd b (T.er b) t) t := by
  obtain ⟨-, -, -, -, o0, o1, o2, o3, o4, o5, o6⟩ := flag.1 ok
  --> o0 : T.su.okx = 1;  o1 : T.x.s.okx = 1;  o2 : T.s2.okx = 1;  o3 : T.s3.ok = 1;  o4 : T.ts.s.okx = 1
  --> o5 : T.s0.okx = 1;  o6 : T.gr.ok = 1
  have X {u b x} (hu : u < 2) (hb : b < 4) (hx : x < T.c.a.n.q) (I) (p : I < 24) : T.x.s.o.Box True 0 (((u * 4 + b) * 24 + I) * T.c.a.n.q + x)
      (if u = 0 then T.mU else T.mW) (T.c.a.n.sz I) (T.c.a.n.ro (fun r => T.c.a.n.tox b (T.c.a.zg (part T.g u) 0 b r) x) I) := by
    have S (c) (l : c < T.c.a.n.sl) := s1_box (u := u) h ok hb (by omega) p (l.trans_le h.sl80)
    --> S : ∀ c < T.c.a.n.sl, T.s1.o.Box True 0 (((u * 4 + b) * 24 + I) * 80 + c) (if u = 0 then T.mU else T.mW) (T.c.a.n.sz I) (T.c.a.n.ro (fun r => T.c.a.zg (part T.g (min 1 u)) (u - 1) b r c) I)
    rw [min_eq_right (by omega), show u - 1 = 0 by omega] at S
    --> S : ∀ c < T.c.a.n.sl, T.s1.o.Box True 0 (((u * 4 + b) * 24 + I) * 80 + c) (if u = 0 then T.mU else T.mW) (T.c.a.n.sz I) (T.c.a.n.ro (fun r => T.c.a.zg (part T.g u) 0 b r c) I)
    have e : (u * 4 + b) * 24 + I < 96 ↔ u = 0 := by omega
    have f (k) : xr (u * 4 + b) k = xr b k := by unfold xr; /-> ⊢ ((u * 4 + b) % 2 + k % 2) % 2 + ((u * 4 + b) / 2 % 2 + k / 2 % 2) % 2 * 2 = (b % 2 + k % 2) % 2 + (b / 2 % 2 + k / 2 % 2) % 2 * 2 -/ omega
    refine h.toXv _ (Val.Box.pack (Gat.box (g := T.gu) (fun c l => (S c l).rd) (by idx [gu, n])) (Store.okX (by exact h.pl) o0) (lt_mul (lt_mul hu hb) p)
      (by idx [TestR.x, pu, Net.pack, lay, e, n])) rfl o1 (lt_mul (lt_mul hu hb) p) hx p (by idx [TestR.x, lay, e, f, n]) (.inr (h.tri (fun c l => (S c l).is.bnd) _ _))
  let Y (x r l) := ∑ j, T.c.a.n.tox b (T.c.a.zg (part T.g 1) 0 b r) x j * T.c.a.Mx x l j
  have S2 (x hx I p) : T.s2.o.Box True 1 ((x * 4 + b) * 24 + I) T.mW _ (T.c.a.n.ro (Y x) I) :=
    Val.Box.pack (v := T.m2.v ((x * 4 + b) * 24 + I)) (h.mulSt _ (fun k => T.c.a.Mx x (T.c.a.n.ix I k)) (X one_lt_two hb hx) (fun _ => h.X hx p) fun _ => by idx [n, one_mul])
      (Store.okX (by exact h.pl) o2) (by rw [n]; omega) (by idx [p2, Net.pack, n])
  --> S2 : ∀ x < T.c.a.n.q, ∀ I < 24, T.s2.o.Box True 1 ((x * 4 + b) * 24 + I) T.mW (T.c.a.n.sz I) (T.c.a.n.ro (Y x) I)
  let F (e r c) := ∑ x ∈ range T.c.a.n.q, T.c.a.n.V x * T.c.a.n.p.KK x (xr b e * 80 + c) * ∑ l, Y x (r / T.mU) l * T.c.a.n.tox e (T.c.a.zg (part T.g 0) 0 e (r % T.mU)) x l -
    1 / T.c.a.n.p.μ c * ∑ i, T.c.a.zg (part T.g 1) 2 b (r / T.mU) c i * (i.d * T.c.a.gs (part T.g 0) e (r % T.mU) i)
  have V (e) (he : e < 4) : (T.vr (b * 4 + e)).Box (T.mW * T.mU) T.c.a.n.sl (F e) := by
    have S3 (x hx) : T.s3.o.Box False 0 (x * 16 + (b * 4 + e)) T.mW T.mU _ :=
      Val.Box.pack (v := T.m3.v (x * 16 + (b * 4 + e))) (h.mulSt (T := fun r k => ∑ l, Y x r l * T.c.a.n.tox e (T.c.a.zg (part T.g 0) 0 e k) x l) _ _ (S2 x hx) (X two_pos he hx)
        fun _ => ⟨by omega, by congr 4 <;> omega⟩) (Store.ok0 (by exact h.pl) o3) (by rw [n]; omega) ⟨rfl, rfl, rfl, rfl, rfl⟩
    --> S3 : ∀ x < T.c.a.n.q, T.s3.o.Box False 0 (x * 16 + (b * 4 + e)) T.mW T.mU fun r k => ∑ l, Y x r l * T.c.a.n.tox e (T.c.a.zg (part T.g 0) 0 e k) x l
    have S0 (I) (p : I < 24) : T.s0.o.Box True 1 (e * 24 + I) _ _ _ := (rv_box h he p 0 10 (by simp)).pack (Store.okX (by exact h.pl) o5) (by omega) (by idx [p0, Net.pack, zero_mul, zero_add, m, he, n])
    --> S0 : ∀ I < 24, T.s0.o.Box True 1 (e * 24 + I) (T.m (0 * 4 + e)) (T.c.a.n.sz I) (T.c.a.n.ro (fun r i => i.f 10 0 * T.c.a.gs (part T.g (min 1 0)) e r i) I)
    rw [m, if_pos (by omega)] at S0
    --> S0 : ∀ I < 24, T.s0.o.Box True 1 (e * 24 + I) T.mU (T.c.a.n.sz I) …
    refine .minus (h.toS (X := T.ts) (sec := fun _ _ => xr b e) rfl o4 (lt_mul hb he) (by idx [ts]; congr; ext; unfold xr; omega) (fun _ _ => xr_lt ..) S3)
      (Gat.box (g := T.g4) (T := fun c r k => 1 / T.c.a.n.p.μ c * ∑ i, T.c.a.zg (part T.g 1) 2 b r c i * (i.d * T.c.a.gs (part T.g 0) e k i)) (fun c l => ?_) rfl)
    --> c : ℕ;  l : c < T.g4.ns
    --> ⊢ (T.g4.src (b * 4 + e) c).Box T.mW T.mU fun r k => 1 / T.c.a.n.p.μ c * ∑ i, T.c.a.zg (part T.g 1) 2 b r c i * (i.d * T.c.a.gs (part T.g 0) e k i)
    have hc := l.trans_le h.sl80
    --> hc : c < 80
    exact h.facv (a := 4) (I := 0) (v := T.m4.v _) (h.mulSt _ _ (fun _ q => s1_box (u := 3) h ok hb (by simp) q hc) S0 fun _ => by idx []) (by simp)
      (fun _ _ => c) (fun _ _ => 0) (by simp) (by simp [h.sz0])
  have E (r) (l : r < T.mW) (e k s) : (T.c.a.RU T.mU (part T.g 0) *ᵥ T.c.a.gs (part T.g 1) b r) (e, k, s) =
      if xr b e = s / 80 then cut (T.mW * T.mU) T.c.a.n.sl (F e) (r * T.mU + k) (s % 80) else 0 := by
    rw [h.RU hb]; split_ifs with q; swap; /-> q : ¬xr b ↑e = ↑s / 80  ⊢ 0 = 0 -/ rfl
    --> q : xr b ↑e = ↑s / 80
    --> ⊢ ∑ x ∈ range T.c.a.n.q, T.c.a.n.V x * T.c.a.n.p.KK x ↑s * ∑ l, (∑ j, T.c.a.n.tox b (T.c.a.zg (part T.g 1) 0 b r) x j * T.c.a.Mx x l j) * T.c.a.n.tox (↑e) (T.c.a.zg (part T.g 0) 0 ↑e ↑k) x l - 1 / T.c.a.n.p.μ ↑s * ∑ i, T.c.a.zg (part T.g 1) 2 b r (↑s % 80) i * (i.d * T.c.a.gs (part T.g 0) (↑e) (↑k) i) = …
    idx [cut, lt_mul l k.2, F, q, Nat.div_add_mod', Pts.μ_mod]; split_ifs with v; /-> v : ↑s % 80 < T.c.a.n.sl  ⊢ … = ∑ x ∈ range T.c.a.n.q, T.c.a.n.V x * T.c.a.n.p.KK x ↑s * ∑ x_1, Y x r x_1 * T.c.a.n.tox (↑e) (T.c.a.zg (part T.g 0) 0 ↑e ↑k) x x_1 - 1 / T.c.a.n.p.μ ↑s * ∑ i, T.c.a.zg (part T.g 1) 2 b r (↑s % 80) i * (i.d * T.c.a.gs (part T.g 0) (↑e) (↑k) i) -/ rfl
    --> v : ¬↑s % 80 < T.c.a.n.sl
    --> ⊢ ∑ x ∈ range T.c.a.n.q, T.c.a.n.V x * T.c.a.n.p.KK x ↑s * ∑ l, (∑ j, T.c.a.n.tox b (T.c.a.zg (part T.g 1) 0 b r) x j * T.c.a.Mx x l j) * T.c.a.n.tox (↑e) (T.c.a.zg (part T.g 0) 0 ↑e ↑k) x l - 1 / T.c.a.n.p.μ ↑s * ∑ i, T.c.a.zg (part T.g 1) 2 b r (↑s % 80) i * (i.d * T.c.a.gs (part T.g 0) (↑e) (↑k) i) = 0
    have w := Nat.mod_lt s (by simp : 0 < 80)
    --> w : ↑s % 80 < 80
    simp [Mas.zg, Mas.opZ, Pts.KK, h.dead _ s (.inr (not_lt.1 v)), h.zero (not_lt.1 v) w]
  clear_value F
  have J {e f : Fin 4} {s t : Lg} (u : xr b e = s / 80) (v : xr b f = t / 80) (w : e.1 * 80 + s % 80 = f * 80 + t % 80) : e = f ∧ s = t := by
    obtain rfl : e = f := Fin.ext (by clear u v; /-> ⊢ ↑e = ↑f -/ omega)
    --> ⊢ e = e ∧ s = t
    exact ⟨rfl, Fin.ext (Nat.ext_div_mod (u.symm.trans v) (add_left_cancel w))⟩
  have R (e) (he : e < 4) : (T.vq (b * 4 + e)).Box (T.mW * T.mU) 80 (T.vr (b * 4 + e)).rv :=
    realV_is _ rfl (.zero fun _ => sub_self _) (.mono (f := fun p => (T.vr (b * 4 + e)).rv p.1 p.2)
      (((V e he).bnd.sub (V e he).rad).cast (by simp) (by idx [cr]; rw [add_comm])) (by simp +contextual [cut]))
  have G := Gram.tst (G := T.gr) (X := fun K => cut T.mW T.mU _) h.pl o6 hb (fun K (q : K < 4 * 80) => by
    --> K : ℕ;  q : K < 4 * 80
    --> ⊢ (T.gr.v (b * T.gr.nK + K)).Is (cut T.mW T.mU (?m.1514 K)) ∧ Sup T.gr.m (T.gr.nk (b * T.gr.nK + K)) (cut T.mW T.mU (?m.1514 K))
    idx [gr, show (b * 320 + K) / 80 = b * 4 + K / 80 ∧ (b * 320 + K) % 80 = K % 80 by omega]; exact ⟨Net.Ok.slice (R _ (div_lt q).1) _, cut_sup⟩) z
  --> G : Tst T.gr.m (fun r p => if p.1 < T.gr.nK then cut T.mW T.mU (fun r k => if p.1 % 80 < 80 then (T.vr (b * 4 + p.1 / 80)).rv (r * T.mU + k) (p.1 % 80) else 0) r p.2 else 0) (T.gr.bd b (T.er b) t - T.er b) (t - T.er b)
  refine .add (G.inj (B := fun r p => if xr b p.1 = p.2.2 / 80 then (T.vr (b * 4 + p.1)).rv (r * T.mU + p.2.1) (p.2.2 % 80) else 0)
    (fun p => (p.1 * 80 + p.2.2 % 80, p.2.1)) (fun p => xr b p.1 = p.2.2 / 80) (fun p q u v e => by simpa [Prod.ext_iff, Fin.val_inj, J u v (Prod.mk.inj e).1] using e) fun r (l : r < T.mW) p => ⟨fun e => ?_, fun e => if_neg e⟩) ?_
  --> r : ℕ;  l : r < T.mW;  p : Fin 4 × Fin T.mU × Lg;  e : xr b ↑p.1 = ↑p.2.2 / 80
  --> ⊢ (if xr b ↑p.1 = ↑p.2.2 / 80 then (T.vr (b * 4 + ↑p.1)).rv (r * T.mU + ↑p.2.1) (↑p.2.2 % 80) else 0) = if (↑p.1 * 80 + ↑p.2.2 % 80, ↑p.2.1).1 < T.gr.nK then cut T.mW T.mU (fun r k => if (↑p.1 * 80 + ↑p.2.2 % 80, ↑p.2.1).1 % 80 < 80 then (T.vr (b * 4 + (↑p.1 * 80 + ↑p.2.2 % 80, ↑p.2.1).1 / 80)).rv (r * T.mU + k) ((↑p.1 * 80 + ↑p.2.2 % 80, ↑p.2.1).1 % 80) else 0) r (↑p.1 * 80 + ↑p.2.2 % 80, ↑p.2.1).2 else 0
  · idx [e, gr, cut, if_pos]
  --> ⊢ Le (fun p => (T.c.a.RU T.mU (part T.g 0) *ᵥ T.c.a.gs (part T.g 1) b ↑p.1) p.2 - if xr b ↑p.2.1 = ↑p.2.2.2 / 80 then (T.vr (b * 4 + ↑p.2.1)).rv (↑p.1 * T.mU + ↑p.2.2.1) (↑p.2.2.2 % 80) else 0) (T.er b)
  refine ((Le.stack 4 fun e he => (V e he).rad).inj (fun (r, e, k, s) => (e, r * T.mU + k, s % 80)) (fun (r, e, k, s) => ?_) fun (r, e, k, s) (r', e', k', s') => ?_).cast
    (fun _ => rfl) (by idx [er, cr, le_rfl]) <;> idx [E, Prod.mk_inj] <;> split_ifs <;> simp
  --> x✝¹ x✝ : Fin T.mW × Fin 4 × Fin T.mU × Lg;  r : Fin T.mW;  e : Fin 4;  k : Fin T.mU;  s : Lg
  --> r' : Fin T.mW;  e' : Fin 4;  k' : Fin T.mU;  s' : Lg;  h✝¹ : xr b ↑e = ↑s / 80
  --> h✝ : xr b ↑e' = ↑s' / 80
  --> ⊢ ¬cut (T.mW * T.mU) T.c.a.n.sl (F ↑e) (↑r * T.mU + ↑k) (↑s % 80) - (T.vr (b * 4 + ↑e)).rv (↑r * T.mU + ↑k) (↑s % 80) = 0 → ¬cut (T.mW * T.mU) T.c.a.n.sl (F ↑e') (↑r' * T.mU + ↑k') (↑s' % 80) - (T.vr (b * 4 + ↑e')).rv (↑r' * T.mU + ↑k') (↑s' % 80) = 0 → ↑e = ↑e' → ↑r * T.mU + ↑k = ↑r' * T.mU + ↑k' → ↑s % 80 = ↑s' % 80 → r = r' ∧ e = e' ∧ k = k' ∧ s = s'
  intro _ _ w q x
  --> a✝¹ : ¬cut (T.mW * T.mU) T.c.a.n.sl (F ↑e) (↑r * T.mU + ↑k) (↑s % 80) - (T.vr (b * 4 + ↑e)).rv (↑r * T.mU + ↑k) (↑s % 80) = 0
  --> a✝ : ¬cut (T.mW * T.mU) T.c.a.n.sl (F ↑e') (↑r' * T.mU + ↑k') (↑s' % 80) - (T.vr (b * 4 + ↑e')).rv (↑r' * T.mU + ↑k') (↑s' % 80) = 0
  --> w : ↑e = ↑e';  q : ↑r * T.mU + ↑k = ↑r' * T.mU + ↑k';  x : ↑s % 80 = ↑s' % 80
  have := congrArg (fun r => (r / T.mU, r % T.mU)) q
  --> this : ((↑r * T.mU + ↑k) / T.mU, (↑r * T.mU + ↑k) % T.mU) = ((↑r' * T.mU + ↑k') / T.mU, (↑r' * T.mU + ↑k') % T.mU)
  idx [Prod.mk_inj] at this; /-> this : ↑r = ↑r' ∧ ↑k = ↑k' -/ exact ⟨Fin.ext this.1, Fin.ext w, Fin.ext this.2, (J (e := e) (f := e') ‹_› ‹_› (by rw [w, x])).2⟩
end TestR

theorem Mas.testR {a : Mas} {t : Stat} {m ρ v ε} {E : Set Draw} (e0 : 0 < ε) (sy : ∀ s i j, a.R (s, i) j = a.R (s, j) i) (ok : t.ok ε) (ok2 : t.ok2 m ρ v ε) (hE : ε < law.real E)
    (h : ∀ d ∈ E, Pass St.v St.sc t (a.RU m (part d 0)) (part d 1)) : fro a.R ≤ ρ :=
  two_stage (fun _ _ => St.inj.1) St.sc_lt e0 sy ok ok2 hE h

end Ice

end
end

section -- P.Cert


/-! The certificate of one network is sound. -/
noncomputable section
namespace Ice
open Finset Matrix Net Chance
set_option maxHeartbeats 400000

theorem Net.Ok.sumN {n : Net} (h : n.Ok) {f : ℕ → ℝ} (z : ∀ i < 7680, n.sz (i / 320) ≤ i % 320 → f i = 0) : ∑ i ∈ range 7680, f i = ∑ i : n.St, f i.v := by
  rw [h.sum, sum_mul_range 24 320]
  --> ⊢ ∑ a ∈ range 24, ∑ i ∈ range 320, f (a * 320 + i) = ∑ I ∈ range 24, ∑ k ∈ range (n.sz I), f (n.ix I k).v
  exact sumR fun I p => (sum_cut (h.sz p) fun k u v => z _ (by omega) (by idx [u])).trans (sumR fun k q => by rw [h.ixv p q])

theorem num_sq (w e) : num w e ^ 2 ≤ sqUp w * (8796093022208 * un e) ^ 2 := by
  unfold sqUp; extract_lets y
  --> y : ℕ  ⊢ num w e ^ 2 ≤ ↑(y * y) * (8796093022208 * un e) ^ 2
  have : w ≤ 2 ^ 62 + y * 2 ^ 43 ∧ 2 ^ 62 ≤ w + y * 2 ^ 43 := by omega
  clear_value y; rify at this
  --> this : ↑w ≤ 2 ^ 62 + ↑y * 2 ^ 43 ∧ 2 ^ 62 ≤ ↑w + ↑y * 2 ^ 43
  grw [← sq_abs, num, abs_un e (c := y * 2 ^ 43) (abs_le.2 ⟨by linarith, by linarith⟩) rfl]; push_cast; /-> ⊢ (↑y * 2 ^ 43 * un e) ^ 2 ≤ ↑y * ↑y * (8796093022208 * un e) ^ 2 -/ linarith

namespace Gap
variable {g : Gap} (h : g.a.Ok) {m : ℕ}
def Gm (g : Gap) (m s t : ℕ) : ℝ := ∑ i ∈ range 7680, ∑ k ∈ range 7680, g.B m s i k * g.B m t i k

theorem B_eq (a b : Fin 2) (s) (i k : g.a.n.St) : g.B (a * 2 + b) s i.v k.v = ind g.a.n.o a i * ind g.a.n.o b k * g.a.Bn s i k := by
  simp only [ind_msk (St.inj (k := g.a.n.o)), B, Gap.on, dm b.2, Mas.Bn, of_apply, ite_zero_mul_ite_zero, one_mul]
  --> ⊢ (if xr (g.n.st i.v % 4) (g.n.st k.v % 4) = s / 80 ∧ msk (↑a) i.v ∧ msk (↑b) k.v then g.B0 s i.v k.v / g.n.p.mu (s / 20 % 4) else 0) = if (msk (↑a) i.v ∧ msk (↑b) k.v) ∧ xr i.sc k.sc = s / 80 then g.a.Mh (s % 80) i k * (1 / i.d * (1 / k.d)) / g.a.n.p.μ s else 0
  exact if_congr and_comm rfl rfl

include h
theorem sumB (s) {f : ℕ → ℕ → ℝ} (z : ∀ i k, g.B0 s i k = 0 → f i k = 0) : ∑ i ∈ range 7680, ∑ k ∈ range 7680, f i k = ∑ i : g.a.n.St, ∑ k : g.a.n.St, f i.v k.v := by
  replace z (i k) (q : k < 7680) (e : g.a.n.sz (i / 320) ≤ i % 320 ∨ g.a.n.sz (k / 320) ≤ k % 320) := z i k <|
    mul_eq_zero_of_left ((intV_sup _ _ _ _).zero (by idx [Mas.lay]; split_ifs <;> omega)) _
  --> z : ∀ (i k : ℕ), k < 7680 → g.a.n.sz (i / 320) ≤ i % 320 ∨ g.a.n.sz (k / 320) ≤ k % 320 → f i k = 0
  exact (h.sumN fun i _ e => sum_eq_zero fun k q => z i k (mem_range.1 q) (.inl e)).trans (sum_congr rfl fun i _ => h.sumN fun k q e => z _ k q (.inr e))

theorem tot_le (hm : m < 4) (s) : g.Gm m s s ≤ g.tot m s := by
  trans g.box m s 7680 7680 / g.n.p.mu (s / 20 % 4) ^ 2
  --> ⊢ g.Gm m s s ≤ g.box m s 7680 7680 / g.n.p.mu (s / 20 % 4) ^ 2
  · simp only [Gm, box, sum_div, B]; gcongr 2; /-> i : ℕ;  a✝¹ : i ∈ range 7680;  k : ℕ;  a✝ : k ∈ range 7680  ⊢ ((if g.on m s i k then g.B0 s i k / g.n.p.mu (s / 20 % 4) else 0) * if g.on m s i k then g.B0 s i k / g.n.p.mu (s / 20 % 4) else 0) ≤ (if g.on m s i k then g.B0 s i k ^ 2 else 0) / g.n.p.mu (s / 20 % 4) ^ 2 -/ split_ifs <;> apply le_of_eq <;> ring
  --> ⊢ g.box m s 7680 7680 / g.n.p.mu (s / 20 % 4) ^ 2 ≤ g.tot m s
  rw [tot]; gcongr; split_ifs with e
  --> e : m = 3  ⊢ g.box m s 7680 7680 ≤ ∑ t ∈ range 576, g.tile s t
  · rw [box, sumB h s (by simp +contextual), h.sum2, sum_mul_range 24 24]
    --> ⊢ (∑ I ∈ range 24, ∑ K ∈ range 24, ∑ i ∈ range (g.a.n.sz I), ∑ k ∈ range (g.a.n.sz K), if g.on m s (g.a.n.ix I i).v (g.a.n.ix K k).v then g.B0 s (g.a.n.ix I i).v (g.a.n.ix K k).v ^ 2 else 0) ≤ ∑ a ∈ range 24, ∑ i ∈ range 24, g.tile s (a * 24 + i)
    refine sumL fun I p => sumL fun K q => ?_
    --> I : ℕ;  p : I < 24;  K : ℕ;  q : K < 24  ⊢ (∑ i ∈ range (g.a.n.sz I), …) ≤ g.tile s (I * 24 + K)
    idx [tile]; split_ifs
    --> h✝ : g.exact (I * 24 + K) = 1 ∧ g.okq = 1 ∧ g.a.ex (s % 80 * 576 + (I * 24 + K)) ≠ 0
    --> ⊢ … ≤ ↑(∑ x ∈ range (g.n.sz I), g.row s (I * 24 + K) (g.a.ex (s % 80 * 576 + (I * 24 + K))) x) * (g.fq I * g.fq K * (8796093022208 * un (g.a.ex (s % 80 * 576 + (I * 24 + K)))) ^ 2)
    · rename_i o
      --> o : g.exact (I * 24 + K) = 1 ∧ g.okq = 1 ∧ g.a.ex (s % 80 * 576 + (I * 24 + K)) ≠ 0
      idx [row, Nat.cast_sum, Finset.sum_mul]
      --> ⊢ … ≤ ∑ x ∈ range (g.n.sz I), ∑ i ∈ range (g.n.sz K), ↑(if g.on 3 s (I * 320 + x) (K * 320 + i) then sqUp (min (g.a.mw (s % 80) (I * 24 + K) … x i) 9223372036854775808) * (g.iq (I * 320 + x) * g.iq (K * 320 + i)) else 0) * …
      refine sumL fun i u => sumL fun k v => ?_
      --> i : ℕ;  u : i < g.a.n.sz I;  k : ℕ;  v : k < g.a.n.sz K
      --> ⊢ (if … then … else 0) ≤ ↑(if g.on 3 s (I * 320 + i) (K * 320 + k) then sqUp (min (g.a.mw (s % 80) (I * 24 + K) … i k) 9223372036854775808) * (g.iq (I * 320 + i) * g.iq (K * 320 + k)) else 0) * …
      have a := flagA o.2.1 _ (g.a.n.ix I i).lt
      --> a : g.iv (g.a.n.ix I i).v ^ 2 ≤ ↑(g.iq (g.a.n.ix I i).v) * g.fq ((g.a.n.ix I i).v / 320)
      have b := flagA o.2.1 _ (g.a.n.ix K k).lt
      --> b : g.iv (g.a.n.ix K k).v ^ 2 ≤ ↑(g.iq (g.a.n.ix K k).v) * g.fq ((g.a.n.ix K k).v / 320)
      have := h.sz p; have := h.sz q
      --> this✝ : g.a.n.sz I ≤ 320;  this : g.a.n.sz K ≤ 320
      idx [h.ixv] at a b; rw [h.ixv p u, h.ixv q v]
      --> a : g.iv (I * 320 + i) ^ 2 ≤ ↑(g.iq (I * 320 + i)) * g.fq I
      --> b : g.iv (K * 320 + k) ^ 2 ≤ ↑(g.iq (K * 320 + k)) * g.fq K
      --> ⊢ (if g.on m s (I * 320 + i) (K * 320 + k) then g.B0 s (I * 320 + i) (K * 320 + k) ^ 2 else 0) ≤ …
      by_cases c : g.on m s (I * 320 + i) (K * 320 + k)
      swap; rw [if_neg c, fq, fq]; /-> c : ¬g.on m s (I * 320 + i) (K * 320 + k)  ⊢ 0 ≤ … * (g.n.fmx (168 + I) ^ 2 / 256 * (g.n.fmx (168 + K) ^ 2 / 256) * …) -/ positivity
      --> c : g.on m s (I * 320 + i) (K * 320 + k)
      rw [if_pos c, if_pos (e ▸ c)]; idx [B0, Mas.mv, intV, Mas.lay, o.2.2, u, v]
      --> ⊢ (num … … * (g.iv (I * 320 + i) * g.iv (K * 320 + k))) ^ 2 ≤ ↑(sqUp (min (g.a.mw (s % 80) (I * 24 + K) (g.a.ex (s % 80 * 576 + (I * 24 + K))) i k) 9223372036854775808) * (g.iq (I * 320 + i) * g.iq (K * 320 + k))) * (g.fq I * g.fq K * (8796093022208 * un (g.a.ex (s % 80 * 576 + (I * 24 + K)))) ^ 2)
      grw [mul_pow, mul_pow, a, b, num_sq]; push_cast; /-> ⊢ ↑(sqUp …) * … * (↑(g.iq (I * 320 + i)) * g.fq I * (↑(g.iq (K * 320 + k)) * g.fq K)) ≤ ↑(sqUp (min (g.a.mw (s % 80) (I * 24 + K) (g.a.ex (s % 80 * 576 + (I * 24 + K))) i k) 9223372036854775808)) * (↑(g.iq (I * 320 + i)) * ↑(g.iq (K * 320 + k))) * (g.fq I * g.fq K * (8796093022208 * un (g.a.ex (s % 80 * 576 + (I * 24 + K)))) ^ 2) -/ linarith
      --> ⊢ 0 ≤ ↑(g.iq (I * 320 + i)) * g.fq I * (↑(g.iq (K * 320 + k)) * g.fq K)
      all_goals unfold fq; positivity
    --> h✝ : ¬(g.exact (I * 24 + K) = 1 ∧ g.okq = 1 ∧ g.a.ex (s % 80 * 576 + (I * 24 + K)) ≠ 0)
    --> ⊢ … ≤ (g.n.fmx (168 + I) * g.n.fmx (168 + K) * g.a.ns (s % 80 * 576 + (I * 24 + K))) ^ 2
    refine le_trans (sumL fun i u => sumL fun k v => ?_) (Le.cutsq (.cutmul (U := fun i k => (g.a.n.ix I i).f 7 0 * (g.a.n.ix K k).f 7 0) (h.ns p q (by omega))
      (mul_nonneg (h.fmx (a := 7) p) (h.fmx (a := 7) q)) fun i u k v => ?_))
    --> i : ℕ;  u : i < g.a.n.sz I;  k : ℕ;  v : k < g.a.n.sz K
    --> ⊢ (if … then … else 0) ≤ (g.a.n.tl (g.a.Mh (s % 80)) I K i k * ((g.a.n.ix I i).f 7 0 * (g.a.n.ix K k).f 7 0)) ^ 2
    · split_ifs; /-> h✝ : g.on m s (g.a.n.ix I i).v (g.a.n.ix K k).v  ⊢ g.B0 s (g.a.n.ix I i).v (g.a.n.ix K k).v ^ 2 ≤ (g.a.n.tl (g.a.Mh (s % 80)) I K i k * ((g.a.n.ix I i).f 7 0 * (g.a.n.ix K k).f 7 0)) ^ 2 -/ exacts [le_rfl, sq_nonneg _]
    --> i : ℕ;  u : i < g.a.n.sz I;  k : ℕ;  v : k < g.a.n.sz K
    --> ⊢ |(g.a.n.ix I i).f 7 0 * (g.a.n.ix K k).f 7 0| ≤ g.n.fmx (168 + I) * g.n.fmx (168 + K)
    · rw [abs_mul]; /-> ⊢ |(g.a.n.ix I i).f 7 0| * |(g.a.n.ix K k).f 7 0| ≤ g.n.fmx (168 + I) * g.n.fmx (168 + K) -/ exact mul_le_mul (h.ff (a := 7) p u (by simp)).2 (h.ff (a := 7) q v (by simp)).2 (abs_nonneg _) (h.fmx (a := 7) p)
  --> e : ¬m = 3  ⊢ g.box m s 7680 7680 ≤ g.box m s (7680 ^ (m / 2)) (7680 ^ (m % 2))
  have c {a} {f : ℕ → ℝ} (p : a < 2) (z : ∀ i, ¬msk a i → f i = 0) : ∑ i ∈ range 7680, f i = ∑ i ∈ range (7680 ^ a), f i := by
    interval_cases a <;> exact sum_cut (by simp) fun i _ _ => z i (by rw [msk]; omega)
  exact ((c (by omega) (by simp +contextual [Gap.on])).trans (sumR fun _ _ => c (by omega) (by simp +contextual [Gap.on]))).le

theorem sel {S : Sel} (hS : S.ga = g) (ok : S.ok = 1) (l : S.h < 16) (c e) :
    |g.Gm (S.h / 4) (S.h % 4 * 80 + c) (S.h % 4 * 80 + e)| ≤ |S.G0 (min c e) (max c e)| + S.D c * S.D e := by
  subst hS
  --> h : S.ga.a.Ok
  --> ⊢ |S.ga.Gm (S.h / 4) (S.h % 4 * 80 + c) (S.h % 4 * 80 + e)| ≤ |S.G0 (min c e) (max c e)| + S.D c * S.D e
  obtain ⟨T, H⟩ : ∃ T : Finset ℕ, ∀ f : ℕ → ℕ → ℝ, ∑ i ∈ range 7680, ∑ k ∈ range 7680, f i k =
      ∑ u ∈ range (S.ga.np S.h), f (S.ga.ps S.h u / 7680) (S.ga.ps S.h u % 7680) + ∑ u : T, f (u / 7680) (u % 7680) := by
    have o (u p) := lt_min_iff.1 (flagA ok u p)
    --> o : ∀ u < S.ga.np S.h, S.ga.ps S.h u < 58982400 ∧ S.ga.ps S.h u < S.ga.ps S.h (u + 1)
    rw [show 58982400 = 7680 * 7680 by simp] at o; generalize 7680 = N at o ⊢
    --> N : ℕ;  o : ∀ u < S.ga.np S.h, S.ga.ps S.h u < N * N ∧ S.ga.ps S.h u < S.ga.ps S.h (u + 1)
    --> ⊢ ∃ T, ∀ (f : ℕ → ℕ → ℝ), ∑ i ∈ range N, ∑ k ∈ range N, f i k = ∑ u ∈ range (S.ga.np S.h), f (S.ga.ps S.h u / N) (S.ga.ps S.h u % N) + ∑ u, f (↑u / N) (↑u % N)
    refine ⟨range (N * N) \ (range (S.ga.np S.h)).image (S.ga.ps S.h), fun f => ?_⟩
    --> f : ℕ → ℕ → ℝ
    rw [sum_coe_sort _ fun u => f (u / N) (u % N), sum_sdiff_eq_sub (by simp +contextual [image_subset_iff, o]),
      sum_image ((strictMonoOn_Iic_of_lt_succ fun i p => (o i p).2).injOn.mono fun i => by simp; omega), add_sub_cancel, sum_mul_range]
    --> ⊢ ∑ i ∈ range N, ∑ k ∈ range N, f i k = ∑ a ∈ range N, ∑ i ∈ range N, f ((a * N + i) / N) ((a * N + i) % N)
    idx [sum_range]
  let F (c) (u : T) := S.ga.B (S.h / 4) (S.h % 4 * 80 + c) (u / 7680) (u % 7680)
  have E (c e) : S.ga.Gm (S.h / 4) (S.h % 4 * 80 + c) (S.h % 4 * 80 + e) = S.G0 (min c e) (max c e) + ∑ u, F c u * F e u := by
    rw [Gm, H, Sel.G0, if_pos min_le_max]
    --> ⊢ ∑ u ∈ range (S.ga.np S.h), S.ga.B (S.h / 4) (S.h % 4 * 80 + c) (S.ga.ps S.h u / 7680) (S.ga.ps S.h u % 7680) * S.ga.B (S.h / 4) (S.h % 4 * 80 + e) (S.ga.ps S.h u / 7680) (S.ga.ps S.h u % 7680) + ∑ u, S.ga.B (S.h / 4) (S.h % 4 * 80 + c) (↑u / 7680) (↑u % 7680) * S.ga.B (S.h / 4) (S.h % 4 * 80 + e) (↑u / 7680) (↑u % 7680) = ∑ u ∈ range (S.ga.np S.h), S.X (min c e) u * S.X (max c e) u + ∑ u, F c u * F e u
    exact congrArg (· + _) (sumR fun u _ => (fn_min_mul_fn_max (S.X · u) c e).symm)
  have D (c) : nrm (F c) ≤ S.D c := Real.sqrt_le_sqrt (by grw [← tot_le h (by omega), E]; /-> ⊢ ∑ i, F c i ^ 2 ≤ S.G0 (min c c) (max c c) + ∑ u, F c u * F c u - S.G0 c c + un 99 -/ simp [sq, (un_pos _).le])
  grw [E, abs_add_le, abs_dot_le, mul_le_mul (D c) (D e) (nrm_nonneg _) (Real.sqrt_nonneg _)]

theorem gram_eq (a b : Fin 2) (s t : Lg) : gram (ind g.a.n.o a) (ind g.a.n.o b) g.a.B s t = if s.1 / 80 = t / 80 then g.Gm (a * 2 + b) s t else 0 := by
  rw [Gm, sumB h s (by simp +contextual [B])]
  --> ⊢ … = if ↑s / 80 = ↑t / 80 then ∑ i, ∑ k, g.B (↑a * 2 + ↑b) (↑s) i.v k.v * g.B (↑a * 2 + ↑b) (↑t) i.v k.v else 0
  simp only [gram, of_apply, ite_sum_zero, B_eq]
  --> ⊢ ∑ i, ∑ j, ind g.a.n.o (↑a) i * ind g.a.n.o (↑b) j * (g.a.B s i j * g.a.B t i j) = ∑ x, ∑ x_1, if ↑s / 80 = ↑t / 80 then ind g.a.n.o (↑a) x * ind g.a.n.o (↑b) x_1 * g.a.Bn (↑s) x x_1 * (ind g.a.n.o (↑a) x * ind g.a.n.o (↑b) x_1 * g.a.Bn (↑t) x x_1) else 0
  congr! 2; simp only [ind, Mas.B, Mas.Bn, of_apply]; /-> x✝¹ : g.a.n.St;  a✝¹ : x✝¹ ∈ univ;  x✝ : g.a.n.St;  a✝ : x✝ ∈ univ  ⊢ (long) -/ split_ifs <;> first | omega | simp

variable {C : Cert} (e : C.ga = g) (ok : ∀ h < 16, C.okS h = 1)
include e ok

theorem fam : Fam g.a.B 0 g.a.n.o C.hats.nB := fun u a b => by
  --> ⊢ √(fro (blk (ind 0 ↑u) (ind 0 ↑u) (gram (ind g.a.n.o ↑a) (ind g.a.n.o ↑b) g.a.B))) ≤ C.hats.nB (↑u) (↑a * 2 + ↑b)
  refine Real.sqrt_le_sqrt (Real.le_sqrt_of_sq_le ?_)
  --> ⊢ fro … ^ 2 ≤ C.sq (↑u) ((↑a * 2 + ↑b) * 4) + C.sq (↑u) ((↑a * 2 + ↑b) * 4 + 1) + C.sq (↑u) ((↑a * 2 + ↑b) * 4 + 2) + C.sq (↑u) ((↑a * 2 + ↑b) * 4 + 3)
  have G := gram_eq h a b
  --> G : ∀ (s t : Lg), gram (ind g.a.n.o ↑a) (ind g.a.n.o ↑b) g.a.B s t = if ↑s / 80 = ↑t / 80 then g.Gm (↑a * 2 + ↑b) ↑s ↑t else 0
  let F (s t) := if msk u s ∧ msk u t then g.Gm (a * 2 + b) s t ^ 2 else 0
  trans ∑ s ∈ range (4 * 80), ∑ e ∈ range 80, F s (s / 80 * 80 + e)
  --> ⊢ … ≤ ∑ s ∈ range (4 * 80), ∑ e ∈ range 80, F s (s / 80 * 80 + e)
  · rw [fro_sq, sum_range]
    --> ⊢ ∑ i, ∑ j, blk (ind 0 ↑u) (ind 0 ↑u) … i j ^ 2 ≤ ∑ i, ∑ e ∈ range 80, F (↑i) (↑i / 80 * 80 + e)
    refine sum_le_sum fun s _ => le_of_le_of_eq (sum_le_sum fun t _ => ?_) (sum_leg (by omega) (F s))
    --> s : Lg;  x✝¹ : s ∈ univ;  t : Lg;  x✝ : t ∈ univ
    --> ⊢ blk (ind 0 ↑u) (ind 0 ↑u) … s t ^ 2 ≤ if ↑s / 80 = ↑t / 80 then F ↑s ↑t else 0
    simp only [blk, of_apply, G, ind_msk (Fin.val_inj (b := (0 : Lg))), ite_zero_mul_ite_zero, F]
    --> ⊢ (if (msk ↑u ↑s ∧ msk ↑u ↑t) ∧ ↑s / 80 = ↑t / 80 then 1 * 1 * g.Gm (↑a * 2 + ↑b) ↑s ↑t else 0) ^ 2 ≤ if ↑s / 80 = ↑t / 80 then if msk ↑u ↑s ∧ msk ↑u ↑t then g.Gm (↑a * 2 + ↑b) ↑s ↑t ^ 2 else 0 else 0
    split_ifs <;> first | tauto | simp
  --> ⊢ ∑ s ∈ range (4 * 80), ∑ e ∈ range 80, F s (s / 80 * 80 + e) ≤ …
  trans ∑ i ∈ range 4, C.sq u ((a * 2 + b) * 4 + i)
  swap; /-> ⊢ ∑ i ∈ range 4, C.sq (↑u) ((↑a * 2 + ↑b) * 4 + i) ≤ … -/ simp [sum_range_succ]
  --> ⊢ ∑ s ∈ range (4 * 80), ∑ e ∈ range 80, F s (s / 80 * 80 + e) ≤ ∑ i ∈ range 4, C.sq (↑u) ((↑a * 2 + ↑b) * 4 + i)
  rw [sum_mul_range]
  --> ⊢ ∑ a ∈ range 4, ∑ i ∈ range 80, ∑ e ∈ range 80, F (a * 80 + i) ((a * 80 + i) / 80 * 80 + e) ≤ …
  refine sumL fun i p => ?_
  --> i : ℕ;  p : i < 4
  --> ⊢ ∑ i_1 ∈ range 80, ∑ e ∈ range 80, F (i * 80 + i_1) ((i * 80 + i_1) / 80 * 80 + e) ≤ C.sq (↑u) ((↑a * 2 + ↑b) * 4 + i)
  obtain ⟨o, o0, o1, -⟩ := flagA (ok ((a * 2 + b) * 4 + i) (by omega))
  --> o : { ga := C.ga, h := (↑a * 2 + ↑b) * 4 + i }.ok = 1
  --> o0 : { ga := C.ga, h := (↑a * 2 + ↑b) * 4 + i }.sq 0 ≤ C.sq 0 ((↑a * 2 + ↑b) * 4 + i)
  --> o1 : { ga := C.ga, h := (↑a * 2 + ↑b) * 4 + i }.sq 1 ≤ C.sq 1 ((↑a * 2 + ↑b) * 4 + i)
  trans Sel.sq ⟨C.ga, (a * 2 + b) * 4 + i⟩ u
  swap; fin_cases u; exact o0; /-> ⊢ { ga := C.ga, h := (↑a * 2 + ↑b) * 4 + i }.sq ↑((fun i => i) ⟨1, ⋯⟩) ≤ C.sq (↑((fun i => i) ⟨1, ⋯⟩)) ((↑a * 2 + ↑b) * 4 + i) -/ exact o1
  --> ⊢ … ≤ { ga := C.ga, h := (↑a * 2 + ↑b) * 4 + i }.sq ↑u
  rw [Sel.sq, sum_mul_range 80 80]
  --> ⊢ … ≤ ∑ a_1 ∈ range 80, ∑ i_1 ∈ range 80, ….up (↑u) ((a_1 * 80 + i_1) / 80) ((a_1 * 80 + i_1) % 80) ^ 2
  refine sumL fun c _ => sumL fun d _ => ?_
  --> c : ℕ;  x✝¹ : c < 80;  d : ℕ;  x✝ : d < 80
  --> ⊢ F (i * 80 + c) ((i * 80 + c) / 80 * 80 + d) ≤ … (↑u) ((c * 80 + d) / 80) ((c * 80 + d) % 80) ^ 2
  have := sel h (by exact e) o (by dsimp; omega) c d
  --> this : |g.Gm ({ ga := C.ga, h := (↑a * 2 + ↑b) * 4 + i }.h / 4) ({ ga := C.ga, h := (↑a * 2 + ↑b) * 4 + i }.h % 4 * 80 + c) ({ ga := C.ga, h := (↑a * 2 + ↑b) * 4 + i }.h % 4 * 80 + d)| ≤ |{ ga := C.ga, h := (↑a * 2 + ↑b) * 4 + i }.G0 (min c d) (max c d)| + { ga := C.ga, h := (↑a * 2 + ↑b) * 4 + i }.D c * { ga := C.ga, h := (↑a * 2 + ↑b) * 4 + i }.D d
  idx [F, Sel.up] at this ⊢; split_ifs; /-> this : |g.Gm (↑a * 2 + ↑b) (i * 80 + c) (i * 80 + d)| ≤ …;  h✝ : msk (↑u) (i * 80 + c) ∧ msk (↑u) (i * 80 + d)  ⊢ g.Gm (↑a * 2 + ↑b) (i * 80 + c) (i * 80 + d) ^ 2 ≤ (|….G0 (min c d) (max c d)| + { ga := C.ga, h := (↑a * 2 + ↑b) * 4 + i }.D c * { ga := C.ga, h := (↑a * 2 + ↑b) * 4 + i }.D d) ^ 2 -/ exacts [sq_le_sq.2 (this.trans (le_abs_self _)), sq_nonneg _]

theorem hop : Op (blk (ind (0 : Lg) 1) (ind 0 1) (gram (ind g.a.n.o 0) (ind g.a.n.o 1) g.a.B)) (C.cl.r 1 ^ 2) := by
  have o (s : Lg) := flagA (ok (1 * 4 + s / 80) (by omega))
  have k (s : Lg) := (o s).2.2.2.resolve_left (by omega) (s % 80) (by omega)
  --> k : ∀ (s : Lg), 0 < C.w 1 ((1 * 4 + ↑s / 80) % 4 * 80 + ↑s % 80) ∧ ∑ k ∈ range 80, { ga := C.ga, h := 1 * 4 + ↑s / 80 }.up 1 (↑s % 80) k * C.w 1 ((1 * 4 + ↑s / 80) % 4 * 80 + k) ≤ C.cl.r 1 ^ 2 * C.w 1 ((1 * 4 + ↑s / 80) % 4 * 80 + ↑s % 80)
  idx [Nat.div_add_mod'] at k
  --> k : ∀ (s : Lg), 0 < C.w 1 ↑s ∧ ∑ x ∈ range 80, … 1 (↑s % 80) x * C.w 1 (↑s / 80 * 80 + x) ≤ C.cl.r 1 ^ 2 * C.w 1 ↑s
  refine .schur (C.w 1 ·) (sq_nonneg _) (k · |>.1) (by simp [blk, gram, mul_comm]) fun s => le_trans ?_ (k s).2
  --> s : Lg
  --> ⊢ ∑ j, |blk (ind 0 1) (ind 0 1) … s j| * C.w 1 ↑j ≤ ∑ x ∈ range 80, { ga := C.ga, h := 1 * 4 + ↑s / 80 }.up 1 (↑s % 80) x * C.w 1 (↑s / 80 * 80 + x)
  refine (sum_le_sum fun t _ => ?_).trans_eq ((sum_leg (b := s / 80) (by omega) fun t => Sel.up ⟨C.ga, 1 * 4 + s / 80⟩ 1 (s % 80) (t % 80) * C.w 1 t).trans (sumR fun _ _ => by idx []))
  --> t : Lg;  x✝ : t ∈ univ
  --> ⊢ |blk (ind 0 1) (ind 0 1) … s t| * C.w 1 ↑t ≤ if ↑s / 80 = ↑t / 80 then … 1 (↑s % 80) (↑t % 80) * C.w 1 ↑t else 0
  have := sel h (by exact e) (o s).1 (by dsimp; omega) (s % 80) (t % 80)
  --> this : |g.Gm ({ ga := C.ga, h := 1 * 4 + ↑s / 80 }.h / 4) ({ ga := C.ga, h := 1 * 4 + ↑s / 80 }.h % 4 * 80 + ↑s % 80) ({ ga := C.ga, h := 1 * 4 + ↑s / 80 }.h % 4 * 80 + ↑t % 80)| ≤ |{ ga := C.ga, h := 1 * 4 + ↑s / 80 }.G0 (min (↑s % 80) (↑t % 80)) (max (↑s % 80) (↑t % 80))| + { ga := C.ga, h := 1 * 4 + ↑s / 80 }.D (↑s % 80) * { ga := C.ga, h := 1 * 4 + ↑s / 80 }.D (↑t % 80)
  have w := (k t).1.le
  --> w : 0 ≤ C.w 1 ↑t
  erw [blk, of_apply, gram_eq h 0 1]; split_ifs with q; swap; /-> q : ¬↑s / 80 = ↑t / 80  ⊢ |ind 0 1 s * ind 0 1 t * 0| * C.w 1 ↑t ≤ 0 -/ simp
  --> q : ↑s / 80 = ↑t / 80  ⊢ |ind 0 1 s * ind 0 1 t * g.Gm (↑0 * 2 + ↑1) ↑s ↑t| * C.w 1 ↑t ≤ …
  have u := q ▸ Nat.div_add_mod' t 80
  --> u : ↑s / 80 * 80 + ↑t % 80 = ↑t
  idx [Sel.up, u, Nat.div_add_mod'] at this ⊢
  --> this : |g.Gm 1 ↑s ↑t| ≤ …
  --> ⊢ … ≤ (if msk 1 ↑s ∧ msk 1 ↑t then |….G0 (min (↑s % 80) (↑t % 80)) (max (↑s % 80) (↑t % 80))| + { ga := C.ga, h := 1 * 4 + ↑s / 80 }.D (↑s % 80) * { ga := C.ga, h := 1 * 4 + ↑s / 80 }.D (↑t % 80) else 0) * C.w 1 ↑t
  gcongr; by_cases a : s = 0 <;> by_cases b : t = 0 <;> simp [ind, msk, a, b, Nat.one_le_iff_ne_zero]; /-> a : ¬s = 0;  b : ¬t = 0  ⊢ |g.Gm 1 ↑s ↑t| ≤ |{ ga := C.ga, h := 4 + ↑s / 80 }.G0 (min (↑s % 80) (↑t % 80)) (max (↑s % 80) (↑t % 80))| + { ga := C.ga, h := 4 + ↑s / 80 }.D (↑s % 80) * { ga := C.ga, h := 4 + ↑s / 80 }.D (↑t % 80) -/ exact this

theorem hat (r : Op (blk (ind g.a.n.o 1) (ind g.a.n.o 1) (g.a.B 0)) (C.cl.r 3)) : Hat g.a.B 0 (exc g.a.n.o) C.hats.bB := by
  refine ⟨h.symB, ?_, fun u a b => ?_⟩ <;> simp only [on_exc]; /-> ⊢ ∀ (u a b : Fin 2), √(fro (blk (ind 0 ↑u) (ind 0 ↑u) (gram (ind g.a.n.o ↑a) (ind g.a.n.o ↑b) g.a.B))) ≤ C.hats.bB.N (↑u) (enc a) (enc b) -/ exact fam h e ok
  --> u a b : Fin 2
  --> ⊢ Op (stk (cutF g.a.B (ind 0 ↑u) (ind g.a.n.o ↑a) (ind g.a.n.o ↑b))) (C.hats.bB.C (↑u) (enc a) (enc b))
  simp only [Hats.bB, Cert.hats, enc_fin]; split_ifs with p q
  --> p : ↑u = 0 ∧ ↑a * 2 + ↑b = 3
  --> ⊢ Op (stk (cutF g.a.B (ind 0 ↑u) (ind g.a.n.o ↑a) (ind g.a.n.o ↑b))) (C.cl.r 3)
  · rw [p.1]; apply Op.cutF; /-> ⊢ Op (blk (ind g.a.n.o ↑a) (ind g.a.n.o ↑b) (g.a.B 0)) (C.cl.r 3) -/ convert r <;> omega
  --> p : ¬(↑u = 0 ∧ ↑a * 2 + ↑b = 3);  q : ↑u = 1 ∧ ↑a * 2 + ↑b = 1
  --> ⊢ Op (stk (cutF g.a.B (ind 0 ↑u) (ind g.a.n.o ↑a) (ind g.a.n.o ↑b))) |C.cl.r 1|
  · rw [q.1, show a.1 = 0 by omega, show b.1 = 1 by omega, ← transpose_transpose (stk _)]
    --> ⊢ Op (stk (cutF g.a.B (ind 0 1) (ind g.a.n.o 0) (ind g.a.n.o 1)))ᵀᵀ |C.cl.r 1|
    refine .T (.of_gram (abs_nonneg _) ?_)
    --> ⊢ Op (… * (stk (cutF g.a.B (ind 0 1) (ind g.a.n.o 0) (ind g.a.n.o 1)))ᵀ) (|C.cl.r 1| ^ 2)
    convert (hop h e ok).kron (.diag (d := ind g.a.n.o 0) zero_le_one fun i => by unfold ind; split_ifs <;> simp) using 1; swap; /-> ⊢ |C.cl.r 1| ^ 2 = C.cl.r 1 ^ 2 * 1 -/ simp
    --> ⊢ … * … = kroneckerMap (fun x1 x2 => x1 * x2) (blk (ind 0 1) (ind 0 1) (gram (ind g.a.n.o 0) (ind g.a.n.o 1) g.a.B)) (diagonal (ind g.a.n.o 0))
    ext i j; by_cases a : i.2 = g.a.n.o <;> by_cases b : j.2 = g.a.n.o <;> simp [stk, cutF, blk, gram, mul_apply, ind.eq_1 _ 0, a, b, diagonal_apply, Finset.mul_sum, eq_comm (a := g.a.n.o)]
    --> p : ¬(↑u = 0 ∧ ↑a✝ * 2 + ↑b✝ = 3);  q : ↑u = 1 ∧ ↑a✝ * 2 + ↑b✝ = 1;  i j : Lg × g.a.n.St
    --> a : i.2 = g.a.n.o;  b : j.2 = g.a.n.o
    --> ⊢ ∑ x, ind 0 1 i.1 * (ind g.a.n.o 1 x * g.a.B i.1 g.a.n.o x) * (ind 0 1 j.1 * (ind g.a.n.o 1 x * g.a.B j.1 g.a.n.o x)) = ∑ i_1, ind 0 1 i.1 * ind 0 1 j.1 * (ind g.a.n.o 1 i_1 * (g.a.B i.1 g.a.n.o i_1 * g.a.B j.1 g.a.n.o i_1))
    congr! 1 with k; by_cases c : k = g.a.n.o <;> simp [ind.eq_1 g.a.n.o, c]; /-> p : ¬(↑u = 0 ∧ ↑a✝¹ * 2 + ↑b✝ = 3);  q : ↑u = 1 ∧ ↑a✝¹ * 2 + ↑b✝ = 1;  k : g.a.n.St;  a✝ : k ∈ univ;  c : ¬k = g.a.n.o  ⊢ ind 0 1 i.1 * g.a.B i.1 g.a.n.o k * (ind 0 1 j.1 * g.a.B j.1 g.a.n.o k) = ind 0 1 i.1 * ind 0 1 j.1 * (g.a.B i.1 g.a.n.o k * g.a.B j.1 g.a.n.o k) -/ ring
  --> p : ¬(↑u = 0 ∧ ↑a * 2 + ↑b = 3);  q : ¬(↑u = 1 ∧ ↑a * 2 + ↑b = 1)
  --> ⊢ Op (stk (cutF g.a.B (ind 0 ↑u) (ind g.a.n.o ↑a) (ind g.a.n.o ↑b))) (C.ga.fr (↑u) (↑a * 2 + ↑b))
  refine (Op.of_fro _).mono (Real.le_sqrt_of_sq_le ?_)
  --> ⊢ fro … ^ 2 ≤ ∑ s ∈ range 320, if msk (↑u) s then C.ga.tot (↑a * 2 + ↑b) s else 0
  rw [fro_sq, Fintype.sum_prod_type, sum_range, e]; gcongr with s
  --> s : Lg;  a✝ : s ∈ univ
  --> ⊢ ∑ y, ∑ j, stk … (s, y) j ^ 2 ≤ if msk ↑u ↑s then g.tot (↑a * 2 + ↑b) ↑s else 0
  have := (gram_eq h a b s s).trans (if_pos rfl) ▸ tot_le h (by omega) s
  --> this : gram (ind g.a.n.o ↑a) (ind g.a.n.o ↑b) g.a.B s s ≤ g.tot (↑a * 2 + ↑b) ↑s
  simp only [stk, cutF, of_apply, ind_msk (Fin.val_inj (b := (0 : Lg)))]; split_ifs; swap; /-> h✝ : ¬msk ↑u ↑s  ⊢ ∑ x, ∑ x_1, (0 • blk (ind g.a.n.o ↑a) (ind g.a.n.o ↑b) (g.a.B s)) x x_1 ^ 2 ≤ 0 -/ simp
  --> h✝ : msk ↑u ↑s
  --> ⊢ ∑ x, ∑ x_1, (1 • blk (ind g.a.n.o ↑a) (ind g.a.n.o ↑b) (g.a.B s)) x x_1 ^ 2 ≤ g.tot (↑a * 2 + ↑b) ↑s
  simpa [gram, blk, mul_pow, ind_sq, ← sq] using this
end Gap

theorem Cert.sound {C : Cert} {Q} [Fintype Q] [DecidableEq Q] {V : Q → ℝ} {K} (P : C.c.a.n.pl.ok = 1) (p : C.c.a.n.p.Ok) (r : C.c.a.n.p.Rep V K) (ok : C.ok = 1)
    (hE : 1 / 10 ^ 9 < law.real {d | C.test d = 1}) (e : C.c.a = C.ga.a) (hk : C.cl.kap = C.c.a.n.kap) (hm : ∀ h < 3, (C.cl.st h).m = (C.cl.st 0).m)
    (hd : C.c.a.n.Ok → C.cl.z00 = ∑ i : C.c.a.n.St, i.d ^ 8 ∧ C.cl.c2 = √(∑ i : C.c.a.n.St, i.d ^ 4)) :
    (C.j = 1 → C.cl.Lo (Z2 V (K * Kᵀ))) ∧ (C.j % 2 = 0 → Tens V K 0 (fun k => C.g k * (C.cl.kap * C.cl.klo) ^ 2) → C.cl.Up (Z2 V (K * Kᵀ))) := by
  obtain ⟨oa, ox, og, oz, z1, z2, o0, od⟩ := flagA ok
  --> oa : C.c.a.ok = 1;  ox : C.c.x.s.okx = 1;  og : C.okG = 1;  oz : C.okZ (sgn (C.j % 2)) = 1
  --> z1 : C.c.a.z10 1 - C.cl.z00 ≤ C.cl.zhi - C.cl.z00
  --> z2 : C.c.a.z10 (-1) + C.cl.z00 ≤ C.cl.z00 - C.cl.zlo;  o0 : C.ok0 = 1
  --> od : ∀ i < 7680, |C.c.a.n.Dg i| ≤ 1
  have a : C.c.a.Ok := ⟨Net.mkOk _ P p (flag.1 oa).1, Store.okX P (flag.1 oa).2.1, Store.okX P (flag.1 oa).2.2⟩
  obtain ⟨t, z⟩ := Mc.z11 a (flag.1 oz).1
  --> t : ∀ x < C.c.a.n.q, C.c.TOk x
  --> z : sgn (C.j % 2) * ∑ x ∈ range C.c.a.n.q, C.c.a.n.V x * tr4 (C.c.a.Mx x) ≤ { c := C.c, w := sgn (C.j % 2) }.up
  replace oz := (flag.1 oz).2
  --> oz : { c := C.c, w := sgn (C.j % 2) }.up - sgn (C.j % 2) * C.cl.z00 ≤ sgn (C.j % 2) * (C.cl.z11 - C.cl.z00)
  have h : C.c.Ok := ⟨a, ox, t⟩
  obtain ⟨o0, ot, o1⟩ := flagA o0
  --> o0 : C.cl.ok0;  ot : ∀ h < 2, C.okT h = 1;  o1 : C.j = 1 ∧ C.cl.ok1 ∨ C.j ≠ 1 ∧ C.ok2 = 1
  replace ot (h p) := flag.1 (ot h p)
  --> ot : ∀ h < 2, (C.cl.st h).ok (1 / 1000000000)
  obtain ⟨g0, g1, g2⟩ := flagA og
  --> g0 : ∀ h < 16, C.okS h = 1;  g1 : schur 7680 C.key (C.ga.B 3 0) (C.w 3) (C.cl.r 3)
  --> g2 : C.hats.ok = 1
  have H (V : Q → ℝ) := Hats.sound (B := C.c.a.B) (s := 0) (o := C.c.a.n.o) (V := V) (K := K) g2 (by
    --> r : C.c.a.n.p.Rep V✝ K  ⊢ Hat C.c.a.B 0 (exc C.c.a.n.o) C.hats.bB
    rw [e] at a ⊢
    --> a : C.ga.a.Ok  ⊢ Hat C.ga.a.B 0 (exc C.ga.a.n.o) C.hats.bB
    refine Gap.hat a rfl g0 <| schur.op g1 St.v (fun _ _ => St.inj.1) St.lt fun i k => ⟨(Gap.B_eq 1 1 0 i k).symm, fun q => mul_eq_zero_of_right _ (if_neg ?_)⟩
    --> i k : C.ga.a.n.St;  q : C.key i.v ≠ C.key k.v  ⊢ ¬xr i.sc k.sc = ↑0 / 80
    simp only [key, Gap.n, a.ix, if_true] at q; simp only [xr, St.sc]; /-> q : C.ga.a.n.st i.v % 4 ≠ C.ga.a.n.st k.v % 4  ⊢ ¬(C.ga.a.n.st i.v % 4 % 2 + C.ga.a.n.st k.v % 4 % 2) % 2 + (C.ga.a.n.st i.v % 4 / 2 % 2 + C.ga.a.n.st k.v % 4 / 2 % 2) % 2 * 2 = ↑0 / 80 -/ omega)
  --> H : ∀ (V : Q → ℝ), Gapped C.c.a.B C.c.a.n.o (C.hats.r 0) (C.hats.T 0) ∧ (Tens V K 0 C.hats.g → Gapped (grow V K C.c.a.B) (0, C.c.a.n.o) (C.hats.r 2) (C.hats.T 2))
  have A (u) (l : u < 2 - C.j % 2) : fro (C.c.a.A u) ≤ (C.cl.st u).y := one_stage (e := St.v) (fun _ _ => St.inj.1) St.sc_lt (ot u (by omega)) ((hE.trans_eq' (by norm_num)).trans_le ((law_push 1).trans (law_push 1))) <| by
    --> u : ℕ;  l : u < 2 - C.j % 2
    --> ⊢ ∀ d ∈ (fun x => part x 1) '' (fun x => part x 1) '' {d | C.test d = 1}, Pass St.v St.sc (C.cl.st u) (C.c.a.A u) d
    rintro _ ⟨_, ⟨d, q, rfl⟩, rfl⟩
    --> d : Draw;  q : d ∈ {d | C.test d = 1}
    --> ⊢ Pass St.v St.sc (C.cl.st u) (C.c.a.A u) ((fun x => part x 1) ((fun x => part x 1) d))
    obtain ⟨o, q, -⟩ := flagA (flag.1 q).2
    --> o : { c := C.c, g := part d 1, mU := C.cl.mU, mW := (C.cl.st 0).m }.ok = 1
    --> q : ∀ h < 2 - C.j % 2, (C.cl.st h).test fun b => { c := C.c, g := part d 1, mU := C.cl.mU, mW := (C.cl.st 0).m }.gg.bd (h * 4 + b) 0 (C.cl.st h).T
    exact .of_tst (ot u (by omega)) (q u l) fun b hb z => by rw [hm u (by omega)]; /-> b : ℕ;  hb : b < 4;  z : { c := C.c, g := part d 1, mU := C.cl.mU, mW := (C.cl.st 0).m }.gg.bd (u * 4 + b) 0 (C.cl.st u).T ≠ 1000  ⊢ Tst (C.cl.st 0).m (fun x => C.c.a.A u *ᵥ gv St.v St.sc … b x) ({ c := C.c, g := part d 1, mU := C.cl.mU, mW := (C.cl.st 0).m }.gg.bd (u * 4 + b) 0 (C.cl.st u).T) (C.cl.st u).T -/ exact TestR.tstG (u := u) (T := ⟨C.c, part d 1, C.cl.mU, (C.cl.st 0).m⟩) h o hb (by omega) z
  have cc (i : C.c.a.n.St) : i.c ^ 2 = i.d ^ 4 := by rcases i.σ_eq with e | e <;> rw [St.c, e] <;> ring
  have O : C.cl.Ok V K C.c.a.B St.c C.c.a.n.o C.c.a.C _ _ := ⟨a.symB, o0, hk ▸ a.CC r, by simp only [hd a.n, pow_mul (St.c _) 2 2, cc, ← pow_mul (St.d _)],
    a.z10_eq, a.z11_eq, by linarith only [z2, a.z10 (-1)], by linarith only [z1, a.z10 1], (H V).1,
    by simpa only [Mas.A, a.Zu.1, add_zero, St.f_eq, diagonal_mul_diagonal, pow_two, Mas.Z, Cl.g] using A 0 (by omega)⟩
  --> O : C.cl.Ok V K C.c.a.B St.c C.c.a.n.o C.c.a.C (∑ i, ∑ k, ∑ c ∈ range 80, (i.d * k.d / C.c.a.n.p.μ c * C.c.a.Mh c i k) ^ 2) (∑ x ∈ range C.c.a.n.q, C.c.a.n.V x * tr4 (C.c.a.Mx x))
  refine ⟨fun j => O.low (o1.resolve_right (·.1 j)).2 ?_, fun j T => ?_⟩ <;> simp only [j, sgn, Nat.reduceMod, one_ne_zero, if_true, if_false] at z oz
  --> j : C.j = 1
  --> z : -1 * ∑ x ∈ range C.c.a.n.q, C.c.a.n.V x * tr4 (C.c.a.Mx x) ≤ { c := C.c, w := -1 }.up
  --> oz : { c := C.c, w := -1 }.up - -1 * C.cl.z00 ≤ -1 * (C.cl.z11 - C.cl.z00)
  --> ⊢ C.cl.z11 ≤ ∑ x ∈ range C.c.a.n.q, C.c.a.n.V x * tr4 (C.c.a.Mx x)
  · linarith only [z, oz]
  --> j : C.j % 2 = 0;  T : Tens V K 0 fun k => C.g k * (C.cl.kap * C.cl.klo) ^ 2
  --> z : 1 * ∑ x ∈ range C.c.a.n.q, C.c.a.n.V x * tr4 (C.c.a.Mx x) ≤ { c := C.c, w := 1 }.up
  --> oz : { c := C.c, w := 1 }.up - 1 * C.cl.z00 ≤ 1 * (C.cl.z11 - C.cl.z00)  ⊢ C.cl.Up (Z2 V (K * Kᵀ))
  have n : C.j ≠ 1 := by omega
  obtain ⟨o2, o3⟩ := flagA (o1.resolve_left (n ·.1)).2
  --> o2 : C.cl.ok2;  o3 : ∀ i < 19, C.j = 1 ∨ C.okL i = 1
  obtain ⟨i, l, EX, ER⟩ := law_split hE
  --> i : ℕ;  l : i < 19;  EX : 1 / 3 ^ (i + 1) < law.real ((fun x => part x 0) '' {d | C.test d = 1})
  --> ER : 3 ^ i / 10 ^ 9 < law.real ((fun x => part x 1) '' {d | C.test d = 1})
  obtain ⟨r0, r1, x0, x1, x2, x3, r2, r3⟩ := flag.1 ((o3 i l).resolve_left n)
  --> r0 : (C.cl.sv 2 i).ok (↑(3 ^ i) / 1000000000)
  --> r1 : (C.cl.sv 2 i).ok2 C.cl.mU (C.cl.r (i * 20 + 55)) (fun k => C.cl.r (i * 20 + 56 + k)) (↑(3 ^ i) / 1000000000)
  --> x0 : (C.cl.sv 3 i).ok (1 / ↑(3 ^ (i + 1)));  x1 : 0 < C.cl.r (i * 20 + 54)
  --> x2 : C.cl.r (i * 20 + 54) ≤ C.cl.x
  --> x3 : (C.cl.sv 3 i).y + 2 * C.cl.r (i * 20 + 54) * C.eC + C.eC ^ 2 < C.cl.r (i * 20 + 54) ^ 2
  --> r2 : C.cl.r (i * 20 + 55) ≤ C.cl.rho
  --> r3 : C.cl.eOf (C.cl.r (i * 20 + 54)) (C.cl.r (i * 20 + 55)) ≤ C.cl.e
  refine O.up o2 (by linarith only [z, oz]) a.Zu.2.1.symm (.of_gram (Real.sqrt_nonneg _) ?_) (by simp [hd a.n, fro, nrm, Fintype.sum_prod_type, diagonal_apply, cc])
    r2 r3 (h.testX x0 (EX.trans_eq' (by simp)) x1 x2 x3 (by simpa only [a.CC r, one_smul] using a.symB.CC ((1 / C.c.a.n.kap) • V) K St.c) <| by
      --> ⊢ ∀ d ∈ (fun x => part x 0) '' {d | C.test d = 1}, (C.cl.sv 3 i).test fun b => have T := { c := C.c, g := part d b, sec := b, m := (C.cl.sv 3 i).m }; if T.ok = 1 then T.gr.bd 0 (T.e 2 + (C.cl.x + C.c.eC 0) * T.e 1) (C.cl.sv 3 i).T else 1000
      rintro _ ⟨d, q, rfl⟩; have e (f) : (C.cl.sv 3 i).test f = (C.cl.st 3).test f := rfl
      --> d : Draw;  q : d ∈ {d | C.test d = 1}
      --> ⊢ (C.cl.sv 3 i).test fun b => have T := { c := C.c, g := part ((fun x => part x 0) d) b, sec := b, m := (C.cl.sv 3 i).m }; …
      rw [e, show (C.cl.sv 3 i).m = (C.cl.st 3).m from rfl, show (C.cl.sv 3 i).T = (C.cl.st 3).T from rfl]; simpa only [tX, eC] using (flag.1 q).1.resolve_left n) ?_
    fun t t0 t1 => (H _).2 (T.smul t0 t1)
  --> ⊢ Op ((C.c.a.Zu 1)ᵀ * C.c.a.Zu 1) (C.cl.p ^ 2)
  · have := (Op.diag (d := fun i : C.c.a.n.St => i.f 12 0) zero_le_one fun i => od _ i.lt).add ((Op.of_fro _).mono (A 1 (by omega)))
    --> this : Op ((diagonal fun i => i.f 12 0) + C.c.a.A 1) (1 + (C.cl.st 1).y)
    rw [Cl.p, Real.sq_sqrt this.1]; /-> ⊢ Op ((C.c.a.Zu 1)ᵀ * C.c.a.Zu 1) (1 + (C.cl.st 1).y) -/ simpa only [Mas.A, add_sub_cancel] using this
  --> ⊢ fro (C.c.a.C * ZZ C.c.a.B St.c - ZZ C.c.a.B St.c * diagonal St.c) ≤ C.cl.r (i * 20 + 55)
  rw [← Mas.Z, ← a.Zu.2.2, ← a.Zu.1]
  --> ⊢ fro (C.c.a.C * C.c.a.Zu 0 - C.c.a.Zu 2) ≤ C.cl.r (i * 20 + 55)
  refine Mas.testR (by positivity) (by simpa only [a.CC r, one_smul, Mas.R, a.Zu.1, a.Zu.2.2, Mas.Z] using R_symm ((1 / C.c.a.n.kap) • V) K St.c a.symB) r0 r1 (ER.trans_eq' (by norm_num)) ?_
  --> ⊢ ∀ d ∈ (fun x => part x 1) '' {d | C.test d = 1}, Pass St.v St.sc (C.cl.sv 2 i) (C.c.a.RU C.cl.mU (part d 0)) (part d 1)
  rintro _ ⟨d, q, rfl⟩
  --> d : Draw;  q : d ∈ {d | C.test d = 1}
  --> ⊢ Pass St.v St.sc (C.cl.sv 2 i) (C.c.a.RU C.cl.mU (part ((fun x => part x 1) d) 0)) (part ((fun x => part x 1) d) 1)
  obtain ⟨o, -, q⟩ := flagA (flag.1 q).2
  --> o : { c := C.c, g := part d 1, mU := C.cl.mU, mW := (C.cl.st 0).m }.ok = 1
  --> q : C.j = 1 ∨ (C.cl.st 2).test fun b => { c := C.c, g := part d 1, mU := C.cl.mU, mW := (C.cl.st 0).m }.gr.bd b ({ c := C.c, g := part d 1, mU := C.cl.mU, mW := (C.cl.st 0).m }.er b) (C.cl.st 2).T
  exact .of_tst r0 (q.resolve_left n) fun b hb z => by simp only [Cl.sv, hm 2 (by omega)]; exact TestR.tstR (T := ⟨C.c, part d 1, C.cl.mU, (C.cl.st 0).m⟩) h o hb z

end Ice

end
end

section -- M.Pts

/-! Generated from src/pts.dsl. -/
noncomputable section
namespace Ice
open Classical
set_option synthInstance.maxSize 10000
def psd (n : ℕ) (m : ℕ → ℕ → ℝ) : Prop := … (left out)
def chi («g» : ℕ) («a» : ℕ) : ℝ := (Ice.sgn ((((«g» % (2:ℕ)) * («a» % (2:ℕ))) + ((«g» / (2:ℕ)) * («a» / (2:ℕ)))) % (2:ℕ)))
structure Peps where
  («tw» : Two) («neg» : (ℕ → ℕ)) («odd» : (ℕ → ℕ)) («O» : (ℕ → ℕ → ℕ → ℝ)) («om» : (ℕ → ℝ)) («nT» : ℕ) («pair» : (ℕ → ℕ → ℕ))
def Peps.q («me» : Peps) : ℕ := (Ice.Two.q (Ice.Peps.tw «me»))
def Peps.D («me» : Peps) : ℕ := (Ice.Two.D (Ice.Peps.tw «me»))

-- Left out here: 22 repetitive declarations (act, ki, eps, …, frame).
end Ice
namespace Ice
open Finset Matrix Kronecker

def sx (s : ℕ) := xr (s / 80) (s / 20 % 4 * (s / 20 % 2)) * 20 + s % 20
def LL (f : ℕ) := lf (f / 3) * lf (f % 3)

theorem sgn_add (a b) : sgn (a % 2) * sgn (b % 2) = sgn ((a + b) % 2) := by unfold sgn; /-> ⊢ ((if a % 2 = 0 then 1 else -1) * if b % 2 = 0 then 1 else -1) = if (a + b) % 2 = 0 then 1 else -1 -/ split_ifs <;> first | omega | simp

theorem sum_sx (G F : ℕ → ℝ) : ∑ s : Lg, G (s / 20 % 4) * F (sx s) = (∑ s ∈ range 4, G s) * ∑ s ∈ range 80, F s := by
  rw [← sum_range fun s => G (s / 20 % 4) * F (sx s), sum_mul_range 16 20, sum_mul_range 4 20]
  --> ⊢ ∑ a ∈ range 16, ∑ i ∈ range 20, G ((a * 20 + i) / 20 % 4) * F (sx (a * 20 + i)) = (∑ s ∈ range 4, G s) * ∑ a ∈ range 4, ∑ i ∈ range 20, F (a * 20 + i)
  simp only [sum_range (n := 20), sx, ← Nat.div_div_eq_div_mul _ 20 4, dm, Fin.is_lt, ← Finset.mul_sum]
  --> ⊢ ∑ x ∈ range 16, G (x % 4) * ∑ i, F (xr (x / 4) (x % 4 * (x % 2)) * 20 + ↑i) = (∑ s ∈ range 4, G s) * ∑ x ∈ range 4, ∑ i, F (x * 20 + ↑i)
  simp [sum_range_succ, xr]; ring

theorem phi_act {j f g b s} (hj : j < 3) (hf : f < 3 ^ j) (hg : g < 4) (hb : b < 4) (hs : s < 4) : actPhi j f g < 9 ∧ LL (actPhi j f g) = LL f ∧
    kwOf (kwPhi j (actPhi j f g)) s * chi g (xr b (s * (s % 2))) = chi g b * kwOf (kwPhi j f) s := by
  let sg (g a : ℕ) : ℚ := if (g % 2 * (a % 2) + g / 2 * (a / 2)) % 2 = 0 then 1 else -1
  let kw (c s : ℕ) : ℚ := (c / 256 ^ s % 256 : ℕ) - 2
  have a (g a) : chi g a = sg g a := by simp only [chi, sgn, sg]; /-> ⊢ (if (g % 2 * (a % 2) + g / 2 * (a / 2)) % 2 = 0 then 1 else -1) = ↑(if (g % 2 * (a % 2) + g / 2 * (a / 2)) % 2 = 0 then 1 else -1) -/ split_ifs <;> simp
  have k (c s) : kwOf c s = kw c s := by simp [kwOf, kw]
  have l (f) : lf f = (if f = 0 then 1 else -1 / 2 : ℚ) := by rw [lf]; /-> ⊢ (if f = 0 then 1 else -0.5) = ↑(if f = 0 then 1 else -1 / 2) -/ split_ifs <;> norm_num
  simp only [LL, a, k, l, ← Rat.cast_mul, Rat.cast_inj, sg, kw]
  revert s; revert b; revert g; interval_cases j <;> interval_cases f <;> decide +kernel

theorem chi_sum {a b c d} (p : a < 4) (q : b < 4) (r : c < 4) (s : d < 4) : ∑ g ∈ range 4, chi g a * chi g b * chi g c * chi g d = if xr a b = xr c d then 4 else 0 := by
  have e (a) : sgn a = (if a = 0 then 1 else -1 : ℤ) := by simp [sgn]
  refine .trans ?_ (show ((if xr a b = xr c d then 4 else 0 : ℤ) : ℝ) = _ by simp)
  --> ⊢ ∑ g ∈ range 4, chi g a * chi g b * chi g c * chi g d = ↑(if xr a b = xr c d then 4 else 0)
  simp only [chi, e, ← Int.cast_mul, ← Int.cast_sum, Int.cast_inj]
  --> ⊢ (∑ x ∈ range 4, (((if (x % 2 * (a % 2) + x / 2 * (a / 2)) % 2 = 0 then 1 else -1) * if (x % 2 * (b % 2) + x / 2 * (b / 2)) % 2 = 0 then 1 else -1) * if (x % 2 * (c % 2) + x / 2 * (c / 2)) % 2 = 0 then 1 else -1) * if (x % 2 * (d % 2) + x / 2 * (d / 2)) % 2 = 0 then 1 else -1) = if xr a b = xr c d then 4 else 0
  revert d; revert c; revert b; /-> ⊢ ∀ {b : ℕ}, b < 4 → ∀ {c : ℕ}, c < 4 → ∀ {d : ℕ}, d < 4 → … -/ interval_cases a <;> decide +kernel

theorem phi_dot {j f g} (hj : j < 3) (hf : f < 3 ^ j) (hg : g < 3 ^ j) :
    LL f * LL g * ∑ s ∈ range 4, kwOf (kwPhi j f) s * kwOf (kwPhi j g) s * mu2 j s = twD 0 (f / 3) (g / 3) * twD 0 (f % 3) (g % 3) := by
  simp only [sum_range_succ, sum_range_zero, LL, lf, kwOf, mu2, twD]
  interval_cases j <;> interval_cases f <;> interval_cases g <;> norm_num [kwPhi]

def Peps.kr (p : Peps) (a b s : ℕ) : ℝ := ∑ u ∈ range p.D, ∑ v ∈ range p.D, p.tw.K a u * p.tw.K b v * p.O u v s

theorem Peps.dot {p : Peps} (ok : p.ok = 1) (a b c d) : ∑ s ∈ range 80, p.kr a b s * p.kr c d s * p.om s =
    (∑ u : Fin p.D, p.tw.K a u * p.tw.K c u) * ∑ u : Fin p.D, p.tw.K b u * p.tw.K d u := by
  have o (u v : Fin p.D × Fin p.D) := (flagA ok).2.2.1 _ (enc_lt u) _ (enc_lt v)
  --> o : ∀ (u v : Fin p.D × Fin p.D), ∑ s ∈ range 80, p.O (enc u / p.D) (enc u % p.D) s * p.O (enc v / p.D) (enc v % p.D) s * p.om s = ↑(if enc u = enc v then 1 else 0)
  simp only [enc_dm, enc_fin] at o
  --> o : ∀ (u v : Fin p.D × Fin p.D), ∑ x ∈ range 80, p.O (↑u.1) (↑u.2) x * p.O (↑v.1) (↑v.2) x * p.om x = ↑(if enc u = enc v then 1 else 0)
  simp only [kr, sum_range (n := p.D), ← Fintype.sum_prod_type']
  --> ⊢ ∑ x ∈ range 80, ((∑ x_1, p.tw.K a ↑x_1.1 * p.tw.K b ↑x_1.2 * p.O (↑x_1.1) (↑x_1.2) x) * ∑ x_1, p.tw.K c ↑x_1.1 * p.tw.K d ↑x_1.2 * p.O (↑x_1.1) (↑x_1.2) x) * p.om x = …
  simp only [↓sum_mul_sum, Finset.sum_mul, sum_comm (s := range _), mul_mul_mul_comm _ (p.O ..), mul_assoc _ (p.O .. * _), ← Finset.mul_sum (range _), o]
  --> ⊢ ∑ x, ∑ x_1, p.tw.K a ↑x.1 * p.tw.K b ↑x.2 * (p.tw.K c ↑x_1.1 * p.tw.K d ↑x_1.2) * ↑(if enc x = enc x_1 then 1 else 0) = ∑ i, ∑ j, p.tw.K a ↑i * p.tw.K c ↑i * (p.tw.K b ↑j * p.tw.K d ↑j)
  simp [enc, Fin.val_inj]; rw [Fintype.sum_prod_type]; congr! 2; /-> x✝¹ : Fin p.D;  a✝¹ : x✝¹ ∈ univ;  x✝ : Fin p.D;  a✝ : x✝ ∈ univ  ⊢ p.tw.K a ↑(x✝¹, x✝).1 * p.tw.K b ↑(x✝¹, x✝).2 * (p.tw.K c ↑(x✝¹, x✝).1 * p.tw.K d ↑(x✝¹, x✝).2) = p.tw.K a ↑x✝¹ * p.tw.K c ↑x✝¹ * (p.tw.K b ↑x✝ * p.tw.K d ↑x✝) -/ ring

namespace Cls
variable (c : Cls) (j : ℕ)
def Kr (a b f s : ℕ) : ℝ := LL f * kwOf (kwPhi j f) (s / 20 % 4) * (c.pe.kr a b (sx s) * √(c.pe.om (sx s))) * c.mu j (s / 20 % 4)
def KM (n m : ℕ) : Matrix ((Fin c.pe.tw.q × Fin n) × Fin c.pe.tw.q × Fin m) Lg ℝ := of fun p s => c.Kr j p.1.1 p.2.1 (p.1.2 * 3 + p.2.2) s
variable {c j} (ok : c.ok = 1) (hj : j < 3)
theorem mu2_pos (j s) : 0 < mu2 j s := by unfold mu2; /-> ⊢ 0 < if s = 0 then 1 else if s = 2 then 9 else if j = 2 then 1.5 else 3 -/ positivity
include hj

theorem ptsOk (fr : c.frame) : (c.pts j).Ok := by
  have l (s) (e : 20 * 2 ^ j ≤ s % 80) : c.live j s = 0 := if_neg fun h => by have := h.1; /-> s : ℕ;  e : 20 * 2 ^ j ≤ s % 80;  h : s / 20 % 4 < 2 ^ j ∧ c.pe.om (xr (s / 80) (s / 20 % 4 * (s / 20 % 2)) * 20 + s % 20) ≠ 0;  this : s / 20 % 4 < 2 ^ j  ⊢ False -/ omega
  refine ⟨by interval_cases j <;> simp [pts], fun _ => Real.sqrt_pos.2 (mu2_pos ..), fun _ _ => rfl,
    fun x s e => by simp [pts, K, K0, show c.live j s = 0 from e.elim id (l s)], l, fun _ => rfl, fun b hb v => ?_⟩
  --> b : ℕ;  hb : b < 4;  v : ℕ → ℝ
  --> ⊢ ∑ x ∈ range (c.pts j).q, (c.pts j).fw x * (∑ c_1 ∈ range 80, (c.pts j).KK x (b * 80 + c_1) * v c_1) ^ 2 ≤ ∑ c ∈ range 80, v c ^ 2
  have g (s t) : c.gram j s t = ∑ x ∈ range (c.pts j).q, (c.pts j).fw x * (c.pts j).KK x s * (c.pts j).KK x t := by
    rw [gram, Finset.mul_sum]; split_ifs with e
    --> e : c.live j s ≠ 0 ∧ c.live j t ≠ 0
    --> ⊢ ∑ i ∈ range (c.nx j), c.mu j (s / 20 % 4) * c.mu j (t / 20 % 4) * (c.fw j i * c.K j i s * c.K j i t) = …
    · exact sumR fun _ _ => by simp only [Pts.KK, Pts.μ, pts]; /-> x✝ : x✝¹ < c.nx j  ⊢ … * (c.fw j x✝¹ * c.K j x✝¹ s * c.K j x✝¹ t) = c.fw j x✝¹ * (c.K j x✝¹ s * c.mu j (s / 20 % 4)) * (c.K j x✝¹ t * c.mu j (t / 20 % 4)) -/ ring
    --> e : ¬(c.live j s ≠ 0 ∧ c.live j t ≠ 0)
    --> ⊢ 0 = ∑ x ∈ range (c.pts j).q, (c.pts j).fw x * (c.pts j).KK x s * (c.pts j).KK x t
    · rcases not_and_or.1 e with e | e <;> simp [Pts.KK, pts, K, K0, of_not_not e]
  refine sub_nonneg.1 ((fr _ (lt_mul hj hb) v).trans_eq ?_)
  --> ⊢ ∑ i ∈ range 80, ∑ j_1 ∈ range 80, v i * (fun s t => ↑(if s = t then 1 else 0) - c.gram ((j * 4 + b) / 4) ((j * 4 + b) % 4 * 80 + s) ((j * 4 + b) % 4 * 80 + t)) i j_1 * v j_1 = ∑ c ∈ range 80, v c ^ 2 - …
  simp only [dm hb, g, mul_sub, sub_mul, sum_sub_distrib, sq, Finset.mul_sum, Finset.sum_mul, sum_comm (s := range (c.pts j).q)]
  --> ⊢ ∑ x ∈ range 80, ∑ x_1 ∈ range 80, v x * ↑(if x = x_1 then 1 else 0) * v x_1 - ∑ x ∈ range 80, ∑ x_1 ∈ range 80, ∑ i ∈ range (c.pts j).q, v x * ((c.pts j).fw i * (c.pts j).KK i (b * 80 + x) * (c.pts j).KK i (b * 80 + x_1)) * v x_1 = ∑ x ∈ range 80, v x * v x - ∑ x ∈ range 80, ∑ y ∈ range 80, ∑ x_1 ∈ range (c.pts j).q, (c.pts j).fw x_1 * ((c.pts j).KK x_1 (b * 80 + y) * v y * ((c.pts j).KK x_1 (b * 80 + x) * v x))
  congr 1; simp [sum_range, Fin.val_inj]; congr! 3; /-> a✝² : x✝² ∈ range 80;  a✝¹ : x✝¹ ∈ range 80;  a✝ : x✝ ∈ range (c.pts j).q  ⊢ v x✝² * ((c.pts j).fw x✝ * (c.pts j).KK x✝ (b * 80 + x✝²) * (c.pts j).KK x✝ (b * 80 + x✝¹)) * v x✝¹ = (c.pts j).fw x✝ * ((c.pts j).KK x✝ (b * 80 + x✝¹) * v x✝¹ * ((c.pts j).KK x✝ (b * 80 + x✝²) * v x✝²)) -/ ring

include ok
theorem Kr_act {x g} (hx : x < c.nx j) (hg : g < 4) (s : Lg) : c.Kr j (c.py j x g / 9 / c.pe.q) (c.py j x g / 9 % c.pe.q) (c.py j x g % 9) s =
    c.pe.eps (c.pt j x / 45) g * chi g (s / 80) * LL (c.pt j x % 9) * (c.pts j).KK x s := by
  obtain ⟨t, f, -⟩ := ((flagA ok).2 j hj).1 x hx
  --> t : c.pt j x / 45 < c.pe.nT;  f : c.pt j x % 9 < 3 ^ j
  obtain ⟨-, q, e⟩ := (flagA (flagA ok).1).2.2.2 _ t g hg
  --> q : c.pe.act (c.pt j x / 45) g 1 < c.pe.q
  --> e : ∀ s < 80, c.pe.ki (c.pt j x / 45) g s = c.pe.eps (c.pt j x / 45) g * (chi g (s / 20) * c.pe.k1 (c.pt j x / 45) s)
  have l : s.1 % 20 < 20 ∧ s.1 / 20 % 4 < 4 ∧ s.1 / 80 < 4 := by omega
  obtain ⟨u, v, w⟩ := phi_act hj f hg l.2.2 l.2.1
  --> u : actPhi j (c.pt j x % 9) g < 9;  v : LL (actPhi j (c.pt j x % 9) g) = LL (c.pt j x % 9)
  --> w : kwOf (kwPhi j (actPhi j (c.pt j x % 9) g)) (↑s / 20 % 4) * chi g (xr (↑s / 80) (↑s / 20 % 4 * (↑s / 20 % 4 % 2))) = chi g (↑s / 80) * kwOf (kwPhi j (c.pt j x % 9)) (↑s / 20 % 4)
  replace e : c.pe.kr _ _ _ = _ := e (sx s) (lt_mul (xr_lt ..) l.1)
  --> e : c.pe.kr (c.pe.act (c.pt j x / 45) g 0) (c.pe.act (c.pt j x / 45) g 1) (sx ↑s) = c.pe.eps (c.pt j x / 45) g * (chi g (sx ↑s / 20) * c.pe.k1 (c.pt j x / 45) (sx ↑s))
  rw [show s.1 / 20 % 4 % 2 = s / 20 % 2 by simp, ← show sx s / 20 = _ from (dm l.1).1 _] at w
  --> w : … * chi g (sx ↑s / 20) = …
  have k : c.K j x s = kwOf (kwPhi j (c.pt j x % 9)) (s / 20 % 4) * (c.pe.k1 (c.pt j x / 45) (sx s) * √(c.pe.om (sx s))) := by
    have z : ∀ j < 3, ∀ f < 3 ^ j, ∀ s < 4, s < 2 ^ j ∨ kwPhi j f / 256 ^ s % 256 = 2 := by decide +kernel
    rcases z j hj _ f _ l.2.1 with z | z <;> simp +contextual [K, K0, live, z, t, kwOf, ← sx.eq_1, Peps.k0]
  simp only [py, dm u, dm q, Kr, v, e, Pts.KK, Pts.μ, pts, k]
  --> ⊢ LL (c.pt j x % 9) * kwOf (kwPhi j (actPhi j (c.pt j x % 9) g)) (↑s / 20 % 4) * (c.pe.eps (c.pt j x / 45) g * (chi g (sx ↑s / 20) * c.pe.k1 (c.pt j x / 45) (sx ↑s)) * √(c.pe.om (sx ↑s))) * c.mu j (↑s / 20 % 4) = … * (kwOf (kwPhi j (c.pt j x % 9)) (↑s / 20 % 4) * (c.pe.k1 (c.pt j x / 45) (sx ↑s) * √(c.pe.om (sx ↑s))) * c.mu j (↑s / 20 % 4))
  linear_combination LL (c.pt j x % 9) * c.pe.eps (c.pt j x / 45) g * c.pe.k1 (c.pt j x / 45) (sx s) * √(c.pe.om (sx s)) * c.mu j (s / 20 % 4) * w

variable {n m : ℕ} (hn : n = 3 ^ (j / 2)) (hm : m = 3 ^ min j 1)
include hn hm

theorem rep : (c.pts j).Rep (c.pe.tw.VV n m) (c.KM j n m) := fun s t u v => by
  --> ⊢ ∑ y, c.pe.tw.VV n m y * (c.KM j n m y s * c.KM j n m y t * c.KM j n m y u * c.KM j n m y v) = if xr (↑s / 80) (↑t / 80) = xr (↑u / 80) (↑v / 80) then ∑ x ∈ range (c.pts j).q, (c.pts j).V x * ((c.pts j).KK x ↑s * (c.pts j).KK x ↑t * (c.pts j).KK x ↑u * (c.pts j).KK x ↑v) else 0
  let F (a b f) := c.Kr j a b f s * c.Kr j a b f t * c.Kr j a b f u * c.Kr j a b f v
  obtain ⟨o1, o2⟩ := (flagA ok).2 j hj
  --> o1 : ∀ x < c.nx j, c.pt j x / 45 < c.pe.nT ∧ c.pt j x % 9 < 3 ^ j ∧ ∀ g < 4, c.Vy j (c.py j x g) = c.Vy j (c.py j x 0)
  --> o2 : ∀ y < c.pe.q * c.pe.q * 9, c.Vy j y = 0 ∨ (∑ p ∈ range (c.nx j * 4), if c.py j (p / 4) (p % 4) = y then c.pt j (p / 4) / 9 % 5 else 0) = 4
  have E (G : ℕ → ℝ) : ∑ y ∈ range (c.pe.q * c.pe.q * 9), c.Vy j y * G y =
      ∑ x ∈ range (c.nx j), ∑ g ∈ range 4, (c.pt j x / 9 % 5 : ℕ) * (c.Vy j (c.py j x g) * G (c.py j x g) / 4) := by
    trans ∑ y ∈ range (c.pe.q * c.pe.q * 9), (∑ p ∈ range (c.nx j * 4), if c.py j (p / 4) (p % 4) = y then c.pt j (p / 4) / 9 % 5 else 0 : ℕ) * (c.Vy j y * G y / 4)
    --> ⊢ … = ∑ y ∈ range (c.pe.q * c.pe.q * 9), ↑(∑ p ∈ range (c.nx j * 4), if c.py j (p / 4) (p % 4) = y then c.pt j (p / 4) / 9 % 5 else 0) * (c.Vy j y * G y / 4)
    · exact sumR fun y p => by rcases o2 y p with e | e <;> rw [e] <;> ring
    --> ⊢ ∑ y ∈ range (c.pe.q * c.pe.q * 9), ↑(∑ p ∈ range (c.nx j * 4), if c.py j (p / 4) (p % 4) = y then c.pt j (p / 4) / 9 % 5 else 0) * (c.Vy j y * G y / 4) = …
    simp only [Nat.cast_sum, Finset.sum_mul]; rw [sum_comm, sum_mul_range]
    --> ⊢ ∑ a ∈ range (c.nx j), ∑ i ∈ range 4, ∑ x ∈ range (c.pe.q * c.pe.q * 9), ↑(if c.py j ((a * 4 + i) / 4) ((a * 4 + i) % 4) = x then c.pt j ((a * 4 + i) / 4) / 9 % 5 else 0) * (c.Vy j x * G x / 4) = …
    refine sumR fun x p => sumR fun g q => ?_
    --> x : ℕ;  p : x < c.nx j;  g : ℕ;  q : g < 4
    --> ⊢ ∑ x_1 ∈ range (c.pe.q * c.pe.q * 9), ↑(if c.py j ((x * 4 + g) / 4) ((x * 4 + g) % 4) = x_1 then c.pt j ((x * 4 + g) / 4) / 9 % 5 else 0) * (c.Vy j x_1 * G x_1 / 4) = …
    have o := (flagA (flagA ok).1).2.2.2 _ (o1 x p).1 g q
    --> o : c.pe.act (c.pt j x / 45) g 0 < c.pe.q ∧ c.pe.act (c.pt j x / 45) g 1 < c.pe.q ∧ ∀ s < 80, c.pe.ki (c.pt j x / 45) g s = c.pe.eps (c.pt j x / 45) g * (chi g (s / 20) * c.pe.k1 (c.pt j x / 45) s)
    simp [↓(dm q).2, dm q, show c.py j x g < _ from lt_mul (lt_mul o.1 o.2.1) (phi_act hj (o1 x p).2.1 q q q).1]
  refine .trans ?_ ((E fun y => F (y / 9 / c.pe.q) (y / 9 % c.pe.q) (y % 9)).trans ?_)
  --> ⊢ … = ∑ y ∈ range (c.pe.q * c.pe.q * 9), c.Vy j y * F (y / 9 / c.pe.q) (y / 9 % c.pe.q) (y % 9)
  · have V (p) : c.pe.tw.VV n m p = c.pe.tw.side n p.1.1 p.1.2 0 * c.pe.tw.side m p.2.1 p.2.2 0 + 3 * (c.pe.tw.side n p.1.1 p.1.2 1 * c.pe.tw.side m p.2.1 p.2.2 1) := by
      simp only [Two.VV, mul_apply, transpose_apply, Two.hv, of_apply, Two.hV, enc_dm, enc_fin, Fin.sum_univ_two, Fin.val_zero, Fin.val_one, ← show rt3 * rt3 = 3 from sqrt3]; /-> ⊢ c.pe.tw.side n (↑p.1.1) (↑p.1.2) 0 * rt3 ^ 0 * (c.pe.tw.side m (↑p.2.1) (↑p.2.2) 0 * rt3 ^ 0) + c.pe.tw.side n (↑p.1.1) (↑p.1.2) 1 * rt3 ^ 1 * (c.pe.tw.side m (↑p.2.1) (↑p.2.2) 1 * rt3 ^ 1) = … + rt3 * rt3 * … -/ ring
    trans ∑ p, c.pe.tw.VV n m p * F p.1.1 p.2.1 (p.1.2 * 3 + p.2.2); /-> ⊢ … = ∑ p, c.pe.tw.VV n m p * F (↑p.1.1) (↑p.2.1) (↑p.1.2 * 3 + ↑p.2.2) -/ simp only [F, KM, of_apply]
    --> ⊢ ∑ p, c.pe.tw.VV n m p * F (↑p.1.1) (↑p.2.1) (↑p.1.2 * 3 + ↑p.2.2) = …
    clear_value F
    simp only [sum_mul_range, Fintype.sum_prod_type, V]; simp only [sum_range (n := c.pe.q)]
    --> ⊢ ∑ x, ∑ x_1, ∑ x_2, ∑ x_3, (c.pe.tw.side n (↑x) (↑x_1) 0 * c.pe.tw.side m (↑x_2) (↑x_3) 0 + 3 * (c.pe.tw.side n (↑x) (↑x_1) 1 * c.pe.tw.side m (↑x_2) (↑x_3) 1)) * F (↑x) (↑x_2) (↑x_1 * 3 + ↑x_3) = ∑ i, ∑ i_1, ∑ i_2 ∈ range 9, c.Vy j ((↑i * c.pe.q + ↑i_1) * 9 + i_2) * F (((↑i * c.pe.q + ↑i_1) * 9 + i_2) / 9 / c.pe.q) (((↑i * c.pe.q + ↑i_1) * 9 + i_2) / 9 % c.pe.q) (((↑i * c.pe.q + ↑i_1) * 9 + i_2) % 9)
    refine sum_congr rfl fun a _ => sum_comm.trans (sum_congr rfl fun (b : Fin c.pe.q) _ => .trans ?_ (sumR fun f p => by simp only [Vy, dm p, dm b.2]; /-> a : Fin c.pe.tw.q;  x✝¹ : a ∈ univ;  b : Fin c.pe.q;  x✝ : b ∈ univ;  f : ℕ;  p : f < 9  ⊢ ?m.481 a x✝¹ b x✝ f = (if f < 3 ^ j then c.vv j (↑a) (↑b) f 0 + 3 * c.vv j (↑a) (↑b) f 1 else 0) * F (↑a) (↑b) f -/ rfl))
    --> a : Fin c.pe.tw.q;  x✝¹ : a ∈ univ;  b : Fin c.pe.q;  x✝ : b ∈ univ
    --> ⊢ ∑ x, ∑ x_1, (c.pe.tw.side n (↑a) (↑x) 0 * c.pe.tw.side m (↑b) (↑x_1) 0 + 3 * (c.pe.tw.side n (↑a) (↑x) 1 * c.pe.tw.side m (↑b) (↑x_1) 1)) * F (↑a) (↑b) (↑x * 3 + ↑x_1) = ∑ i ∈ range 9, (if i < 3 ^ j then c.vv j (↑a) (↑b) i 0 + 3 * c.vv j (↑a) (↑b) i 1 else 0) * F (↑a) (↑b) i
    subst hn hm; interval_cases j <;> simp [sum_fin_eq_sum_range, sum_range_succ, vv, add_assoc]
  --> ⊢ ∑ x ∈ range (c.nx j), ∑ g ∈ range 4, ↑(c.pt j x / 9 % 5) * (c.Vy j (c.py j x g) * F (c.py j x g / 9 / c.pe.q) (c.py j x g / 9 % c.pe.q) (c.py j x g % 9) / 4) = …
  rw [ite_sum_zero]
  --> ⊢ … = ∑ x ∈ range (c.pts j).q, if … then … else 0
  refine sumR fun x p => ?_
  --> x : ℕ;  p : x < c.nx j
  --> ⊢ ∑ g ∈ range 4, ↑(c.pt j x / 9 % 5) * (c.Vy j (c.py j x g) * F (c.py j x g / 9 / c.pe.q) (c.py j x g / 9 % c.pe.q) (c.py j x g % 9) / 4) = if xr (↑s / 80) (↑t / 80) = xr (↑u / 80) (↑v / 80) then (c.pts j).V x * ((c.pts j).KK x ↑s * (c.pts j).KK x ↑t * (c.pts j).KK x ↑u * (c.pts j).KK x ↑v) else 0
  trans (∑ g ∈ range 4, chi g (s / 80) * chi g (t / 80) * chi g (u / 80) * chi g (v / 80)) *
    ((c.pts j).V x * ((c.pts j).KK x s * (c.pts j).KK x t * (c.pts j).KK x u * (c.pts j).KK x v) / 4)
  --> ⊢ … = (∑ g ∈ range 4, chi g (↑s / 80) * chi g (↑t / 80) * chi g (↑u / 80) * chi g (↑v / 80)) * (… / 4)
  · rw [Finset.sum_mul]
    --> ⊢ … = ∑ i ∈ range 4, chi i (↑s / 80) * chi i (↑t / 80) * chi i (↑u / 80) * chi i (↑v / 80) * …
    refine sumR fun g q => ?_
    --> g : ℕ;  q : g < 4  ⊢ … = chi g (↑s / 80) * chi g (↑t / 80) * chi g (↑u / 80) * chi g (↑v / 80) * …
    simp only [F, Kr_act ok hj p q, (o1 x p).2.2 g q, show (c.pts j).V x = _ * LL (c.pt j x % 9) ^ 4 from rfl, Peps.eps, sgn]
    split_ifs <;> ring
  --> ⊢ (∑ g ∈ range 4, chi g (↑s / 80) * chi g (↑t / 80) * chi g (↑u / 80) * chi g (↑v / 80)) * (… / 4) = if xr (↑s / 80) (↑t / 80) = xr (↑u / 80) (↑v / 80) then (c.pts j).V x * ((c.pts j).KK x ↑s * (c.pts j).KK x ↑t * (c.pts j).KK x ↑u * (c.pts j).KK x ↑v) else 0
  rw [chi_sum]; /-> ⊢ (if … then 4 else 0) * (… / 4) = if xr (↑s / 80) (↑t / 80) = xr (↑u / 80) (↑v / 80) then (c.pts j).V x * ((c.pts j).KK x ↑s * (c.pts j).KK x ↑t * (c.pts j).KK x ↑u * (c.pts j).KK x ↑v) else 0 -/ split_ifs <;> ring
  --> ⊢ ↑s / 80 < 4
  all_goals omega

theorem KM_KM : c.KM j n m * (c.KM j n m)ᵀ = c.pe.tw.hj n ⊗ₖ c.pe.tw.hj m := by
  ext p q
  --> p q : (Fin c.pe.tw.q × Fin n) × Fin c.pe.tw.q × Fin m
  --> ⊢ (c.KM j n m * (c.KM j n m)ᵀ) p q = kroneckerMap (fun x1 x2 => x1 * x2) (c.pe.tw.hj n) (c.pe.tw.hj m) p q
  have l (f : Fin n) (g : Fin m) : n ≤ 3 ∧ m ≤ 3 ∧ g.1 < 3 ∧ f.1 * 3 + g < 3 ^ j := by interval_cases j <;> simp at hn hm <;> omega
  obtain ⟨n3, m3, a, b⟩ := l p.1.2 p.2.2
  --> n3 : n ≤ 3;  m3 : m ≤ 3;  a : ↑p.2.2 < 3;  b : ↑p.1.2 * 3 + ↑p.2.2 < 3 ^ j
  obtain ⟨-, -, d, e⟩ := l q.1.2 q.2.2
  --> d : ↑q.2.2 < 3;  e : ↑q.1.2 * 3 + ↑q.2.2 < 3 ^ j
  replace e := phi_dot hj b e
  --> e : LL (↑p.1.2 * 3 + ↑p.2.2) * LL (↑q.1.2 * 3 + ↑q.2.2) * ∑ s ∈ range 4, kwOf (kwPhi j (↑p.1.2 * 3 + ↑p.2.2)) s * kwOf (kwPhi j (↑q.1.2 * 3 + ↑q.2.2)) s * mu2 j s = twD 0 ((↑p.1.2 * 3 + ↑p.2.2) / 3) ((↑q.1.2 * 3 + ↑q.2.2) / 3) * twD 0 ((↑p.1.2 * 3 + ↑p.2.2) % 3) ((↑q.1.2 * 3 + ↑q.2.2) % 3)
  simp only [dm a, dm d] at e
  --> e : … = twD 0 ↑p.1.2 ↑q.1.2 * twD 0 ↑p.2.2 ↑q.2.2
  rw [kroneckerMap_apply, Two.hj_eq _ n3, Two.hj_eq _ m3, mul_mul_mul_comm, ← e]
  --> ⊢ (c.KM j n m * (c.KM j n m)ᵀ) p q = ((∑ u, c.pe.tw.K ↑p.1.1 ↑u * c.pe.tw.K ↑q.1.1 ↑u) * ∑ u, c.pe.tw.K ↑p.2.1 ↑u * c.pe.tw.K ↑q.2.1 ↑u) * (LL (↑p.1.2 * 3 + ↑p.2.2) * LL (↑q.1.2 * 3 + ↑q.2.2) * ∑ s ∈ range 4, kwOf (kwPhi j (↑p.1.2 * 3 + ↑p.2.2)) s * kwOf (kwPhi j (↑q.1.2 * 3 + ↑q.2.2)) s * mu2 j s)
  have := Peps.dot (flagA ok).1; unfold Peps.D at this; rw [← this]
  --> this : ∀ (a b c_1 d : ℕ), ∑ s ∈ range 80, c.pe.kr a b s * c.pe.kr c_1 d s * c.pe.om s = (∑ u, c.pe.tw.K a ↑u * c.pe.tw.K c_1 ↑u) * ∑ u, c.pe.tw.K b ↑u * c.pe.tw.K d ↑u
  --> ⊢ (c.KM j n m * (c.KM j n m)ᵀ) p q = (∑ s ∈ range 80, c.pe.kr (↑p.1.1) (↑p.2.1) s * c.pe.kr (↑q.1.1) (↑q.2.1) s * c.pe.om s) * …
  rw [mul_comm ((range 80).sum (M := ℝ) _), mul_assoc, ← sum_sx, Finset.mul_sum, mul_apply]
  --> ⊢ ∑ j_1, c.KM j n m p j_1 * (c.KM j n m)ᵀ j_1 q = ∑ i, … * (kwOf (kwPhi j (↑p.1.2 * 3 + ↑p.2.2)) (↑i / 20 % 4) * kwOf (kwPhi j (↑q.1.2 * 3 + ↑q.2.2)) (↑i / 20 % 4) * mu2 j (↑i / 20 % 4) * (c.pe.kr (↑p.1.1) (↑p.2.1) (sx ↑i) * c.pe.kr (↑q.1.1) (↑q.2.1) (sx ↑i) * c.pe.om (sx ↑i)))
  refine sum_congr rfl fun s _ => ?_
  --> s : Lg;  x✝ : s ∈ univ
  --> ⊢ c.KM j n m p s * (c.KM j n m)ᵀ s q = … * (kwOf (kwPhi j (↑p.1.2 * 3 + ↑p.2.2)) (↑s / 20 % 4) * kwOf (kwPhi j (↑q.1.2 * 3 + ↑q.2.2)) (↑s / 20 % 4) * mu2 j (↑s / 20 % 4) * (c.pe.kr (↑p.1.1) (↑p.2.1) (sx ↑s) * c.pe.kr (↑q.1.1) (↑q.2.1) (sx ↑s) * c.pe.om (sx ↑s)))
  rw [← Real.mul_self_sqrt (mu2_pos ..).le, ← Real.mul_self_sqrt ((flagA (flagA ok).1).2.1 (sx s) (lt_mul (xr_lt ..) (by omega)))]
  --> ⊢ c.KM j n m p s * (c.KM j n m)ᵀ s q = … * (… * (√(mu2 j (↑s / 20 % 4)) * √(mu2 j (↑s / 20 % 4))) * (… * (√(c.pe.om (sx ↑s)) * √(c.pe.om (sx ↑s)))))
  simp only [KM, transpose_apply, of_apply, Kr, mu]; /-> ⊢ LL (↑p.1.2 * 3 + ↑p.2.2) * … * (c.pe.kr (↑p.1.1) (↑p.2.1) (sx ↑s) * √(c.pe.om (sx ↑s))) * √(mu2 j (↑s / 20 % 4)) * (LL (↑q.1.2 * 3 + ↑q.2.2) * … * (c.pe.kr (↑q.1.1) (↑q.2.1) (sx ↑s) * √(c.pe.om (sx ↑s))) * √(mu2 j (↑s / 20 % 4))) = LL (↑p.1.2 * 3 + ↑p.2.2) * LL (↑q.1.2 * 3 + ↑q.2.2) * (kwOf (kwPhi j (↑p.1.2 * 3 + ↑p.2.2)) (↑s / 20 % 4) * kwOf (kwPhi j (↑q.1.2 * 3 + ↑q.2.2)) (↑s / 20 % 4) * … * …) -/ ring

omit hm in
theorem tens {g w} (hm : n = 3 ^ min j 1) (o : Ten.ok ⟨c.pe.tw, n, w, g⟩ = 1) : Tens (c.pe.tw.VV n n) (c.KM j n n) 0 g := by
  obtain ⟨D, u, v⟩ := (flagA (flagA ok).1).1
  --> D : 0 < c.pe.D;  u : c.pe.om 0 = 1
  --> v : ∀ u < c.pe.D, ∀ v < c.pe.D, c.pe.O u v 0 = ↑(if u = 0 ∧ v = 0 then 1 else 0)
  refine (Ten.sound o D).same ((KM_KM ok hj hn hm).trans (mul_kronecker_mul ..)) fun ((a, f), b, g) => ?_
  --> o : { tw := c.pe.tw, nf := n, w := w, g := g✝ }.ok = 1
  --> x✝ : (Fin { tw := c.pe.tw, nf := n, w := w, g := g✝ }.tw.q × Fin { tw := c.pe.tw, nf := n, w := w, g := g✝ }.nf) × Fin { tw := c.pe.tw, nf := n, w := w, g := g✝ }.tw.q × Fin { tw := c.pe.tw, nf := n, w := w, g := g✝ }.nf
  --> a : Fin { tw := c.pe.tw, nf := n, w := w, g := g✝ }.tw.q
  --> f : Fin { tw := c.pe.tw, nf := n, w := w, g := g✝ }.nf
  --> b : Fin { tw := c.pe.tw, nf := n, w := w, g := g✝ }.tw.q
  --> g : Fin { tw := c.pe.tw, nf := n, w := w, g := g✝ }.nf
  --> ⊢ c.KM j n n ((a, f), b, g) 0 = kroneckerMap (fun x1 x2 => x1 * x2) ({ tw := c.pe.tw, nf := n, w := w, g := g✝ }.tw.hk { tw := c.pe.tw, nf := n, w := w, g := g✝ }.nf) ({ tw := c.pe.tw, nf := n, w := w, g := g✝ }.tw.hk { tw := c.pe.tw, nf := n, w := w, g := g✝ }.nf) ((a, f), b, g) ((⟨0, D⟩, 0), ⟨0, D⟩, 0)
  have k : c.pe.kr a b 0 = c.pe.tw.K a 0 * c.pe.tw.K b 0 := by
    rw [Peps.kr, sumR fun _ p => sumR fun _ q => by rw [v _ p _ q]]; /-> ⊢ ∑ i ∈ range c.pe.D, ∑ i_1 ∈ range c.pe.D, c.pe.tw.K (↑a) i * c.pe.tw.K (↑b) i_1 * ↑(if i = 0 ∧ i_1 = 0 then 1 else 0) = c.pe.tw.K (↑a) 0 * c.pe.tw.K (↑b) 0 -/ simp [ite_and, D]
  have w (f) : kwOf (kwPhi j f) 0 = 1 := by unfold kwPhi; /-> ⊢ kwOf (if f = 0 then 33686019 else if j < 2 then if f = 1 then 33686275 else 33685763 else if f = 1 then 16909059 else if f = 2 then 50462979 else if f = 3 then 50463491 else if f = 4 then 33752067 else if f = 5 then 67174915 else if f = 6 then 16908547 else if f = 7 then 66051 else 33751043) 0 = 1 -/ split_ifs <;> norm_num [kwOf]
  --> ⊢ c.KM j n n ((a, f), b, g) 0 = kroneckerMap (fun x1 x2 => x1 * x2) ({ tw := c.pe.tw, nf := n, w := w✝, g := g✝ }.tw.hk { tw := c.pe.tw, nf := n, w := w✝, g := g✝ }.nf) ({ tw := c.pe.tw, nf := n, w := w✝, g := g✝ }.tw.hk { tw := c.pe.tw, nf := n, w := w✝, g := g✝ }.nf) ((a, f), b, g) ((⟨0, D⟩, 0), ⟨0, D⟩, 0)
  simp only [KM, kroneckerMap_apply, Two.hk, of_apply, Two.hK, enc_dm, enc_fin, Kr, LL, dm (show g.1 < 3 from g.2.trans_le (by rw [hn]; /-> ⊢ { tw := c.pe.tw, nf := 3 ^ (j / 2), w := w✝, g := g✝ }.nf ≤ 3 -/ interval_cases j <;> simp))]
  --> ⊢ lf ↑f * lf ↑g * kwOf (kwPhi j (↑f * 3 + ↑g)) (↑0 / 20 % 4) * (c.pe.kr (↑a) (↑b) (sx ↑0) * √(c.pe.om (sx ↑0))) * c.mu j (↑0 / 20 % 4) = c.pe.tw.K (↑a) 0 * nvD ↑f ↑0 * (c.pe.tw.K (↑b) 0 * nvD ↑g ↑0)
  simp [sx, xr, k, u, w, mu, mu2, nvD]; /-> ⊢ lf ↑f * lf ↑g * (c.pe.tw.K (↑a) 0 * c.pe.tw.K (↑b) 0) = c.pe.tw.K (↑a) 0 * lf ↑f * (c.pe.tw.K (↑b) 0 * lf ↑g) -/ ring

end Cls
end Ice

end
end

section -- T.Link

/-! Proves that the flat translation of numerics.py equals the structured definitions it was compiled from.
Both are brought to one normal form, with explicit proofs, so that the kernel never unfolds arithmetic. -/
namespace Ice.Link
open Lean Meta

theorem ite_eq {α : Type} {c c' : Prop} (i : Decidable c) {a a' b b' : α} (h : c = c') (p : a = a') (q : b = b') :
    ite c a b = @ite α c' (Classical.propDecidable c') a' b' := by subst h p q; /-> ⊢ (if c then a else b) = if c then a else b -/ congr
theorem ite_no {α : Type} {c c' : Prop} (i : Decidable c) (a b : α) (h : c = c') (p : ¬c') : ite c a b = b := if_neg (h ▸ p)
theorem ite_yes {α : Type} {c c' : Prop} (i : Decidable c) (a b : α) (h : c = c') (p : c') : ite c a b = a := if_pos (h ▸ p)
theorem seven (c : Prop) : (@ite ℕ c (Classical.propDecidable c) 0 7 = 0) = c := by simp
theorem all_eq (n : ℕ) (f : ℕ → ℕ) (p : ℕ → Prop) (h : ∀ x, (f x = 0) = p x) : ((Finset.range n).sum f = 0) = ∀ x < n, p x := by simp [h]

abbrev Res := Expr × Option Expr
structure St where
  macros : NameSet
  anchors : NameSet
  links : Std.HashMap String String
  heads : Std.HashMap Expr (Expr × Expr) := {}
  cache : Std.HashMap Expr Res := {}
  n : ℕ := 0
abbrev M := StateRefT St MetaM

def ap (n : Name) (k : ℕ) (a : Array Expr) := mkAppN (.const n (.replicate k 1)) a
def pf (r : Res) : M Expr := r.2.elim (return ap ``Eq.refl 1 #[← inferType r.1, r.1]) pure
def chain (e : Expr) (r : Res) (k : Expr → M Res) : M Res := do
  let s ← k r.1
  let some p := r.2 | return s
  let some q := s.2 | return r
  return (s.1, ap ``Eq.trans 1 #[← inferType e, e, r.1, s.1, p, q])
def apps (f : Expr) (r : Res) (args : Array Expr) (k : Expr → M Res := fun e => pure (e, none)) : M Res := do
  let mut (f, r) := (f, r)
  for a in args do
    let t ← inferType f
    let s ← if t.bindingInfo!.isExplicit then k a else pure (a, none)
    r := (.app r.1 s.1, ← if r.2.isNone && s.2.isNone then pure none else
      do pure (some (ap ``congr 2 #[t.bindingDomain!, t.bindingBody!, f, r.1, a, s.1, ← pf r, ← pf s])))
    f := .app f a
  return r
partial def diff : Expr → Expr → Expr × Expr
  | .app f a, .app g b => if f == g then diff a b else diff f g
  | .lam _ _ a _, .lam _ _ b _ | .forallE _ _ a _, .forallE _ _ b _ => diff a b
  | a, b => (a, b)
def delta (f : Expr) : M Res := do
  let c ← getConstInfo f.constName!
  return (c.value!, ap ``Eq.refl 1 #[c.type, c.value!])

mutual
partial def toMk (e : Expr) : M Res := do
  let some r ← step e true | return (e, none)
  chain e r toMk
partial def step (e : Expr) (all : Bool) : M (Option Res) := do
  let same (e : Expr) : M (Option Res) := return some (e, some (← pf (e, none)))
  if e.isHeadBetaTarget false then return ← same (e.getAppFn.betaRev e.getAppRevArgs)
  if let .letE _ _ v b _ := e then return ← same (b.instantiate1 v)
  let f@(.const n _) := e.getAppFn | return none
  let a := e.getAppArgs
  if (← get).macros.contains n && (all || !(← get).anchors.contains n) then return ← apps f (← delta f) a
  unless n.getRoot == `Ice do return none
  let some i ← getProjectionFnInfo? n | return none
  let r ← chain (.app f a[0]!) (← apps f (f, none) #[a[0]!] toMk) fun e => do
    let s := e.appArg!
    unless ← isConstructorApp s do throwError s
    let p ← forallTelescope (← inferType s.getAppFn) fun x _ => do
      mkLambdaFVars x (← mkExpectedTypeHint (← mkEqRefl x[i.i]!) (← mkEq (.app f (mkAppN s.getAppFn x)) x[i.i]!))
    return (s.getAppArgs[i.i]!, mkAppN p s.getAppArgs)
  apps (.app f a[0]!) r a[1:]
end

mutual
partial def norm (e : Expr) : M Res := do
  if let some r := (← get).cache[e]? then return r
  let r ← norm1 e
  modify fun s => { s with cache := s.cache.insert e r }
  return r
partial def norm1 (e : Expr) : M Res := do
  match e with
  | .mdata _ b => let r ← norm b; return (r.1, ← pf r)
  | .letE .. =>
    let r ← lets e #[] #[]
    if (← pf r).isLet then return (r.1, mkApp2 (.const ``id [0]) (ap ``Eq 1 #[← inferType r.1, e, r.1]) (← pf r)) else return r
  | .lam n t b i => if e.getNumHeadLambdas > 43 then junk e else withLocalDeclD n t fun x => do
    let (c, p) ← norm (b.instantiate1 x)
    let l (b : Expr) := Expr.lam `x t (b.abstract #[x]) i
    return (l c, ap ``funext 2 #[t, l (← inferType c), e, l c, l (← pf (c, p))])
  | .forallE n t b i =>
    if !b.hasLooseBVars then
      let (r, s) := (← norm t, ← norm b)
      return (.forallE `x r.1 s.1 i, mkAppN (.const ``implies_congr [0, 0]) #[t, r.1, b, s.1, ← pf r, ← pf s])
    withLocalDeclD n t fun x => do
      let r ← norm (b.instantiate1 x)
      let l (b : Expr) := Expr.lam `x t (b.abstract #[x]) i
      return (.forallE `x t (r.1.abstract #[x]) i, ap ``forall_congr 1 #[t, l b, l r.1, l (← pf r)])
  | _ =>
    let (f, a) := (e.getAppFn, e.getAppArgs)
    if a.size > 43 && !f.isLambda then
      let r ← if f.isConst then chain f (← delta f) norm else norm f
      let t ← inferType f
      return ← chain e (r.1.beta a, ap ``congrArg 2 #[t, Nat.mkType, f, r.1, .lam `x t (mkAppN (.bvar 0) a) .default, ← pf r]) norm
    if let some (_, s, _) := e.eq? then if s.isAppOf ``Finset.sum then if let .lam _ _ b _ := s.appArg! then
      if b.isAppOf ``ite && b.appArg!.nat? == some 7 then return ← chain e (← apps f (f, none) a norm) fun e => do
        let s := e.appFn!.appArg!
        let (n, c) := (s.appFn!.appArg!.appArg!, s.appArg!.bindingBody!.getArg! 1)
        let l (b : Expr) := Expr.lam `x Nat.mkType b .default
        let lt := mkApp4 (.const ``LT.lt [0]) Nat.mkType (.const ``instLTNat []) (.bvar 0) n
        return (.forallE `x Nat.mkType (.forallE `x lt (c.liftLooseBVars 0 1) .default) .default, ap ``all_eq 0 #[n, s.appArg!, l c, l (ap ``seven 0 #[c])])
    if let some (m, p) := (← get).heads[f]? then return ← apps f (m, p) a norm
    if f.isConstOf ``OfNat.ofNat && a[0]!.isConstOf ``Real then let x ← mkNumeral a[0]! a[1]!.natLit!; return (x, ← pf (x, none))
    if let some r ← step e false then return ← chain e r norm
    unless f.isConstOf ``ite do return ← apps f (f, none) a norm
    let c ← norm a[1]!
    let pick (n : Name) (i : ℕ) (p : Expr) : M Res := do chain e (a[i]!, ap n 0 #[a[0]!, a[1]!, c.1, a[2]!, a[3]!, a[4]!, ← pf c, p]) norm
    let lt (c : Expr) := if c.isAppOf ``LT.lt && c.appArg! == mkNatLit 0 then some (ap ``Nat.not_lt_zero 0 #[c.appFn!.appArg!]) else none
    if let some p := lt c.1 then return ← pick ``ite_no 4 p
    if let some (x, y) := c.1.and? then if let some p := lt x then return ← pick ``ite_no 4 (ap ``not_and_of_not_left 0 #[x, y, p])
    if c.1 == mkNatEq (mkNatLit 0) (mkNatLit 1) then return ← pick ``ite_no 4 (ap ``Nat.zero_ne_one 0 #[])
    if c.1 == mkNatEq (mkNatLit 1) (mkNatLit 0) then return ← pick ``ite_no 4 (ap ``Nat.one_ne_zero 0 #[])
    if let some (_, x, y) := c.1.eq? then if x == y then return ← pick ``ite_yes 3 (← mkEqRefl x)
    let (r, s) := (← norm a[3]!, ← norm a[4]!)
    return (mkAppN f #[a[0]!, c.1, ap ``Classical.propDecidable 0 #[c.1], r.1, s.1],
      ap ``ite_eq 0 #[a[0]!, a[1]!, c.1, a[2]!, a[3]!, r.1, a[4]!, s.1, ← pf c, ← pf r, ← pf s])
/-- Functions of very many arguments are only there to steer g++.  They return one argument, or look it up in a table. -/
partial def junk (e : Expr) : M Res := do
  let n := e.getNumHeadLambdas
  let T := (e.find? fun x => x.isLet && x.letName! == `wx).elim (.const ``Nat.succ []) (·.letValue!.appFn!)
  let m (T : Expr) := n.repeat (Expr.lam `x Nat.mkType · .default) (if n < 99 then .app T (.bvar (n - 1)) else .bvar (if n == 170 then 160 else 189))
  let name := Name.num `Ice.junk n
  let t ← inferType T
  unless (← getEnv).contains name do withLocalDeclD `x t fun x => withLocalDeclD `y t fun y => withLocalDeclD `h (ap ``Eq 1 #[t, x, y]) fun h => do
    let type ← mkForallFVars #[x, y, h] (← mkEq (e.replace fun u => if u == T then x else none) (m y))
    addDecl (.thmDecl { name, levelParams := [], type, value := ← mkLambdaFVars #[x, y, h] (← mkCongrArg (← mkLambdaFVars #[x] (m x)) h) })
  let r ← sub T norm
  return (m r.1, ap name 0 #[T, r.1, ← pf r])
partial def lets (e : Expr) (env xs : Array Expr) : M Res := do
  let .letE n t v b _ := e | do
    let r ← if xs.isEmpty then norm (e.instantiateRev env) else sub (e.instantiateRev env) norm
    return (r.1, ← mkLetFVars xs (← pf r) (usedLetOnly := false) (generalizeNondepLet := false))
  let v := v.instantiateRev env
  let s := (← get).links[n.toString]?
  if s.isNone && v.getNumHeadLambdas < 44 then return ← lets b (env.push v) xs
  let (m, p) ← s.elim (do let r ← junk v; return (r.1, ← pf r)) (link v)
  withLetDecl n t v fun x => withLetDecl `_h (ap ``Eq 1 #[t, x, m]) p fun h => do
    modify fun s => { s with heads := s.heads.insert x (m, h) }
    lets b (env.push x) (xs ++ #[x, h])
/-- Puts the models in first: nanoda is very slow on a function whose type mentions a long chain of lets. -/
partial def sub (v : Expr) (k : Expr → M Res) : M Res := do
  let xs := ((collectFVars {} v).fvarIds.map Expr.fvar).filter (← get).heads.contains
  let f ← xs.foldrM (fun x b => return .lam `x (← inferType x) b .default) (v.abstract xs)
  chain v (← apps f (f, none) xs norm) k
partial def link (v : Expr) (s : String) : M (Expr × Expr) := do
  let m := (← norm (← (Elab.Term.elabTermAndSynthesize (← ofExcept (Parser.runParserCategory (← getEnv) `term s)) none).run')).1
  let r ← chain m (← apps m.getAppFn (← delta m.getAppFn) m.getAppArgs) norm
  let q ← sub v fun u => do
    let p ← pf <| ← chain u (← norm u) fun e => do
      unless e == r.1 do throwError "{m} {diff e r.1}"
      return (m, ap ``Eq.symm 1 #[← inferType m, m, r.1, ← pf r])
    let ys := (collectFVars {} p).fvarIds.map Expr.fvar
    let name := Name.num `Ice.link (← modifyGet fun s => (s.n, { s with n := s.n + 1 }))
    addDecl (.thmDecl { name, levelParams := [], type := ← mkForallFVars ys (← mkEq u m), value := ← mkLambdaFVars ys p })
    return (m, ap name 0 ys)
  return (m, ← pf q)
end

def run (macros anchors : List Name) (text : String) : MetaM Unit := do
  let links := (text.splitOn "\n").map fun l => let x := l.splitOn "@"; (x[0]!, x[1]!)
  let top (n : Name) (s : String) : M Unit := do
    let c := Expr.const n []
    let r ← chain c (← delta c) fun v => do let (m, p) ← link v s; return (m, p)
    addDecl (.thmDecl { name := n ++ `link, levelParams := [], type := ← mkEq c r.1, value := ← pf r })
    modify fun s => { s with heads := s.heads.insert c (r.1, .const (n ++ `link) []) }
  StateRefT'.run' (s := { macros := .ofList macros, anchors := .ofList anchors, links := .ofList links : St }) do
    for (n, m) in [(`Numerics.plus, mkNatAdd), (`Numerics.times, mkNatMul)] do
      let m := (m default default).appFn!.appFn!
      addDecl (.thmDecl { name := n ++ `link, levelParams := [], type := ← mkEq (.const n []) m, value := ← mkEqRefl m })
      modify fun s => { s with heads := s.heads.insert (.const n []) (m, .const (n ++ `link) []) }
    for (n, s) in links do if (← getEnv).contains (.str `Numerics n) then top (.str `Numerics n) s
    top `Facts "Ice.facts"

-- Left out here: 6 repetitive declarations (Grow, id, sz, …, inp).
end Ice.Link
noncomputable section
namespace Ice
open Classical
def Grow.p0 («me» : Grow) : Pack := ((Ice.Grow.pack «me») (0:ℕ) (Ice.Grow.inp «me»))
def Grow.s0 («me» : Grow) : Store := (Ice.Store.mk (Ice.Net.pl (Ice.Grow.n «me»)) ((Ice.Net.sb (Ice.Grow.n «me»)) (30:ℕ)) (145:ℕ) (Ice.Pack.g (Ice.Grow.p0 «me»)))
def Grow.x («me» : Grow) : ToX := (Ice.ToX.mk (Ice.Grow.n «me») (31:ℕ) (145:ℕ) (Ice.Store.o (Ice.Grow.s0 «me»)) (Ice.Grow.lay «me») (fun («t» : ℕ) => «t») (fun («t» : ℕ) («r» : ℕ) («k» : ℕ) => (((«r» * (Ice.Lay.nk ((Ice.Grow.lay «me») «t»)))) + «k»)) (fun («t» : ℕ) => («t» / (120:ℕ))) (0:ℕ) (fun («y» : ℕ) («t» : ℕ) => (0:ℝ)))
def Grow.m1 («me» : Grow) : Mul := (Ice.Mul.mk (Ice.Net.pl (Ice.Grow.n «me»)) ((Ice.Net.mb (Ice.Grow.n «me»)) (32:ℕ)) ((120:ℕ) * (Ice.Net.q (Ice.Grow.n «me»))) (Ice.Store.o (Ice.ToX.s (Ice.Grow.x «me»))) (Ice.Store.o (Ice.ToX.s (Ice.Grow.x «me»))) (fun («t» : ℕ) => (5:ℕ)) (fun («t» : ℕ) («K» : ℕ) => ((((((«t» / (Ice.Net.q (Ice.Grow.n «me»))) / (5:ℕ)) * (5:ℕ)) + «K») * (Ice.Net.q (Ice.Grow.n «me»))) + («t» % (Ice.Net.q (Ice.Grow.n «me»))))) (fun («t» : ℕ) («K» : ℕ) => ((((((24:ℕ) + ((«t» / (Ice.Net.q (Ice.Grow.n «me»))) % (5:ℕ))) * (5:ℕ)) + «K») * (Ice.Net.q (Ice.Grow.n «me»))) + («t» % (Ice.Net.q (Ice.Grow.n «me»))))) (fun («t» : ℕ) («K» : ℕ) => (1:ℕ)))
def Grow.p1 («me» : Grow) : Pack := ((Ice.Grow.pack «me») (1:ℕ) (Ice.Mul.val (Ice.Grow.m1 «me»)))

-- Left out here: 10 repetitive declarations (s1, m2, hh, …, s3).
def Grow.rd («me» : Grow) : Rd := (Ice.Rd.mk (Ice.Store.o (Ice.Grow.s3 «me»)) (0:ℕ))
def Grow.out («me» : Grow) («t» : ℕ) («e» : ℕ) («c» : ℕ) («i» : ℕ) («k» : ℕ) : ℕ := ((Ice.Val.val ((Ice.Rd.v (Ice.Grow.rd «me»)) «t»)) «e» ((«i» * (((Ice.Grow.sz «me») («t» % (24:ℕ))))) + «k») «c»)
def plan  : Plan := (Ice.Plan.mk Numerics.floorOf (Numerics.size (0:ℕ)) Numerics.DD Numerics.GW (fun («t» : ℕ) => ((Numerics.DO «t») / (4294967296:ℕ))) Numerics.GX (Numerics.size (1:ℕ)) Numerics.EE Numerics.GJ Numerics.JOB)
def twoD  : Two := (Ice.Two.mk (Numerics.size (5:ℕ)) (Numerics.size (6:ℕ)) Numerics.pK Numerics.pV)
def pepsD  : Peps := (Ice.Peps.mk Ice.twoD Numerics.pneg Numerics.podd Numerics.pO Numerics.pom (Numerics.size (7:ℕ)) Numerics.ppair)
def clsD  : Cls := (Ice.Cls.mk Ice.pepsD (fun («j» : ℕ) => (Numerics.npar «j» (0:ℕ))) Numerics.ppt Numerics.pfw)
structure Make where
  («j» : ℕ)
def Make.n («me» : Make) : Net := (Ice.Net.mk Ice.plan ((Ice.Cls.pts Ice.clsD) (Ice.Make.j «me»)) (Numerics.nsb (Ice.Make.j «me»)) (Numerics.nmb (Ice.Make.j «me»)) (Numerics.ncut (Ice.Make.j «me»)) (Numerics.nneg (Ice.Make.j «me»)) (Numerics.nd (Ice.Make.j «me»)) (Numerics.nDg (Ice.Make.j «me»)) (Numerics.nfmx (Ice.Make.j «me»)) (Numerics.nfsh (Ice.Make.j «me»)) (Numerics.nreal (Ice.Make.j «me») (0:ℕ)))
def Make.g («me» : Make) : Grow := (Ice.Grow.mk (Ice.Make.n «me») (Numerics.cell (Ice.Make.j «me»)) (Numerics.nold (Ice.Make.j «me»)) (Numerics.nosz (Ice.Make.j «me»)))
def Make.a («me» : Make) : Mas := (Ice.Mas.mk (Ice.Make.n «me») (Numerics.nmex (Ice.Make.j «me»)) (Ice.Grow.out (Ice.Make.g «me»)))
def Make.c («me» : Make) : Mc := (Ice.Mc.mk (Ice.Make.a «me») (Numerics.nclaim (Ice.Make.j «me»)))

-- Left out here: 10 repetitive declarations (dpow, statD, clD, …, passes).
def facts : Prop := (((Ice.Plan.ok Ice.plan) = (1:ℕ)) ∧ (((Ice.Cls.ok Ice.clsD) = (1:ℕ)) ∧ (Ice.Cls.frame Ice.clsD))) ∧ (((Numerics.size (8:ℕ)) = (2:ℕ)) ∧ ((((Ice.Boot.ok2 Ice.bootD) (0:ℕ) (0:ℕ)) = (1:ℕ)) ∧ ((0:ℝ) ≤ (((Real.log (((8:ℝ) / (3:ℝ)) * (Ice.Boot.lo Ice.bootD))) - (1.011825398098579767551174042536:ℝ)))))) ∧ ((1 : ℝ) / 10 ^ 9 < Chance.law.real {d | passes d}) ∧ True
set_option maxHeartbeats 0 in
set_option maxRecDepth 100000 in
run_meta Link.run [`Passes, `Ice.passes, `Ice.psd, `Numerics.Z, `Numerics.psd, `Ice.App.g, `Ice.App.lay, `Ice.App.m1, `Ice.App.m2, `Ice.App.n, `Ice.App.p, `Ice.App.p1, `Ice.App.p2, `Ice.App.rd, `Ice.App.s, `Ice.App.s1, `Ice.App.s2, `Ice.App.ts, `Ice.App.x, `Ice.App.z, `Ice.App.zt, `Ice.Boot.c1, `Ice.Boot.ch0, `Ice.Boot.ch1, `Ice.Boot.ch2, `Ice.Cert.hats, `Ice.Cl.L0, `Ice.Cl.L2, `Ice.Cl.e, `Ice.Cl.eOf, `Ice.Cl.g, `Ice.Cl.klo, `Ice.Cl.l, `Ice.Cl.lo, `Ice.Cl.ok0, `Ice.Cl.ok1, `Ice.Cl.ok2, `Ice.Cl.p, `Ice.Cl.sv, `Ice.Cl.u, `Ice.Cls.frame, `Ice.Cls.pts, `Ice.Fac.v, `Ice.Gap.n, `Ice.Gap.on, `Ice.Gat … (4460 more characters)
end Ice

end
end

section -- P.Main




/-! What the assertions say about the three networks. -/
noncomputable section
namespace Ice
open Finset
set_option maxHeartbeats 400000

theorem nets (F : facts) {j} (hj : j < 3) (l : j < Numerics.size 8) :
    (j = 1 → (clD j).Lo (clsD.pe.tw.ov 1 3 0)) ∧ (j % 2 = 0 → bootD.Up j (j + 1)) := by
  obtain ⟨⟨P, ok, fr⟩, -, hE, -⟩ := F
  --> P : plan.ok = 1;  ok : clsD.ok = 1;  fr : clsD.frame
  --> hE : 1 / 10 ^ 9 < Chance.law.real {d | passes d}
  obtain ⟨d, q⟩ := MeasureTheory.nonempty_of_measureReal_ne_zero (hE.trans' (by positivity)).ne'
  --> d : Chance.Draw;  q : d ∈ {d | passes d}
  have N {d} (q : passes d) := flag.1 (q.1 j l)
  --> N : ∀ {d : Chance.Draw}, passes d → { j := j }.ce.ok = 1 ∧ (j = 1 ∨ { j := j }.te.ok = 1 ∧ { j := j }.ce.hats.four ≤ Numerics.nreal j 13) ∧ { j := j }.ce.test d = 1
  have S {n m} (hn : n = _) (hm : m = _) := Cert.sound (C := Make.ce ⟨j⟩) P (Cls.ptsOk hj fr) (Cls.rep ok hj hn hm) (N q).1
    (hE.trans_le (MeasureTheory.measureReal_mono fun d q => (N q).2.2)) rfl rfl (fun h p => congrArg (Numerics.npar j) (if_neg p.ne)) fun h => by
      --> n m : ℕ;  hn : n = 3 ^ (j / 2);  hm : m = 3 ^ min j 1;  h : { j := j }.ce.c.a.n.Ok
      --> ⊢ { j := j }.ce.cl.z00 = ∑ i, i.d ^ 8 ∧ { j := j }.ce.cl.c2 = √(∑ i, i.d ^ 4)
      have e (k) : dpow j k = ∑ i : (Make.ce ⟨j⟩).c.a.n.St, i.d ^ (4 + 4 * k) := by
        have s (I) : Numerics.ncut j (I * 5 + 4) = (Make.ce ⟨j⟩).c.a.n.sz I := (if_neg (by omega)).symm
        simp only [dpow, s]
        --> ⊢ (∑ x ∈ range 7680, if x % 320 < { j := j }.ce.c.a.n.sz (x / 320) then Numerics.nd j x ^ (4 + 4 * k) else 0) = ∑ i, i.d ^ (4 + 4 * k)
        exact (h.sumN fun _ _ e => if_neg e.not_gt).trans (sum_congr rfl fun i _ => if_pos (h.ix i).2.1)
      exact ⟨e 1, congrArg _ (e 0)⟩
  --> S : ∀ {n m : ℕ}, n = 3 ^ (j / 2) → m = 3 ^ min j 1 → ({ j := j }.ce.j = 1 → { j := j }.ce.cl.Lo (Z2 (clsD.pe.tw.VV n m) (clsD.KM j n m * (clsD.KM j n m).transpose))) ∧ ({ j := j }.ce.j % 2 = 0 → (Tens (clsD.pe.tw.VV n m) (clsD.KM j n m) 0 fun k => { j := j }.ce.g k * ({ j := j }.ce.cl.kap * { j := j }.ce.cl.klo) ^ 2) → { j := j }.ce.cl.Up (Z2 (clsD.pe.tw.VV n m) (clsD.KM j n m * (clsD.KM j n m).transpose)))
  refine ⟨fun e => ?_, fun e => ?_⟩
  --> e : j = 1  ⊢ (clD j).Lo (clsD.pe.tw.ov 1 3 0)
  · subst e; rw [Two.ov_zero, ← Cls.KM_KM (n := 1) (m := 3) ok hj rfl rfl]; exact (S rfl rfl).1 rfl
  --> e : j % 2 = 0  ⊢ bootD.Up j (j + 1)
  have n : j + 1 = 3 ^ (j / 2) ∧ j + 1 = 3 ^ min j 1 ∧ j ≠ 1 := by clear * - hj e; revert j; /-> ⊢ ∀ {j : ℕ}, j < 3 → j % 2 = 0 → j + 1 = 3 ^ (j / 2) ∧ j + 1 = 3 ^ min j 1 ∧ j ≠ 1 -/ decide
  have t := (N q).2.1.resolve_left n.2.2
  --> t : { j := j }.te.ok = 1 ∧ { j := j }.ce.hats.four ≤ Numerics.nreal j 13
  refine ⟨?_, _, Make.te ⟨j⟩, t.2, t.1, (flagA (flagA ok).1).1.1, rfl, rfl, rfl⟩
  --> ⊢ (bootD.cl j).Up (bootD.tw.ov (j + 1) (j + 1) 0)
  rw [show bootD.tw = clsD.pe.tw from rfl, Two.ov_zero, ← Cls.KM_KM ok hj n.1 n.2.1]
  --> ⊢ (bootD.cl j).Up (Z2 (clsD.pe.tw.VV (j + 1) (j + 1)) (clsD.KM j (j + 1) (j + 1) * (clsD.KM j (j + 1) (j + 1)).transpose))
  exact (S n.1 n.2.1).2 e (Cls.tens ok hj n.1 n.2.1 t.1)

theorem upper (F : facts) {x} (h : Numerics.size 8 = 3 ∧ bootD.ok = 1 ∧ 1 ≤ bootD.hi ∧ Real.log (8 / 3 * bootD.hi) - x < 0) : Upper x :=
  have N {j} (p : j < 3) := nets F p (p.trans_eq h.1.symm)
  Boot.upper h.2.1 (fun h p => by interval_cases h; exacts [(N three_pos).2 rfl, (N (j := 2) (by simp)).2 rfl]) ((N (by simp)).1 rfl) h.2.2.1 (sub_neg.1 h.2.2.2)

theorem lower (F : facts) {x} (h : Numerics.size 8 = 2 ∧ bootD.ok2 0 0 = 1 ∧ 0 ≤ Real.log (8 / 3 * bootD.lo) - x) : Lower x :=
  have N {j} (p : j < 2) := nets F (Nat.lt_succ_of_lt p) (p.trans_eq h.1.symm)
  Boot.lower h.2.1 ((N two_pos).2 rfl) ((N one_lt_two).1 rfl) (sub_nonneg.1 h.2.2)

end Ice

end
end

section -- M.Final

theorem main : Facts → Lower (1.011825398098579767551174042536) :=
  Facts.link ▸ fun F => Ice.lower F F.2.1

end
```

## Numerical facts for the upper bound

The proof assumes some finite numerical facts, as the proposition `Facts`, with their definitions in the namespace `Numerics`. They were checked in ball arithmetic by a generated program, which isn't shown.

Some assertions are random. `Passes d` says that those hold for a draw `d` of independent uniform numbers, whose law is `Chance.law`. Of them, `Facts` says only that they hold with probability above 10⁻⁹.

## Proof for the upper bound

What is the same as in the lower bound's proof, or nearly so, is left out.

```lean
-- Left out here: 257 repetitive declarations (nrm, nrm_nonneg, nrm_sq, …, fro_cc).
section
noncomputable section
namespace Ice
open Finset Matrix Kronecker
variable {ι κ Q S : Type} [Fintype ι] [Fintype κ] [Fintype Q] [Fintype S]
  [DecidableEq ι] [DecidableEq κ] [DecidableEq Q] [DecidableEq S]
variable (V : Q → ℝ) (K : Matrix Q S ℝ) {A : S → Matrix κ κ ℝ} {B : S → Matrix ι ι ℝ} (c : ι → ℝ) (h : SymF B)

theorem ip_add (X Y Z : Matrix ι κ ℝ) : ip X (Y + Z) = ip X Y + ip X Z := by simp [ip, mul_add, sum_add_distrib]
theorem fro_add_sq (X Y : Matrix ι κ ℝ) : fro (X + Y) ^ 2 = fro X ^ 2 + 2 * ip X Y + fro Y ^ 2 := by
  simp only [fro_ip, ip_add, ip_comm (X + Y), ip_comm Y X]; /-> ⊢ ip X X + ip X Y + (ip X Y + ip Y Y) = ip X X + 2 * ip X Y + ip Y Y -/ ring

def Cross (R : Matrix κ ι ℝ) (o b c a : ℝ) : Prop := 0 ≤ b ∧ ∀ Y, Op Y o → ip Y R + c * fro R ^ 2 ≤ b * fro Y ^ 2 + a

theorem residual_le {C X : Matrix κ κ ℝ} {D : Matrix ι ι ℝ} {P Z R : Matrix κ ι ℝ} {p x o b a ρ g t : ℝ} (hC : Cᵀ = C) (hD : Dᵀ = D)
    (hZ : Z = P * D) (hp : Op P p) (eX : X = C - P * D * Pᵀ) (eR : R = C * Z - Z * D) (hx : n4 X ≤ x ∧ Op (X * X) o)
    (hR : fro R ≤ ρ ∧ Cross R (o * p) b (p ^ 2) a) (hg : fro (Zᵀ * Z - D * D) ≤ g) (ht : t ≤ 4 * ρ) (hl : fro (R + t • (Z * D)) ≤ fro R) :
    fro (C * Cᵀ - (1 - 2 * t) • (Z * Zᵀ)) ≤ √((x ^ 2) ^ 2 + 4 * (b * (p * x ^ 2) ^ 2 + a + 4 * ρ * (ρ + p * g) ^ 2)) + p ^ 2 * g := by
  have s : Xᵀ = X := by simp [eX, hC, hD, Matrix.mul_assoc]
  have e : C * Cᵀ - (1 - 2 * t) • (Z * Zᵀ) = X * X + ((R + t • (Z * D)) * Pᵀ + ((R + t • (Z * D)) * Pᵀ)ᵀ) - P * (Zᵀ * Z - D * D) * Pᵀ := by
    simp only [eX, eR, hZ, transpose_sub, transpose_add, transpose_smul, transpose_mul, transpose_transpose, hC, hD, Matrix.mul_sub, Matrix.sub_mul, Matrix.add_mul, Matrix.smul_mul, Matrix.mul_assoc]
    --> ⊢ C * C - (1 - 2 * t) • (P * (D * (D * Pᵀ))) = C * C - P * (D * (Pᵀ * C)) - (C * (P * (D * Pᵀ)) - P * (D * (Pᵀ * (P * (D * Pᵀ))))) + (C * (P * (D * Pᵀ)) - P * (D * (D * Pᵀ)) + t • (P * (D * (D * Pᵀ))) + (P * (D * (Pᵀ * C)) - P * (D * (D * Pᵀ)) + t • (P * (D * (D * Pᵀ))))) - (P * (D * (Pᵀ * (P * (D * Pᵀ)))) - P * (D * (D * Pᵀ)))
    module
  have p0 := hp.1; have b0 := hR.2.1; have r0 := (fro_nonneg _).trans hR.1; have f0 := fro_nonneg (X * Z); have f1 := fro_nonneg (X * X); have f2 := fro_nonneg (X * X * P)
  --> p0 : 0 ≤ p;  b0 : 0 ≤ b;  r0 : 0 ≤ ρ;  f0 : 0 ≤ fro (X * Z);  f1 : 0 ≤ fro (X * X)
  --> f2 : 0 ≤ fro (X * X * P)
  have u : t * ip (X * X * P) (Z * D) ≤ 4 * ρ * (ρ + p * g) ^ 2 := by
    have e : ip (X * X * P) (Z * D) = fro (X * Z) ^ 2 := by
      simp only [fro_ip, ip_trace, transpose_mul, hZ, hD, s, Matrix.mul_assoc]; rw [trace_mul_comm X]; /-> ⊢ (X * (P * (D * (D * Pᵀ))) * X).trace = (X * (P * (D * (D * (Pᵀ * X))))).trace -/ simp only [Matrix.mul_assoc]
    have d : X * Z = R - P * (Zᵀ * Z - D * D) := by simp only [eX, eR, hZ, transpose_mul, hD, Matrix.mul_sub, Matrix.sub_mul, Matrix.mul_assoc]; /-> ⊢ C * (P * D) - P * (D * (Pᵀ * (P * D))) = C * (P * D) - P * (D * D) - (P * (D * (Pᵀ * (P * D))) - P * (D * D)) -/ abel
    grw [e, ht]; gcongr; /-> ⊢ fro (X * Z) ≤ ρ + p * g -/ grw [d, fro_sub, hp.left, hg, hR.1]
  have f : fro (X * X) ≤ x ^ 2 := by simpa only [n4_sq, s] using pow_le_pow_left₀ (n4_nonneg _) hx.1 2
  have v (R : Matrix κ ι ℝ) : fro (X * X + (R * Pᵀ + (R * Pᵀ)ᵀ)) ^ 2 ≤ (x ^ 2) ^ 2 + 4 * ip (X * X * P) R + 4 * p ^ 2 * fro R ^ 2 := by
    have e (H : Matrix κ κ ℝ) : ip (X * X) Hᵀ = ip (X * X) H := by rw [ip_comm _ H, ip_trace, ip_trace, transpose_mul, s, transpose_transpose, trace_mul_comm]
    have d : ip (X * X) (R * Pᵀ) = ip (X * X * P) R := by simp [ip_trace, Matrix.mul_assoc]
    have c : fro (R * Pᵀ + (R * Pᵀ)ᵀ) ≤ 2 * p * fro R := by grw [fro_add, fro_transpose, hp.T.right]; /-> ⊢ p * fro R + p * fro R ≤ 2 * p * fro R -/ linarith only
    grw [fro_add_sq, ip_add, e, d, f, pow_le_pow_left₀ (fro_nonneg _) c 2]; /-> ⊢ (x ^ 2) ^ 2 + 2 * (ip (X * X * P) R + ip (X * X * P) R) + (2 * p * fro R) ^ 2 ≤ … -/ linarith only
  have w := hR.2.2 _ (hx.2.mul hp)
  --> w : ip (X * X * P) R + p ^ 2 * fro R ^ 2 ≤ b * fro (X * X * P) ^ 2 + a
  grw [hp.right (X * X), f] at w
  --> w : ip (X * X * P) R + p ^ 2 * fro R ^ 2 ≤ b * (p * x ^ 2) ^ 2 + a
  grw [e, fro_sub, hp.both hp.T (_ - _), hg, ← sq p]
  --> ⊢ fro (X * X + ((R + t • (Z * D)) * Pᵀ + ((R + t • (Z * D)) * Pᵀ)ᵀ)) + p ^ 2 * g ≤ …
  refine add_le_add (Real.le_sqrt_of_sq_le ?_) le_rfl
  --> ⊢ … ^ 2 ≤ (x ^ 2) ^ 2 + …
  grw [v, ip_add, ip_smul, pow_le_pow_left₀ (fro_nonneg _) hl 2]; /-> ⊢ (x ^ 2) ^ 2 + 4 * (ip (X * X * P) R + t * ip (X * X * P) (Z * D)) + 4 * p ^ 2 * fro R ^ 2 ≤ … -/ linarith only [u, w]

-- Left out here: 13 repetitive declarations (Bq, grow, CC, …, E1_ge).
include h

theorem E2_le {o r T L e R g z}
    (hr : Op (zap (EE (grow V K B) (grow V K B)) o) r) (hT : fro (EE (grow V K B) (grow V K B)) ≤ T)
    (hr1 : r < 0.99) (hL : r ≤ L) (hL2 : L + r ≤ 2) (h0 : fro (ZZ B c * diagonal c) ^ 2 = z)
    (h1 : ip (ZZ B c * diagonal c) (CC V K B c * ZZ B c) = z) (he : fro (CC V K B c * (CC V K B c)ᵀ - ZZ B c * (ZZ B c)ᵀ) ≤ e)
    (hR : fro (CC V K B c * ZZ B c - ZZ B c * diagonal c) ≤ R) (hg : fro ((ZZ B c)ᵀ * ZZ B c - diagonal c * diagonal c) ≤ g)
    (hv : 0.99 * (2 * z - ∑ i, c i ^ 4 + g ^ 2) < z)
    (ht : e ^ 2 + (2 - L - r) * (z + R ^ 2) ≤ (1 - L * r) * (2 * z - ∑ i, c i ^ 4)) {n} (hn : Ev n) :
    (EE (grow V K B) (grow V K B) ^ n).trace ≤ L ^ n + (T ^ 2 - 0.99 ^ 2) * r ^ (n - 2) := …  -- left out, as it's much like another proof

-- Left out here: 566 repetitive declarations (p2, un, lx, …, low).
end Ice
namespace Ice
open Finset Matrix
variable {ι Q S : Type} [Fintype ι] [Fintype Q] [Fintype S] [DecidableEq ι] [DecidableEq Q] [DecidableEq S]
namespace Cl
variable (cl : Cl)
namespace Ok
variable {cl} {V : Q → ℝ} {K : Matrix Q S ℝ} {B : S → Matrix ι ι ℝ} {c o C z y} (h : cl.Ok V K B c o C z y)
include h

theorem up {P : Matrix (S × ι) ι ℝ} (ok : cl.ok2) (hy : y ≤ cl.z11) (hZ : ZZ B c = P * diagonal c) (hp : Op P cl.p)
    {X x w b a} (he : cl.eOf x b a ≤ cl.e) (eX : X = C - P * diagonal c * Pᵀ) (hx : n4 X ≤ x ∧ Op (X * X) w)
    (hR' : fro (C * ZZ B c - ZZ B c * diagonal c) ≤ cl.rho ∧ Cross (C * ZZ B c - ZZ B c * diagonal c) (w * cl.p) b (cl.p ^ 2) a) {s}
    (hg : ∀ t : ℝ, 0 ≤ t → t ≤ (cl.kap * cl.klo)⁻¹ ∧ 0 < cl.kap * cl.klo → Gapped (grow (t • V) K B) s (cl.r 2) (cl.T 2)) : cl.Up (Z2 V (K * Kᵀ)) := by
  obtain ⟨p0, p1, p2, p3, p4⟩ := h.pos
  --> p0 : 0 < cl.kap;  p1 : 0 < cl.z11;  p2 : 0 < cl.zlo;  p3 : 0 < z;  p4 : 0.25 ≤ z
  obtain ⟨a1, a2, a3, a4, a5, a6, a7⟩ := ok
  --> a1 : cl.r 2 < 0.99;  a2 : cl.r 2 ≤ cl.L2;  a3 : cl.L2 + cl.r 2 ≤ 2
  --> a4 : 2 * cl.L2 * cl.r 2 ≤ cl.L2 + cl.r 2;  a5 : 0.99 * (2 * cl.zhi - cl.z00 + cl.g ^ 2) < cl.zlo
  --> a6 : 0 < cl.klo
  --> a7 : cl.e ^ 2 + (2 - cl.L2 - cl.r 2) * (cl.zlo + (cl.rho / cl.klo) ^ 2) ≤ (1 - cl.L2 * cl.r 2) * (2 * cl.zlo - cl.z00)
  obtain ⟨k, e⟩ : ∃ k, y = k * z := ⟨y / z, by field_simp⟩
  have hR := hR'.1
  --> hR : fro (C * ZZ B c - ZZ B c * diagonal c) ≤ cl.rho
  have r0 := (fro_nonneg _).trans hR
  --> r0 : 0 ≤ cl.rho
  have R := pow_le_pow_left₀ (fro_nonneg _) hR 2
  --> R : fro (C * ZZ B c - ZZ B c * diagonal c) ^ 2 ≤ cl.rho ^ 2
  have F := fro_sub_sq (C * ZZ B c) (k • (ZZ B c * diagonal c))
  --> F : fro (C * ZZ B c - k • (ZZ B c * diagonal c)) ^ 2 = fro (C * ZZ B c) ^ 2 - 2 * ip (k • (ZZ B c * diagonal c)) (C * ZZ B c) + fro (k • (ZZ B c * diagonal c)) ^ 2
  rw [fro_sub_sq, h.z10, h.z11, e] at R
  --> R : fro (C * ZZ B c) ^ 2 - 2 * (k * z) + z ≤ cl.rho ^ 2
  rw [ip_comm, ip_smul, ip_comm, fro_smul, mul_pow, sq_abs, h.z10, h.z11, e] at F
  --> F : fro (C * ZZ B c - k • (ZZ B c * diagonal c)) ^ 2 = fro (C * ZZ B c) ^ 2 - 2 * (k * (k * z)) + k ^ 2 * z
  generalize hf : fro (C * ZZ B c - k • _) = f at F
  --> f : ℝ;  hf : fro (C * ZZ B c - k • (ZZ B c * diagonal c)) = f
  --> F : f ^ 2 = fro (C * ZZ B c) ^ 2 - 2 * (k * (k * z)) + k ^ 2 * z
  have f1 : f ≤ cl.rho := le_of_sq_le_sq (by nlinarith only [R, F, p3, sq_nonneg (1 - k)]) r0
  have k1 : |1 - k| ≤ 2 * cl.rho := abs_le_of_sq_le_sq (by nlinarith only [R, F, p4, sq_nonneg (1 - k), sq_nonneg f]) (by positivity)
  have k2 : cl.klo ≤ k := by rw [klo]; /-> ⊢ 1 - 2 * cl.rho ≤ k -/ linarith only [(abs_le.1 k1).2]
  have k0 := a6.trans_le k2
  --> k0 : 0 < k
  have N {u v} (u0 : 0 ≤ u) (l : u ≤ v) : |k⁻¹| * u ≤ v / cl.klo := by grw [abs_inv, abs_of_pos k0, ← l, ← k2, inv_mul_eq_div]
  refine ⟨cl.kap * k, by positivity, by gcongr, by grw [← hy, e, ← h.lo]; field_simp; rfl, fun a ha => (h.spec k0 e ha).weak (fun _ _ => rfl) le_rfl le_rfl ?_⟩
  --> he : cl.eOf x b a✝ ≤ cl.e
  --> hR' : … ∧ Cross (C * ZZ B c - ZZ B c * diagonal c) (w * cl.p) b (cl.p ^ 2) a✝;  a : ℕ;  ha : Ev a
  --> ⊢ (EE (grow ((k⁻¹ / cl.kap) • V) K B) (grow ((k⁻¹ / cl.kap) • V) K B) ^ a).trace ≤ cl.u 2 cl.L2 a
  obtain ⟨g1, g2⟩ := hg (k⁻¹ / cl.kap) (by positivity) ⟨by grw [← k2]; apply le_of_eq; ring, by positivity⟩
  --> g1 : Op (zap (EE (grow ((k⁻¹ / cl.kap) • V) K B) (grow ((k⁻¹ / cl.kap) • V) K B)) (s, s)) (cl.r 2)
  --> g2 : fro (EE (grow ((k⁻¹ / cl.kap) • V) K B) (grow ((k⁻¹ / cl.kap) • V) K B)) ≤ cl.T 2
  refine E2_le _ K c h.sym g1 g2 a1 a2 a3 h.z10 ?_ (e := cl.e) (R := cl.rho / cl.klo) ?_ ?_ h.g
    (by linarith only [a5, h.z00, h.lo, h.hi]) (by rw [h.z00]; nlinarith only [a7, a4, h.lo]) ha <;> rw [h.CC]
  --> ⊢ ip (ZZ B c * diagonal c) (k⁻¹ • C * ZZ B c) = z
  · rw [Matrix.smul_mul, ip_smul, h.z11, e]; /-> ⊢ k⁻¹ * (k * z) = z -/ field_simp
  --> ⊢ fro (k⁻¹ • C * (k⁻¹ • C)ᵀ - ZZ B c * (ZZ B c)ᵀ) ≤ cl.e
  · have k3 : 0 ≤ 3 - k := by rw [klo] at a6; /-> a6 : 0 < 1 - 2 * cl.rho -/ linarith only [(abs_le.1 k1).1, a6]
    have s := h.sym.CC ((1 / cl.kap) • V) K c
    --> hg : ∀ (t : ℝ), 0 ≤ t → … → Gapped (grow (t • V) K B) s✝ (cl.r 2) (cl.T 2)
    --> g1 : Op (zap (EE (grow ((k⁻¹ / cl.kap) • V) K B) (grow ((k⁻¹ / cl.kap) • V) K B)) (s✝, s✝)) (cl.r 2)
    --> s : (Ice.CC ((1 / cl.kap) • V) K B c)ᵀ = Ice.CC ((1 / cl.kap) • V) K B c
    rw [h.CC, one_smul] at s
    --> s : Cᵀ = C
    have := residual_le (t := (1 - k ^ 2) / 2) s (diagonal_transpose c) hZ hp eX rfl hx hR' h.g (by linarith only [(abs_le.1 k1).2, r0, sq_nonneg (1 - k)]) <| le_of_sq_le_sq (by
      --> ⊢ fro (C * ZZ B c - ZZ B c * diagonal c + ((1 - k ^ 2) / 2) • (ZZ B c * diagonal c)) ^ 2 ≤ fro (C * ZZ B c - ZZ B c * diagonal c) ^ 2
      rw [fro_add_sq, ip_smul, fro_smul, mul_pow, sq_abs, ip_comm, sub_eq_add_neg (C * _), ip_add, ← neg_one_smul ℝ (ZZ B c * _), ip_smul, ← fro_ip, h.z10, h.z11, e]
      --> ⊢ fro (C * ZZ B c + -1 • (ZZ B c * diagonal c)) ^ 2 + 2 * ((1 - k ^ 2) / 2 * (k * z + -1 * z)) + ((1 - k ^ 2) / 2) ^ 2 * z ≤ fro (C * ZZ B c + -1 • (ZZ B c * diagonal c)) ^ 2
      linarith only [show 0 ≤ (1 - k) ^ 2 * z * (1 + k) * (3 - k) by positivity]) (fro_nonneg _)
    --> this : fro (C * Cᵀ - (1 - 2 * ((1 - k ^ 2) / 2)) • (ZZ B c * (ZZ B c)ᵀ)) ≤ √((x ^ 2) ^ 2 + 4 * (b * (cl.p * x ^ 2) ^ 2 + a✝ + 4 * cl.rho * (cl.rho + cl.p * cl.g) ^ 2)) + cl.p ^ 2 * cl.g
    refine le_trans (le_of_eq_of_le ?_ (div_le_div₀ ((fro_nonneg _).trans this) this (pow_pos a6 2) (pow_le_pow_left₀ a6.le k2 2))) he
    --> ⊢ … = fro (C * Cᵀ - (1 - 2 * ((1 - k ^ 2) / 2)) • (ZZ B c * (ZZ B c)ᵀ)) / k ^ 2
    rw [div_eq_inv_mul _ (k ^ 2), ← abs_of_pos (inv_pos.2 (pow_pos k0 2)), ← fro_smul, transpose_smul, Matrix.smul_mul, Matrix.mul_smul]
    --> ⊢ fro (k⁻¹ • k⁻¹ • (C * Cᵀ) - ZZ B c * (ZZ B c)ᵀ) = fro ((k ^ 2)⁻¹ • …)
    congr 1; match_scalars <;> field_simp; /-> ⊢ -k ^ 2 = -(1 - (1 - k ^ 2)) -/ ring
  --> ⊢ fro (k⁻¹ • C * ZZ B c - ZZ B c * diagonal c) ≤ cl.rho / cl.klo
  · refine le_of_eq_of_le ?_ (N (hf ▸ fro_nonneg _) f1)
    --> ⊢ fro (k⁻¹ • C * ZZ B c - ZZ B c * diagonal c) = |k⁻¹| * f
    rw [← hf, ← fro_smul, smul_sub, inv_smul_smul₀ k0.ne', Matrix.smul_mul]

-- Left out here: 283 repetitive declarations (outs, duality, Tor, …, pr_eq).
end Ok
end Cl
end Ice
namespace Ice
open Finset Matrix MeasureTheory ProbabilityTheory Chance Real
open Complex (I)
variable {ι κ μ : Type} [Fintype ι] [Fintype κ] [Fintype μ] [DecidableEq ι]
variable {e : ι → ℕ} (he : e.Injective)
variable (e) (he : e.Injective) (sec : ι → ℕ)

def Svd (A : Matrix κ ι ℝ) (l : Fin 4 × ι → ℝ) : Prop := (∀ x, (∀ p, l p ≤ x) → ∀ (a : Fin 4) v, nrm (onSec sec A a *ᵥ v) ^ 2 ≤ nrm v ^ 2 * x) ∧
  ∀ Y o, Op Y o → ∃ ξ : Fin 4 × ι → ℝ, (∀ p, ξ p ≤ o) ∧ fro Y ^ 2 = ∑ p, ξ p ^ 2 ∧ ip Y A ≤ ∑ p, ξ p * √(l p)

theorem svd (h4 : ∀ i, sec i < 4) {A : Matrix κ ι ℝ} {U : Fin 4 → Matrix ι ι ℝ} {l : Fin 4 → ι → ℝ} (hU : ∀ a, U a * (U a)ᵀ = 1) (h3 : ∀ (a : Fin 4) i, nrm (onSec sec A a *ᵥ U a i) ^ 2 = l a i)
    (h0 : ∀ a v, ∑ i, (U a *ᵥ v) i ^ 2 = nrm v ^ 2) (h2 : ∀ (a : Fin 4) v, nrm (onSec sec A a *ᵥ v) ^ 2 = ∑ i, (U a *ᵥ v) i ^ 2 * l a i) : Svd sec A fun p => l p.1 p.2 := by
  have j (a) (Y Z : Matrix κ ι ℝ) : ∑ i, Y *ᵥ U a i ⬝ᵥ Z *ᵥ U a i = ip Y Z := by
    trans ip (Y * (U a)ᵀ) (Z * (U a)ᵀ); /-> ⊢ ∑ i, Y *ᵥ U a i ⬝ᵥ Z *ᵥ U a i = ip (Y * (U a)ᵀ) (Z * (U a)ᵀ) -/ exact sum_comm
    --> ⊢ ip (Y * (U a)ᵀ) (Z * (U a)ᵀ) = ip Y Z
    rw [ip_trace, transpose_mul, transpose_transpose, Matrix.mul_assoc, ← Matrix.mul_assoc _ (U a), mul_eq_one_comm.1 (hU a), Matrix.one_mul]; /-> ⊢ (Y * Zᵀ).trace = ip Y Z -/ rfl
  have k (Y Z : Matrix κ ι ℝ) : ip Y Z = ∑ p : Fin 4 × ι, onSec sec Y p.1 *ᵥ U p.1 p.2 ⬝ᵥ onSec sec Z p.1 *ᵥ U p.1 p.2 := by
    simp only [Fintype.sum_prod_type, j, ip, sum_comm (γ := Fin 4)]; congr! 2 with k _ i
    --> k : κ;  a✝¹ : k ∈ univ;  i : ι;  a✝ : i ∈ univ
    --> ⊢ Y k i * Z k i = ∑ x, onSec sec Y (↑x) k i * onSec sec Z (↑x) k i
    rw [Fintype.sum_eq_single ⟨sec i, h4 i⟩] <;> simp +contextual [onSec, Fin.ext_iff, eq_comm]
  refine ⟨fun x f a v => by rw [h2, ← h0 a v, Finset.sum_mul]; gcongr with i; exact f (a, i), fun Y o h => ⟨fun p => nrm (onSec sec Y p.1 *ᵥ U p.1 p.2), fun ⟨a, i⟩ => ?_,
    by simp only [fro_ip, k, nrm_dot], (k ..).trans_le (sum_le_sum fun p _ => by simp only [← h3, sqrt_sq (nrm_nonneg _)]; /-> Y : Matrix κ ι ℝ;  o : ℝ;  h : Op Y o;  p : Fin 4 × ι;  x✝ : p ∈ univ  ⊢ onSec sec Y ↑p.1 *ᵥ U p.1 p.2 ⬝ᵥ onSec sec A ↑p.1 *ᵥ U p.1 p.2 ≤ nrm (onSec sec Y ↑p.1 *ᵥ U p.1 p.2) * nrm (onSec sec A ↑p.1 *ᵥ U p.1 p.2) -/ exact dot_le ..)⟩⟩
  --> Y : Matrix κ ι ℝ;  o : ℝ;  h : Op Y o;  x✝ : Fin 4 × ι;  a : Fin 4;  i : ι
  --> ⊢ (fun p => nrm (onSec sec Y ↑p.1 *ᵥ U p.1 p.2)) (a, i) ≤ o
  convert (h.mul (Op.diag (d := fun i => if sec i = a then 1 else 0) zero_le_one fun _ => by split_ifs <;> simp)).le (U a i) using 1
  --> ⊢ … = nrm ((Y * diagonal fun i => if sec i = ↑a then 1 else 0) *ᵥ U a i)
  · dsimp only; congr; ext; /-> i✝ : κ  ⊢ onSec sec Y (↑a) i✝ j✝ = (Y * diagonal fun i => if sec i = ↑a then 1 else 0) i✝ j✝ -/ simp [onSec]
  --> ⊢ o = o * 1 * nrm (U a i)
  · have : U a i ⬝ᵥ U a i = 1 := (congrFun₂ (hU a) i i).trans (one_apply_eq i)
    rw [← sqrt_sq (nrm_nonneg _), nrm_dot, this]; /-> ⊢ o = o * 1 * √1 -/ simp

theorem Svd.cross {sec} {A : Matrix κ ι ℝ} {l s x o b c g N} (h : Svd sec A l) (f : fro A ^ 2 = ∑ p, l p) (ok : crossOk s x o b c g = 1) (s0 : 0 < s) (x0 : 0 < x) (l0 : ∀ p, 0 ≤ l p) (lx : ∀ p, l p ≤ x ^ 2)
    (hN : ∑ p, log (1 + 1080 * s * l p) ≤ N) : Cross A o b c (g * N) := by
  obtain ⟨b0, o0, g0, ok⟩ := flagA ok
  --> b0 : 0 < b;  o0 : 0 < o;  g0 : 0 ≤ g
  --> ok : ∀ j < 256, cross1 s (x * ↑(j + 1) / 256) (o / max (x * ↑j / 256) (2 * b * o)) b c g
  have k (ξ z) (h : ξ ≤ o) (z0 : 0 ≤ z) (zx : z ≤ x) : ξ * z + c * z ^ 2 ≤ b * ξ ^ 2 + g * log (1 + 1080 * s * z ^ 2) := by
    obtain ⟨j, p, u, v⟩ : ∃ j < 256, x * (j : ℕ) / 256 ≤ z ∧ z ≤ x * (j + 1 : ℕ) / 256 := by
      by_contra! n
      --> n : ∀ j < 256, x * ↑j / 256 ≤ z → x * ↑(j + 1) / 256 < z  ⊢ False
      have (j : ℕ) (p : j < 256) : x * j / 256 ≤ z := by
        induction j with
        --> p : 0 < 256  ⊢ x * ↑0 / 256 ≤ z
        | zero => simpa
        --> ih : j < 256 → x * ↑j / 256 ≤ z;  p : j + 1 < 256  ⊢ x * ↑(j + 1) / 256 ≤ z
        | succ j ih => exact (n j (by omega) (ih (by omega))).le
      have := n 255 (by decide) (this 255 (by decide)); push_cast at this; /-> this : x * 256 / 256 < z -/ linarith
    have k := ok j p
    --> k : cross1 s (x * ↑(j + 1) / 256) (o / max (x * ↑j / 256) (2 * b * o)) b c g
    have m : 0 < max (x * j / 256) (2 * b * o) := lt_max_of_lt_right (by positivity)
    generalize e : o / _ = t at k
    --> t : ℝ;  e : o / max (x * ↑j / 256) (2 * b * o) = t;  k : cross1 s (x * ↑(j + 1) / 256) t b c g
    have a : ξ * z ≤ b * ξ ^ 2 + z ^ 2 * (t - b * t ^ 2) := by
      suffices 0 ≤ (t * z - ξ) * (1 - 2 * b * t) by linarith only [mul_nonneg this z0, mul_nonneg b0.le (sq_nonneg (t * z - ξ))]
      have t0 : 0 < t := e ▸ div_pos o0 m
      rw [div_eq_iff m.ne'] at e
      --> e : o = t * max (x * ↑j / 256) (2 * b * o)
      rcases max_cases (x * j / 256) (2 * b * o) with ⟨d, q⟩ | ⟨d, q⟩ <;> rw [d] at e
      --> e : o = t * (x * ↑j / 256);  d : max (x * ↑j / 256) (2 * b * o) = x * ↑j / 256
      --> q : 2 * b * o ≤ x * ↑j / 256
      · exact mul_nonneg (by nlinarith only [e, u, t0, h]) (by nlinarith only [e, mul_le_mul_of_nonneg_left q t0.le, o0])
      --> e : o = t * (2 * b * o);  d : max (x * ↑j / 256) (2 * b * o) = 2 * b * o
      --> q : x * ↑j / 256 < 2 * b * o
      · rw [show 1 - 2 * b * t = 0 from mul_left_cancel₀ o0.ne' (by linarith only [e]), mul_zero]
    have y0 : 0 < x * (j + 1 : ℕ) / 256 := by positivity
    generalize x * (j + 1 : ℕ) / 256 = y at *
    --> y : ℝ;  v : z ≤ y;  k : cross1 s y t b c g;  y0 : 0 < y
    obtain ⟨w, rfl⟩ : ∃ w, z = y * w := ⟨z / y, by field_simp⟩
    --> ⊢ ξ * (y * w) + c * (y * w) ^ 2 ≤ b * ξ ^ 2 + g * log (1 + 1080 * s * (y * w) ^ 2)
    have w1 : w ^ 2 ≤ 1 := pow_le_one₀ (nonneg_of_mul_nonneg_right z0 y0) ((mul_le_iff_le_one_right y0).1 v)
    have C := strictConcaveOn_log_Ioi.concaveOn.2 (x := 1) (y := 1 + 1080 * s * y ^ 2) (by simp) (Set.mem_Ioi.2 (by positivity)) (sub_nonneg.2 w1) (sq_nonneg w) (by ring)
    --> C : (1 - w ^ 2) • log 1 + w ^ 2 • log (1 + 1080 * s * y ^ 2) ≤ log ((1 - w ^ 2) • 1 + w ^ 2 • (1 + 1080 * s * y ^ 2))
    simp only [smul_eq_mul, log_one] at C
    --> C : (1 - w ^ 2) * 0 + w ^ 2 * log (1 + 1080 * s * y ^ 2) ≤ log ((1 - w ^ 2) * 1 + w ^ 2 * (1 + 1080 * s * y ^ 2))
    rw [show 1 + 1080 * s * (y * w) ^ 2 = (1 - w ^ 2) * 1 + w ^ 2 * (1 + 1080 * s * y ^ 2) by ring]
    --> ⊢ ξ * (y * w) + c * (y * w) ^ 2 ≤ b * ξ ^ 2 + g * log ((1 - w ^ 2) * 1 + w ^ 2 * (1 + 1080 * s * y ^ 2))
    linarith only [a, mul_le_mul_of_nonneg_left C g0, mul_le_mul_of_nonneg_left (α := ℝ) k (sq_nonneg w)]
  refine ⟨b0.le, fun Y p => ?_⟩
  --> Y : Matrix κ ι ℝ;  p : Op Y o  ⊢ ip Y A + c * fro A ^ 2 ≤ b * fro Y ^ 2 + g * N
  obtain ⟨ξ, u, v, w⟩ := h.2 Y o p
  --> ξ : Fin 4 × ι → ℝ;  u : ∀ (p : Fin 4 × ι), ξ p ≤ o;  v : fro Y ^ 2 = ∑ p, ξ p ^ 2
  --> w : ip Y A ≤ ∑ p, ξ p * √(l p)
  grw [w, v, ← hN, f]; simp only [Finset.mul_sum, ← sum_add_distrib]
  --> ⊢ ∑ x, (ξ x * √(l x) + c * l x) ≤ ∑ x, (b * ξ x ^ 2 + g * log (1 + 1080 * s * l x))
  exact sum_le_sum fun p _ => by simpa only [sq_sqrt (l0 p)] using k _ _ (u p) (sqrt_nonneg _) (sqrt_le_iff.2 ⟨x0.le, lx p⟩)

include he in
theorem spectrum (h4 : ∀ i, sec i < 4) (m) (A : Matrix κ ι ℝ) : ∃ (χ : _) (l : Fin 4 × ι → ℝ), (Chi m χ ∧ Svd sec A l) ∧ (∀ p, 0 ≤ l p) ∧ fro A ^ 2 = ∑ p, l p ∧
    (∀ d, QQ e sec m A d = ∑ p, χ d p * l p) ∧ (∀ x, Flat sec A x ↔ ∀ p, l p ≤ x ^ 2) ∧ ∀ t d, t.m = m → Pass e sec t A d → ∀ p, χ d p * l p ≤ t.T ^ 2 := …  -- left out, as it's much like another proof

namespace Chi
variable {L : Lap} {χ : Draw → κ → ℝ} (h : Chi L.m χ) (ok : L.ok) {l : κ → ℝ} (hl : ∀ p, 0 ≤ l p) (hx : L.y = L.x ∨ ∀ p, l p ≤ L.x ^ 2)
include h ok hl hx

theorem maj : ∃ g : Draw → ℝ, Integrable g law ∧ 0 ≤ g ∧ ∫ d, g d ∂law ≤ exp (L.eta - L.k * min (∑ p, l p) (L.y ^ 2)) ∧
    ∀ d, (L.t = 0 ∨ ∀ p, χ d p * l p ≤ L.T ^ 2) → exp (-(L.s * ∑ p, χ d p * l p)) ≤ g d := …  -- left out, as it's much like another proof

theorem chern {E : Set Draw} (F) (H : ∀ d ∈ E, ∑ p, χ d p * l p ≤ F ^ 2 ∧ (L.t = 0 ∨ ∀ p, χ d p * l p ≤ L.T ^ 2)) :
    law.real E ≤ exp (L.s * F ^ 2 + (L.eta - L.k * min (∑ p, l p) (L.y ^ 2))) := …  -- left out, as it's much like another proof
end Chi

variable {e sec} (h4 : ∀ i, sec i < 4) {A : Matrix κ ι ℝ} {s x y ε : ℝ} {t : Stat} {d : Draw}

theorem Pass.of_tst {f} (ok : t.ok ε) (h : t.test f) (k : ∀ a < 4, f a ≠ 1000 → Tst t.m (A *ᵥ gv e sec d a ·) (f a) t.T) : Pass e sec t A d := …  -- left out, as it's much like another proof

include he h4

theorem pass_big (ok : (flat t.m s x).good) (n : ¬Flat sec A x) : law.real {d | Pass e sec t A d} ≤ (flat t.m s x).pr t.T := …  -- left out, as it's much like another proof

theorem pass_le (ok : t.ok ε) (A : Matrix κ ι ℝ) : law.real {d | Pass e sec t A d} ≤ max t.p (exp (t.s * t.F ^ 2 + (t.la.eta - t.k * fro A ^ 2))) := …  -- left out, as it's much like another proof

theorem one_stage (ok : t.ok ε) {E : Set Draw} (hE : ε < law.real E) (h : ∀ d ∈ E, Pass e sec t A d) : fro A ≤ t.y := …  -- left out, as it's much like another proof

theorem one_op {A : Matrix ι ι ℝ} (ok : t.ok ε) {E : Set Draw} (hE : ε < law.real E) (h : ∀ d ∈ E, Pass e sec t A d) (z : ∀ i k, sec i ≠ sec k → A i k = 0) : Op A t.x := by
  obtain ⟨-, -, -, o1, o, p⟩ := ok
  --> o1 : (flat t.m t.s1 t.x).good;  o : t.la.good;  p : t.p ≤ ε
  obtain ⟨χ, l, ⟨-, S, -⟩, -, -, -, F, -⟩ := spectrum e he sec h4 0 A
  --> χ : Draw → Fin 4 × ι → ℝ;  l : Fin 4 × ι → ℝ
  --> S : ∀ (x : ℝ), (∀ (p : Fin 4 × ι), l p ≤ x) → ∀ (a : Fin 4) (v : ι → ℝ), nrm (onSec sec A ↑a *ᵥ v) ^ 2 ≤ nrm v ^ 2 * x
  --> F : ∀ (x : ℝ), Flat sec A x ↔ ∀ (p : Fin 4 × ι), l p ≤ x ^ 2
  replace S := S _ <| (F t.x).1 <| by_contra fun n => hE.not_ge <| (measureReal_mono (s₂ := {d | Pass e sec t A d}) h).trans <| (pass_big he h4 o1 n).trans (le_of_max_le_left p)
  --> S : ∀ (a : Fin 4) (v : ι → ℝ), nrm (onSec sec A ↑a *ᵥ v) ^ 2 ≤ nrm v ^ 2 * t.x ^ 2
  have x0 : 0 ≤ t.x := ((Lap.good_iff _).1 o).2.2.2.2.1.le
  refine ⟨x0, fun v => nrm_le (mul_nonneg x0 (nrm_nonneg _)) (le_trans ?_ ((sum_le_sum (s := univ) fun a _ => S a fun i => if sec i = a then v i else 0).trans_eq ?_))⟩
  --> v : ι → ℝ
  --> ⊢ ∑ i, (A *ᵥ v) i ^ 2 ≤ ∑ i, nrm (onSec sec A ↑i *ᵥ fun i_1 => if sec i_1 = ↑i then v i_1 else 0) ^ 2
  · simp only [nrm_sq]; rw [sum_comm]
    --> ⊢ ∑ i, (A *ᵥ v) i ^ 2 ≤ ∑ y, ∑ x, (onSec sec A ↑x *ᵥ fun i => if sec i = ↑x then v i else 0) y ^ 2
    refine sum_le_sum fun i _ => le_of_eq_of_le ?_ (single_le_sum (fun _ _ => sq_nonneg _) (mem_univ ⟨sec i, h4 i⟩))
    --> i : ι;  x✝ : i ∈ univ
    --> ⊢ (A *ᵥ v) i ^ 2 = (onSec sec A ↑⟨sec i, ⋯⟩ *ᵥ fun i_1 => if sec i_1 = ↑⟨sec i, ⋯⟩ then v i_1 else 0) i ^ 2
    simp only [mulVec, dotProduct, onSec, of_apply]; congr! 2 with k; split_ifs with q; rfl; /-> k : ι;  a✝ : k ∈ univ;  q : ¬sec k = sec i  ⊢ A i k * v k = 0 * 0 -/ simp [z i k (Ne.symm q)]
  --> v : ι → ℝ
  --> ⊢ ∑ i, (nrm fun i_1 => if sec i_1 = ↑i then v i_1 else 0) ^ 2 * t.x ^ 2 = (t.x * nrm v) ^ 2
  · simp only [← Finset.sum_mul, mul_pow, nrm_sq]; rw [sum_comm, mul_comm]; congr! 2 with i
    --> i : ι;  a✝ : i ∈ univ  ⊢ ∑ x, (if sec i = ↑x then v i else 0) ^ 2 = v i ^ 2
    rw [Fintype.sum_eq_single ⟨sec i, h4 i⟩] <;> simp +contextual [Fin.ext_iff, eq_comm]

theorem stage0 {g : Draw → ℝ} (i : Integrable g law) (g0 : 0 ≤ g) {E : Set Draw} {B : Draw → Matrix μ ι ℝ}
    (hm : ∀ k i, Measurable (B · k i)) (h : ∀ d ∈ E, Pass e sec t (B (part d 0)) (part d 1)) (p0 : 0 ≤ x)
    (hB : ∀ d, law.real {g | Pass e sec t (B d) g} ≤ x + exp y * g d) : law.real E ≤ x + exp y * ∫ d, g d ∂law := …  -- left out, as it's much like another proof

theorem stage {L : Lap} (ok : L.ok) (t0 : L.t = 0) (hx : L.y = L.x ∨ Flat sec A L.x) (n : L.y ^ 2 ≤ fro A ^ 2) {E : Set Draw} {B : Draw → Matrix μ ι ℝ}
    (hm : ∀ k i, Measurable (B · k i)) (h : ∀ d ∈ E, Pass e sec t (B (part d 0)) (part d 1)) (p0 : 0 ≤ x)
    (hB : ∀ d, law.real {g | Pass e sec t (B d) g} ≤ x + exp (y - L.s * QQ e sec L.m A d)) : law.real E ≤ x + exp y * L.pr 0 := by
  obtain ⟨χ, l, ⟨c, -⟩, l0, f, Q, F, -⟩ := spectrum e he sec h4 L.m A
  obtain ⟨g, i, g0, a, b⟩ := c.maj ok l0 (hx.imp_right (F _).1)
  grw [stage0 he h4 (y := y) i g0 hm h p0 fun d => by grw [hB, ← b d (.inl t0), Q, ← exp_add]; rfl, a, ← f, min_eq_right n]
  simp [Lap.pr_eq, Lap.p]

theorem two_stage {R : Matrix (κ × ι) ι ℝ} {m ρ v} (e0 : 0 < ε) (sy : ∀ s i j, R (s, i) j = R (s, j) i) (ok : t.ok ε) (ok2 : t.ok2 m ρ v ε) {E : Set Draw} (hE : ε < law.real E)
    (h : ∀ d ∈ E, Pass e sec t (of fun (p : Fin 4 × Fin m × κ) j => ∑ i, R (p.2.2, i) j * gv e sec (part d 0) p.1 p.2.1 i) (part d 1))
    (ok3 : t.ok3 m ρ v ε) {w β c γ} (cr : crossOk t.k (v 0) w β c γ = 1) : fro R ≤ ρ ∧ Cross R w β c (γ * v 3) := by
  obtain ⟨o0, o1, o2⟩ := ok2
  --> o0 : v 2 * (t.lev 0).x ^ 2 ≤ v 1;  o1 : ∀ j < 4000 / t.m + 1, t.ok1 j (v 1) (v 2) ε
  --> o2 : ∀ i < 2, (t.side i m ρ v).good ∧ (if i = 0 then ε / 10 else t.p) + rexp (if i = 0 then v 1 else t.s * t.F ^ 2 + t.la.eta) * (t.side i m ρ v).pr 0 ≤ ε
  let B (d) := of fun (p : Fin 4 × Fin m × κ) j => ∑ i, R (p.2.2, i) j * gv e sec d p.1 p.2.1 i
  have hm (k i) : Measurable (B · k i) := by simp only [B, of_apply]; /-> ⊢ Measurable fun x => ∑ i_1, R (k.2.2, i_1) i * gv e sec x (↑k.1) (↑k.2.1) i_1 -/ fun_prop
  have o (i p) := (Lap.good_iff _).1 (o2 i p).1
  --> o : ∀ i < 2, (t.side i m ρ v).ok
  by_cases F : Flat sec R (v 0)
  --> F : Flat sec R (v 0)
  · have p0 : 0 ≤ t.p := le_max_of_le_left (exp_nonneg _)
    have H (d) : law.real {g | Pass e sec t (B d) g} ≤ t.p + exp (t.s * t.F ^ 2 + t.la.eta - t.k * QQ e sec m R d) := by
      have : fro (B d) ^ 2 = QQ e sec m R d := by
        simp only [fro_sq, QQ, nrm_sq, sum_range, Fintype.sum_prod_type, B, of_apply, mulVec, dotProduct]; congr! 7; /-> x✝⁴ : Fin 4;  a✝⁴ : x✝⁴ ∈ univ;  x✝³ : Fin m;  a✝³ : x✝³ ∈ univ;  x✝² : κ;  a✝² : x✝² ∈ univ;  x✝¹ : ι;  a✝¹ : x✝¹ ∈ univ;  x✝ : ι;  a✝ : x✝ ∈ univ  ⊢ R (x✝², x✝) x✝¹ = R (x✝², x✝¹) x✝ -/ apply sy
      grw [pass_le he h4 ok, this, ← add_sub_assoc]; /-> ⊢ max t.p (rexp …) ≤ t.p + rexp (t.s * t.F ^ 2 + t.la.eta - t.k * QQ e sec m R d) -/ exact max_le_add_of_nonneg p0 (exp_nonneg _)
    obtain ⟨-, k0 : 0 < t.k, -, -, x0 : 0 < v 0, y0, -⟩ := o 1 one_lt_two
    --> k0 : 0 < t.k;  x0 : 0 < v 0;  y0 : 0 < (t.side 1 m ρ v).y
    have r : fro R ≤ ρ := le_of_not_ge fun n => hE.not_ge ((stage he h4 (o 1 one_lt_two) rfl (.inr F) (pow_le_pow_left₀ y0.le n 2) hm h p0 H).trans (o2 1 one_lt_two).2)
    obtain ⟨χ, l, ⟨C, S⟩, l0, f, Q, G, -⟩ := spectrum e he sec h4 m R
    --> χ : Draw → Fin 4 × ι → ℝ;  l : Fin 4 × ι → ℝ;  C : Chi m χ;  S : Svd sec R l
    --> l0 : ∀ (p : Fin 4 × ι), 0 ≤ l p;  f : fro R ^ 2 = ∑ p, l p
    --> Q : ∀ (d : Draw), QQ e sec m R d = ∑ p, χ d p * l p
    --> G : ∀ (x : ℝ), Flat sec R x ↔ ∀ (p : Fin 4 × ι), l p ≤ x ^ 2
    rw [G] at F
    --> F : ∀ (p : Fin 4 × ι), l p ≤ v 0 ^ 2
    refine ⟨r, S.cross f cr k0 x0 l0 F (le_of_not_ge fun n => hE.not_ge (le_trans ?_ ok3))⟩
    --> n : v 3 ≤ ∑ p, log (1 + 1080 * t.k * l p)
    --> ⊢ law.real E ≤ t.p + rexp (t.s * t.F ^ 2 + t.la.eta) * rexp (↑(4 * m) * rexp ((540 + 2 * (1 / (4 * t.k * v 0 ^ 2))) * t.k * ρ ^ 2 - 1 / (4 * t.k * v 0 ^ 2)) - ↑m * (v 3 / 2))
    have M := C.meas
    --> M : ∀ (p : Fin 4 × ι), Measurable fun x => χ x p
    grw [stage0 he h4 (y := t.s * t.F ^ 2 + t.la.eta) (int_exp (f := fun d => ∑ p, χ d p * (t.k * l p)) (by fun_prop) fun d => sum_nonneg fun p _ => mul_nonneg (C.pos d p) (mul_nonneg k0.le (l0 p)))
        (fun _ => exp_nonneg _) hm h p0 fun d => (H d).trans_eq (by simp only [Q, ← exp_add, Finset.mul_sum, mul_left_comm t.k]; /-> d : Draw  ⊢ t.p + rexp (t.s * t.F ^ 2 + t.la.eta - ∑ x, χ d x * (t.k * l x)) = t.p + rexp (t.s * t.F ^ 2 + t.la.eta + -∑ p, χ d p * (t.k * l p)) -/ rfl),
      C.lap (fun p => t.k * l p) (fun p => log (1 + 1080 * t.k * l p) / 2) (1 / (4 * t.k * v 0 ^ 2)) ((540 + 2 * (1 / (4 * t.k * v 0 ^ 2))) * t.k * ρ ^ 2) (by positivity) (fun p => ?_) ?_, ← sum_div, n]
    --> ⊢ t.p + rexp (t.s * t.F ^ 2 + t.la.eta) * rexp (4 * ↑m * … - ↑m * ((∑ i, log (1 + 1080 * t.k * l i)) / 2)) ≤ t.p + rexp (t.s * t.F ^ 2 + t.la.eta) * rexp (↑(4 * m) * rexp ((540 + 2 * (1 / (4 * t.k * v 0 ^ 2))) * t.k * ρ ^ 2 - 1 / (4 * t.k * v 0 ^ 2)) - ↑m * ((∑ p, log (1 + 1080 * t.k * l p)) / 2))
    · push_cast; /-> ⊢ … ≤ t.p + rexp (t.s * t.F ^ 2 + t.la.eta) * rexp (4 * ↑m * … - ↑m * ((∑ i, log (1 + 1080 * t.k * l i)) / 2)) -/ rfl
    swap
    --> p : Fin 4 × ι
    --> ⊢ 0 ≤ t.k * l p ∧ 1 / (4 * t.k * v 0 ^ 2) * (t.k * l p) ≤ 1 / 4 ∧ 0 ≤ log (1 + 1080 * t.k * l p) / 2 ∧ log (1 + 1080 * t.k * l p) / 2 ≤ log (1 + 2 * (540 * (t.k * l p))) / 2
    · have := l0 p
      --> this : 0 ≤ l p
      exact ⟨by positivity, by grw [F p]; field_simp; rfl, div_nonneg (log_nonneg (le_add_of_nonneg_right (by positivity))) zero_le_two, le_of_eq (by ring_nf)⟩
    --> ⊢ ∑ p, (log (1 + 1080 * t.k * l p) / 2 + 2 * (1 / (4 * t.k * v 0 ^ 2) * (t.k * l p))) ≤ …
    grw [← pow_le_pow_left₀ (fro_nonneg _) r 2, f, Finset.mul_sum]
    --> ⊢ … ≤ ∑ i, … * l i
    exact sum_le_sum fun p _ => by have := l0 p; /-> p : Fin 4 × ι;  x✝ : p ∈ univ;  this : 0 ≤ l p  ⊢ log (1 + 1080 * t.k * l p) / 2 + … ≤ … * l p -/ linarith only [log_le_sub_one_of_pos (x := 1 + 1080 * t.k * l p) (by positivity)]
  --> F : ¬Flat sec R (v 0)
  simp only [Flat, not_forall, not_le] at F
  --> F : ∃ x x_1, ∃ (_ : nrm x_1 ^ 2 = 1), v 0 ^ 2 < nrm (onSec sec R ↑x *ᵥ x_1) ^ 2
  obtain ⟨a, u, u1, F⟩ := F
  --> a : Fin 4;  u : ι → ℝ;  u1 : nrm u ^ 2 = 1;  F : v 0 ^ 2 < nrm (onSec sec R ↑a *ᵥ u) ^ 2
  let A : Matrix κ ι ℝ := of fun s i => (onSec sec R a *ᵥ u) (s, i)
  refine False.elim <| hE.not_ge ((stage he h4 (A := A) (o 0 two_pos) rfl (.inl rfl) F.le hm h (by simp only [if_true]; positivity) fun d => ?_).trans ((o2 0 two_pos).2.trans (by norm_num)))
  --> d : Draw
  --> ⊢ law.real {g | Pass e sec t (B d) g} ≤ (if 0 = 0 then ε / 10 else t.p) + rexp ((if 0 = 0 then v 1 else t.s * t.F ^ 2 + t.la.eta) - (t.side 0 m ρ v).s * QQ e sec (t.side 0 m ρ v).m A d)
  have Q : nrm (onSec sec (B d) a *ᵥ u) ^ 2 = QQ e sec m A d := by
    simp only [QQ, nrm_sq, sum_range, Fintype.sum_prod_type, A, B, onSec, of_apply, mulVec, dotProduct, Finset.sum_mul]
    --> ⊢ ∑ x, ∑ x_1, ∑ x_2, (∑ x_3, (if sec x_3 = ↑a then ∑ x_4, R (x_2, x_4) x_3 * gv e sec d (↑x) (↑x_1) x_4 else 0) * u x_3) ^ 2 = ∑ i, ∑ i_1, ∑ x, (∑ i_2, ∑ i_3, (if sec i_3 = ↑a then R (x, i_2) i_3 else 0) * u i_3 * gv e sec d (↑i) (↑i_1) i_2) ^ 2
    congr! 4; rw [sum_comm]; /-> a✝² : x✝² ∈ univ;  x✝¹ : Fin m;  a✝¹ : x✝¹ ∈ univ;  x✝ : κ;  a✝ : x✝ ∈ univ  ⊢ ∑ x, (if sec x = ↑a then ∑ x_1, R (x✝, x_1) x * gv e sec d (↑x✝²) (↑x✝¹) x_1 else 0) * u x = ∑ y, ∑ x, (if sec y = ↑a then R (x✝, x) y else 0) * u y * gv e sec d (↑x✝²) (↑x✝¹) x -/ simp [Finset.sum_mul, mul_right_comm _ (u _)]
  simp only [if_true, Stat.side]
  --> ⊢ law.real {g | Pass e sec t (B d) g} ≤ ε / 10 + rexp (v 1 - v 2 * QQ e sec m A d)
  generalize QQ e sec m A d = q at *
  --> q : ℝ;  Q : nrm (onSec sec (B d) ↑a *ᵥ u) ^ 2 = q
  --> ⊢ law.real {g | Pass e sec t (B d) g} ≤ ε / 10 + rexp (v 1 - v 2 * q)
  have b : 0 < v 2 := (o 0 two_pos).2.1
  by_contra! P
  --> P : ε / 10 + rexp (v 1 - v 2 * q) < law.real {g | Pass e sec t (B d) g}  ⊢ False
  have k (j) (p : j < 4000 / t.m + 1) (l : (t.lev j).x ^ 2 < q) : j < 4000 / t.m ∧ (t.lev (j + 1)).x ^ 2 < q := by
    obtain ⟨c, d⟩ := o1 j p
    --> cr : crossOk t.k (v 0) w β c✝ γ = 1;  Q : nrm (onSec sec (B d✝) ↑a *ᵥ u) ^ 2 = q
    --> P : ε / 10 + rexp (v 1 - v 2 * q) < law.real {g | Pass e sec t (B d✝) g};  c : (t.lev j).good
    --> d : (t.lev j).pr t.T ≤ ε / 10 + if j < 4000 / t.m then rexp (v 1 - v 2 * (t.lev (j + 1)).x ^ 2) else 0
    grw [pass_big he h4 c fun f => l.not_ge (Q ▸ f a u u1)] at P
    --> P : ε / 10 + rexp (v 1 - v 2 * q) < (flat t.m (↑(j + 1) / 8640 / (t.T * √(↑(j + 9) / ↑(4320 * t.m))) ^ 2) (t.T * √(↑(j + 9) / ↑(4320 * t.m)))).pr t.T
    have := P.trans_le d
    --> this : ε / 10 + rexp (v 1 - v 2 * q) < ε / 10 + if j < 4000 / t.m then rexp (v 1 - v 2 * (t.lev (j + 1)).x ^ 2) else 0
    split_ifs at this with c <;> simpa [c, b, (exp_pos _).not_gt] using this
  have l (j) (p : j < 4000 / t.m + 1) : (t.lev j).x ^ 2 < q := by
    induction j with
    --> p : 0 < 4000 / t.m + 1  ⊢ (t.lev 0).x ^ 2 < q
    | zero => by_contra! l; grw [measureReal_le_one, l, o0] at P; norm_num at P; /-> l : q ≤ (t.lev 0).x ^ 2;  P : ε / 10 < 0  ⊢ False -/ linarith
    --> ih : j < 4000 / t.m + 1 → (t.lev j).x ^ 2 < q;  p : j + 1 < 4000 / t.m + 1
    --> ⊢ (t.lev (j + 1)).x ^ 2 < q
    | succ j ih => exact (k j (by omega) (ih (by omega))).2
  exact (k _ (Nat.lt_succ_self _) (l _ (Nat.lt_succ_self _))).1.false

-- Left out here: 10 repetitive declarations (law_push, law_split, num_rnd, …, tstX).
end Ice
namespace Ice
open Finset Matrix Net Chance
namespace Mc.Ok
variable {c : Mc} (h : c.Ok) {b m : ℕ}
include h

theorem X_zero {i k} (e : c.a.n.ss i ≠ c.a.n.ss k) : c.a.X c.Mt i k = 0 := by
  have : c.a.n.emb (c.a.n.ss k) (fun a j => if a = k.1.1 % 80 ∧ j = k.2 then (j.f 3 a)⁻¹ else 0) = Pi.single k 1 := by
    ext p; simp only [Net.emb, Pi.single_apply]
    --> p : Lg × c.a.n.St
    --> ⊢ (if xr (c.a.n.ss k) p.2.sc = ↑p.1 / 80 then p.2.f 3 (↑p.1 % 80) * if ↑p.1 % 80 = ↑k.1 % 80 ∧ p.2 = k.2 then (p.2.f 3 (↑p.1 % 80))⁻¹ else 0 else 0) = if p = k then 1 else 0
    have r : xr (c.a.n.ss k) k.2.sc = k.1 / 80 := xr_xr _ (by omega) _ k.2.sc_lt
    by_cases q : p = k
    --> q : p = k
    · have := h.d k.2; have := h.mu k.1; simp only [q, r, and_self, if_true, St.f_eq, Pts.μ_mod]; /-> this✝ : 0 < k.2.d;  this : 0 < c.a.n.p.μ ↑k.1  ⊢ k.2.d / c.a.n.p.μ ↑k.1 * (k.2.d / c.a.n.p.μ ↑k.1)⁻¹ = 1 -/ field_simp
    --> q : ¬p = k
    rw [if_neg q, ite_eq_right_iff]
    --> ⊢ xr (c.a.n.ss k) p.2.sc = ↑p.1 / 80 → (p.2.f 3 (↑p.1 % 80) * …) = 0
    exact fun a => mul_eq_zero_of_right _ (if_neg fun ⟨b, d⟩ => q (Prod.ext (Fin.ext (by rw [d, r] at a; rw [← Nat.div_add_mod p.1 80, ← a, b, Nat.div_add_mod])) d))
  have r : xr (c.a.n.ss k) i.2.sc ≠ i.1 / 80 := fun q => e (by rw [ss, ← q]; /-> q : xr (c.a.n.ss k) i.2.sc = ↑i.1 / 80  ⊢ xr (xr (c.a.n.ss k) i.2.sc) i.2.sc = c.a.n.ss k -/ exact xr_xr _ (xr_lt ..) _ i.2.sc_lt)
  simpa [Net.emb, r] using congrFun ((congrArg _ this.symm).trans (h.X_vec (b := c.a.n.ss k) (xr_lt ..) _)) i

theorem testX {t : Stat} {x x' ε} {E : Set Draw} (ok : t.ok ε) (hE : ε < law.real E) (x0 : 0 < x) (x1 : x ≤ x') (hx : t.y + 2 * x * c.eC 0 + c.eC 0 ^ 2 < x ^ 2) (sy : c.a.Cᵀ = c.a.C)
    (H : ∀ d ∈ E, t.test fun b => let T : TestX := ⟨c, part d b, b, t.m⟩; if T.ok = 1 then T.gr.bd 0 (T.e 2 + (x' + c.eC 0) * T.e 1) t.T else 1000) :
    n4 (c.a.X c.a.Mx) ≤ x ∧ Op (c.a.X c.a.Mx * c.a.X c.a.Mx) (t.x + 2 * √(t.x + 2 * x * c.eC 0 + c.eC 0 ^ 2) * c.eC 0 + c.eC 0 ^ 2) := by
  suffices K : ∀ (s : ℝ) X, 0 ≤ s → s ≤ 1 → s • c.a.X c.a.Mx = X → n4 X ≤ x → n4 X ≠ x ∧ Op (X * X) (t.x + 2 * √(t.x + 2 * x * c.eC 0 + c.eC 0 ^ 2) * c.eC 0 + c.eC 0 ^ 2) by
    --> K : ∀ (s : ℝ) (X : Matrix (Lg × c.a.n.St) (Lg × c.a.n.St) ℝ), 0 ≤ s → s ≤ 1 → s • c.a.X c.a.Mx = X → n4 X ≤ x → n4 X ≠ x ∧ Op (X * X) (t.x + 2 * √(t.x + 2 * x * c.eC 0 + c.eC 0 ^ 2) * c.eC 0 + c.eC 0 ^ 2)
    refine (fun l => ⟨l, (K 1 _ zero_le_one le_rfl (one_smul ..) l).2⟩) (le_of_not_gt fun n => ?_)
    --> n : x < n4 (c.a.X c.a.Mx)  ⊢ False
    have p := x0.trans n
    --> p : 0 < n4 (c.a.X c.a.Mx)
    have s0 := (div_pos x0 p).le
    --> s0 : 0 ≤ x / n4 (c.a.X c.a.Mx)
    have e : n4 ((x / n4 (c.a.X c.a.Mx)) • c.a.X c.a.Mx) = x := by rw [n4_smul, abs_of_nonneg s0]; /-> ⊢ x / n4 (c.a.X c.a.Mx) * n4 (c.a.X c.a.Mx) = x -/ field_simp
    exact (K _ _ s0 ((div_le_one p).2 n.le) rfl e.le).1 e
  intro s X s0 s1 e n
  --> s : ℝ;  X : Matrix (Lg × c.a.n.St) (Lg × c.a.n.St) ℝ;  s0 : 0 ≤ s;  s1 : s ≤ 1
  --> e : s • c.a.X c.a.Mx = X;  n : n4 X ≤ x
  have D : fro (s • c.a.X c.Mt - X) ≤ c.eC 0 := by
    rw [← e, ← smul_sub, fro_smul, abs_of_nonneg s0, Mas.X, Mas.X, sub_sub_sub_cancel_right, ← neg_sub, fro_neg]
    --> ⊢ s * fro ((c.a.n.CCt fun x => NN (c.a.Mx x)) - c.a.n.CCt fun x => NN (c.Mt x)) ≤ c.eC 0
    exact (mul_le_of_le_one_left (fro_nonneg _) s1).trans (h.fro_C fun _ => h.dN)
  have u : Xᵀ = X := by simp [← e, Mas.X, ← Mas.C.eq_1, sy, Matrix.mul_assoc]
  have o : Op X x := .of_gram x0.le ((Op.of_fro _).mono (by simpa only [n4_sq, u] using pow_le_pow_left₀ (n4_nonneg _) n 2))
  have d := (Op.of_fro _).mono D
  --> d : Op (s • c.a.X c.Mt - X) (c.eC 0)
  have P (g) (q : g ∈ E) : Pass c.a.n.eX c.a.n.ss t (s • c.a.X c.Mt * s • c.a.X c.Mt) g := .of_tst ok (H g q) fun b hb z => by
    --> g : Draw;  q : g ∈ E;  b : ℕ;  hb : b < 4
    --> z : (let T := { c := c, g := part g b, sec := b, m := t.m }; if T.ok = 1 then T.gr.bd 0 (T.e 2 + (x' + c.eC 0) * T.e 1) t.T else 1000) ≠ 1000
    --> ⊢ Tst t.m (fun x => (s • c.a.X c.Mt * s • c.a.X c.Mt) *ᵥ gv c.a.n.eX c.a.n.ss g b x) (let T := { c := c, g := part g b, sec := b, m := t.m }; if T.ok = 1 then T.gr.bd 0 (T.e 2 + (x' + c.eC 0) * T.e 1) t.T else 1000) t.T
    obtain ⟨k, z⟩ := ite_ne_right_iff.1 z
    --> k : { c := c, g := part g b, sec := b, m := t.m }.ok = 1
    --> z : ….gr.bd 0 ({ c := c, g := part g b, sec := b, m := t.m }.e 2 + (x' + c.eC 0) * { c := c, g := part g b, sec := b, m := t.m }.e 1) t.T ≠ 1000
    simp only [if_pos k]
    --> ⊢ Tst t.m … (….gr.bd 0 ({ c := c, g := part g b, sec := b, m := t.m }.e 2 + (x' + c.eC 0) * { c := c, g := part g b, sec := b, m := t.m }.e 1) t.T) t.T
    exact h.tstX (T := ⟨c, _, b, t.m⟩) ⟨rfl, rfl, rfl, rfl⟩ hb k s0 s1 (by simpa using (o.mono x1).add d) z
  have a := one_stage eX_inj (fun _ => xr_lt ..) ok hE P
  --> a : fro (s • c.a.X c.Mt * s • c.a.X c.Mt) ≤ t.y
  have b := one_op eX_inj (sec := c.a.n.ss) (fun _ => xr_lt ..) ok hE P fun i k q => sum_eq_zero fun j _ => by
    --> i k : Lg × c.a.n.St;  q : c.a.n.ss i ≠ c.a.n.ss k;  j : Lg × c.a.n.St;  x✝ : j ∈ univ
    --> ⊢ (fun j => (s • c.a.X c.Mt) i j) j * (fun j => (s • c.a.X c.Mt) j k) j = 0
    rcases q.ne_or_ne (c.a.n.ss j) with q | q <;> simp [h.X_zero q, h.X_zero q.symm]
  --> b : Op (s • c.a.X c.Mt * s • c.a.X c.Mt) t.x
  generalize s • c.a.X c.Mt = Y at *
  --> Y : Matrix (Lg × c.a.n.St) (Lg × c.a.n.St) ℝ;  D : fro (Y - X) ≤ c.eC 0;  d : Op (Y - X) (c.eC 0)
  --> P : ∀ g ∈ E, Pass c.a.n.eX c.a.n.ss t (Y * Y) g;  a : fro (Y * Y) ≤ t.y;  b : Op (Y * Y) t.x
  rw [← fro_neg, neg_sub] at D
  --> D : fro (X - Y) ≤ c.eC 0
  replace d := (Op.of_fro _).mono D
  --> d : Op (X - Y) (c.eC 0)
  have := fro_nonneg (X - Y); have := d.1
  --> this✝ : 0 ≤ fro (X - Y);  this : 0 ≤ c.eC 0
  have E : X * X = Y * Y + X * (X - Y) + (X - Y) * X + (X - Y) * -(X - Y) := by noncomm_ring
  have K {x} (o : Op X x) : Op (X * X) (t.x + 2 * x * c.eC 0 + c.eC 0 ^ 2) := by
    rw [E]; /-> ⊢ Op (Y * Y + X * (X - Y) + (X - Y) * X + (X - Y) * -(X - Y)) (t.x + 2 * x * c.eC 0 + c.eC 0 ^ 2) -/ exact (((b.add (o.mul d)).add (d.mul o)).add (d.mul ((Op.of_fro _).mono ((fro_neg _).trans_le D)))).mono (by linarith only)
  refine ⟨fun e => hx.not_ge ?_, K (.of_gram (Real.sqrt_nonneg _) (by rw [u, Real.sq_sqrt (K o).1]; /-> ⊢ Op (X * X) (t.x + 2 * x * c.eC 0 + c.eC 0 ^ 2) -/ exact K o))⟩
  --> e : n4 X = x  ⊢ x ^ 2 ≤ t.y + 2 * x * c.eC 0 + c.eC 0 ^ 2
  grw [show x ^ 2 = fro (X * X) by rw [← e, n4_sq, u], E, fro_add, fro_add, fro_add, o.left, o.right, d.left, fro_neg, D]
  --> ⊢ fro (Y * Y) + x * c.eC 0 + x * c.eC 0 + c.eC 0 * c.eC 0 ≤ t.y + 2 * x * c.eC 0 + c.eC 0 ^ 2
  linarith only [a]

-- Left out here: 11 repetitive declarations (gs, zg, A, …, tstR).
end Mc.Ok

theorem Mas.testR {a : Mas} {t : Stat} {m ρ v ε} {E : Set Draw} (e0 : 0 < ε) (sy : ∀ s i j, a.R (s, i) j = a.R (s, j) i) (ok : t.ok ε) (ok2 : t.ok2 m ρ v ε) (hE : ε < law.real E)
    (h : ∀ d ∈ E, Pass St.v St.sc t (a.RU m (part d 0)) (part d 1)) (ok3 : t.ok3 m ρ v ε) {w β c γ} (cr : crossOk t.k (v 0) w β c γ = 1) :
    fro a.R ≤ ρ ∧ Cross a.R w β c (γ * v 3) := two_stage (fun _ _ => St.inj.1) St.sc_lt e0 sy ok ok2 hE h ok3 cr

-- Left out here: 11 repetitive declarations (sumN, num_sq, Gm, …, hat).

theorem Cert.sound {C : Cert} {Q} [Fintype Q] [DecidableEq Q] {V : Q → ℝ} {K} (P : C.c.a.n.pl.ok = 1) (p : C.c.a.n.p.Ok) (r : C.c.a.n.p.Rep V K) (ok : C.ok = 1)
    (hE : 1 / 10 ^ 9 < law.real {d | C.test d = 1}) (e : C.c.a = C.ga.a) (hk : C.cl.kap = C.c.a.n.kap) (hm : ∀ h < 3, (C.cl.st h).m = (C.cl.st 0).m)
    (hd : C.c.a.n.Ok → C.cl.z00 = ∑ i : C.c.a.n.St, i.d ^ 8 ∧ C.cl.c2 = √(∑ i : C.c.a.n.St, i.d ^ 4)) :
    (C.j = 1 → C.cl.Lo (Z2 V (K * Kᵀ))) ∧ (C.j % 2 = 0 → Tens V K 0 (fun k => C.g k * (C.cl.kap * C.cl.klo) ^ 2) → C.cl.Up (Z2 V (K * Kᵀ))) := …  -- left out, as it's much like another proof

-- Left out here: 103 repetitive declarations (psd, chi, Peps, …, passes).
end Ice
namespace Ice
open Classical
def facts : Prop := (((Ice.Plan.ok Ice.plan) = (1:ℕ)) ∧ (((Ice.Cls.ok Ice.clsD) = (1:ℕ)) ∧ (Ice.Cls.frame Ice.clsD))) ∧ (((Numerics.size (8:ℕ)) = (3:ℕ)) ∧ (((Ice.Boot.ok Ice.bootD) = (1:ℕ)) ∧ (((1:ℝ) ≤ (Ice.Boot.hi Ice.bootD)) ∧ ((((Real.log (((8:ℝ) / (3:ℝ)) * (Ice.Boot.hi Ice.bootD))) - (1.011825398098579767551188572779:ℝ))) < (0:ℝ))))) ∧ ((1 : ℝ) / 10 ^ 9 < Chance.law.real {d | passes d}) ∧ True
set_option maxHeartbeats 0 in
set_option maxRecDepth 100000 in
run_meta Link.run [`Passes, `Ice.passes, `Ice.psd, `Numerics.Z, `Numerics.psd, `Ice.App.g, … (much like another command)
end Ice

end
end

section -- P.Main




/-! What the assertions say about the three networks. -/
noncomputable section
namespace Ice
open Finset
set_option maxHeartbeats 400000

theorem nets (F : facts) {j} (hj : j < 3) (l : j < Numerics.size 8) :
    (j = 1 → (clD j).Lo (clsD.pe.tw.ov 1 3 0)) ∧ (j % 2 = 0 → bootD.Up j (j + 1)) := …  -- left out, as it's much like another proof

theorem upper (F : facts) {x} (h : Numerics.size 8 = 3 ∧ bootD.ok = 1 ∧ 1 ≤ bootD.hi ∧ Real.log (8 / 3 * bootD.hi) - x < 0) : Upper x := …  -- left out, as it's much like another proof

theorem lower (F : facts) {x} (h : Numerics.size 8 = 2 ∧ bootD.ok2 0 0 = 1 ∧ 0 ≤ Real.log (8 / 3 * bootD.lo) - x) : Lower x := …  -- left out, as it's much like another proof

end Ice

end
end

section -- M.Final

theorem main : Facts → Upper (1.011825398098579767551188572779) :=
  Facts.link ▸ fun F => Ice.upper F F.2.1

end
```
